# The alpha particle with a repulsive core: bounds proved in Lean

## Problem

I want a rigorous lower bound on the ground-state energy of the alpha particle, as four nucleons with a central force of the Malfliet–Tjon form. Each pair has the potential (1458.05 exp(−3.11 r) − 578.09 exp(−1.55 r)) / r, in MeV and fm, and ħ²/m is 41.47 MeV fm². There is no Coulomb force. The four nucleons differ in spin or isospin, so the wavefunction need have no symmetry. With its strong repulsive core, this kind of force is a standard test of few-body methods. The known value, from my own variational calculation with explicitly correlated Gaussians, is -31.3605 MeV.

## Result

The exact value is between -31.36050488298 and -31.36050371632. The bounds differ by 3.7e-8 of the size of the lower one. The known value quoted above is only approximate.

## The claim in Lean 4

```lean
import Mathlib

open MeasureTheory

abbrev Space := EuclideanSpace ℝ (Fin 3)

/-- The number of nucleons, no two of which have the same spin and isospin. -/
abbrev nucleons : ℕ := 4

/-- The strength of the repulsive core, in MeV fm. -/
noncomputable def repulsion : ℝ := 1458.05

/-- The strength of the attraction, in MeV fm. -/
noncomputable def attraction : ℝ := 578.09

noncomputable def kinetic {N : ℕ} (mass : Fin N → ℝ) (ψ : (Fin N → Space) → ℝ)
    (x : Fin N → Space) : ℝ :=
  ∑ i, ∑ k, fderiv ℝ ψ x (Pi.single i (EuclideanSpace.single k 1)) ^ 2 / (2 * mass i)

/-- Every state of `N` moving particles with potential energy `V` has energy at least `E`. -/
def EnergyAtLeast (N : ℕ) (mass : Fin N → ℝ) (V : (Fin N → Space) → ℝ) (E : ℝ) : Prop :=
  ∀ ψ : (Fin N → Space) → ℝ, ContDiff ℝ (⊤ : ℕ∞) ψ → HasCompactSupport ψ →
    E * ∫ x, ψ x ^ 2 ≤ ∫ x, (kinetic mass ψ x + V x * ψ x ^ 2)

/-- The sum of a function of distance over all pairs of particles. -/
noncomputable def pairSum {N : ℕ} (v : ℝ → ℝ) (x : Fin N → Space) : ℝ :=
  ∑ i, ∑ j ∈ Finset.Iio i, v ‖x i - x j‖

/-- The potential of two nucleons `r` fm apart, in MeV. -/
noncomputable def force (r : ℝ) : ℝ :=
  (repulsion * Real.exp (-3.11 * r) - attraction * Real.exp (-1.55 * r)) / r

def Claim (bound : ℝ) : Prop :=
  EnergyAtLeast nucleons (fun _ => 1 / 41.47) (pairSum force) bound
```

## Numerical facts

These assertions were checked in ball arithmetic. The proof assumes them, as the proposition `Facts` about exact real numbers, with their definitions in the namespace `Numerics`. A body of `...` stands for an array in the certificate.

```python
bits = 640
def size(i: Nat) -> Nat: ...
def par(i: Nat) -> Real: ...
rep = real(1458.05)
att = real(578.09)

# ---- One pair: kinetic / 1000 p^2 + force - W + shift + attract |0s><0s| - repel |1s><1s| >= 0, with oscillator states of length ell.
# The certificate is a piecewise linear solution of a Riccati inequality, in z = r / ell.
def grid(k: Nat) -> Real: ...
def store(k: Nat, e: Nat) -> Real: ...
NC = size(0)
kinetic = size(8)
ell = par(0)
attract = par(1)
repel = par(2)
shift = par(3)
delta0 = par(4)
cap1 = par(5)
cap2 = par(6)
cap3 = par(7)
capr = par(8)
far = par(9)
nu = sqrt(2 / pi)
def final(e: Nat) -> Real:
    return nu * (1.5 * repel - attract) if e == 3 else -nu * repel / 2 if e == 4 else nu * repel / 6 if e == 5 else 0
def T(k: Nat, e: Nat) -> Real:
    return store(k, e) if k < NC else final(e) + (far / grid(NC) if e == 3 or e == 5 else 0)
@table(NC)
def floor(k: Nat) -> Real:
    lo = ell * grid(k)
    hi = ell * grid(k + 1)
    return (lo * rep * exp(-3.11 * hi) - hi * att * exp(-1.55 * lo) + shift * lo ** 2
            - max(cap1 * hi + cap2 if lo <= capr else 0, cap3 / max(lo, capr) - delta0 / 3 * lo ** 2 if capr < hi else 0)) / ell ** 2
@table(NC + 1)
def bell(k: Nat) -> Real:
    return exp(-grid(k) ** 2 / 4)
def slope(k: Nat, e: Nat) -> Real:
    return (T(k + 1, e) - T(k, e)) / (grid(k + 1) - grid(k))
def form(k: Nat, t: Nat, z: Real, g: Real, h: Real, e: Nat) -> Real:
    return (kinetic / 1000 / ell ** 2 if e == 0 else -2 * T(t, 0) if e == 1 else -2 * T(t, 1) if e == 2 else -2 * T(t, 2) if e == 3 else
            floor(k) - T(t, 0) - z * slope(k, 0) - 2 * z * (T(t, 1) * g + T(t, 2) * h) if e == 5 else
            -2 * (T(t, 1) + z * slope(k, 1) + T(t, 3) * g + T(t, 4) * h) if e == 6 else
            -2 * (T(t, 2) + z * slope(k, 2) + T(t, 4) * g + T(t, 5) * h) if e == 7 else
            -slope(k, 3) if e == 10 else -2 * slope(k, 4) if e == 11 else -slope(k, 5) if e == 15 else 0)
assert 0 < ell and 0 <= attract and 0 <= repel and 0 < shift and 0 <= delta0 and 0 <= cap1 and 0 <= cap2 and 0 <= cap3 and 0 < capr and 0 < far and 0 <= rep and 0 <= att
assert grid(0) == 0 and all(grid(k) < grid(k + 1) for k in range(NC))
assert all(psd(4, lambda i, j: form(k, k + t, grid(k + z), grid(k + g) ** 2 * bell(k + 1 - g), grid(k + h) ** 4 * bell(k + 1 - h), 4 * i + j))
           for k in range(NC) for t in range(2) for z in range(2) for g in range(2) for h in range(2))
last = ell * grid(NC)
assert 1 <= grid(NC) and capr < last and (att * exp(-1.55 * last) / last + cap3 / last ** 3
       + 2 * ((abs(final(3)) + abs(final(4)) + abs(final(5)) + far) * 2949120 / grid(NC) ** 8) ** 2 / far <= shift)
assert 3 * attract <= 4 * (kinetic / 1000 / ell ** 2)
# ---- Four nucleons. The trial function is exp(-alpha s) P, where P is a polynomial in the six distances and s is their sum.
# The variables are p1, p2, p3, q1, q2, q3: the sums and differences of opposite edges. Their exponents are i, j, k, a, b, c.
def c3(d: Nat) -> Nat: ...
def c4(d: Nat) -> Nat: ...
def c5(d: Nat) -> Nat: ...
def c6(d: Nat) -> Nat: ...
def key3(x: Nat) -> Nat: ...
def PI(x: Nat) -> Nat: ...
def PJ(x: Nat) -> Nat: ...
def orbit(x: Nat) -> Nat: ...
def ldeg(l: Nat) -> Nat: ...
def loff(l: Nat) -> Nat: ...
def coef(x: Nat, w: Nat) -> Real: ...
def deg(job: Nat) -> Nat: ...
def udata(job: Nat, l: Nat, n: Nat, w: Nat) -> Real: ...
def gc(job: Nat, n: Nat) -> Real: ...
def gtop(job: Nat) -> Nat: ...
def geps(l: Nat) -> Real: ...
def knot(x: Nat) -> Real: ...
def centre(job: Nat) -> Real: ...
def radius(job: Nat) -> Real: ...
N = size(1)
D = size(2)
NL = size(3)
NX = size(4)
NK = size(5)
NM = size(6)
alpha = par(10)
Eref = par(11)
w0 = par(12)
w3 = par(13)
kap1 = par(14)
kap2 = par(15)
eta = par(16)
al0 = par(17)
al1 = par(18)
kap3 = par(19)
assert N <= 100 and NX <= N and D + 6 <= NX and all(ldeg(l) <= D and deg(4 + l) == ldeg(l) for l in range(NL)) and deg(3) == D
def sides(job: Nat) -> Nat:
    return 2 if job == 1 or job == 2 else 1
def deg2(job: Nat) -> Nat:
    return D if job == 1 or job == 2 else deg(job)
assert all(deg(job) <= NX and (3 <= job or D + 6 <= deg(job)) and deg(job) + deg2(job) <= N for job in range(4 + NL))

# ---- The weight of the residual is dominated by the pair potential W.
assert 0 < w0 and 0 < w3 and 0 < kap1 and 0 < kap2 and 0 < eta and eta <= 0.02 and 0 <= al0 and 0 <= al1 and 0 < cap1 and 0 < cap2 and 0 < delta0
assert 4 * kap1 ** 3 <= 27 * w0 ** 2 * w3 and 4 * kap2 ** 3 <= 27 * w0 * w3 ** 2 and 46656 * al0 <= delta0 * w0 and 72 * al1 <= cap3 * w3
assert 3000000 <= kap1 * cap1 and 29.2 <= kap1 * cap1 * eta ** 2 and 391 <= kap2 * cap2 and 29.2 <= kap2 * cap1 * capr * eta
def cell(a: Nat, b: Nat, c: Nat) -> Real:
    return al0 * (real(a) * b * c / 64000) + al1 * max(1, (max(real(b) * c / (real(a) + 1) ** 2, real(c) / (real(a) + 1)) + real(a) * c / (real(b) + 1) ** 2 + real(a) * b / (real(c) + 1) ** 2) / 3)
@table(61, 61, 61)
def cellT(a: Nat, b: Nat, c: Nat) -> Real:
    return cell(a, b, c)
assert all(e < 235 - (a + b + c + e + f) or 240 < a + b + 2 * c + e + f or 64000 <= cellT(a, b, c) * real(max(c, 235 - (a + b + c + e + f)) * e * f)
           for f in range(81) for e in range(f + 1) for c in range(e + 1) for b in range(c + 1) for a in range(b + 1))

# ---- Packed indices.
def tri(n: Nat) -> Nat:
    return n * (n + 1) // 2
def r2(i: Nat, j: Nat) -> Nat:
    return tri(i + j) + j
def rq(b: Nat, c: Nat) -> Nat:
    return 2 * r2(b // 2, c // 2) + c % 2
def QB(x: Nat) -> Nat:
    return 2 * PI(x // 2) + x % 2
def QC(x: Nat) -> Nat:
    return 2 * PJ(x // 2) + x % 2
def r4(j: Nat, a: Nat, b: Nat, c: Nat) -> Nat:
    return c4(j + a + b + c) + c3(a + b + c) + r2(b // 2, c // 2)
def r5(i: Nat, j: Nat, a: Nat, b: Nat, c: Nat) -> Nat:
    return c5(i + j + a + b + c) + r4(j, a, b, c)
def r6(i: Nat, j: Nat, k: Nat, a: Nat, b: Nat, c: Nat) -> Nat:
    return c6(i + j + k + a + b + c) + r5(i, j, a, b, c)
@table(c4(N + 1))
def key4(x: Nat) -> Nat:
    d = sum(1 if c4(e + 1) <= x else 0 for e in range(N))
    return key3(x - c4(d)) * 128 + d
@table(c5(N + 1))
def key5(x: Nat) -> Nat:
    d = sum(1 if c5(e + 1) <= x else 0 for e in range(N))
    return key4(x - c5(d)) * 128 + d
@table(c6(NX + 1))
def key6(x: Nat) -> Nat:
    d = sum(1 if c6(e + 1) <= x else 0 for e in range(NX))
    return key5(x - c6(d)) * 128 + d
def A4(x: Nat) -> Nat:
    return key4(x) // 2097152 % 128
def B4(x: Nat) -> Nat:
    return key4(x) // 16384 % 128
def C4(x: Nat) -> Nat:
    return key4(x) // 128 % 128
def J4(x: Nat) -> Nat:
    return key4(x) // 1 % 128 - (A4(x) + B4(x) + C4(x))
def A5(x: Nat) -> Nat:
    return key5(x) // 268435456 % 128
def B5(x: Nat) -> Nat:
    return key5(x) // 2097152 % 128
def C5(x: Nat) -> Nat:
    return key5(x) // 16384 % 128
def J5(x: Nat) -> Nat:
    return key5(x) // 128 % 128 - (A5(x) + B5(x) + C5(x))
def I5(x: Nat) -> Nat:
    return key5(x) // 1 % 128 - key5(x) // 128 % 128
def A6(x: Nat) -> Nat:
    return key6(x) // 34359738368 % 128
def B6(x: Nat) -> Nat:
    return key6(x) // 268435456 % 128
def C6(x: Nat) -> Nat:
    return key6(x) // 2097152 % 128
def J6(x: Nat) -> Nat:
    return key6(x) // 16384 % 128 - (A6(x) + B6(x) + C6(x))
def I6(x: Nat) -> Nat:
    return key6(x) // 128 % 128 - key6(x) // 16384 % 128
def K6(x: Nat) -> Nat:
    return key6(x) // 1 % 128 - key6(x) // 128 % 128
assert all(PI(r2(i, j)) == i and PJ(r2(i, j)) == j for i in range(N + 1) for j in range(N + 1 - i))
assert all(b % 2 != c % 2 or (QB(rq(b, c)) == b and QC(rq(b, c)) == c) for b in range(N + 1) for c in range(N + 1 - b))
assert all(not (a % 2 == b % 2 and b % 2 == c % 2) or all(
    J4(r4(j, a, b, c)) == j and A4(r4(j, a, b, c)) == a and B4(r4(j, a, b, c)) == b and C4(r4(j, a, b, c)) == c and all(
        I5(r5(i, j, a, b, c)) == i and J5(r5(i, j, a, b, c)) == j and A5(r5(i, j, a, b, c)) == a and B5(r5(i, j, a, b, c)) == b and C5(r5(i, j, a, b, c)) == c and all(
            I6(r6(i, j, k, a, b, c)) == i and J6(r6(i, j, k, a, b, c)) == j and K6(r6(i, j, k, a, b, c)) == k and A6(r6(i, j, k, a, b, c)) == a and B6(r6(i, j, k, a, b, c)) == b and C6(r6(i, j, k, a, b, c)) == c
            for k in range(NX + 1 - (i + j + a + b + c))) for i in range(N + 1 - (j + a + b + c))) for j in range(N + 1 - (a + b + c)))
    for a in range(N + 1) for b in range(N + 1) for c in range(N + 1))

# ---- Three-body contact integrals, and the recursion for the four-body moments.
@table(NM + 600)
def fac(n: Nat) -> Real:
    return factorial(n)
@table(NM + 1, 6)
def fall(n: Nat, k: Nat) -> Nat:
    return prod(n - x for x in range(k))
def logc(i: Nat, j: Nat, k: Nat) -> Real:
    return log(4 / 3) if i + j + k == 0 else ((-1 / 3) ** j * (1 / 3) ** k * real(0) ** i - (1 / 2) ** i * real(0) ** j * real(0) ** k) * fac(i + j + k - 1) / (fac(i) * fac(j) * fac(k))
@table(NM + 1)
def ct1(i: Nat) -> Real:
    return (logc(i, 0, 0) + 6 * (ct1(i - 1) if 1 <= i else 0)) / 3
@table(N + 1, N + 1, N + 1)
def ct(i: Nat, j: Nat, k: Nat) -> Real:
    return (logc(i, j, k) + 6 * (ct(i - 1, j, k) if 1 <= i else 0) + 4 * (ct(i, j - 1, k) if 1 <= j else 0) - 2 * (ct(i, j, k - 1) if 1 <= k else 0)
            - 2 * (ct(i - 1, j - 1, k) if 1 <= i and 1 <= j else 0) - 2 * (ct(i - 1, j, k - 1) if 1 <= i and 1 <= k else 0)
            - (ct(i, j - 2, k) if 2 <= j else 0) + (ct(i, j, k - 2) if 2 <= k else 0)) / 3
@table(N + 1, N + 1, N + 1)
def crawT(i: Nat, j: Nat, k: Nat) -> Real:
    return ct(i, j, k) * (fac(i) * fac(j) * fac(k))
def craw(i: Nat, j: Nat, k: Nat) -> Real:
    return ct1(i) * fac(i) if j + k == 0 else crawT(i, j, k)
# Left out here: 14 repetitive lines, which define term0, term1, term2, term3.

def E0(t: Nat) -> Nat:
    return t % 8
def E1(t: Nat) -> Nat:
    return t // 8 % 8
def E2(t: Nat) -> Nat:
    return t // 64 % 8
def E3(t: Nat) -> Nat:
    return t // 512 % 8
def E4(t: Nat) -> Nat:
    return t // 4096 % 8
def ED(t: Nat) -> Nat:
    return E0(t) + E1(t) + E2(t) + E3(t) + E4(t)
def EC(t: Nat) -> Real:
    return real(t // 32768) - 10000
@table(107)
def tc0(t: Nat) -> Real:
    return EC(term0(t))
def falls(t: Nat, i: Nat, j: Nat, a: Nat, b: Nat, c: Nat) -> Nat:
    return fall(i, E0(t)) * fall(j, E1(t)) * fall(a, E2(t)) * fall(b, E3(t)) * fall(c, E4(t))
def contact(kind: Nat, i: Nat, j: Nat, a: Nat, b: Nat, c: Nat) -> Real:
    return craw(i + j, a + b, c) if kind == 0 else ((-1) ** i * craw(i, b + c, a) if j == 0 else 0) if kind == 1 else ((-1) ** j * craw(j, a + c, b) if i == 0 else 0)
def part(kind: Nat, t: Nat, v: Real, i: Nat, j: Nat, a: Nat, b: Nat, c: Nat) -> Real:
    f = falls(t, i, j, a, b, c)
    return 0 if f == 0 else v * f * contact(kind, i - E0(t), j - E1(t), a - E2(t), b - E3(t), c - E4(t))
def source(i: Nat, j: Nat, a: Nat, b: Nat, c: Nat) -> Real:
    return (sum(part(0, term0(t), tc0(t), i, j, a, b, c) for t in range(107))
            + (sum(part(1, term1(t), EC(term1(t)), i, j, a, b, c) if j <= E1(term1(t)) else 0 for t in range(90)) if j < 8 else 0)
            + (sum(part(2, term2(t), EC(term2(t)), i, j, a, b, c) if i <= E0(term2(t)) else 0 for t in range(90)) if i < 8 else 0)) / (fac(i) * fac(j) * fac(a) * fac(b) * fac(c))
@table(NM + 1, 75)
def sw(d: Nat, t: Nat) -> Real:
    return EC(term3(t)) * (2 * real(d) - ED(term3(t)))
# The one integral that the recursion leaves free is fixed by the boundedness of a high moment.
@table(NM + 1)
def source1(n: Nat) -> Real:
    return source(n, 0, 0, 0, 0)
@table(NM + 1, 6)
def sw1(d: Nat, e: Nat) -> Real:
    return sum(sw(d, t) if E0(term3(t)) == e + 1 and ED(term3(t)) == e + 1 else 0 for t in range(75))
@table(NM + 1)
def milA(n: Nat) -> Real:
    return 0 if n == 0 else (source1(n) + sum(sw1(n, e) * milA(n - (e + 1)) if e < n else 0 for e in range(6))) / (-4 * real(n))
@table(NM + 1)
def milB(n: Nat) -> Real:
    return 1 if n == 0 else sum(sw1(n, e) * milB(n - (e + 1)) if e < n else 0 for e in range(6)) / (-4 * real(n))
master = show(-milA(NM) / milB(NM))
huge = real(2) ** size(7)
assert 128 <= huge and 0 < master and master <= 1 and 2 * huge ** 44 * real(1000000) ** N * ((real(NM) + 2) * (real(NM) + 1)) <= abs(milB(NM))
assert all(sum(abs(sw(d + 1, t)) for t in range(75)) <= 1000000 for d in range(N))
def I4(d: Nat, x: Nat) -> Nat:
    return d - (J4(x) + A4(x) + B4(x) + C4(x))
def fits(d: Nat, x: Nat, t: Nat) -> Nat:
    return 1 if E0(t) <= I4(d, x) and E1(t) <= J4(x) and E2(t) <= A4(x) and E3(t) <= B4(x) and E4(t) <= C4(x) else 0
def mirror(i: Nat, j: Nat, a: Nat, b: Nat, c: Nat) -> Nat:
    return r4(i, b, a, c) if i < j else r4(j, a, b, c)
def prev(d: Nat, x: Nat, t: Nat) -> Nat:
    return mirror(I4(d, x) - E0(t), J4(x) - E1(t), A4(x) - E2(t), B4(x) - E3(t), C4(x) - E4(t))
def sourcex(d: Nat, x: Nat) -> Real:
    return source(I4(d, x), J4(x), A4(x), B4(x), C4(x))
def G0(d: Nat, x: Nat) -> Real:
    return master
@table(c4(2))
def L1(x: Nat) -> Real:
    return 0 if I4(1, x) < J4(x) else (sourcex(1, x) + sum(sw(1, t) * G0(1 - ED(term3(t)), prev(1, x, term3(t))) if fits(1, x, term3(t)) == 1 else 0 for t in range(75))) / (-4 * real(1 + 0))
def G1(d: Nat, x: Nat) -> Real:
    return L1(x) if d == 1 else G0(d, x)
# Left out here: 495 repetitive lines, which define L2, G2, L3, G3, L4, G4, L5, G5, L6, G6, L7, G7 and more.

@table(N + 1, N + 1)
def facs(a: Nat, d: Nat) -> Real:
    return fac(a) / fac(d + 2)

# ---- An exact cubature in q1, q2, q3, by Newton interpolation in their squares.
def node(t: Nat) -> Real:
    return (real(t) + 1) / 128
@table(N + 1, N + 1)
def pw(t: Nat, a: Nat) -> Real:
    return node(t) ** a
@table(N + 1, N + 1)
def cc(t: Nat, k: Nat) -> Real:
    return (-1) ** (k // 2 - t) * choose(k // 2 * 2 + 2, k // 2 - t) * (real(t) + 1) * (real(t) + 1 if k % 2 == 0 else 128) if 2 * t <= k else 0
@table(N + 1)
def den(k: Nat) -> Real:
    return prod(real(x + 1) for x in range(k // 2 * 2 + 2)) / 2 / real(16384) ** (k // 2)
@table(N + 1, N + 1)
def om(k: Nat, m: Nat) -> Real:
    return (1 if m == k else 0) if k < 2 else (om(k - 2, m - 2) if 2 <= m else 0) - node(k // 2 - 1) ** 2 * om(k - 2, m)
@table(N + 1, N + 1)
def hh(m: Nat, k: Nat) -> Real:
    return (1 if m == k else 0) if m < 2 else (hh(m - 2, k - 2) if 2 <= k else 0) + node(k // 2) ** 2 * hh(m - 2, k)
@table(N + 1, N + 1)
def omd(k: Nat, m: Nat) -> Real:
    return om(k, m) / den(k)
assert all(den(k) != 0 and abs(omd(k, m)) <= huge and abs(cc(m, k)) <= huge and abs(pw(m, k)) <= huge
           and ((m <= k and m % 2 == k % 2) or (om(k, m) == 0 and hh(k, m) == 0))
           and sum(hh(m, x) * om(x, k) for x in range(N + 1)) == (1 if m == k else 0)
           and (m % 2 != k % 2 or sum(cc(t, k) * pw(t, m) for t in range(N + 1)) == den(k) * hh(m, k)) for k in range(N + 1) for m in range(N + 1))
@table(N + 1, N + 1, N + 1)
def omf(k: Nat, m: Nat, d: Nat) -> Real:
    return omd(k, m) * facs(m, d)
def new1(i: Nat, j: Nat, a: Nat, b: Nat, c: Nat) -> Real:
    return sum(omf(a, a % 2 + 2 * x, i + j + (a % 2 + 2 * x) + b + c) * G100(i + j + (a % 2 + 2 * x) + b + c, mirror(i, j, a % 2 + 2 * x, b, c)) for x in range(a // 2 + 1)) * (fac(i) * fac(j) * fac(b) * fac(c))
@table(c5(N + 1))
def new1T(x: Nat) -> Real:
    return new1(I5(x), J5(x), A5(x), B5(x), C5(x)) if J5(x) <= I5(x) else 0
def new2(i: Nat, j: Nat, a: Nat, b: Nat, c: Nat) -> Real:
    return sum(omd(b, b % 2 + 2 * x) * new1T(r5(i, j, a, b % 2 + 2 * x, c)) for x in range(b // 2 + 1))
@table(c5(N + 1))
def new2T(x: Nat) -> Real:
    return new2(I5(x), J5(x), A5(x), B5(x), C5(x)) if J5(x) <= I5(x) else 0
def new3(i: Nat, j: Nat, a: Nat, b: Nat, c: Nat) -> Real:
    return sum(omd(c, c % 2 + 2 * x) * new2T(r5(i, j, a, b, c % 2 + 2 * x)) for x in range(c // 2 + 1))
@table(c5(N + 1))
def new3T(x: Nat) -> Real:
    return new3(I5(x), J5(x), A5(x), B5(x), C5(x)) if J5(x) <= I5(x) else 0
def mirror5(i: Nat, j: Nat, a: Nat, b: Nat, c: Nat) -> Nat:
    return r5(i, j, a, b, c) if j <= i else r5(j, i, b, a, c)

# ---- The trial function, as a sum of pieces of increasing degree and decreasing size, and its Laplacian.
@table(NL, c6(D + 1))
def levT(l: Nat, x: Nat) -> Real:
    return sum(coef(loff(l) + orbit(x), w) for w in range(3)) if x < c6(ldeg(l) + 1) else 0
def lev(l: Nat, i: Nat, j: Nat, k: Nat, a: Nat, b: Nat, c: Nat) -> Real:
    return levT(l, r6(i, j, k, a, b, c)) if i + j + k + a + b + c <= ldeg(l) and a % 2 == b % 2 and b % 2 == c % 2 else 0
assert all(lev(l, i, j, k, a, b, c) == lev(l, j, i, k, b, a, c) and lev(l, i, j, k, a, b, c) == lev(l, j, k, i, b, c, a) for i in range(D + 1) for j in range(D + 1 - i) for k in range(D + 1 - (i + j))
           for a in range(D + 1 - (i + j + k)) for b in range(D + 1 - (i + j + k + a)) for c in range(D + 1 - (i + j + k + a + b)) for l in range(NL))
def psiF(i: Nat, j: Nat, k: Nat, a: Nat, b: Nat, c: Nat) -> Real:
    return sum(lev(l, i, j, k, a, b, c) for l in range(NL))
@table(c6(D + 1))
def psiT(x: Nat) -> Real:
    return psiF(I6(x), J6(x), K6(x), A6(x), B6(x), C6(x))
def psi(i: Nat, j: Nat, k: Nat, a: Nat, b: Nat, c: Nat) -> Real:
    return psiT(r6(i, j, k, a, b, c)) if i + j + k + a + b + c <= D and a % 2 == b % 2 and b % 2 == c % 2 else 0
def k0(i: Nat, j: Nat, k: Nat, a: Nat, b: Nat, c: Nat) -> Real:
    return 1 * (psi(i, j + 1, k, a, b, c) * (real(j) + 1)) + -alpha * psi(i, j, k, a, b, c)
def k1(i: Nat, j: Nat, k: Nat, a: Nat, b: Nat, c: Nat) -> Real:
    return 1 * (psi(i, j, k, a, b + 1, c) * (real(b) + 1))
def k2(i: Nat, j: Nat, k: Nat, a: Nat, b: Nat, c: Nat) -> Real:
    return 1 * (k0(i, j - 1, k, a, b, c) if 1 <= j else 0) + -1 * (k1(i, j, k, a, b - 1, c) if 1 <= b else 0)
def k3(i: Nat, j: Nat, k: Nat, a: Nat, b: Nat, c: Nat) -> Real:
    return 1 * (k1(i, j - 1, k, a, b, c) if 1 <= j else 0) + -1 * (k0(i, j, k, a, b - 1, c) if 1 <= b else 0)
def k4(i: Nat, j: Nat, k: Nat, a: Nat, b: Nat, c: Nat) -> Real:
    return 1 * (k2(i + 1, j, k, a, b, c) * (real(i) + 1)) + -alpha * k2(i, j, k, a, b, c)
def k5(i: Nat, j: Nat, k: Nat, a: Nat, b: Nat, c: Nat) -> Real:
    return 1 * (k2(i, j, k, a + 1, b, c) * (real(a) + 1))
def k6(i: Nat, j: Nat, k: Nat, a: Nat, b: Nat, c: Nat) -> Real:
    return 1 * (k4(i - 1, j, k, a, b, c) if 1 <= i else 0) + -1 * (k5(i, j, k, a - 1, b, c) if 1 <= a else 0)
def k7(i: Nat, j: Nat, k: Nat, a: Nat, b: Nat, c: Nat) -> Real:
    return 1 * (k5(i - 1, j, k, a, b, c) if 1 <= i else 0) + -1 * (k4(i, j, k, a - 1, b, c) if 1 <= a else 0)
def k8(i: Nat, j: Nat, k: Nat, a: Nat, b: Nat, c: Nat) -> Real:
    return 1 * (k3(i + 1, j, k, a, b, c) * (real(i) + 1)) + -alpha * k3(i, j, k, a, b, c)
def k9(i: Nat, j: Nat, k: Nat, a: Nat, b: Nat, c: Nat) -> Real:
    return 1 * (k3(i, j, k, a + 1, b, c) * (real(a) + 1))
def k10(i: Nat, j: Nat, k: Nat, a: Nat, b: Nat, c: Nat) -> Real:
    return 1 * (k8(i - 1, j, k, a, b, c) if 1 <= i else 0) + -1 * (k9(i, j, k, a - 1, b, c) if 1 <= a else 0)
def k11(i: Nat, j: Nat, k: Nat, a: Nat, b: Nat, c: Nat) -> Real:
    return 1 * (k9(i - 1, j, k, a, b, c) if 1 <= i else 0) + -1 * (k8(i, j, k, a - 1, b, c) if 1 <= a else 0)
def k12(i: Nat, j: Nat, k: Nat, a: Nat, b: Nat, c: Nat) -> Real:
    return 1 * (k6(i - 1, j, k, a, b, c) if 1 <= i else 0)
def k13(i: Nat, j: Nat, k: Nat, a: Nat, b: Nat, c: Nat) -> Real:
    return 1 * (k6(i, j - 1, k, a, b, c) if 1 <= j else 0)
def k14(i: Nat, j: Nat, k: Nat, a: Nat, b: Nat, c: Nat) -> Real:
    return 1 * (k6(i, j, k - 1, a, b, c) if 1 <= k else 0)
def k15(i: Nat, j: Nat, k: Nat, a: Nat, b: Nat, c: Nat) -> Real:
    return 1 * (k6(i, j, k, a - 1, b, c) if 1 <= a else 0)
def k16(i: Nat, j: Nat, k: Nat, a: Nat, b: Nat, c: Nat) -> Real:
    return 1 * (k6(i, j, k, a, b - 1, c) if 1 <= b else 0)
def k17(i: Nat, j: Nat, k: Nat, a: Nat, b: Nat, c: Nat) -> Real:
    return 1 * (k6(i, j, k, a, b, c - 1) if 1 <= c else 0)
def k18(i: Nat, j: Nat, k: Nat, a: Nat, b: Nat, c: Nat) -> Real:
    return 1 * (k7(i, j, k, a - 1, b, c) if 1 <= a else 0)
def k19(i: Nat, j: Nat, k: Nat, a: Nat, b: Nat, c: Nat) -> Real:
    return 1 * (k10(i, j, k, a, b - 1, c) if 1 <= b else 0)
def k20(i: Nat, j: Nat, k: Nat, a: Nat, b: Nat, c: Nat) -> Real:
    return 1 * (k11(i, j, k, a, b, c - 1) if 1 <= c else 0)
def k21(i: Nat, j: Nat, k: Nat, a: Nat, b: Nat, c: Nat) -> Real:
    return 1 * (k12(i - 1, j, k, a, b, c) if 1 <= i else 0) + 1 * (k13(i, j - 1, k, a, b, c) if 1 <= j else 0) + -1 * (k14(i, j, k - 1, a, b, c) if 1 <= k else 0) + 1 * (k15(i, j, k, a - 1, b, c) if 1 <= a else 0) + 1 * (k16(i, j, k, a, b - 1, c) if 1 <= b else 0) + -1 * (k17(i, j, k, a, b, c - 1) if 1 <= c else 0) + 2 * (k18(i - 1, j, k, a, b, c) if 1 <= i else 0) + 2 * (k19(i, j - 1, k, a, b, c) if 1 <= j else 0) + 2 * (k20(i, j, k - 1, a, b, c) if 1 <= k else 0)
def k22(i: Nat, j: Nat, k: Nat, a: Nat, b: Nat, c: Nat) -> Real:
    return 1 * (psi(i, j, k + 1, a, b, c) * (real(k) + 1)) + -alpha * psi(i, j, k, a, b, c)
def k23(i: Nat, j: Nat, k: Nat, a: Nat, b: Nat, c: Nat) -> Real:
    return 1 * (psi(i, j, k, a, b, c + 1) * (real(c) + 1))
def k24(i: Nat, j: Nat, k: Nat, a: Nat, b: Nat, c: Nat) -> Real:
    return 1 * (k22(i, j, k - 1, a, b, c) if 1 <= k else 0) + -1 * (k23(i, j, k, a, b, c - 1) if 1 <= c else 0)
def k25(i: Nat, j: Nat, k: Nat, a: Nat, b: Nat, c: Nat) -> Real:
    return 1 * (k23(i, j, k - 1, a, b, c) if 1 <= k else 0) + -1 * (k22(i, j, k, a, b, c - 1) if 1 <= c else 0)
def k26(i: Nat, j: Nat, k: Nat, a: Nat, b: Nat, c: Nat) -> Real:
    return 1 * (k22(i, j, k + 1, a, b, c) * (real(k) + 1)) + -alpha * k22(i, j, k, a, b, c)
def k27(i: Nat, j: Nat, k: Nat, a: Nat, b: Nat, c: Nat) -> Real:
    return 1 * (k23(i, j, k, a, b, c + 1) * (real(c) + 1))
def k28(i: Nat, j: Nat, k: Nat, a: Nat, b: Nat, c: Nat) -> Real:
    return 1 * k26(i, j, k, a, b, c) + 1 * k27(i, j, k, a, b, c)
def k29(i: Nat, j: Nat, k: Nat, a: Nat, b: Nat, c: Nat) -> Real:
    return 1 * (k28(i, j, k - 1, a, b, c) if 1 <= k else 0)
def k30(i: Nat, j: Nat, k: Nat, a: Nat, b: Nat, c: Nat) -> Real:
    return 1 * (k28(i, j, k, a, b, c - 1) if 1 <= c else 0)
def k31(i: Nat, j: Nat, k: Nat, a: Nat, b: Nat, c: Nat) -> Real:
    return 1 * (k29(i, j, k - 1, a, b, c) if 1 <= k else 0) + -1 * (k30(i, j, k, a, b, c - 1) if 1 <= c else 0) + 4 * k24(i, j, k, a, b, c)
def k32(i: Nat, j: Nat, k: Nat, a: Nat, b: Nat, c: Nat) -> Real:
    return 1 * (k21(i, j, k - 1, a, b, c) if 1 <= k else 0)
def k33(i: Nat, j: Nat, k: Nat, a: Nat, b: Nat, c: Nat) -> Real:
    return 1 * (k21(i, j, k, a, b, c - 1) if 1 <= c else 0)
def k34(i: Nat, j: Nat, k: Nat, a: Nat, b: Nat, c: Nat) -> Real:
    return 1 * (k31(i, j - 1, k, a, b, c) if 1 <= j else 0)
def k35(i: Nat, j: Nat, k: Nat, a: Nat, b: Nat, c: Nat) -> Real:
    return 1 * (k31(i, j, k, a, b - 1, c) if 1 <= b else 0)
def k36(i: Nat, j: Nat, k: Nat, a: Nat, b: Nat, c: Nat) -> Real:
    return 1 * (k34(i, j - 1, k, a, b, c) if 1 <= j else 0) + -1 * (k35(i, j, k, a, b - 1, c) if 1 <= b else 0)
def k37(i: Nat, j: Nat, k: Nat, a: Nat, b: Nat, c: Nat) -> Real:
    return 1 * (k36(i - 1, j, k, a, b, c) if 1 <= i else 0)
def k38(i: Nat, j: Nat, k: Nat, a: Nat, b: Nat, c: Nat) -> Real:
    return 1 * (k36(i, j, k, a - 1, b, c) if 1 <= a else 0)
def kinF(i: Nat, j: Nat, k: Nat, a: Nat, b: Nat, c: Nat) -> Real:
    return 1 * (k32(i, j, k - 1, a, b, c) if 1 <= k else 0) + -1 * (k33(i, j, k, a, b, c - 1) if 1 <= c else 0) + 1 * (k37(i - 1, j, k, a, b, c) if 1 <= i else 0) + -1 * (k38(i, j, k, a - 1, b, c) if 1 <= a else 0)

@table(c6(D + 7))
def kinT(x: Nat) -> Real:
    return kinF(I6(x), J6(x), K6(x), A6(x), B6(x), C6(x))
def kin(i: Nat, j: Nat, k: Nat, a: Nat, b: Nat, c: Nat) -> Real:
    return kinT(r6(i, j, k, a, b, c)) if i + j + k + a + b + c <= D + 6 and a % 2 == b % 2 and b % 2 == c % 2 else 0

# ---- Polynomials that stand in for r (force(r) - Eref / 6), one for each piece, and bounds on their errors.
def udeg(job: Nat, l: Nat) -> Nat:
    return deg(job) - 5 - ldeg(l)
@table(3, NL, 3 * N + 3)
def uc(job: Nat, l: Nat, n: Nat) -> Real:
    return (1 / 6 if n == 1 else 0) if job == 2 else sum(udata(job, l, n, w) for w in range(4)) if n <= udeg(job, l) else 0
def gpoly(job: Nat, s: Real) -> Real:
    return sum(gc(job, n) * s ** n for n in range(gtop(job) + 1))
def glead(job: Nat, s: Real) -> Real:
    return gc(job, gtop(job)) * s ** gtop(job)
@table(2, NL, N + 1)
def ufull(job: Nat, l: Nat, n: Nat) -> Real:
    return uc(job, l, n) + (Eref / 6 if n == 1 else 0)
@table(N + 1, N + 1)
def binom(n: Nat, k: Nat) -> Real:
    return choose(n, k)
@table(NK, N + 1)
def taylor(x: Nat, n: Nat) -> Real:
    return (rep * exp(-3.11 * knot(x)) * (-3.11) ** n - att * exp(-1.55 * knot(x)) * (-1.55) ** n) / fac(n)
@table(NK, N + 1)
def knotp(x: Nat, n: Nat) -> Real:
    return knot(x) ** n
@table(NK, N + 1)
def stepp(x: Nat, n: Nat) -> Real:
    return (knot(x + 1) - knot(x)) ** n
def uerr(job: Nat, l: Nat, x: Nat) -> Real:
    return sum(abs(taylor(x, n) - sum(ufull(job, l, m) * binom(m, n) * knotp(x, m - n) for m in range(udeg(job, l) + 1))) * stepp(x, n) for n in range(NX)) + (rep + att) * 2 / fac(NX)
def utail(job: Nat, l: Nat) -> Real:
    return rep * exp(-3.11 * knot(NK)) + att * exp(-1.55 * knot(NK)) + sum(abs(ufull(job, l, m)) * knot(NK) ** m for m in range(udeg(job, l) + 1))
assert knot(0) == 0 and 0 < knot(NK) and all(0 <= knot(x) and knot(x + 1) - knot(x) <= 0.3 for x in range(NK)) and all(0 <= gc(job, n) for job in range(4 + NL) for n in range(gtop(job) + 1))
assert all(uerr(0, l, x) ** 2 <= gpoly(4 + l, 3 * knot(x)) and uerr(1, l, x) ** 2 <= geps(l) ** 2 * gpoly(3, 3 * knot(x)) * gpoly(4 + l, 3 * knot(x)) for x in range(NK) for l in range(NL))
assert all(0 < geps(l) and 2 * udeg(0, l) <= gtop(4 + l) and 2 * udeg(1, l) <= gtop(3) + gtop(4 + l) and utail(0, l) ** 2 <= glead(4 + l, 3 * knot(NK))
           and utail(1, l) ** 2 <= geps(l) ** 2 * glead(3, 3 * knot(NK)) * glead(4 + l, 3 * knot(NK)) for l in range(NL))
def uw(job: Nat, l: Nat, x: Nat, y: Nat) -> Real:
    return uc(job, l, x + y) * choose(x + y, y) / real(2) ** (x + y)
@table(3, NL, NX + 1, NX // 2 + 1)
def UU(job: Nat, l: Nat, x: Nat, y: Nat) -> Real:
    return (0 if x == 0 else uw(job, l, x - 1, 2 * y)) - (0 if y == 0 else uw(job, l, x, 2 * y - 1))
def ZF(job: Nat, i: Nat, j: Nat, k: Nat, a: Nat, b: Nat, c: Nat) -> Real:
    return sum(sum(UU(job, l, x, y) * lev(l, i, j, k - x, a, b, c - 2 * y) for x in range(k + 1) for y in range(c // 2 + 1)) if i + j + a + b <= ldeg(l) else 0 for l in range(NL))

# ---- The integrals over s, and their triangular factorisation.
@table(600)
def gam(n: Nat) -> Real:
    return fac(n) / (2 * alpha) ** (n + 1)
@table(4 + NL, 2 * NX + 1)
def rad(job: Nat, n: Nat) -> Real:
    return (w0 * gam(n - 4) + w3 * gam(n - 1) if job == 0 else gam(n + 2) if job < 3 else
            sum(gc(job, m) * gam(n + m + 7) for m in range(gtop(job) + 1)))
def gram(job: Nat, k: Nat, m: Nat) -> Real:
    return (1 if k == m else 0) if job == 0 and (k < 4 or m < 4) else rad(job, k + m)
@table(4 + NL, NX + 1, NX + 1, NX + 1)
def schur(job: Nat, r: Nat, k: Nat, m: Nat) -> Real:
    return (0 if deg(job) < k + r or deg2(job) < m + r else gram(job, k, m) if r == 0 else
            schur(job, r - 1, k, m) - schur(job, r - 1, k, deg2(job) + 1 - r) * schur(job, r - 1, deg(job) + 1 - r, m) / schur(job, r - 1, deg(job) + 1 - r, deg2(job) + 1 - r))
def pivot(job: Nat, r: Nat) -> Real:
    return schur(job, r, deg(job) - r, deg2(job) - r)
@table(4 + NL, NX + 1, 2, N + 1)
def lower(job: Nat, r: Nat, e: Nat, k: Nat) -> Real:
    return (0 if deg2(job) < r or (deg(job) if e == 0 else deg2(job)) < k + r else
            (schur(job, r, k, deg2(job) - r) if e == 0 else schur(job, r, deg(job) - r, k)) / pivot(job, r))
assert all(0 < pivot(job, r) and pivot(job, r) <= huge ** 4 and all(abs(lower(job, r, e, k)) <= huge for e in range(2) for k in range(N + 1)) for job in range(4 + NL) for r in range(deg2(job) + 1))

# ---- Changes of variables: to u1 = p1 - p3, u2 = p2 - p3 and s, and to Chebyshev polynomials near the triple collision.
@table(NX + 1, NX + 1)
def shA(i: Nat, x: Nat) -> Real:
    return choose(i + x, x) * real(3) ** i * real(1) ** x
@table(NX + 1, NX + 1)
def shB(i: Nat, x: Nat) -> Real:
    return choose(i + x, x) * real(1) ** i * (-1) ** x
@table(NX + 1)
def third(n: Nat) -> Real:
    return (1 / 3) ** n
def psi1(i: Nat, j: Nat, k: Nat, a: Nat, b: Nat, c: Nat) -> Real:
    return sum(shA(i, x) * psiT(r6(i + x, j, k - x, a, b, c)) for x in range(k + 1))
def psi2(i: Nat, j: Nat, k: Nat, a: Nat, b: Nat, c: Nat) -> Real:
    return sum(shA(j, x) * psi1(i, j + x, k - x, a, b, c) for x in range(k + 1))
@table(c6(D + 1))
def psi2T(x: Nat) -> Real:
    return psi2(I6(x), J6(x), K6(x), A6(x), B6(x), C6(x)) if B6(x) <= A6(x) else 0
def psi3(i: Nat, j: Nat, k: Nat, a: Nat, b: Nat, c: Nat) -> Real:
    return sum(shB(k, x) * psi2T(r6(i - x, j, k + x, a, b, c)) for x in range(i + 1))
@table(c6(D + 1))
def psi3T(x: Nat) -> Real:
    return psi3(I6(x), J6(x), K6(x), A6(x), B6(x), C6(x)) if B6(x) <= A6(x) else 0
def psi4(i: Nat, j: Nat, k: Nat, a: Nat, b: Nat, c: Nat) -> Real:
    return third(i + j + k) * sum(shB(k, x) * psi3T(r6(i, j - x, k + x, a, b, c)) for x in range(j + 1))
@table(c6(D + 1))
def psi4T(x: Nat) -> Real:
    return psi4(I6(x), J6(x), K6(x), A6(x), B6(x), C6(x)) if B6(x) <= A6(x) else 0
def boxc(v: Nat) -> Real:
    return 0 if v == 0 else 1 / 3 - 4 / 3 * eta
def boxh(v: Nat) -> Real:
    return 2 * eta if v == 0 else 4 / 3 * eta
@table(2, NX + 1, NX + 2)
def cheb(v: Nat, m: Nat, n: Nat) -> Real:
    return (0 if m < n else 1 if m == 0 else
            boxc(v) * cheb(v, m - 1, n) + boxh(v) / 2 * (cheb(v, m - 1, n + 1) + (0 if n == 0 else cheb(v, m - 1, n - 1)) + (cheb(v, m - 1, 0) if n == 1 else 0)))
@table(N + 1, N + 1)
def px(t: Nat, j: Nat) -> Real:
    return pw(t, j) * real(8) ** j
@table(N // 2 + 1, N + 1, N + 1)
def LG(t: Nat, l: Nat, j: Nat) -> Real:
    return sum(cc(t, k) * omd(k, j) for k in range(l + 1)) / real(8) ** j
def mirror6(i: Nat, j: Nat, k: Nat, a: Nat, b: Nat, c: Nat) -> Nat:
    return r6(i, j, k, a, b, c) if b <= a else r6(j, i, k, b, a, c)
def mult(t1: Nat, t2: Nat, t3: Nat) -> Real:
    return (1 if t2 == t3 else 3) if t1 == t2 else 3 if t2 == t3 else 6

# ---- The integrals. Job 0 is the squared residual, 1 the energy, 2 the norm, and the others weigh the errors of the polynomials.
# The result bounds the distance of the integral from centre(job).
def integral(job: Nat) -> Real:
    @table(c6(deg(job) - 3) if job < 3 else 0)
    def ZT(x: Nat) -> Real:
        return ZF(job, I6(x), J6(x), K6(x), A6(x), B6(x), C6(x))
    def Z(i: Nat, j: Nat, k: Nat, a: Nat, b: Nat, c: Nat) -> Real:
        return ZT(r6(i, j, k, a, b, c)) if i + j + k + a + b + c <= deg(job) - 4 and a % 2 == b % 2 and b % 2 == c % 2 else 0
    def Z1(i: Nat, j: Nat, k: Nat, a: Nat, b: Nat, c: Nat) -> Real:
        return (Z(i - 2, j, k, a, b, c) if 2 <= i else 0) - (Z(i, j, k, a - 2, b, c) if 2 <= a else 0)
    def Z2(i: Nat, j: Nat, k: Nat, a: Nat, b: Nat, c: Nat) -> Real:
        return (Z1(i, j - 2, k, a, b, c) if 2 <= j else 0) - (Z1(i, j, k, a, b - 2, c) if 2 <= b else 0) - (0 if job == 2 else 20.735) * kin(i, j, k, a, b, c)
    def XF(i: Nat, j: Nat, k: Nat, a: Nat, b: Nat, c: Nat) -> Real:
        return Z2(i, j, k, a, b, c) + Z2(j, k, i, b, c, a) + Z2(k, i, j, c, a, b) if job < 3 else psi(i, j, k, a, b, c) if job == 3 else lev(job - 4, i, j, k, a, b, c)
    @table(c6(deg(job) + 1))
    def XT(x: Nat) -> Real:
        return XF(I6(x), J6(x), K6(x), A6(x), B6(x), C6(x)) if B6(x) <= A6(x) else 0
    def X1(i: Nat, j: Nat, k: Nat, a: Nat, b: Nat, c: Nat) -> Real:
        return sum(shA(i, x) * XT(r6(i + x, j, k - x, a, b, c)) for x in range(k + 1))
    def X2(i: Nat, j: Nat, k: Nat, a: Nat, b: Nat, c: Nat) -> Real:
        return sum(shA(j, x) * X1(i, j + x, k - x, a, b, c) for x in range(k + 1))
    @table(c6(deg(job) + 1))
    def X2T(x: Nat) -> Real:
        return X2(I6(x), J6(x), K6(x), A6(x), B6(x), C6(x)) if B6(x) <= A6(x) else 0
    def X3(i: Nat, j: Nat, k: Nat, a: Nat, b: Nat, c: Nat) -> Real:
        return sum(shB(k, x) * X2T(r6(i - x, j, k + x, a, b, c)) for x in range(i + 1))
    @table(c6(deg(job) + 1))
    def X3T(x: Nat) -> Real:
        return X3(I6(x), J6(x), K6(x), A6(x), B6(x), C6(x)) if B6(x) <= A6(x) else 0
    def X4(i: Nat, j: Nat, k: Nat, a: Nat, b: Nat, c: Nat) -> Real:
        return third(i + j + k) * sum(shB(k, x) * X3T(r6(i, j - x, k + x, a, b, c)) for x in range(j + 1))
    @table(c6(deg(job) + 1))
    def X4T(x: Nat) -> Real:
        return X4(I6(x), J6(x), K6(x), A6(x), B6(x), C6(x)) if B6(x) <= A6(x) else 0
    def shell(r: Nat) -> Real:
        n = deg(job) - r
        def dg(e: Nat) -> Nat:
            return n if e == 0 else deg2(job) - r
        other = sides(job) - 1
        m = n + dg(other)
        def RF(e: Nat, i: Nat, j: Nat, a: Nat, b: Nat, c: Nat) -> Real:
            return sum(lower(job, r, e, i + j + k + a + b + c) * (X4T(mirror6(i, j, k, a, b, c)) if e == 0 else psi4T(mirror6(i, j, k, a, b, c))) for k in range(dg(e) + 1 - (i + j + a + b + c)))
        @table(sides(job), c5(n + 1))
        def RT(e: Nat, x: Nat) -> Real:
            return RF(e, I5(x), J5(x), A5(x), B5(x), C5(x))
        def over1(t1: Nat) -> Real:
            def Y1(e: Nat, i: Nat, j: Nat, b: Nat, c: Nat) -> Real:
                return sum(pw(t1, b % 2 + 2 * x) * RT(e, r5(i, j, b % 2 + 2 * x, b, c)) for x in range((dg(e) + 2 - (i + j + b + c + b % 2)) // 2))
            @table(sides(job), tri(n + 1), 2 * tri(n // 2 + 1))
            def Y1T(e: Nat, w: Nat, v: Nat) -> Real:
                return Y1(e, PI(w), PJ(w), QB(v), QC(v))
            def W1(i: Nat, j: Nat, b: Nat, c: Nat) -> Real:
                return sum(cc(t1, 2 * t1 + b % 2 + 2 * x) * new3T(mirror5(i, j, 2 * t1 + b % 2 + 2 * x, b, c)) for x in range((m + 2 - (i + j + b + c + 2 * t1 + b % 2)) // 2)) if 2 * t1 <= b and 2 * t1 <= c else 0
            @table(tri(m + 1 - 6 * t1), 2 * tri(m // 2 + 1 - t1))
            def W1T(w: Nat, v: Nat) -> Real:
                return W1(PI(w), PJ(w), QB(v), QC(v))
            def over2(t2: Nat) -> Real:
                def Y2(e: Nat, i: Nat, j: Nat, c: Nat) -> Real:
                    return sum(pw(t2, c % 2 + 2 * x) * Y1T(e, r2(i, j), rq(c % 2 + 2 * x, c)) for x in range((dg(e) + 2 - (i + j + c + c % 2)) // 2))
                @table(sides(job), tri(min(n, m - 2 * t1 - 4 * t2) + 1), n + 1)
                def Y2T(e: Nat, w: Nat, c: Nat) -> Real:
                    return Y2(e, PI(w), PJ(w), c)
                def W2(i: Nat, j: Nat, c: Nat) -> Real:
                    return sum(cc(t2, 2 * t2 + c % 2 + 2 * x) * W1T(r2(i, j), rq(2 * t2 + c % 2 + 2 * x, c)) for x in range((m + 2 - (i + j + c + 2 * t1 + 2 * t2 + c % 2)) // 2)) if 2 * t2 <= c else 0
                @table(tri(m + 1 - 2 * t1 - 4 * t2), m + 1 - 2 * t1 - 2 * t2)
                def W2T(w: Nat, c: Nat) -> Real:
                    return W2(PI(w), PJ(w), c)
                def over3(t3: Nat) -> Real:
                    top = m - 2 * (t1 + t2 + t3)
                    @table(sides(job), min(n, top) + 1, min(n, top) + 1, 2)
                    def Y3(e: Nat, i: Nat, j: Nat, o: Nat) -> Real:
                        return sum(pw(t3, o + 2 * x) * Y2T(e, r2(i, j), o + 2 * x) for x in range((dg(e) + 2 - (i + j + o)) // 2)) if i + j <= top else 0
                    @table(top + 1, top + 1, 2)
                    def W3(i: Nat, j: Nat, o: Nat) -> Real:
                        return sum(cc(t3, 2 * t3 + o + 2 * x) * W2T(r2(i, j), 2 * t3 + o + 2 * x) for x in range((top + 2 - (i + j + o)) // 2))
                    def leaf(s: Nat) -> Real:
                        @table(sides(job), min(n, top) + 1, min(n, top) + 1)
                        def Y4(e: Nat, i: Nat, j: Nat) -> Real:
                            return Y3(e, i, j, 0) + Y3(e, i, j, 1) if s == 0 else Y3(e, i, j, 0) - Y3(e, i, j, 1)
                        @table(top + 1, top + 1)
                        def W4(i: Nat, j: Nat) -> Real:
                            return W3(i, j, 0) + W3(i, j, 1) if s == 0 else W3(i, j, 0) - W3(i, j, 1)
                        def ray(t: Nat) -> Real:
                            @table(sides(job), min(n, top) + 1, 2)
                            def Y5(e: Nat, l: Nat, o: Nat) -> Real:
                                return sum(px(t, o + 2 * x) * Y4(e, l - (o + 2 * x), o + 2 * x) for x in range((l + 2 - o) // 2)) if l <= dg(e) else 0
                            @table(top + 1, 2)
                            def W5(l: Nat, o: Nat) -> Real:
                                return sum(LG(t, l, o + 2 * x) * W4(l - (o + 2 * x), o + 2 * x) for x in range((l + 2 - o) // 2)) if 2 * t <= l else 0
                            def signed(g: Nat) -> Real:
                                @table(sides(job), min(n, top) + 1)
                                def Y6(e: Nat, l: Nat) -> Real:
                                    return Y5(e, l, 0) + Y5(e, l, 1) if g == 0 else Y5(e, l, 0) - Y5(e, l, 1)
                                def pairs(l: Nat, end: Nat) -> Real:
                                    return sum(Y6(0, l - dg(other) + x) * Y6(other, l - (l - dg(other) + x)) for x in range(end - (l - dg(other))))
                                def product(l: Nat) -> Real:
                                    return pairs(l, min(l, n) + 1) if other == 1 else 2 * pairs(l, (l + 1) // 2) + (Y6(0, l // 2) * Y6(other, l // 2) if l % 2 == 0 else 0)
                                return sum((W5(l, 0) + W5(l, 1) if g == 0 else W5(l, 0) - W5(l, 1)) * product(l) if 2 * t <= l else 0 for l in range(top + 1))
                            return sum(signed(g) for g in range(2))
                        return sum(ray(t) for t in range(top // 2 + 1)) / 2
                    return mult(t1, t2, t3) * sum(leaf(s) for s in range(2)) / 2
                return sum(over3(t3) if t2 <= t3 and 2 * (t1 + t2 + t3) <= m else 0 for t3 in range(N + 1))
            return sum(over2(t2) if t1 <= t2 and 2 * t1 + 4 * t2 <= m else 0 for t2 in range(N + 1))
        def corner(unused: Nat) -> Real:
            def H1(i: Nat, j: Nat, a: Nat, b: Nat, c: Nat) -> Real:
                return sum(cheb(0, i + x, i) * RT(0, r5(i + x, j, a, b, c)) for x in range(n + 1 - (i + j + a + b + c)))
            @table(c5(n + 1))
            def H1T(x: Nat) -> Real:
                return H1(I5(x), J5(x), A5(x), B5(x), C5(x))
            def block(i: Nat, j: Nat) -> Real:
                @table(n + 1 - (i + j), n + 1 - (i + j), n + 1 - (i + j))
                def H2(a: Nat, b: Nat, c: Nat) -> Real:
                    return sum(cheb(0, j + x, j) * H1T(r5(i, j + x, a, b, c)) for x in range(n + 1 - (i + j + a + b + c))) if a % 2 == b % 2 and b % 2 == c % 2 else 0
                @table(n + 1 - (i + j), n + 1 - (i + j), n + 1 - (i + j))
                def H3(a: Nat, b: Nat, c: Nat) -> Real:
                    return sum(cheb(1, a + x, a) * H2(a + x, b, c) for x in range(n + 1 - (i + j + a + b + c)))
                @table(n + 1 - (i + j), n + 1 - (i + j), n + 1 - (i + j))
                def H4(a: Nat, b: Nat, c: Nat) -> Real:
                    return sum(cheb(1, b + x, b) * H3(a, b + x, c) for x in range(n + 1 - (i + j + a + b + c)))
                return sum(abs(sum(cheb(1, c + x, c) * H4(a, b, c + x) for x in range(n + 1 - (i + j + a + b + c))))
                           for a in range(n + 1 - (i + j)) for b in range(n + 1 - (i + j + a)) for c in range(n + 1 - (i + j + a + b)))
            return sum(block(i, j) for i in range(N + 1) for j in range(N + 1))
        return pivot(job, r) * (sum(over1(t1) if 6 * t1 <= m else 0 for t1 in range(N + 1)) + (3000 * eta ** 2 / (kap2 * cap2) * corner(0) ** 2 if job == 0 else 0))
    big = sum(abs(X4T(x)) for x in range(c6(deg(job) + 1))) + sum(abs(psi4T(x)) for x in range(c6(D + 1)))
    return abs(show(sum(shell(r) for r in range(deg2(job) + 1))) - centre(job)) + big ** 2 / huge ** 3
assert all(not (a % 2 == b % 2 and b % 2 == c % 2) or r6(i, j, k, a, b, c) < c6(i + j + k + a + b + c + 1) for i in range(NX + 1) for j in range(NX + 1 - i) for k in range(NX + 1 - (i + j))
           for a in range(NX + 1 - (i + j + k)) for b in range(NX + 1 - (i + j + k + a)) for c in range(NX + 1 - (i + j + k + a + b)))
assert all(c6(d) <= c6(e) for e in range(NX + 2) for d in range(e + 1))
assert NL <= 45 and all(4 + NL <= 7 * x + y or integral(7 * x + y) <= radius(7 * x + y) for x in range(7) for y in range(7))

# ---- Temple's inequality, and the variational upper bound.
def most(job: Nat) -> Real:
    return centre(job) + radius(job)
lowerBound = -31.36050488298
upperBound = -31.36050371632
slack = radius(1) / 16 + sum(geps(l) * sqrt(most(3)) * sqrt(most(4 + l)) for l in range(NL)) / 1296
sigma = (sqrt(most(0) / 256) + sum(sqrt(most(4 + l) / (1296 * kap3)) for l in range(NL))
         + sqrt((Eref - lowerBound) ** 2 * (most(2) / 16) / delta0))
assert kinetic == 20735 and 3 * attract <= 8 * repel and lowerBound + delta0 + 6 * shift + 3.25 * attract <= 0
assert sigma ** 2 < centre(1) / 16 - slack + ((Eref - lowerBound) * centre(2) - abs(Eref - lowerBound) * radius(2)) / 16
assert centre(1) / 16 + slack + ((Eref - upperBound) * centre(2) + abs(Eref - upperBound) * radius(2)) / 16 < 0
assert 0 < alpha
assert 0 < kap3 and kap3 <= cap1 and 72 * kap3 ** 3 <= cap3 * delta0 ** 2
```

The certificate's arrays, by value or by size: knot: 1114; gtop = [0, 0, 0, 62, 122, 116, 110, 106, 102, 98, 96, 94, 92, 90, 88, 86, 84, 82, 80, 78, 76, 74, 72, 70]; gc: 24 × 123; udata: 2 × 20 × 62 × 4; geps: 20; c3: 102; c4: 102; c5: 102; c6: 102; key3: 44251; PI: 5151; PJ: 5151; orbit: 496740; ldeg = [4, 7, 10, 12, 14, 16, 17, 18, 19, 20, 21, 22, 23, 24, 25, 26, 27, 28, 29, 30]; loff: 21; coef: 459146 × 3; deg = [50, 61, 36, 30, 4, 7, 10, 12, 14, 16, 17, 18, 19, 20, 21, 22, 23, 24, 25, 26, 27, 28, 29, 30]; centre: 24; radius: 24; grid: 32899; store: 32899 × 6; size = [32898, 100, 30, 20, 61, 1113, 5600, 200, 20735]; par: 20.

The calls to `show` printed:

```text
[0.02173757633275034284081325 +/- 2.14e-27]
[4.493039281207853272277351e-14 +/- 2.21e-33]
[1.217306633076678045924394e-15 +/- 8.21e-41]
[6.326769504217025426351012e-9 +/- 8.79e-35]
[3.812707623506658339598909e-6 +/- 1.59e-31]
[9.313288134836415151970074e-25 +/- 2.80e-51]
[1.379329231272866182214260e-21 +/- 2.56e-46]
[2.086511486238440180669184e-19 +/- 1.43e-44]
[1.084351917842282221467514e-18 +/- 3.98e-43]
[6.715046182815860741427783e-18 +/- 8.05e-44]
[2.519484326924806525756127e-17 +/- 2.78e-42]
[1.416091911614803555128357e-17 +/- 2.28e-42]
[2.123661703054008958814134e-17 +/- 4.00e-42]
[3.000134209185979192247883e-17 +/- 1.50e-42]
[3.596748835096307727494232e-17 +/- 4.30e-43]
[4.381414899445612901162469e-17 +/- 2.41e-42]
[4.647362944697957034735090e-17 +/- 4.13e-42]
[4.864075084696851057264526e-17 +/- 1.89e-42]
[4.808285401287870571032821e-17 +/- 1.29e-43]
[6.615903729384872438157226e-17 +/- 9.02e-43]
[2.048855347952364304774573e-16 +/- 4.32e-42]
[4.376752825695862362358001e-16 +/- 4.17e-41]
[3.539261511335386469254393e-16 +/- 2.29e-41]
[2.455244714892886519117605e-16 +/- 9.58e-42]
[1.475462111314239830208003e-15 +/- 2.91e-41]
```

## Proof

Comments that start with `-->` or `/->` are Lean's own output: what is new in the first goal and its hypotheses before the next tactic, apart from very long entries. In them, … is a subterm that hasn't changed since that goal or hypothesis was last shown.

```lean
set_option maxHeartbeats 4000000
noncomputable section
namespace Alpha
open MeasureTheory Filter Topology
/-! Polar coordinates and integration by parts. -/
section Polar
open Set
variable {E : Type} [NormedAddCommGroup E] [NormedSpace ℝ E] [FiniteDimensional ℝ E] [MeasurableSpace E] [BorelSpace E]

lemma polar_l [Nontrivial E] (μ : Measure E) [μ.IsAddHaarMeasure] (f : E → ENNReal) (hf : Measurable f) :
    ∫⁻ x, f x ∂μ = ∫⁻ n, (∫⁻ t in Ioi (0:ℝ), ENNReal.ofReal (t ^ (Module.finrank ℝ E - 1)) * f (t • n.1)) ∂μ.toSphere := by
  have h1 : ∫⁻ x, f x ∂μ = ∫⁻ x : ({(0:E)}ᶜ : Set E), f x ∂(μ.comap (↑)) := by
    rw [lintegral_subtype_comap (measurableSet_singleton _).compl, restrict_compl_singleton]
  have h2 := μ.measurePreserving_homeomorphUnitSphereProd.lintegral_comp (f := fun p => f (p.2.1 • p.1.1)) (by fun_prop)
  --> h2 : ∫⁻ (a : ↑{0}ᶜ), f (↑((homeomorphUnitSphereProd E) a).2 • ↑((homeomorphUnitSphereProd E) a).1) ∂Measure.comap Subtype.val μ = ∫⁻ (b : ↑(Metric.sphere 0 1) × ↑(Ioi 0)), f (↑b.2 • ↑b.1) ∂μ.toSphere.prod (Measure.volumeIoiPow (Module.finrank ℝ E - 1))
  rw [h1]
  --> ⊢ ∫⁻ (x : ↑{0}ᶜ), f ↑x ∂Measure.comap Subtype.val μ = …
  refine (Eq.trans (lintegral_congr fun x => ?_) h2).trans ?_
  --> x : ↑{0}ᶜ  ⊢ f ↑x = f (↑((homeomorphUnitSphereProd E) x).2 • ↑((homeomorphUnitSphereProd E) x).1)
  · have : ‖x.1‖ ≠ 0 := norm_ne_zero_iff.2 x.2
    simp [smul_smul, this]
  --> ⊢ ∫⁻ (b : ↑(Metric.sphere 0 1) × ↑(Ioi 0)), f (↑b.2 • ↑b.1) ∂μ.toSphere.prod (Measure.volumeIoiPow (Module.finrank ℝ E - 1)) = …
  rw [lintegral_prod _ (by fun_prop)]
  --> ⊢ ∫⁻ (x : ↑(Metric.sphere 0 1)), ∫⁻ (y : ↑(Ioi 0)), f (↑(x, y).2 • ↑(x, y).1) ∂Measure.volumeIoiPow (Module.finrank ℝ E - 1) ∂μ.toSphere = …
  refine lintegral_congr fun n => ?_
  --> n : ↑(Metric.sphere 0 1)  ⊢ ∫⁻ (y : ↑(Ioi 0)), f (↑(n, y).2 • ↑(n, y).1) ∂… = …
  rw [Measure.volumeIoiPow, lintegral_withDensity_eq_lintegral_mul _ (by fun_prop) (by fun_prop), ← lintegral_subtype_comap measurableSet_Ioi]
  --> ⊢ ∫⁻ (a : ↑(Ioi 0)), ((fun r => ENNReal.ofReal (↑r ^ (Module.finrank ℝ E - 1))) * fun y => f (↑(n, y).2 • ↑(n, y).1)) a ∂Measure.comap Subtype.val volume = ∫⁻ (x : ↑(Ioi 0)), ENNReal.ofReal (↑x ^ (Module.finrank ℝ E - 1)) * f (↑x • ↑n) ∂Measure.comap Subtype.val volume
  rfl

def Polar (σ μ : Measure E) : Prop := ∀ f : E → ENNReal, Measurable f →
  ∫⁻ x, f x ∂μ = ∫⁻ n, (∫⁻ t in Ioi (0:ℝ), ENNReal.ofReal (t ^ 2) * f (t • n)) ∂σ

def rho2 : Measure ℝ := (volume.restrict (Ioi 0)).withDensity fun t => ENNReal.ofReal (t ^ 2)
instance : SFinite rho2 := by unfold rho2; infer_instance

lemma Polar.mp {σ μ : Measure E} (h : Polar σ μ) : MeasurePreserving (fun p : E × ℝ => p.2 • p.1) (σ.prod rho2) μ := by
  refine ⟨by fun_prop, Measure.ext_of_lintegral _ fun f hf => ?_⟩
  --> f : E → ENNReal;  hf : Measurable f
  --> ⊢ ∫⁻ (a : E), f a ∂Measure.map (fun p => p.2 • p.1) (σ.prod rho2) = ∫⁻ (a : E), f a ∂μ
  rw [lintegral_map hf (by fun_prop), h f hf, lintegral_prod _ (by fun_prop)]
  --> ⊢ ∫⁻ (x : E), ∫⁻ (y : ℝ), f ((x, y).2 • (x, y).1) ∂rho2 ∂σ = ∫⁻ (n : E), ∫⁻ (t : ℝ) in Ioi 0, ENNReal.ofReal (t ^ 2) * f (t • n) ∂σ
  exact lintegral_congr fun n => lintegral_withDensity_eq_lintegral_mul _ (by fun_prop) (by fun_prop)

lemma dens_int {X : Type} [MeasurableSpace X] (μ : Measure X) {w : X → ℝ} (hw : Measurable w) (h0 : ∀ x, 0 ≤ w x) (f : X → ℝ) :
    ∫ x, f x ∂(μ.withDensity fun x => ENNReal.ofReal (w x)) = ∫ x, w x * f x ∂μ := by
  rw [integral_withDensity_eq_integral_toReal_smul (by fun_prop) (by simp)]; simp [h0]
lemma dens_iff {X : Type} [MeasurableSpace X] (μ : Measure X) {w : X → ℝ} (hw : Measurable w) (h0 : ∀ x, 0 ≤ w x) (f : X → ℝ) :
    Integrable f (μ.withDensity fun x => ENNReal.ofReal (w x)) ↔ Integrable (fun x => w x * f x) μ := by
  rw [integrable_withDensity_iff_integrable_smul' (by fun_prop) (by simp)]; /-> ⊢ Integrable (fun x => (ENNReal.ofReal (w x)).toReal • f x) μ ↔ Integrable (fun x => w x * f x) μ -/ simp [h0]

lemma Polar.int {σ μ : Measure E} [SFinite σ] (h : Polar σ μ) {f : E → ℝ} (hf : Integrable f μ) :
    (∀ᵐ n ∂σ, IntegrableOn (fun t : ℝ => t ^ 2 * f (t • n)) (Ioi 0)) ∧ Integrable (fun n => ∫ t in Ioi (0:ℝ), t ^ 2 * f (t • n)) σ ∧
    ∫ x, f x ∂μ = ∫ n, (∫ t in Ioi (0:ℝ), t ^ 2 * f (t • n)) ∂σ := by
  have h1 : Integrable (fun p : E × ℝ => f (p.2 • p.1)) (σ.prod rho2) := h.mp.integrable_comp_of_integrable hf
  have e : ∀ g : ℝ → ℝ, ∫ t, g t ∂rho2 = ∫ t in Ioi (0:ℝ), t ^ 2 * g t := dens_int _ (by fun_prop) sq_nonneg
  refine ⟨h1.prod_right_ae.mono fun n hn => (dens_iff _ (by fun_prop) sq_nonneg _).1 hn, by simpa only [e] using h1.integral_prod_left, ?_⟩
  --> ⊢ ∫ (x : E), f x ∂μ = ∫ (n : E), ∫ (t : ℝ) in Ioi 0, t ^ 2 * f (t • n) ∂σ
  rw [← h.mp.map_eq, integral_map h.mp.aemeasurable (h.mp.map_eq.symm ▸ hf.1), integral_prod _ h1]
  --> ⊢ ∫ (x : E), ∫ (y : ℝ), f ((x, y).2 • (x, y).1) ∂rho2 ∂σ = ∫ (n : E), ∫ (t : ℝ) in Ioi 0, t ^ 2 * f (t • n) ∂σ
  simp only [e]

/-- The integral of a derivative vanishes, even if it exists only along almost every line. -/
lemma ibp_line (μ : Measure E) [μ.IsAddHaarMeasure] {f g : E → ℝ} (v : E) (hf : Integrable f μ) (hg : Integrable g μ) (hm : Measurable g)
    (h : ∀ᵐ x ∂μ, ∀ t : ℝ, HasDerivAt (fun s : ℝ => f (x + t • v + s • v)) (g (x + t • v)) 0) : ∫ x, g x ∂μ = 0 := by
  have h1 : Integrable (fun p : ℝ × E => g (p.2 + p.1 • v)) ((volume.restrict (Ioc 0 1)).prod μ) := by
    rw [integrable_prod_iff (Measurable.aestronglyMeasurable (by fun_prop))]
    --> ⊢ (∀ᵐ (x : ℝ) ∂volume.restrict (Ioc 0 1), Integrable (fun y => g ((x, y).2 + (x, y).1 • v)) μ) ∧ Integrable (fun x => ∫ (y : E), ‖g ((x, y).2 + (x, y).1 • v)‖ ∂μ) (volume.restrict (Ioc 0 1))
    refine ⟨ae_of_all _ fun t => hg.comp_add_right (t • v), ?_⟩
    --> ⊢ Integrable (fun x => ∫ (y : E), ‖g ((x, y).2 + (x, y).1 • v)‖ ∂μ) (volume.restrict (Ioc 0 1))
    simp only [integral_add_right_eq_self (fun x => ‖g x‖)]
    --> ⊢ Integrable (fun x => ∫ (x : E), ‖g x‖ ∂μ) (volume.restrict (Ioc 0 1))
    exact integrable_const _
  have h2 := integral_integral_swap (f := fun (t : ℝ) x => g (x + t • v)) h1
  --> h2 : ∫ (x : ℝ) in Ioc 0 1, ∫ (y : E), g (y + x • v) ∂μ ∂volume = ∫ (y : E), ∫ (x : ℝ) in Ioc 0 1, g (y + x • v) ∂volume ∂μ
  simp only [integral_add_right_eq_self g] at h2
  --> h2 : ∫ (x : ℝ) in Ioc 0 1, ∫ (x : E), g x ∂μ ∂volume = ∫ (y : E), ∫ (x : ℝ) in Ioc 0 1, g (y + x • v) ∂volume ∂μ
  have h3 : ∫ x, (∫ t in Ioc (0:ℝ) 1, g (x + t • v)) ∂μ = ∫ x, (f (x + v) - f x) ∂μ := by
    refine integral_congr_ae ?_
    --> ⊢ (fun x => ∫ (t : ℝ) in Ioc 0 1, g (x + t • v)) =ᵐ[μ] fun x => f (x + v) - f x
    filter_upwards [h, h1.prod_left_ae] with x hx hi
    --> x : E;  hx : ∀ (t : ℝ), HasDerivAt (fun s => f (x + t • v + s • v)) (g (x + t • v)) 0
    --> hi : Integrable (fun x_1 => g (x + x_1 • v)) (volume.restrict (Ioc 0 1))
    --> ⊢ ∫ (t : ℝ) in Ioc 0 1, g (x + t • v) = f (x + v) - f x
    rw [← intervalIntegral.integral_of_le zero_le_one, intervalIntegral.integral_eq_sub_of_hasDerivAt (f := fun t : ℝ => f (x + t • v))]
    --> ⊢ f (x + 1 • v) - f (x + 0 • v) = f (x + v) - f x
    · simp
    --> ⊢ ∀ x_1 ∈ uIcc 0 1, HasDerivAt (fun t => f (x + t • v)) (g (x + x_1 • v)) x_1
    · intro t _
      --> t : ℝ;  a✝ : t ∈ uIcc 0 1  ⊢ HasDerivAt (fun t => f (x + t • v)) (g (x + t • v)) t
      have := HasDerivAt.comp_sub_const t t (by rw [sub_self]; /-> ⊢ HasDerivAt ?m.375 ?m.376 0 -/ exact hx t)
      --> this : HasDerivAt (fun x_1 => f (x + t • v + (x_1 - t) • v)) (g (x + t • v)) t
      simpa [sub_smul] using this
    --> ⊢ IntervalIntegrable (fun x_1 => g (x + x_1 • v)) volume 0 1
    · exact (intervalIntegrable_iff_integrableOn_Ioc_of_le zero_le_one).2 hi
  rw [h3, integral_sub (hf.comp_add_right _) hf, integral_add_right_eq_self] at h2
  --> h2 : ∫ (x : ℝ) in Ioc 0 1, ∫ (x : E), g x ∂μ ∂volume = ∫ (x : E), f x ∂μ - ∫ (a : E), f a ∂μ
  simpa using h2

def sph : Measure Space := (volume : Measure Space).toSphere.map Subtype.val
instance : IsFiniteMeasure sph := by unfold sph; infer_instance
def area : ℝ := sph.real univ
lemma area_eq : area = 4 * Real.pi := by
  rw [area, sph, map_measureReal_apply (by fun_prop) .univ]
  --> ⊢ volume.toSphere.real (Subtype.val ⁻¹' univ) = 4 * Real.pi
  simp only [preimage_univ, Measure.toSphere_real_apply_univ]
  --> ⊢ ↑(Module.finrank ℝ Space) * volume.real (Metric.ball 0 1) = 4 * Real.pi
  simp [Measure.real]
  --> ⊢ 3 * (ENNReal.ofReal (Real.pi * 4 / 3)).toReal = 4 * Real.pi
  rw [ENNReal.toReal_ofReal (by positivity)]; /-> ⊢ 3 * (Real.pi * 4 / 3) = 4 * Real.pi -/ ring
lemma area_pos : 0 < area := by rw [area_eq]; positivity
lemma sph_norm : ∀ᵐ n ∂sph, ‖n‖ = 1 := by
  rw [sph, ae_map_iff (by fun_prop) (measurableSet_eq_fun (by fun_prop) (by fun_prop))]; simp
lemma polar3 : Polar sph volume := by
  intro f hf
  --> f : Space → ENNReal;  hf : Measurable f
  --> ⊢ ∫⁻ (x : Space), f x ∂volume = ∫⁻ (n : Space), ∫⁻ (t : ℝ) in Ioi 0, ENNReal.ofReal (t ^ 2) * f (t • n) ∂sph
  rw [polar_l _ f hf, sph, lintegral_map (by fun_prop) (by fun_prop)]; /-> ⊢ ∫⁻ (n : ↑(Metric.sphere 0 1)), ∫⁻ (t : ℝ) in Ioi 0, ENNReal.ofReal (t ^ (Module.finrank ℝ Space - 1)) * f (t • ↑n) ∂volume.toSphere = ∫⁻ (a : { x // x ∈ Metric.sphere 0 1 }), ∫⁻ (t : ℝ) in Ioi 0, ENNReal.ofReal (t ^ 2) * f (t • ↑a) ∂volume.toSphere -/ simp

lemma radial3 (f : ℝ → ℝ) : ∫ x : Space, f ‖x‖ = area * ∫ t in Ioi (0:ℝ), t ^ 2 * f t := by
  rw [integral_fun_norm_addHaar, area, sph, map_measureReal_apply (by fun_prop) .univ]
  --> ⊢ Module.finrank ℝ Space • volume.real (Metric.ball 0 1) • ∫ (y : ℝ) in Ioi 0, y ^ (Module.finrank ℝ Space - 1) • f y = volume.toSphere.real (Subtype.val ⁻¹' univ) * ∫ (t : ℝ) in Ioi 0, t ^ 2 * f t
  simp [mul_assoc]
lemma radial3_iff (f : ℝ → ℝ) : Integrable (fun x : Space => f ‖x‖) ↔ IntegrableOn (fun t : ℝ => t ^ 2 * f t) (Ioi 0) := by
  rw [integrable_fun_norm_addHaar]; simp

lemma span_ne_top (b : Space) : Submodule.span ℝ {b} ≠ ⊤ := by
  intro h
  --> h : ℝ ∙ b = ⊤  ⊢ False
  have := finrank_span_le_card (R := ℝ) ({b} : Set Space)
  --> this : Module.finrank ℝ ↥(ℝ ∙ b) ≤ {b}.toFinset.card
  rw [h] at this; /-> this : Module.finrank ℝ ↥⊤ ≤ {b}.toFinset.card -/ simp at this
lemma sph_avoid {b : Space} (hb : b ≠ 0) : ∀ᵐ n ∂sph, ∀ t : ℝ, t • n - b ≠ 0 := by
  have h : ∀ᵐ x : Space, x ∉ Submodule.span ℝ {b} := compl_mem_ae_iff.2 (Measure.addHaar_submodule _ _ (span_ne_top b))
  have : NeZero rho2 := ⟨fun h0 => by have := polar3.mp.map_eq; simp [h0] at this; /-> h0 : rho2 = 0;  this : 0 = volume  ⊢ False -/ exact NeZero.ne _ this.symm⟩
  filter_upwards [Measure.ae_ae_of_ae_prod (polar3.mp.quasiMeasurePreserving.ae h)] with n hn t ht
  --> n : Space;  hn : ∀ᵐ (y : ℝ) ∂rho2, y • n ∉ ℝ ∙ b;  t : ℝ;  ht : t • n - b = 0  ⊢ False
  obtain ⟨s, hs⟩ := hn.exists
  --> s : ℝ;  hs : s • n ∉ ℝ ∙ b
  obtain rfl := sub_eq_zero.1 ht
  --> hb : t • n ≠ 0;  h : ∀ᵐ (x : Space), x ∉ ℝ ∙ t • n;  hn : ∀ᵐ (y : ℝ) ∂rho2, y • n ∉ ℝ ∙ t • n
  --> ht : t • n - t • n = 0;  hs : s • n ∉ ℝ ∙ t • n
  have : t ≠ 0 := by rintro rfl; /-> hb : 0 • n ≠ 0;  h : ∀ᵐ (x : Space), x ∉ ℝ ∙ 0 • n;  hn : ∀ᵐ (y : ℝ) ∂rho2, y • n ∉ ℝ ∙ 0 • n;  ht : 0 • n - 0 • n = 0;  hs : s • n ∉ ℝ ∙ 0 • n  ⊢ False -/ simp at hb
  exact hs (Submodule.mem_span_singleton.2 ⟨s / t, by simp [smul_smul, this]⟩)

lemma gamma_int (n : ℕ) {a : ℝ} (ha : 0 < a) : IntegrableOn (fun t : ℝ => t ^ n * Real.exp (-(a * t))) (Ioi 0) ∧
    ∫ t in Ioi (0:ℝ), t ^ n * Real.exp (-(a * t)) = n.factorial / a ^ (n + 1) := by
  have h := Real.integral_rpow_mul_exp_neg_mul_Ioi (a := n + 1) (by positivity) ha
  rw [Real.Gamma_nat_eq_factorial, add_sub_cancel_right] at h
  have e : ∫ t in Ioi (0:ℝ), t ^ n * Real.exp (-(a * t)) = n.factorial / a ^ (n + 1) := by
    norm_cast at h; rw [h]; simp [div_eq_mul_inv, mul_comm]
  exact ⟨Integrable.of_integral_ne_zero (by rw [e]; positivity), e⟩

lemma deriv_norm {f : ℝ → Space} {v : Space} {t : ℝ} (h : HasDerivAt f v t) (h0 : f t ≠ 0) :
    HasDerivAt (fun s => ‖f s‖) (inner ℝ (f t) v / ‖f t‖) t := by
  have := h.norm_sq.sqrt (by simpa using h0)
  --> this : HasDerivAt (fun y => √(‖f y‖ ^ 2)) (2 * inner ℝ (f t) v / (2 * √(‖f t‖ ^ 2))) t
  simp only [Real.sqrt_sq (norm_nonneg _)] at this
  --> this : HasDerivAt (fun y => ‖f y‖) (2 * inner ℝ (f t) v / (2 * ‖f t‖)) t
  exact this.congr_deriv (by ring)
end Polar
/-! Four points, with the first at the origin. -/
section Geo
open Set
abbrev Om := Space × Space × Space
instance : (volume : Measure (Space × Space)).IsAddHaarMeasure := Measure.prod.instIsAddHaarMeasure _ _
instance : (volume : Measure Om).IsAddHaarMeasure := Measure.prod.instIsAddHaarMeasure _ _
def pos : Fin 4 → Om →L[ℝ] Space := ![0, .fst _ _ _, .comp (.fst _ _ _) (.snd _ _ _), .comp (.snd _ _ _) (.snd _ _ _)]
@[simp] lemma pos0 (y : Om) : pos 0 y = 0 := rfl
@[simp] lemma pos1 (y : Om) : pos 1 y = y.1 := rfl
@[simp] lemma pos2 (y : Om) : pos 2 y = y.2.1 := rfl
@[simp] lemma pos3 (y : Om) : pos 3 y = y.2.2 := rfl
def dd (i j : Fin 4) (y : Om) : ℝ := ‖pos i y - pos j y‖
def ss (y : Om) : ℝ := dd 0 1 y + dd 0 2 y + dd 0 3 y + dd 2 3 y + dd 1 3 y + dd 1 2 y
def pp (y : Om) : ℝ := dd 0 1 y * dd 0 2 y * dd 0 3 y * dd 2 3 y * dd 1 3 y * dd 1 2 y
@[fun_prop] lemma dd_cont (i j) : Continuous (dd i j) := by unfold dd; /-> ⊢ Continuous fun y => ‖(pos i) y - (pos j) y‖ -/ fun_prop
@[fun_prop] lemma ss_cont : Continuous ss := by unfold ss; fun_prop
@[fun_prop] lemma pp_cont : Continuous pp := by unfold pp; /-> ⊢ Continuous fun y => dd 0 1 y * dd 0 2 y * dd 0 3 y * dd 2 3 y * dd 1 3 y * dd 1 2 y -/ fun_prop
@[fun_prop] lemma dd_meas (i j) : Measurable (dd i j) := (dd_cont i j).measurable
@[fun_prop] lemma ss_meas : Measurable ss := ss_cont.measurable
@[fun_prop] lemma pp_meas : Measurable pp := pp_cont.measurable
lemma dd_comm (i j) : dd i j = dd j i := by funext y; /-> y : Om  ⊢ dd i j y = dd j i y -/ exact norm_sub_rev _ _
lemma dd_nn (i j y) : 0 ≤ dd i j y := norm_nonneg _
lemma dd_tri (i j k y) : dd i k y ≤ dd i j y + dd j k y := norm_sub_le_norm_sub_add_norm_sub _ _ _
lemma ss_nn (y) : 0 ≤ ss y := by unfold ss dd; /-> ⊢ 0 ≤ ‖(pos 0) y - (pos 1) y‖ + ‖(pos 0) y - (pos 2) y‖ + ‖(pos 0) y - (pos 3) y‖ + ‖(pos 2) y - (pos 3) y‖ + ‖(pos 1) y - (pos 3) y‖ + ‖(pos 1) y - (pos 2) y‖ -/ positivity
lemma pp_nn (y) : 0 ≤ pp y := by unfold pp dd; /-> ⊢ 0 ≤ ‖(pos 0) y - (pos 1) y‖ * ‖(pos 0) y - (pos 2) y‖ * ‖(pos 0) y - (pos 3) y‖ * ‖(pos 2) y - (pos 3) y‖ * ‖(pos 1) y - (pos 3) y‖ * ‖(pos 1) y - (pos 2) y‖ -/ positivity
lemma dd_smul (i j y) (t : ℝ) : dd i j (t • y) = |t| * dd i j y := by simp only [dd, map_smul, ← smul_sub, norm_smul, Real.norm_eq_abs]
lemma ss_smul (y) (t : ℝ) : ss (t • y) = |t| * ss y := by simp only [ss, dd_smul]; /-> ⊢ |t| * dd 0 1 y + |t| * dd 0 2 y + |t| * dd 0 3 y + |t| * dd 2 3 y + |t| * dd 1 3 y + |t| * dd 1 2 y = |t| * (dd 0 1 y + dd 0 2 y + dd 0 3 y + dd 2 3 y + dd 1 3 y + dd 1 2 y) -/ ring
lemma pp_smul (y) (t : ℝ) : pp (t • y) = |t| ^ 6 * pp y := by simp only [pp, dd_smul]; /-> ⊢ |t| * dd 0 1 y * (|t| * dd 0 2 y) * (|t| * dd 0 3 y) * (|t| * dd 2 3 y) * (|t| * dd 1 3 y) * (|t| * dd 1 2 y) = |t| ^ 6 * (dd 0 1 y * dd 0 2 y * dd 0 3 y * dd 2 3 y * dd 1 3 y * dd 1 2 y) -/ ring

/-- The four labels, in any order. -/
inductive Dis : Fin 4 → Fin 4 → Fin 4 → Fin 4 → Prop
  | id : Dis 0 1 2 3
  | s1 {i j k l} : Dis i j k l → Dis j i k l
  | s2 {i j k l} : Dis i j k l → Dis i k j l
  | s3 {i j k l} : Dis i j k l → Dis i j l k
lemma dis (i j k l : Fin 4) (h : [i, j, k, l].Nodup := by decide) : Dis i j k l := by
  have e := Dis.id
  --> e : Dis 0 1 2 3
  have f : ∀ {a b c d}, Dis a b c d → Dis a b c d ∧ Dis a b d c ∧ Dis a c b d ∧ Dis a c d b ∧ Dis a d b c ∧ Dis a d c b :=
    fun h => ⟨h, h.s3, h.s2, h.s2.s3, h.s3.s2, h.s3.s2.s3⟩
  revert i j k l
  --> ⊢ ∀ (i j k l : Fin 4), [i, j, k, l].Nodup → Dis i j k l
  simp [Fin.forall_fin_succ, f e, f e.s1, f e.s2.s1, f e.s3.s2.s1]
variable {i j k l : Fin 4}
lemma Dis.nodup (h : Dis i j k l) : i ≠ j ∧ i ≠ k ∧ i ≠ l ∧ j ≠ k ∧ j ≠ l ∧ k ≠ l := by
  induction h <;> grind
lemma Dis.sum {M : Type} [AddCommMonoid M] (h : Dis i j k l) (f : Fin 4 → Fin 4 → M) (hf : ∀ a b, f a b = f b a) :
    f 0 1 + f 0 2 + f 0 3 + f 2 3 + f 1 3 + f 1 2 = f i j + f i k + f i l + f k l + f j l + f j k := by
  induction h with
  --> ⊢ f 0 1 + f 0 2 + f 0 3 + f 2 3 + f 1 3 + f 1 2 = f 0 1 + f 0 2 + f 0 3 + f 2 3 + f 1 3 + f 1 2
  | id => rfl
  --> e : f 0 1 + f 0 2 + f 0 3 + f 2 3 + f 1 3 + f 1 2 = f i j + f i k + f i l + f k l + f j l + f j k
  --> ⊢ f 0 1 + f 0 2 + f 0 3 + f 2 3 + f 1 3 + f 1 2 = f j i + f j k + f j l + f k l + f i l + f i k
  | @s1 i j k l _ e => rw [e, hf j i]; /-> ⊢ f i j + f i k + f i l + f k l + f j l + f j k = f i j + f j k + f j l + f k l + f i l + f i k -/ abel
  --> e : f 0 1 + f 0 2 + f 0 3 + f 2 3 + f 1 3 + f 1 2 = f i j + f i k + f i l + f k l + f j l + f j k
  --> ⊢ f 0 1 + f 0 2 + f 0 3 + f 2 3 + f 1 3 + f 1 2 = f i k + f i j + f i l + f j l + f k l + f k j
  | @s2 i j k l _ e => rw [e, hf k j]; /-> ⊢ f i j + f i k + f i l + f k l + f j l + f j k = f i k + f i j + f i l + f j l + f k l + f j k -/ abel
  --> e : f 0 1 + f 0 2 + f 0 3 + f 2 3 + f 1 3 + f 1 2 = f i j + f i k + f i l + f k l + f j l + f j k
  --> ⊢ f 0 1 + f 0 2 + f 0 3 + f 2 3 + f 1 3 + f 1 2 = f i j + f i l + f i k + f l k + f j k + f j l
  | @s3 i j k l _ e => rw [e, hf l k]; /-> ⊢ f i j + f i k + f i l + f k l + f j l + f j k = f i j + f i l + f i k + f k l + f j k + f j l -/ abel
lemma Dis.ss (h : Dis i j k l) (y) : ss y = dd i j y + dd i k y + dd i l y + dd k l y + dd j l y + dd j k y :=
  h.sum (fun a b => dd a b y) fun a b => by rw [dd_comm]
lemma Dis.pp (h : Dis i j k l) (y) : pp y = dd i j y * dd i k y * dd i l y * dd k l y * dd j l y * dd j k y :=
  h.sum (fun a b => Additive.ofMul (dd a b y)) fun a b => by rw [dd_comm]
lemma Dis.le (h : Dis i j k l) (y) : 3 * dd i j y ≤ Alpha.ss y := by
  have a := dd_tri i k j y; have b := dd_tri i l j y
  --> a : dd i j y ≤ dd i k y + dd k j y;  b : dd i j y ≤ dd i l y + dd l j y
  rw [dd_comm k j] at a; rw [dd_comm l j] at b; rw [h.ss]; /-> a : dd i j y ≤ dd i k y + dd j k y;  b : dd i j y ≤ dd i l y + dd j l y  ⊢ 3 * dd i j y ≤ dd i j y + dd i k y + dd i l y + dd k l y + dd j l y + dd j k y -/ linarith [dd_nn k l y]
lemma dis_ex {i j : Fin 4} (h : i ≠ j) : ∃ k l, Dis i j k l := by
  obtain ⟨k, l, h⟩ : ∃ k l, [i, j, k, l].Nodup := by revert i j; /-> ⊢ ∀ {i j : Fin 4}, i ≠ j → ∃ k l, [i, j, k, l].Nodup -/ decide
  exact ⟨k, l, dis _ _ _ _ h⟩
lemma dd_le (i j y) : 3 * dd i j y ≤ ss y := by
  by_cases h : i = j
  --> h : i = j
  · simp [h, dd, ss_nn]
  --> h : ¬i = j
  · obtain ⟨k, l, h⟩ := dis_ex h; /-> k l : Fin 4;  h : Dis i j k l -/ exact h.le y

def rl (i j k l : Fin 4) : Om →L[ℝ] Om := (pos j - pos i).prod ((pos k - pos i).prod (pos l - pos i))
lemma rl_apply (y) : rl i j k l y = (pos j y - pos i y, pos k y - pos i y, pos l y - pos i y) := rfl
lemma pos_rl (a y) : pos a (rl i j k l y) = pos (![i, j, k, l] a) y - pos i y := by fin_cases a <;> simp [rl_apply]
@[simp] lemma dd_rl (a b y) : dd a b (rl i j k l y) = dd (![i, j, k, l] a) (![i, j, k, l] b) y := by simp [dd, pos_rl]
lemma Dis.ss_rl (h : Dis i j k l) (y) : Alpha.ss (rl i j k l y) = Alpha.ss y := by rw [h.ss y]; /-> ⊢ Alpha.ss ((rl i j k l) y) = dd i j y + dd i k y + dd i l y + dd k l y + dd j l y + dd j k y -/ simp [Alpha.ss]
lemma invol_mp (f : Om →L[ℝ] Om) (h : ∀ y, f (f y) = y) : MeasurePreserving f := by
  have h1 : LinearMap.det (f : Om →ₗ[ℝ] Om) * LinearMap.det (f : Om →ₗ[ℝ] Om) = 1 := by
    rw [← LinearMap.det_comp, show (f : Om →ₗ[ℝ] Om) ∘ₗ (f : Om →ₗ[ℝ] Om) = LinearMap.id from LinearMap.ext h, LinearMap.det_id]
  refine ⟨f.measurable, (Measure.map_linearMap_addHaar_eq_smul_addHaar volume (left_ne_zero_of_mul_eq_one h1)).trans ?_⟩
  --> ⊢ ENNReal.ofReal |(LinearMap.det ↑f)⁻¹| • volume = volume
  rcases mul_self_eq_one_iff.1 h1 with e | e <;> simp [e]
lemma Dis.mp (h : Dis i j k l) : MeasurePreserving (rl i j k l) := by
  induction h with
  --> ⊢ MeasurePreserving (⇑(rl 0 1 2 3)) volume volume
  | id => exact invol_mp _ (by simp [rl_apply])
  --> a✝ : Dis i✝ j✝ k✝ l✝;  e : MeasurePreserving (⇑(rl i✝ j✝ k✝ l✝)) volume volume
  --> ⊢ MeasurePreserving (⇑(rl j✝ i✝ k✝ l✝)) volume volume
  | s1 _ e => convert (invol_mp (rl 1 0 2 3) (by simp [rl_apply])).comp e; funext y; /-> y : Om  ⊢ (rl j✝ i✝ k✝ l✝) y = (⇑(rl 1 0 2 3) ∘ ⇑(rl i✝ j✝ k✝ l✝)) y -/ simp [rl_apply]
  --> a✝ : Dis i✝ j✝ k✝ l✝;  e : MeasurePreserving (⇑(rl i✝ j✝ k✝ l✝)) volume volume
  --> ⊢ MeasurePreserving (⇑(rl i✝ k✝ j✝ l✝)) volume volume
  | s2 _ e => convert (invol_mp (rl 0 2 1 3) (by simp [rl_apply])).comp e; funext y; /-> y : Om  ⊢ (rl i✝ k✝ j✝ l✝) y = (⇑(rl 0 2 1 3) ∘ ⇑(rl i✝ j✝ k✝ l✝)) y -/ simp [rl_apply]
  --> a✝ : Dis i✝ j✝ k✝ l✝;  e : MeasurePreserving (⇑(rl i✝ j✝ k✝ l✝)) volume volume
  --> ⊢ MeasurePreserving (⇑(rl i✝ j✝ l✝ k✝)) volume volume
  | s3 _ e => convert (invol_mp (rl 0 1 3 2) (by simp [rl_apply])).comp e; funext y; /-> y : Om  ⊢ (rl i✝ j✝ l✝ k✝) y = (⇑(rl 0 1 3 2) ∘ ⇑(rl i✝ j✝ k✝ l✝)) y -/ simp [rl_apply]
lemma Dis.int (h : Dis i j k l) {f : Om → ℝ} (hf : Measurable f) : ∫ y, f (rl i j k l y) = ∫ y, f y := by
  rw [← integral_map h.mp.aemeasurable hf.aestronglyMeasurable, h.mp.map_eq]

/-- No two points coincide. -/
def Apart (y : Om) : Prop := ∀ i j, i ≠ j → 0 < dd i j y
lemma apart_line (v : Om) : ∀ᵐ y : Om, ∀ t : ℝ, Apart (y + t • v) := by
  have : ∀ᵐ y : Om, ∀ i j, i ≠ j → y ∉ (Submodule.span ℝ {(pos i - pos j) v}).comap (pos i - pos j).toLinearMap := by
    simp only [ae_all_iff]
    --> ⊢ ∀ (i i_1 : Fin 4), i ≠ i_1 → ∀ᵐ (a : Om), a ∉ Submodule.comap (↑(pos i - pos i_1)) (ℝ ∙ (pos i - pos i_1) v)
    intro i j h
    --> i j : Fin 4;  h : i ≠ j
    --> ⊢ ∀ᵐ (a : Om), a ∉ Submodule.comap (↑(pos i - pos j)) (ℝ ∙ (pos i - pos j) v)
    refine compl_mem_ae_iff.2 (Measure.addHaar_submodule _ _ fun e => span_ne_top ((pos i - pos j) v) (eq_top_iff.2 fun x _ => ?_))
    --> e : Submodule.comap (↑(pos i - pos j)) (ℝ ∙ (pos i - pos j) v) = ⊤;  x : Space;  x✝ : x ∈ ⊤
    --> ⊢ x ∈ ℝ ∙ (pos i - pos j) v
    let p : Fin 4 → Space := Pi.single i x
    have h1 : ∀ a, pos a (p 1 - p 0, p 2 - p 0, p 3 - p 0) = p a - p 0 := fun a => by fin_cases a <;> simp
    have := Submodule.mem_comap.1 (Submodule.eq_top_iff'.1 e (p 1 - p 0, p 2 - p 0, p 3 - p 0))
    --> this : ↑(pos i - pos j) (p 1 - p 0, p 2 - p 0, p 3 - p 0) ∈ ℝ ∙ (pos i - pos j) v
    convert this
    --> ⊢ x = ↑(pos i - pos j) (p 1 - p 0, p 2 - p 0, p 3 - p 0)
    change x = pos i _ - pos j _
    --> ⊢ x = (pos i) (p 1 - p 0, p 2 - p 0, p 3 - p 0) - (pos j) (p 1 - p 0, p 2 - p 0, p 3 - p 0)
    rw [h1, h1]; /-> ⊢ x = p i - p 0 - (p j - p 0) -/ simp [p, h.symm]
  filter_upwards [this] with y hy t i j h
  --> y : Om;  hy : ∀ (i j : Fin 4), i ≠ j → y ∉ Submodule.comap (↑(pos i - pos j)) (ℝ ∙ (pos i - pos j) v)
  --> t : ℝ;  i j : Fin 4;  h : i ≠ j  ⊢ 0 < dd i j (y + t • v)
  refine norm_pos_iff.2 fun e => hy i j h (Submodule.mem_span_singleton.2 ⟨-t, ?_⟩)
  --> e : (pos i) (y + t • v) - (pos j) (y + t • v) = 0  ⊢ -t • (pos i - pos j) v = ↑(pos i - pos j) y
  change -t • (pos i v - pos j v) = pos i y - pos j y
  simp only [map_add, map_smul] at e
  --> e : (pos i) y + t • (pos i) v - ((pos j) y + t • (pos j) v) = 0
  linear_combination (norm := module) -e
lemma apart_ae : ∀ᵐ y : Om, Apart y := (apart_line 0).mono fun y h => by simpa using h 0
lemma Apart.six {y} (a : Apart y) (h : Dis i j k l) : 0 < dd i j y ∧ 0 < dd i k y ∧ 0 < dd i l y ∧ 0 < dd j k y ∧ 0 < dd j l y ∧ 0 < dd k l y := by
  obtain ⟨h1, h2, h3, h4, h5, h6⟩ := h.nodup
  --> h1 : i ≠ j;  h2 : i ≠ k;  h3 : i ≠ l;  h4 : j ≠ k;  h5 : j ≠ l;  h6 : k ≠ l
  exact ⟨a _ _ h1, a _ _ h2, a _ _ h3, a _ _ h4, a _ _ h5, a _ _ h6⟩
lemma Apart.ss {y} (a : Apart y) : 0 < ss y := by linarith [a 0 1 (by decide), dd_le 0 1 y]
lemma Apart.pp {y} (a : Apart y) : 0 < pp y := by obtain ⟨_, _, _, _, _, _⟩ := a.six .id; unfold Alpha.pp; /-> left✝⁴ : 0 < dd 0 1 y;  left✝³ : 0 < dd 0 2 y;  left✝² : 0 < dd 0 3 y;  left✝¹ : 0 < dd 1 2 y;  left✝ : 0 < dd 1 3 y;  right✝ : 0 < dd 2 3 y  ⊢ 0 < dd 0 1 y * dd 0 2 y * dd 0 3 y * dd 2 3 y * dd 1 3 y * dd 1 2 y -/ positivity

/-- Weights that are integrable against any exponential of the size `s`. -/
def Dom {X : Type} [MeasureSpace X] (s w : X → ℝ) : Prop := ∀ κ : ℝ, 0 < κ → Integrable fun y => w y * Real.exp (-(κ * s y))
section
variable {X : Type} [MeasureSpace X] {s w v : X → ℝ}
lemma Dom.add (h : Dom s w) (g : Dom s v) : Dom s fun y => w y + v y := fun κ hk => by simpa only [add_mul] using (h κ hk).fun_add (g κ hk)
lemma Dom.smul (h : Dom s w) (c : ℝ) : Dom s fun y => c * w y := fun κ hk => by simpa only [mul_assoc] using (h κ hk).const_mul c
lemma Dom.congr (h : Dom s w) (e : ∀ᵐ y, w y = v y) : Dom s v := fun κ hk => (h κ hk).congr (e.mono fun y e => by simp only [e])
lemma Dom.mono (h : Dom s w) (e : ∀ᵐ y, |v y| ≤ w y) (hs : Measurable s := by fun_prop) (hv : Measurable v := by fun_prop) : Dom s v := fun κ hk =>
  (h κ hk).mono' (Measurable.aestronglyMeasurable (by fun_prop)) (e.mono fun y e => by simp only [norm_mul, Real.norm_eq_abs, Real.abs_exp]; /-> ⊢ |v y| * Real.exp (-(κ * s y)) ≤ w y * Real.exp (-(κ * s y)) -/ gcongr)
/-- Functions that grow more slowly than any exponential. -/
def Slow (s f : X → ℝ) : Prop := Measurable f ∧ ∀ κ : ℝ, 0 < κ → ∃ C, ∀ y, |f y| ≤ C * Real.exp (κ * s y)
lemma Slow.add (h : Slow s w) (g : Slow s v) : Slow s fun y => w y + v y := ⟨h.1.add g.1, fun κ hk => by
  --> ⊢ ∃ C, ∀ (y : X), |(fun y => w y + v y) y| ≤ C * Real.exp (κ * s y)
  obtain ⟨A, a⟩ := h.2 κ hk; obtain ⟨B, b⟩ := g.2 κ hk
  --> A : ℝ;  a : ∀ (y : X), |w y| ≤ A * Real.exp (κ * s y);  B : ℝ
  --> b : ∀ (y : X), |v y| ≤ B * Real.exp (κ * s y)
  exact ⟨A + B, fun y => by linarith [a y, b y, abs_add_le (w y) (v y)]⟩⟩
lemma Slow.mul (h : Slow s w) (g : Slow s v) : Slow s fun y => w y * v y := ⟨h.1.mul g.1, fun κ hk => by
  --> ⊢ ∃ C, ∀ (y : X), |(fun y => w y * v y) y| ≤ C * Real.exp (κ * s y)
  obtain ⟨A, a⟩ := h.2 _ (half_pos hk); obtain ⟨B, b⟩ := g.2 _ (half_pos hk)
  --> A : ℝ;  a : ∀ (y : X), |w y| ≤ A * Real.exp (κ / 2 * s y);  B : ℝ
  --> b : ∀ (y : X), |v y| ≤ B * Real.exp (κ / 2 * s y)
  refine ⟨A * B, fun y => ?_⟩
  --> y : X  ⊢ |(fun y => w y * v y) y| ≤ A * B * Real.exp (κ * s y)
  rw [abs_mul, show κ * s y = κ / 2 * s y + κ / 2 * s y by ring, Real.exp_add]
  --> ⊢ |w y| * |v y| ≤ A * B * (Real.exp (κ / 2 * s y) * Real.exp (κ / 2 * s y))
  linarith [mul_le_mul (a y) (b y) (abs_nonneg _) ((abs_nonneg _).trans (a y))]⟩
lemma Slow.lin (hs : ∀ y, 0 ≤ s y) (A : ℝ) (h : ∀ y, |w y| ≤ A + s y) (hw : Measurable w := by fun_prop) : Slow s w := ⟨hw, fun κ hk =>
  ⟨|A| + 1 / κ, fun y => by
    --> ⊢ |w y| ≤ (|A| + 1 / κ) * Real.exp (κ * s y)
    have := hs y
    --> this : 0 ≤ s y
    calc |w y| ≤ |A| * 1 + 1 / κ * (κ * s y) := by field_simp; /-> ⊢ |w y| ≤ |A| + s y -/ linarith [h y, le_abs_self A]
      _ ≤ _ := by rw [add_mul]; gcongr; /-> ⊢ 1 ≤ Real.exp (κ * s y) -/ exacts [Real.one_le_exp (by positivity), by linarith [Real.add_one_le_exp (κ * s y)]]⟩⟩
lemma Slow.const (hs : ∀ y, 0 ≤ s y) (c : ℝ) : Slow s fun _ => c := .lin hs |c| fun y => by linarith [hs y]
lemma Slow.pow (hs : ∀ y, 0 ≤ s y) (h : Slow s w) (n : ℕ) : Slow s fun y => w y ^ n := by
  induction n with
  --> ⊢ Slow s fun y => w y ^ 0
  | zero => simpa using Slow.const hs 1
  --> ih : Slow s fun y => w y ^ n  ⊢ Slow s fun y => w y ^ (n + 1)
  | succ n ih => exact ih.mul h
lemma Dom.mul (h : Dom s w) (g : Slow s v) (hs : Measurable s := by fun_prop) : Dom s fun y => w y * v y := fun κ hk => by
  --> ⊢ Integrable (fun y => (fun y => w y * v y) y * Real.exp (-(κ * s y))) volume
  obtain ⟨A, a⟩ := g.2 _ (half_pos hk)
  --> A : ℝ;  a : ∀ (y : X), |v y| ≤ A * Real.exp (κ / 2 * s y)
  have := g.1
  --> this : Measurable v
  refine ((h _ (half_pos hk)).mul_bdd (g := fun y => v y * Real.exp (-(κ / 2 * s y))) (c := A) (Measurable.aestronglyMeasurable (by fun_prop)) (ae_of_all _ fun y => ?_)).congr (ae_of_all _ fun y => ?_)
  --> y : X  ⊢ ‖v y * Real.exp (-(κ / 2 * s y))‖ ≤ A
  · rw [Real.norm_eq_abs, abs_mul, Real.abs_exp, Real.exp_neg, mul_inv_le_iff₀ (Real.exp_pos _)]; /-> ⊢ |v y| ≤ A * Real.exp (κ / 2 * s y) -/ exact a y
  --> y : X  ⊢ (fun x => w x * Real.exp (-(κ / 2 * s x)) * (v x * Real.exp (-(κ / 2 * s x)))) y = … y
  · simp only; rw [show -(κ * s y) = -(κ / 2 * s y) + -(κ / 2 * s y) by ring, Real.exp_add]; /-> ⊢ w y * Real.exp (-(κ / 2 * s y)) * (v y * Real.exp (-(κ / 2 * s y))) = w y * v y * (Real.exp (-(κ / 2 * s y)) * Real.exp (-(κ / 2 * s y))) -/ ring
end

lemma dom_root {n : ℕ} (hn : n ≤ 5) : Dom (fun x : Space => ‖x‖) fun x => (√‖x‖)⁻¹ ^ n := fun κ hk => by
  --> ⊢ Integrable (fun y => (fun x => (√‖x‖)⁻¹ ^ n) y * Real.exp (-(κ * (fun x => ‖x‖) y))) volume
  rw [radial3_iff fun t => (√t)⁻¹ ^ n * Real.exp (-(κ * t))]
  --> ⊢ IntegrableOn (fun t => t ^ 2 * ((√t)⁻¹ ^ n * Real.exp (-(κ * t)))) (Ioi 0) volume
  have : (n : ℝ) ≤ 5 := by exact_mod_cast hn
  refine (integrableOn_rpow_mul_exp_neg_mul_rpow (s := 2 - 1 / 2 * n) (p := 1) (by linarith) (by norm_num) hk).congr_fun (fun t (ht : 0 < t) => ?_) measurableSet_Ioi
  --> t : ℝ;  ht : 0 < t
  --> ⊢ (fun x => x ^ (2 - 1 / 2 * ↑n) * Real.exp (-κ * x ^ 1)) t = t ^ 2 * ((√t)⁻¹ ^ n * Real.exp (-(κ * t)))
  simp only; rw [Real.rpow_sub ht, Real.rpow_mul ht.le, ← Real.sqrt_eq_rpow]; simp; /-> ⊢ t ^ 2 / √t ^ n * Real.exp (-(κ * t)) = t ^ 2 * ((√t ^ n)⁻¹ * Real.exp (-(κ * t))) -/ ring
lemma dom_tree {T : Om → Om} (hT : MeasurePreserving T) (a b c d e f : Fin 4) (h1 : ∀ y, ‖(T y).1‖ = dd a b y) (h2 : ∀ y, ‖(T y).2.1‖ = dd c d y)
    (h3 : ∀ y, ‖(T y).2.2‖ = dd e f y) (p q r : ℕ) (h : p ≤ 5 ∧ q ≤ 5 ∧ r ≤ 5) : Dom ss fun y => (√(dd a b y))⁻¹ ^ p * (√(dd c d y))⁻¹ ^ q * (√(dd e f y))⁻¹ ^ r := fun κ hk => by
  --> ⊢ Integrable (fun y => (fun y => (√(dd a b y))⁻¹ ^ p * (√(dd c d y))⁻¹ ^ q * (√(dd e f y))⁻¹ ^ r) y * Real.exp (-(κ * ss y))) volume
  refine (hT.integrable_comp_of_integrable ((dom_root h.1 κ hk).mul_prod ((dom_root h.2.1 κ hk).mul_prod (dom_root h.2.2 κ hk)))).mono'
    (Measurable.aestronglyMeasurable (by fun_prop)) (ae_of_all _ fun y => ?_)
  --> y : Om
  --> ⊢ ‖…‖ ≤ ((fun z => (fun x => (√‖x‖)⁻¹ ^ p) z.1 * Real.exp (-(κ * (fun x => ‖x‖) z.1)) * ((fun x => (√‖x‖)⁻¹ ^ q) z.2.1 * Real.exp (-(κ * (fun x => ‖x‖) z.2.1)) * ((fun x => (√‖x‖)⁻¹ ^ r) z.2.2 * Real.exp (-(κ * (fun x => ‖x‖) z.2.2))))) ∘ T) y
  simp only [Function.comp, h1, h2, h3]
  --> ⊢ ‖… * Real.exp (-(κ * ss y))‖ ≤ (√(dd a b y))⁻¹ ^ p * Real.exp (-(κ * dd a b y)) * ((√(dd c d y))⁻¹ ^ q * Real.exp (-(κ * dd c d y)) * ((√(dd e f y))⁻¹ ^ r * Real.exp (-(κ * dd e f y))))
  have : Real.exp (-(κ * ss y)) ≤ Real.exp (-(κ * dd a b y)) * Real.exp (-(κ * dd c d y)) * Real.exp (-(κ * dd e f y)) := by
    rw [← Real.exp_add, ← Real.exp_add]; gcongr; /-> ⊢ -(κ * ss y) ≤ -(κ * dd a b y) + -(κ * dd c d y) + -(κ * dd e f y) -/ nlinarith [dd_le a b y, dd_le c d y, dd_le e f y]
  rw [Real.norm_of_nonneg (by positivity)]
  --> ⊢ (√(dd a b y))⁻¹ ^ p * (√(dd c d y))⁻¹ ^ q * (√(dd e f y))⁻¹ ^ r * Real.exp (-(κ * ss y)) ≤ (√(dd a b y))⁻¹ ^ p * Real.exp (-(κ * dd a b y)) * ((√(dd c d y))⁻¹ ^ q * Real.exp (-(κ * dd c d y)) * ((√(dd e f y))⁻¹ ^ r * Real.exp (-(κ * dd e f y))))
  exact (mul_le_mul_of_nonneg_left this (by positivity)).trans_eq (by ring)
lemma Dis.star (h : Dis i j k l) (p q r : ℕ) (g : p ≤ 5 ∧ q ≤ 5 ∧ r ≤ 5 := by decide) : Dom Alpha.ss fun y => (√(dd j i y))⁻¹ ^ p * (√(dd k i y))⁻¹ ^ q * (√(dd l i y))⁻¹ ^ r :=
  dom_tree h.mp _ _ _ _ _ _ (fun _ => rfl) (fun _ => rfl) (fun _ => rfl) p q r g
lemma Dis.path (h : Dis i j k l) (p q r : ℕ) (g : p ≤ 5 ∧ q ≤ 5 ∧ r ≤ 5 := by decide) : Dom Alpha.ss fun y => (√(dd j i y))⁻¹ ^ p * (√(dd k i y))⁻¹ ^ q * (√(dd k l y))⁻¹ ^ r :=
  dom_tree ((invol_mp ((pos 1).prod ((pos 2).prod (pos 2 - pos 3))) (by simp)).comp h.mp) _ _ _ _ _ _ (fun _ => rfl) (fun _ => rfl) (fun _ => by simp [rl_apply, dd]) p q r g

lemma root_sq (i j y) : (√(dd i j y))⁻¹ ^ 2 = (dd i j y)⁻¹ := by rw [inv_pow, Real.sq_sqrt (dd_nn _ _ _)]
lemma dom_pp : Dom ss fun y => (pp y)⁻¹ := by
  refine (((dis 0 1 2 3).path 4 4 4).add ((dis 1 2 3 0).path 4 4 4)).mono (ae_of_all _ fun y => ?_)
  --> y : Om
  --> ⊢ |(pp y)⁻¹| ≤ (√(dd 1 0 y))⁻¹ ^ 4 * (√(dd 2 0 y))⁻¹ ^ 4 * (√(dd 2 3 y))⁻¹ ^ 4 + (√(dd 2 1 y))⁻¹ ^ 4 * (√(dd 3 1 y))⁻¹ ^ 4 * (√(dd 3 0 y))⁻¹ ^ 4
  rw [abs_of_nonneg (inv_nonneg.2 (pp_nn y))]
  --> ⊢ (pp y)⁻¹ ≤ …
  simp only [show 4 = 2 * 2 from rfl, pow_mul, root_sq, pp, mul_inv, dd_comm 1 0, dd_comm 2 0, dd_comm 3 0, dd_comm 2 1, dd_comm 3 1]
  --> ⊢ (dd 0 1 y)⁻¹ * (dd 0 2 y)⁻¹ * (dd 0 3 y)⁻¹ * (dd 2 3 y)⁻¹ * (dd 1 3 y)⁻¹ * (dd 1 2 y)⁻¹ ≤ (dd 0 1 y)⁻¹ ^ 2 * (dd 0 2 y)⁻¹ ^ 2 * (dd 2 3 y)⁻¹ ^ 2 + (dd 1 2 y)⁻¹ ^ 2 * (dd 1 3 y)⁻¹ ^ 2 * (dd 0 3 y)⁻¹ ^ 2
  have : ∀ a b : ℝ, a * b ≤ a ^ 2 + b ^ 2 := fun a b => by nlinarith [sq_nonneg (a - b)]
  linarith [this ((dd 0 1 y)⁻¹ * (dd 0 2 y)⁻¹ * (dd 2 3 y)⁻¹) ((dd 1 2 y)⁻¹ * (dd 1 3 y)⁻¹ * (dd 0 3 y)⁻¹)]
lemma slow_dd (i j) : Slow ss (dd i j) := .lin ss_nn 0 fun y => by rw [abs_of_nonneg (dd_nn _ _ _)]; /-> ⊢ dd i j y ≤ 0 + ss y -/ linarith [dd_le i j y, dd_nn i j y]
lemma Dis.worst (h : Dis i j k l) : Dom Alpha.ss fun y => (Alpha.pp y)⁻¹ * dd j k y / dd i j y / dd j l y := by
  refine ((((h.s1.s3.s2.path 5 5 4).add (h.s1.s3.path 5 5 4)).add ((h.s3.star 5 5 4).add (h.s3.path 5 5 4))).add
    ((h.s3.s2.s1.s2.path 5 5 4).add (h.s3.s2.s1.star 5 5 4))).mono (apart_ae.mono fun y a => ?_)
  --> y : Om;  a : Apart y
  --> ⊢ |…| ≤ (√(dd l j y))⁻¹ ^ 5 * (√(dd i j y))⁻¹ ^ 5 * (√(dd i k y))⁻¹ ^ 4 + (√(dd i j y))⁻¹ ^ 5 * (√(dd l j y))⁻¹ ^ 5 * (√(dd l k y))⁻¹ ^ 4 + ((√(dd j i y))⁻¹ ^ 5 * (√(dd l i y))⁻¹ ^ 5 * (√(dd k i y))⁻¹ ^ 4 + (√(dd j i y))⁻¹ ^ 5 * (√(dd l i y))⁻¹ ^ 5 * (√(dd l k y))⁻¹ ^ 4) + ((√(dd j l y))⁻¹ ^ 5 * (√(dd i l y))⁻¹ ^ 5 * (√(dd i k y))⁻¹ ^ 4 + (√(dd i l y))⁻¹ ^ 5 * (√(dd j l y))⁻¹ ^ 5 * (√(dd k l y))⁻¹ ^ 4)
  obtain ⟨_, _, _, _, _, _⟩ := a.six h
  --> left✝⁴ : 0 < dd i j y;  left✝³ : 0 < dd i k y;  left✝² : 0 < dd i l y;  left✝¹ : 0 < dd j k y
  --> left✝ : 0 < dd j l y;  right✝ : 0 < dd k l y
  have e : (Alpha.pp y)⁻¹ * dd j k y / dd i j y / dd j l y = (dd i j y)⁻¹ ^ 2 * (dd j l y)⁻¹ ^ 2 * (dd i l y)⁻¹ * ((dd i k y)⁻¹ * (dd k l y)⁻¹) := by rw [h.pp]; /-> ⊢ (dd i j y * dd i k y * dd i l y * dd k l y * dd j l y * dd j k y)⁻¹ * dd j k y / dd i j y / dd j l y = … -/ field_simp
  have key : ∀ a b c d e : ℝ, 0 ≤ a → 0 ≤ b → 0 ≤ c → a ^ 4 * b ^ 4 * c ^ 2 * (d ^ 2 * e ^ 2) ≤ (a ^ 5 * b ^ 5 + a ^ 5 * c ^ 5 + b ^ 5 * c ^ 5) * (d ^ 4 + e ^ 4) := by
    intro a b c d e ha hb hc
    --> a b c d e : ℝ;  ha : 0 ≤ a;  hb : 0 ≤ b;  hc : 0 ≤ c
    refine mul_le_mul ?_ (by nlinarith [sq_nonneg (d ^ 2 - e ^ 2), sq_nonneg (d * e)]) (by positivity) (by positivity)
    --> ⊢ a ^ 4 * b ^ 4 * c ^ 2 ≤ a ^ 5 * b ^ 5 + a ^ 5 * c ^ 5 + b ^ 5 * c ^ 5
    obtain ⟨m, h1, h2, h3, h4⟩ : ∃ m, a * b ≤ m ∧ a * c ≤ m ∧ b * c ≤ m ∧ (m = a * b ∨ m = a * c ∨ m = b * c) := ⟨max (a * b) (max (a * c) (b * c)), by generalize a * b = x; generalize a * c = y; generalize b * c = z; exact ⟨by simp, by simp, by simp, by simp only [max_def]; split_ifs <;> simp⟩⟩
    have : 0 ≤ m := le_trans (by positivity) h1
    have : (a * b) ^ 3 * (a * c) * (b * c) ≤ m ^ 3 * m * m := by gcongr
    rcases h4 with rfl | rfl | rfl <;> linarith [(by positivity : 0 ≤ a ^ 5 * b ^ 5), (by positivity : 0 ≤ a ^ 5 * c ^ 5), (by positivity : 0 ≤ b ^ 5 * c ^ 5)]
  rw [e, abs_of_nonneg (by positivity)]
  --> ⊢ (dd i j y)⁻¹ ^ 2 * (dd j l y)⁻¹ ^ 2 * (dd i l y)⁻¹ * ((dd i k y)⁻¹ * (dd k l y)⁻¹) ≤ …
  simp only [← root_sq, dd_comm j i, dd_comm k i, dd_comm l i, dd_comm l j, dd_comm l k]
  --> ⊢ ((√(dd i j y))⁻¹ ^ 2) ^ 2 * ((√(dd j l y))⁻¹ ^ 2) ^ 2 * (√(dd i l y))⁻¹ ^ 2 * ((√(dd i k y))⁻¹ ^ 2 * (√(dd k l y))⁻¹ ^ 2) ≤ (√(dd j l y))⁻¹ ^ 5 * (√(dd i j y))⁻¹ ^ 5 * (√(dd i k y))⁻¹ ^ 4 + (√(dd i j y))⁻¹ ^ 5 * (√(dd j l y))⁻¹ ^ 5 * (√(dd k l y))⁻¹ ^ 4 + ((√(dd i j y))⁻¹ ^ 5 * (√(dd i l y))⁻¹ ^ 5 * (√(dd i k y))⁻¹ ^ 4 + (√(dd i j y))⁻¹ ^ 5 * (√(dd i l y))⁻¹ ^ 5 * (√(dd k l y))⁻¹ ^ 4) + …
  linarith [key (√(dd i j y))⁻¹ (√(dd j l y))⁻¹ (√(dd i l y))⁻¹ (√(dd i k y))⁻¹ (√(dd k l y))⁻¹ (by positivity) (by positivity) (by positivity)]

/-- Volume divided by the product of the distances, and its part `nu` over shapes. -/
def mu : Measure Om := volume.withDensity fun y => ENNReal.ofReal ((area ^ 3)⁻¹ * (pp y)⁻¹)
def shape : Measure Om := (((volume : Measure Om).toSphere.withDensity fun n => ENNReal.ofReal ((area ^ 3)⁻¹ * (pp n)⁻¹ / ss n ^ 3))).map fun n => (ss n.1)⁻¹ • n.1
lemma mu_dens (y) : 0 ≤ (area ^ 3)⁻¹ * (pp y)⁻¹ := by have := area_pos; have := pp_nn y; /-> this✝ : 0 < area;  this : 0 ≤ pp y -/ positivity
lemma mu_int (f : Om → ℝ) : ∫ y, f y ∂mu = (area ^ 3)⁻¹ * ∫ y, (pp y)⁻¹ * f y := by
  rw [mu, dens_int _ (by fun_prop) mu_dens]; /-> ⊢ ∫ (x : Om), (area ^ 3)⁻¹ * (pp x)⁻¹ * f x ∂volume = (area ^ 3)⁻¹ * ∫ (y : Om), (pp y)⁻¹ * f y -/ simp only [mul_assoc, integral_const_mul]
lemma mu_iff (f : Om → ℝ) : Integrable f mu ↔ Integrable fun y => (pp y)⁻¹ * f y := by
  rw [mu, dens_iff _ (by fun_prop) mu_dens]; simp only [mul_assoc]
  --> ⊢ Integrable (fun x => (area ^ 3)⁻¹ * ((pp x)⁻¹ * f x)) volume ↔ Integrable (fun y => (pp y)⁻¹ * f y) volume
  exact integrable_const_mul_iff (by simp [area_pos.ne']) _
lemma norm_le_ss (y : Om) : ‖y‖ ≤ ss y := by
  have h : ∀ i, ‖pos i y‖ ≤ ss y := fun i => by have := dd_le i 0 y; simp [dd] at this; /-> i : Fin 4;  this : 3 * ‖(pos i) y‖ ≤ ss y  ⊢ ‖(pos i) y‖ ≤ ss y -/ linarith [norm_nonneg (pos i y)]
  exact max_le (h 1) (max_le (h 2) (h 3))
lemma ss_sphere (n : Metric.sphere (0 : Om) 1) : 0 < ss n := lt_of_lt_of_le (by simp) (norm_le_ss n)
lemma shape_ss : ∀ᵐ n ∂shape, ss n = 1 := by
  rw [shape, ae_map_iff (by fun_prop) (measurableSet_eq_fun (by fun_prop) (by fun_prop))]
  --> ⊢ ∀ᵐ (x : ↑(Metric.sphere 0 1)) ∂volume.toSphere.withDensity fun n => ENNReal.ofReal ((area ^ 3)⁻¹ * (pp ↑n)⁻¹ / ss ↑n ^ 3), ss ((ss ↑x)⁻¹ • ↑x) = 1
  exact ae_of_all _ fun n => by simp [ss_smul, abs_of_pos (ss_sphere n), (ss_sphere n).ne']
lemma polar9 : Polar shape mu := by
  intro f hf
  --> f : Om → ENNReal;  hf : Measurable f
  --> ⊢ ∫⁻ (x : Om), f x ∂mu = ∫⁻ (n : Om), ∫⁻ (t : ℝ) in Ioi 0, ENNReal.ofReal (t ^ 2) * f (t • n) ∂shape
  rw [mu, lintegral_withDensity_eq_lintegral_mul _ (by fun_prop) hf, polar_l _ _ (by fun_prop), shape, lintegral_map (by fun_prop) (by fun_prop),
    lintegral_withDensity_eq_lintegral_mul _ (by fun_prop) (by fun_prop)]
  --> ⊢ ∫⁻ (n : ↑(Metric.sphere 0 1)), ∫⁻ (t : ℝ) in Ioi 0, ENNReal.ofReal (t ^ (Module.finrank ℝ Om - 1)) * ((fun y => ENNReal.ofReal ((area ^ 3)⁻¹ * (pp y)⁻¹)) * f) (t • ↑n) ∂volume.toSphere = ∫⁻ (a : ↑(Metric.sphere 0 1)), ((fun n => ENNReal.ofReal ((area ^ 3)⁻¹ * (pp ↑n)⁻¹ / ss ↑n ^ 3)) * fun a => ∫⁻ (t : ℝ) in Ioi 0, ENNReal.ofReal (t ^ 2) * f (t • (ss ↑a)⁻¹ • ↑a)) a ∂volume.toSphere
  refine lintegral_congr fun n => ?_
  --> n : ↑(Metric.sphere 0 1)
  --> ⊢ ∫⁻ (t : ℝ) in Ioi 0, ENNReal.ofReal (t ^ (Module.finrank ℝ Om - 1)) * ((fun y => ENNReal.ofReal ((area ^ 3)⁻¹ * (pp y)⁻¹)) * f) (t • ↑n) = ((fun n => ENNReal.ofReal ((area ^ 3)⁻¹ * (pp ↑n)⁻¹ / ss ↑n ^ 3)) * fun a => ∫⁻ (t : ℝ) in Ioi 0, ENNReal.ofReal (t ^ 2) * f (t • (ss ↑a)⁻¹ • ↑a)) n
  have hs := ss_sphere n
  --> hs : 0 < ss ↑n
  have := lintegral_image_eq_lintegral_abs_deriv_mul (f := fun t => ss n * t) (f' := fun _ => ss n) (s := Ioi 0) measurableSet_Ioi
    (fun t _ => by simpa using ((hasDerivAt_id t).const_mul (ss n)).hasDerivWithinAt) (mul_right_injective₀ hs.ne').injOn
  --> this : ∀ (g : ℝ → ENNReal), ∫⁻ (x : ℝ) in (fun t => ss ↑n * t) '' Ioi 0, g x = ∫⁻ (x : ℝ) in Ioi 0, ENNReal.ofReal |ss ↑n| * g (ss ↑n * x)
  rw [image_const_mul_Ioi_zero hs] at this
  --> this : ∀ (g : ℝ → ENNReal), ∫⁻ (x : ℝ) in Ioi 0, g x = ∫⁻ (x : ℝ) in Ioi 0, ENNReal.ofReal |ss ↑n| * g (ss ↑n * x)
  simp only [Pi.mul_apply]
  --> ⊢ ∫⁻ (t : ℝ) in Ioi 0, … * (ENNReal.ofReal ((area ^ 3)⁻¹ * (pp (t • ↑n))⁻¹) * f (t • ↑n)) = … * ∫⁻ (t : ℝ) in Ioi 0, ENNReal.ofReal (t ^ 2) * f (t • (ss ↑n)⁻¹ • ↑n)
  conv_rhs => rw [this, ← lintegral_const_mul' _ _ ENNReal.ofReal_ne_top]
  --> ⊢ … = ∫⁻ (a : ℝ) in Ioi 0, … * (ENNReal.ofReal |ss ↑n| * (ENNReal.ofReal ((ss ↑n * a) ^ 2) * f ((ss ↑n * a) • (ss ↑n)⁻¹ • ↑n)))
  refine setLIntegral_congr_fun measurableSet_Ioi fun t (ht : 0 < t) => ?_
  --> t : ℝ;  ht : 0 < t
  --> ⊢ … = … * (ENNReal.ofReal |ss ↑n| * (ENNReal.ofReal ((ss ↑n * t) ^ 2) * f ((ss ↑n * t) • (ss ↑n)⁻¹ • ↑n)))
  have := mu_dens n
  --> this : 0 ≤ (area ^ 3)⁻¹ * (pp ↑n)⁻¹
  simp only [← mul_assoc]
  --> ⊢ … * … * f (t • ↑n) = … * ENNReal.ofReal |ss ↑n| * ENNReal.ofReal ((ss ↑n * t) ^ 2) * f ((ss ↑n * t) • (ss ↑n)⁻¹ • ↑n)
  rw [← ENNReal.ofReal_mul (by positivity), ← ENNReal.ofReal_mul (by positivity), ← ENNReal.ofReal_mul (by positivity), smul_smul]
  --> ⊢ ENNReal.ofReal (t ^ (Module.finrank ℝ Om - 1) * ((area ^ 3)⁻¹ * (pp (t • ↑n))⁻¹)) * f (t • ↑n) = ENNReal.ofReal ((area ^ 3)⁻¹ * (pp ↑n)⁻¹ / ss ↑n ^ 3 * |ss ↑n| * (ss ↑n * t) ^ 2) * f ((ss ↑n * t * (ss ↑n)⁻¹) • ↑n)
  congr 2
  --> ⊢ t ^ (Module.finrank ℝ Om - 1) * ((area ^ 3)⁻¹ * (pp (t • ↑n))⁻¹) = … * (ss ↑n * t) ^ 2
  · simp [pp_smul, abs_of_pos ht, abs_of_pos hs]; /-> ⊢ t ^ 8 * ((area ^ 3)⁻¹ * ((pp ↑n)⁻¹ * (t ^ 6)⁻¹)) = … * ss ↑n * (ss ↑n * t) ^ 2 -/ field_simp
  --> ⊢ t • ↑n = (ss ↑n * t * (ss ↑n)⁻¹) • ↑n
  · congr 1; /-> ⊢ t = ss ↑n * t * (ss ↑n)⁻¹ -/ field_simp
instance : IsFiniteMeasure shape := by
  have h := ((mu_iff fun y => Real.exp (-(1 * ss y))).2 (dom_pp 1 one_pos)).lintegral_lt_top
  --> h : ∫⁻ (x : Om), ENNReal.ofReal (Real.exp (-(1 * ss x))) ∂mu < ⊤
  rw [polar9 _ (by fun_prop), lintegral_congr_ae (g := fun _ => ENNReal.ofReal 2)] at h
  --> h : ∫⁻ (a : Om), ENNReal.ofReal 2 ∂shape < ⊤
  · exact ⟨by simp [ENNReal.mul_lt_top_iff] at h; /-> h : shape univ < ⊤ ∨ shape = 0  ⊢ shape univ < ⊤ -/ rcases h with h | h <;> simp [h]⟩
  --> h : ∫⁻ (n : Om), ∫⁻ (t : ℝ) in Ioi 0, ENNReal.ofReal (t ^ 2) * ENNReal.ofReal (Real.exp (-(1 * ss (t • n)))) ∂shape < ⊤
  --> ⊢ (fun n => ∫⁻ (t : ℝ) in Ioi 0, ENNReal.ofReal (t ^ 2) * ENNReal.ofReal (Real.exp (-(1 * ss (t • n))))) =ᵐ[shape] fun x => ENNReal.ofReal 2
  filter_upwards [shape_ss] with n hn
  --> n : Om;  hn : ss n = 1
  --> ⊢ ∫⁻ (t : ℝ) in Ioi 0, ENNReal.ofReal (t ^ 2) * ENNReal.ofReal (Real.exp (-(1 * ss (t • n)))) = ENNReal.ofReal 2
  have g := gamma_int 2 one_pos
  --> g : IntegrableOn (fun t => t ^ 2 * Real.exp (-(1 * t))) (Ioi 0) volume ∧ ∫ (t : ℝ) in Ioi 0, t ^ 2 * Real.exp (-(1 * t)) = ↑(Nat.factorial 2) / 1 ^ (2 + 1)
  have := ofReal_integral_eq_lintegral_ofReal g.1 (ae_of_all _ fun t => by simp only [Pi.zero_apply]; /-> t : ℝ  ⊢ 0 ≤ t ^ 2 * Real.exp (-(1 * t)) -/ positivity)
  --> this : ENNReal.ofReal (∫ (x : ℝ) in Ioi 0, x ^ 2 * Real.exp (-(1 * x))) = ∫⁻ (x : ℝ) in Ioi 0, ENNReal.ofReal (x ^ 2 * Real.exp (-(1 * x)))
  rw [g.2] at this
  --> this : ENNReal.ofReal (↑(Nat.factorial 2) / 1 ^ (2 + 1)) = …
  refine Eq.trans (setLIntegral_congr_fun measurableSet_Ioi fun t (ht : 0 < t) => ?_) (this.symm.trans (by norm_num))
  --> t : ℝ;  ht : 0 < t  ⊢ … = ENNReal.ofReal (t ^ 2 * Real.exp (-(1 * t)))
  simp [ss_smul, hn, abs_of_pos ht, ENNReal.ofReal_mul (sq_nonneg t)]
end Geo
/-! Integrals with values in power series, and the divergence theorem with a contact term. -/
section Delta
open Set MvPowerSeries
abbrev PS := MvPowerSeries (Fin 5) ℝ
/-- An affine function of the five formal variables. -/
abbrev Af := ℝ × (Fin 5 → ℝ)
def mo (b : Fin 5 → ℝ) (m : Fin 5 →₀ ℕ) : ℝ := ∏ i, b i ^ m i / (m i).factorial
def Ex (x : Af) : PS := fun m => Real.exp (-x.1) * mo x.2 m
lemma coeff_Ex (x m) : coeff m (Ex x) = Real.exp (-x.1) * mo x.2 m := rfl
def io (x : Af) : PS := x.1 • 1 - ∑ i, x.2 i • X i
lemma io_add (x y) : io (x + y) = io x + io y := by simp [io, add_smul, Finset.sum_add_distrib]; /-> ⊢ x.1 • 1 + y.1 • 1 - (∑ x_1, x.2 x_1 • X x_1 + ∑ x, y.2 x • X x) = x.1 • 1 - ∑ i, x.2 i • X i + (y.1 • 1 - ∑ i, y.2 i • X i) -/ ring
lemma io_smul (t : ℝ) (x) : io (t • x) = t • io x := by simp [io, mul_smul, smul_sub, Finset.smul_sum]
lemma coeff_io (x f m) : coeff m (io x * f) = x.1 * coeff m f - ∑ i, x.2 i * if 1 ≤ m i then coeff (m - Finsupp.single i 1) f else 0 := by
  simp only [io, sub_mul, Finset.sum_mul, smul_mul_assoc, one_mul, map_sub, map_sum, coeff_smul, X_def, coeff_monomial_mul, Finsupp.single_le_iff]
lemma mo_sub (b m i) : (if 1 ≤ m i then mo b (m - Finsupp.single i 1) else 0) = (∏ j ∈ Finset.univ.erase i, b j ^ m j / (m j).factorial) * (m i * b i ^ (m i - 1) / (m i).factorial) := by
  rcases e : m i with _ | n
  --> e : m i = 0
  --> ⊢ (if 1 ≤ 0 then mo b (m - fun₀ | i => 1) else 0) = … * (↑0 * b i ^ (0 - 1) / ↑(Nat.factorial 0))
  · simp
  --> n : ℕ;  e : m i = n + 1
  --> ⊢ (if 1 ≤ n + 1 then mo b (m - fun₀ | i => 1) else 0) = … * (↑(n + 1) * b i ^ (n + 1 - 1) / ↑(n + 1).factorial)
  rw [if_pos (by omega), mo, ← Finset.prod_erase_mul _ _ (Finset.mem_univ i)]
  --> ⊢ (∏ x ∈ Finset.univ.erase i, b x ^ (m - fun₀ | i => 1) x / ↑((m - fun₀ | i => 1) x).factorial) * (b i ^ (m - fun₀ | i => 1) i / ↑((m - fun₀ | i => 1) i).factorial) = …
  congr 1
  --> ⊢ ∏ x ∈ Finset.univ.erase i, … = ∏ j ∈ Finset.univ.erase i, b j ^ m j / ↑(m j).factorial
  · exact Finset.prod_congr rfl fun j hj => by simp [(Finset.ne_of_mem_erase hj).symm]
  --> ⊢ b i ^ (m - fun₀ | i => 1) i / ↑((m - fun₀ | i => 1) i).factorial = ↑(n + 1) * b i ^ (n + 1 - 1) / ↑(n + 1).factorial
  · simp [e, Nat.factorial_succ]; /-> ⊢ b i ^ n / ↑n.factorial = (↑n + 1) * b i ^ n / ((↑n + 1) * ↑n.factorial) -/ field_simp
lemma coeff_io_Ex (x y m) : coeff m (io x * Ex y) = Real.exp (-y.1) * (x.1 * mo y.2 m - ∑ i, (∏ j ∈ Finset.univ.erase i, y.2 j ^ m j / (m j).factorial) * (m i * y.2 i ^ (m i - 1) / (m i).factorial) * x.2 i) := by
  simp only [coeff_io, ← mo_sub, coeff_Ex, mul_sub, Finset.mul_sum]
  --> ⊢ (x.1 * (Real.exp (-y.1) * mo y.2 m) - ∑ i, x.2 i * if 1 ≤ m i then Real.exp (-y.1) * mo y.2 (m - fun₀ | i => 1) else 0) = Real.exp (-y.1) * (x.1 * mo y.2 m) - ∑ i, Real.exp (-y.1) * ((if 1 ≤ m i then mo y.2 (m - fun₀ | i => 1) else 0) * x.2 i)
  congr 1; ring; /-> ⊢ (∑ i, x.2 i * if 1 ≤ m i then Real.exp (-y.1) * mo y.2 (m - fun₀ | i => 1) else 0) = ∑ i, Real.exp (-y.1) * ((if 1 ≤ m i then mo y.2 (m - fun₀ | i => 1) else 0) * x.2 i) -/ exact Finset.sum_congr rfl fun i _ => by split_ifs <;> ring
lemma Ex_deriv {x : ℝ → Af} {v t} (h : HasDerivAt x v t) (m) : HasDerivAt (fun s => coeff m (Ex (x s))) (-coeff m (io v * Ex (x t))) t := by
  have h1 : HasDerivAt (fun s => (x s).1) v.1 t := (ContinuousLinearMap.fst ℝ ℝ (Fin 5 → ℝ)).hasFDerivAt.comp_hasDerivAt t h
  have h2 : HasDerivAt (fun s => (x s).2) v.2 t := (ContinuousLinearMap.snd ℝ ℝ (Fin 5 → ℝ)).hasFDerivAt.comp_hasDerivAt t h
  refine (h1.fun_neg.exp.fun_mul (HasDerivAt.fun_finsetProd (u := Finset.univ) fun i _ => ((hasDerivAt_pi.1 h2 i).fun_pow (m i)).div_const ((m i).factorial : ℝ))).congr_deriv ?_
  --> ⊢ Real.exp (-(x t).1) * -v.1 * ∏ i, (x t).2 i ^ m i / ↑(m i).factorial + Real.exp (-(x t).1) * ∑ i, (∏ j ∈ Finset.univ.erase i, (x t).2 j ^ m j / ↑(m j).factorial) • (↑(m i) * (x t).2 i ^ (m i - 1) * v.2 i / ↑(m i).factorial) = -(coeff m) (io v * Ex (x t))
  simp only [coeff_io_Ex, mo, smul_eq_mul, Fin.sum_univ_five]; ring
lemma Ex_euler (y : Af) (m) : coeff m (io (0, -y.2) * Ex y) = (∑ i, (m i : ℝ)) * coeff m (Ex y) := by
  simp only [coeff_io_Ex, coeff_Ex, zero_mul, zero_sub, ← Finset.sum_neg_distrib, Finset.mul_sum, Finset.sum_mul]
  --> ⊢ ∑ i, Real.exp (-y.1) * -((∏ j ∈ Finset.univ.erase i, y.2 j ^ m j / ↑(m j).factorial) * (↑(m i) * y.2 i ^ (m i - 1) / ↑(m i).factorial) * (-y.2) i) = ∑ i, ↑(m i) * (Real.exp (-y.1) * mo y.2 m)
  refine Finset.sum_congr rfl fun i _ => ?_
  --> i : Fin 5;  x✝ : i ∈ Finset.univ
  --> ⊢ Real.exp (-y.1) * -((∏ j ∈ Finset.univ.erase i, y.2 j ^ m j / ↑(m j).factorial) * (↑(m i) * y.2 i ^ (m i - 1) / ↑(m i).factorial) * (-y.2) i) = ↑(m i) * (Real.exp (-y.1) * mo y.2 m)
  rw [mo, ← Finset.prod_erase_mul _ _ (Finset.mem_univ i)]
  --> ⊢ … = ↑(m i) * (Real.exp (-y.1) * ((∏ x ∈ Finset.univ.erase i, y.2 x ^ m x / ↑(m x).factorial) * (y.2 i ^ m i / ↑(m i).factorial)))
  rcases m i with _ | n
  --> ⊢ Real.exp (-y.1) * -(… * (↑0 * y.2 i ^ (0 - 1) / ↑(Nat.factorial 0)) * (-y.2) i) = ↑0 * (Real.exp (-y.1) * (… * (y.2 i ^ 0 / ↑(Nat.factorial 0))))
  · simp
  --> n : ℕ
  --> ⊢ Real.exp (-y.1) * -(… * (↑(n + 1) * y.2 i ^ (n + 1 - 1) / ↑(n + 1).factorial) * (-y.2) i) = ↑(n + 1) * (Real.exp (-y.1) * (… * (y.2 i ^ (n + 1) / ↑(n + 1).factorial)))
  · simp only [Pi.neg_apply, Nat.add_sub_cancel]; /-> ⊢ Real.exp (-y.1) * -(… * (↑(n + 1) * y.2 i ^ n / ↑(n + 1).factorial) * -y.2 i) = ↑(n + 1) * (Real.exp (-y.1) * ((∏ j ∈ Finset.univ.erase i, y.2 j ^ m j / ↑(m j).factorial) * …)) -/ ring

section
variable {Y : Type} [MeasureSpace Y] {F G : Y → PS} {u v : PS}
def PInt (F : Y → PS) : PS := fun m => ∫ x, coeff m (F x)
lemma coeff_PInt (m) : coeff m (PInt F) = ∫ x, coeff m (F x) := rfl
def PIble (F : Y → PS) : Prop := ∀ m, Integrable fun x => coeff m (F x)
def HasInt (F : Y → PS) (v : PS) : Prop := PIble F ∧ PInt F = v
lemma HasInt.add (h : HasInt F u) (g : HasInt G v) : HasInt (fun x => F x + G x) (u + v) :=
  ⟨fun m => (h.1 m).add (g.1 m), by rw [← h.2, ← g.2]; ext m; /-> m : Fin 5 →₀ ℕ  ⊢ (coeff m) (PInt fun x => F x + G x) = (coeff m) (PInt F + PInt G) -/ exact integral_add (h.1 m) (g.1 m)⟩
lemma HasInt.sub (h : HasInt F u) (g : HasInt G v) : HasInt (fun x => F x - G x) (u - v) :=
  ⟨fun m => (h.1 m).sub (g.1 m), by rw [← h.2, ← g.2]; ext m; /-> m : Fin 5 →₀ ℕ  ⊢ (coeff m) (PInt fun x => F x - G x) = (coeff m) (PInt F - PInt G) -/ exact integral_sub (h.1 m) (g.1 m)⟩
lemma HasInt.mul (h : HasInt F u) (c : PS) : HasInt (fun x => c * F x) (c * u) := by
  refine ⟨fun m => ?_, ?_⟩
  --> m : Fin 5 →₀ ℕ  ⊢ Integrable (fun x => (coeff m) ((fun x => c * F x) x)) volume
  · simp only [coeff_mul]; /-> ⊢ Integrable (fun x => ∑ p ∈ Finset.HasAntidiagonal.antidiagonal m, (coeff p.1) c * (coeff p.2) (F x)) volume -/ exact integrable_finsetSum _ fun p _ => (h.1 _).const_mul _
  --> ⊢ (PInt fun x => c * F x) = c * u
  · rw [← h.2]; ext m; simp only [coeff_PInt, coeff_mul]
    --> m : Fin 5 →₀ ℕ
    --> ⊢ ∫ (x : Y), ∑ p ∈ Finset.HasAntidiagonal.antidiagonal m, (coeff p.1) c * (coeff p.2) (F x) = ∑ p ∈ Finset.HasAntidiagonal.antidiagonal m, (coeff p.1) c * ∫ (x : Y), (coeff p.2) (F x)
    rw [integral_finsetSum _ fun p _ => (h.1 _).const_mul _]; /-> ⊢ ∑ i ∈ …, ∫ (a : Y), (coeff i.1) c * (coeff i.2) (F a) = … -/ simp only [integral_const_mul]
lemma PInt_smul (c : ℝ) : PInt (fun x => c • F x) = c • PInt F := by ext m; /-> m : Fin 5 →₀ ℕ  ⊢ (coeff m) (PInt fun x => c • F x) = (coeff m) (c • PInt F) -/ simp only [coeff_PInt, coeff_smul, integral_const_mul]
lemma PInt_congr (e : ∀ᵐ x, F x = G x) : PInt F = PInt G := by ext m; /-> m : Fin 5 →₀ ℕ  ⊢ (coeff m) (PInt F) = (coeff m) (PInt G) -/ exact integral_congr_ae (e.mono fun x e => by simp only [e])
lemma HasInt.congr (h : HasInt F u) (e : ∀ᵐ x, F x = G x) : HasInt G u :=
  ⟨fun m => (h.1 m).congr (e.mono fun x e => by simp only [e]), (PInt_congr e).symm.trans h.2⟩
lemma HasInt.eq (h : HasInt F u) (g : HasInt G v) (e : ∀ᵐ x, F x = G x) : u = v := (h.congr e).2.symm.trans g.2
lemma hasInt_comp {T : Y → Y} (h : MeasurePreserving T) (e : MeasurableEmbedding T) : HasInt (fun x => F (T x)) u ↔ HasInt F u := by
  refine and_congr (forall_congr' fun m => h.integrable_comp_emb e (g := fun x => coeff m (F x))) ?_
  --> ⊢ (PInt fun x => F (T x)) = u ↔ PInt F = u
  rw [show PInt (fun x => F (T x)) = PInt F from by ext m; /-> m : Fin 5 →₀ ℕ  ⊢ (coeff m) (PInt fun x => F (T x)) = (coeff m) (PInt F) -/ exact h.integral_comp e fun x => coeff m (F x)]
lemma PIble.fubini {Z : Type} [MeasureSpace Z] [SFinite (volume : Measure Z)] {F : Space × Z → PS} (h : PIble F) :
    (∀ᵐ z, PIble fun x => F (x, z)) ∧ HasInt (fun z => PInt fun x => F (x, z)) (PInt F) :=
  ⟨ae_all_iff.2 fun m => (h m).prod_left_ae, fun m => (h m).integral_prod_right, by ext m; /-> m : Fin 5 →₀ ℕ  ⊢ (coeff m) (PInt fun z => PInt fun x => F (x, z)) = (coeff m) (PInt F) -/ exact (integral_prod_symm _ (h m)).symm⟩
lemma Dom.pible {s w : Y → ℝ} (h : Dom s w) (hs : ∀ y, 0 ≤ s y) (ms : Measurable s) {x : Y → Af} (m1 : Measurable fun y => (x y).1) (h1 : ∀ y, s y ≤ (x y).1)
    (h2 : ∀ i, Slow s fun y => (x y).2 i) : PIble fun y => w y • Ex (x y) := fun m => by
  --> ⊢ Integrable (fun x_1 => (coeff m) ((fun y => w y • Ex (x y)) x_1)) volume
  have a : Slow s fun y => Real.exp (s y - (x y).1) := .lin hs 1 (fun y => by rw [Real.abs_exp]; linarith [hs y, Real.exp_le_one_iff.2 (sub_nonpos.2 (h1 y))]) (ms.sub m1).exp
  have b := fun i => ((h2 i).pow hs (m i)).mul (.const hs ((m i).factorial : ℝ)⁻¹)
  --> b : ∀ (i : Fin 5), Slow s fun y => (x y).2 i ^ m i * (↑(m i).factorial)⁻¹
  refine ((h.mul a).mul (((((b 0).mul (b 1)).mul (b 2)).mul (b 3)).mul (b 4)) ms 1 one_pos).congr (ae_of_all _ fun y => ?_)
  --> y : Y
  --> ⊢ (fun y => (fun y => w y * Real.exp (s y - (x y).1) * ((x y).2 0 ^ m 0 * (↑(m 0).factorial)⁻¹ * ((x y).2 1 ^ m 1 * (↑(m 1).factorial)⁻¹) * ((x y).2 2 ^ m 2 * (↑(m 2).factorial)⁻¹) * ((x y).2 3 ^ m 3 * (↑(m 3).factorial)⁻¹) * ((x y).2 4 ^ m 4 * (↑(m 4).factorial)⁻¹))) y * Real.exp (-(1 * s y))) y = … y
  simp only [coeff_smul, coeff_Ex, mo, Fin.prod_univ_five]
  --> ⊢ … * Real.exp (-(1 * s y)) = w y * (Real.exp (-(x y).1) * ((x y).2 0 ^ m 0 / ↑(m 0).factorial * ((x y).2 1 ^ m 1 / ↑(m 1).factorial) * ((x y).2 2 ^ m 2 / ↑(m 2).factorial) * ((x y).2 3 ^ m 3 / ↑(m 3).factorial) * ((x y).2 4 ^ m 4 / ↑(m 4).factorial)))
  rw [show -(x y).1 = s y - (x y).1 + -(1 * s y) by ring, Real.exp_add]; /-> ⊢ … = w y * (Real.exp (s y - (x y).1) * Real.exp (-(1 * s y)) * …) -/ ring
lemma Dom.pible' {s w : Y → ℝ} (h : Dom s w) {c : ℝ} (hc : 0 < c) (hs : ∀ y, 0 ≤ s y) (ms : Measurable s) {x : Y → Af} (m1 : Measurable fun y => (x y).1) (h1 : ∀ y, c * s y ≤ (x y).1)
    (h2 : ∀ i, Slow s fun y => (x y).2 i) : PIble fun y => w y • Ex (x y) :=
  Dom.pible (s := fun y => c * s y) (fun κ k => by simpa only [mul_assoc] using h _ (mul_pos k hc)) (fun y => mul_nonneg hc.le (hs y)) (ms.const_mul c) m1 h1
    fun i => ⟨(h2 i).1, fun κ k => by simpa only [mul_assoc] using (h2 i).2 _ (mul_pos k hc)⟩
end

def wt (e0 e1 e2 : ℕ) (r0 r1 r2 : ℝ) : ℝ := r0 ^ e0 * r1⁻¹ ^ e1 * r2⁻¹ ^ e2 / r0 ^ 2
/-- The cosine of the angle between two sides of a triangle. -/
def cs (a b c : ℝ) : ℝ := (a ^ 2 + b ^ 2 - c ^ 2) / (2 * a * b)
lemma cs_comm (a b c) : cs a b c = cs b a c := by unfold cs; /-> ⊢ (a ^ 2 + b ^ 2 - c ^ 2) / (2 * a * b) = (b ^ 2 + a ^ 2 - c ^ 2) / (2 * b * a) -/ ring
lemma cs_le (x y : Space) : |cs ‖x‖ ‖y‖ ‖x - y‖| ≤ 1 := by
  convert abs_real_inner_div_norm_mul_norm_le_one x y using 2
  --> ⊢ cs ‖x‖ ‖y‖ ‖x - y‖ = inner ℝ x y / (‖x‖ * ‖y‖)
  rw [cs, norm_sub_sq_real]; /-> ⊢ (‖x‖ ^ 2 + ‖y‖ ^ 2 - (‖x‖ ^ 2 - 2 * inner ℝ x y + ‖y‖ ^ 2)) / (2 * ‖x‖ * ‖y‖) = inner ℝ x y / (‖x‖ * ‖y‖) -/ ring
def dv (e0 e1 e2 : ℕ) (a0 a1 a2 : Af) (r0 r1 r2 c1 c2 w : ℝ) (E : PS) : PS :=
  (e0 * (w / r0)) • E - (e1 * (w / r1) * c1) • E - (e2 * (w / r2) * c2) • E - io a0 * w • E - io a1 * (w * c1) • E - io a2 * (w * c2) • E
lemma pow_logderiv {f : ℝ → ℝ} {v t : ℝ} (h : HasDerivAt f v t) (h0 : f t ≠ 0) (n : ℕ) : HasDerivAt (fun s => f s ^ n) (f t ^ n * (n * v / f t)) t :=
  (h.fun_pow n).congr_deriv (by rcases n with _ | n <;> simp [pow_succ]; /-> ⊢ (↑n + 1) * f t ^ n * v = f t ^ n * f t * ((↑n + 1) * v / f t) -/ field_simp)

lemma delta3 (e0 e1 e2 : ℕ) (a0 a1 a2 w : Af) (g : ℝ) {b1 b2 : Space} (n1 : b1 ≠ 0) (n2 : b2 ≠ 0) {F : Space → PS}
    (hF : ∀ x, F x = dv e0 e1 e2 a0 a1 a2 ‖x‖ ‖x - b1‖ ‖x - b2‖ (cs ‖x‖ ‖x - b1‖ ‖b1‖) (cs ‖x‖ ‖x - b2‖ ‖b2‖) (g * wt e0 e1 e2 ‖x‖ ‖x - b1‖ ‖x - b2‖) (Ex (‖x‖ • a0 + ‖x - b1‖ • a1 + ‖x - b2‖ • a2 + w)))
    (i1 : PIble F) (i2 : PIble fun x : Space => (g * wt e0 e1 e2 ‖x‖ ‖x - b1‖ ‖x - b2‖) • Ex (‖x‖ • a0 + ‖x - b1‖ • a1 + ‖x - b2‖ • a2 + w)) :
    PInt F = (-area * 0 ^ e0) • (g * ‖b1‖⁻¹ ^ e1 * ‖b2‖⁻¹ ^ e2) • Ex (‖b1‖ • a1 + ‖b2‖ • a2 + w) := by
  ext m
  --> m : Fin 5 →₀ ℕ  ⊢ (coeff m) (PInt F) = (coeff m) ((-area * 0 ^ e0) • …)
  rw [coeff_PInt, (polar3.int (i1 m)).2.2, integral_congr_ae (g := fun _ => -(0 ^ e0 * (g * ‖b1‖⁻¹ ^ e1 * ‖b2‖⁻¹ ^ e2) * coeff m (Ex (‖b1‖ • a1 + ‖b2‖ • a2 + w))))]
  --> ⊢ ∫ (a : Space), -(0 ^ e0 * (g * ‖b1‖⁻¹ ^ e1 * ‖b2‖⁻¹ ^ e2) * (coeff m) (Ex (‖b1‖ • a1 + ‖b2‖ • a2 + w))) ∂sph = …
  · simp only [integral_const, coeff_smul, area, smul_eq_mul]; /-> ⊢ sph.real univ * … = -sph.real univ * 0 ^ e0 * (g * ‖b1‖⁻¹ ^ e1 * ‖b2‖⁻¹ ^ e2 * (coeff m) (Ex (‖b1‖ • a1 + ‖b2‖ • a2 + w))) -/ ring
  --> ⊢ (fun n => ∫ (t : ℝ) in Ioi 0, t ^ 2 * (coeff m) (F (t • n))) =ᵐ[sph] fun x => -(0 ^ e0 * (g * ‖b1‖⁻¹ ^ e1 * ‖b2‖⁻¹ ^ e2) * (coeff m) (Ex (‖b1‖ • a1 + ‖b2‖ • a2 + w)))
  filter_upwards [(polar3.int (i1 m)).1, (polar3.int (i2 m)).1, sph_norm, sph_avoid n1, sph_avoid n2] with n j1 j2 hn v1 v2
  --> n : Space;  j1 : IntegrableOn (fun t => t ^ 2 * (coeff m) (F (t • n))) (Ioi 0) volume
  --> j2 : IntegrableOn (fun t => t ^ 2 * (coeff m) ((g * wt e0 e1 e2 ‖t • n‖ ‖t • n - b1‖ ‖t • n - b2‖) • Ex (‖t • n‖ • a0 + ‖t • n - b1‖ • a1 + ‖t • n - b2‖ • a2 + w))) (Ioi 0) volume
  --> hn : ‖n‖ = 1;  v1 : ∀ (t : ℝ), t • n - b1 ≠ 0;  v2 : ∀ (t : ℝ), t • n - b2 ≠ 0
  --> ⊢ ∫ (t : ℝ) in Ioi 0, t ^ 2 * (coeff m) (F (t • n)) = -(0 ^ e0 * (g * ‖b1‖⁻¹ ^ e1 * ‖b2‖⁻¹ ^ e2) * (coeff m) (Ex (‖b1‖ • a1 + ‖b2‖ • a2 + w)))
  let G : ℝ → ℝ := fun t => g * (t ^ e0 * (‖t • n - b1‖⁻¹ ^ e1 * ‖t • n - b2‖⁻¹ ^ e2 * coeff m (Ex (t • a0 + ‖t • n - b1‖ • a1 + ‖t • n - b2‖ • a2 + w))))
  have nt : ∀ t : ℝ, 0 < t → ‖t • n‖ = t := fun t ht => by simp [norm_smul, hn, ht.le]
  have d1 := fun t : ℝ => deriv_norm (((hasDerivAt_id' t).smul_const n).sub_const b1) (v1 t)
  --> d1 : ∀ (t : ℝ), HasDerivAt (fun s => ‖s • n - b1‖) (inner ℝ (t • n - b1) (1 • n) / ‖t • n - b1‖) t
  have d2 := fun t : ℝ => deriv_norm (((hasDerivAt_id' t).smul_const n).sub_const b2) (v2 t)
  --> d2 : ∀ (t : ℝ), HasDerivAt (fun s => ‖s • n - b2‖) (inner ℝ (t • n - b2) (1 • n) / ‖t • n - b2‖) t
  replace v1 := fun t => norm_ne_zero_iff.2 (v1 t)
  --> v1 : ∀ (t : ℝ), ‖t • n - b1‖ ≠ 0
  replace v2 := fun t => norm_ne_zero_iff.2 (v2 t)
  --> v2 : ∀ (t : ℝ), ‖t • n - b2‖ ≠ 0
  have d3 := fun t : ℝ => ((pow_logderiv ((d1 t).fun_inv (v1 t)) (inv_ne_zero (v1 t)) e1).fun_mul (pow_logderiv ((d2 t).fun_inv (v2 t)) (inv_ne_zero (v2 t)) e2)).fun_mul
    (Ex_deriv (((((hasDerivAt_id' t).smul_const a0).fun_add ((d1 t).smul_const a1)).fun_add ((d2 t).smul_const a2)).add_const w) m)
  have d4 : ∀ t ∈ Ioi (0:ℝ), HasDerivAt G (t ^ 2 * coeff m (F (t • n))) t := fun t (ht : 0 < t) => by
    --> t : ℝ;  ht : 0 < t  ⊢ HasDerivAt G (t ^ 2 * (coeff m) (F (t • n))) t
    refine (((pow_logderiv (hasDerivAt_id' t) ht.ne' e0).fun_mul (d3 t)).const_mul g).congr_deriv ?_
    have c : ∀ b : Space, inner ℝ (t • n - b) ((1:ℝ) • n) / ‖t • n - b‖ = cs t ‖t • n - b‖ ‖b‖ := fun b => by
      --> b : Space  ⊢ inner ℝ (t • n - b) (1 • n) / ‖t • n - b‖ = cs t ‖t • n - b‖ ‖b‖
      rw [cs, norm_sub_sq_real, nt t ht]; simp [inner_sub_left, inner_smul_left, hn, real_inner_comm b n]; field_simp; /-> ⊢ t * (t - inner ℝ b n) * 2 / ‖t • n - b‖ = (t ^ 2 + (t * (t - inner ℝ b n * 2) + ‖b‖ ^ 2) - ‖b‖ ^ 2) / ‖t • n - b‖ -/ ring
    have := v1 t; have := v2 t
    --> this✝ : ‖t • n - b1‖ ≠ 0;  this : ‖t • n - b2‖ ≠ 0  ⊢ (long)
    simp only [c, hF, dv, wt, nt t ht, io_add, io_smul, add_mul, smul_mul_assoc, mul_smul_comm, map_add, map_sub, coeff_smul]
    generalize ‖t • n - b1‖⁻¹ ^ e1 = p1; generalize ‖t • n - b2‖⁻¹ ^ e2 = p2
    --> p1 p2 : ℝ  ⊢ (long)
    field_simp; ring
  rw [integral_Ioi_of_hasDerivAt_of_tendsto (((((hasDerivAt_id' 0).fun_pow e0).fun_mul (d3 0)).const_mul g).continuousAt.continuousWithinAt) d4 j1
    (tendsto_zero_of_hasDerivAt_of_integrableOn_Ioi d4 j1 (j2.congr_fun (fun t (ht : 0 < t) => by simp only [G, wt, nt t ht, coeff_smul]; field_simp) measurableSet_Ioi))]
  --> ⊢ 0 - g * (0 ^ e0 * (‖0 • n - b1‖⁻¹ ^ e1 * ‖0 • n - b2‖⁻¹ ^ e2 * (coeff m) (Ex (0 • a0 + ‖0 • n - b1‖ • a1 + ‖0 • n - b2‖ • a2 + w)))) = …
  simp only [zero_smul, zero_sub, norm_neg, zero_add]; /-> ⊢ -(g * (0 ^ e0 * (‖b1‖⁻¹ ^ e1 * ‖b2‖⁻¹ ^ e2 * …))) = -(0 ^ e0 * (g * ‖b1‖⁻¹ ^ e1 * ‖b2‖⁻¹ ^ e2) * (coeff m) (Ex (‖b1‖ • a1 + ‖b2‖ • a2 + w))) -/ ring

lemma dv_int {Y : Type} [MeasureSpace Y] {s r0 r1 r2 c1 c2 w : Y → ℝ} {E : Y → PS} (e0 e1 e2 : ℕ) (a0 a1 a2 : Af) (hs : Measurable s)
    (H : ∀ w, Dom s w → PIble fun y => w y • E y) (h : Dom s w) (h0 : Dom s fun y => e0 * (w y / r0 y)) (h1 : Dom s fun y => e1 * (w y / r1 y))
    (h2 : Dom s fun y => e2 * (w y / r2 y)) (s1 : Slow s c1) (s2 : Slow s c2) :
    HasInt (fun y => dv e0 e1 e2 a0 a1 a2 (r0 y) (r1 y) (r2 y) (c1 y) (c2 y) (w y) (E y))
      ((PInt fun y => (e0 * (w y / r0 y)) • E y) - (PInt fun y => (e1 * (w y / r1 y) * c1 y) • E y) - (PInt fun y => (e2 * (w y / r2 y) * c2 y) • E y)
        - io a0 * (PInt fun y => w y • E y) - io a1 * (PInt fun y => (w y * c1 y) • E y) - io a2 * PInt fun y => (w y * c2 y) • E y) := by
  have K : ∀ {w}, Dom s w → HasInt (fun y => w y • E y) (PInt fun y => w y • E y) := fun h => ⟨H _ h, rfl⟩
  exact (((((K h0).sub (K (h1.mul s1))).sub (K (h2.mul s2))).sub ((K h).mul _)).sub ((K (h.mul s1)).mul _)).sub ((K (h.mul s2)).mul _)

lemma two_centre (a b w : Af) (g : ℝ) (ha : 0 < a.1) (hb : 0 ≤ b.1) (hw : 0 ≤ w.1) {z : Space} (hz : z ≠ 0) (e : ℕ) (he : e ≤ 1) :
    HasInt (fun x : Space => dv e 1 0 a b 0 ‖x‖ ‖x - z‖ ‖x - z‖ (cs ‖x‖ ‖x - z‖ ‖z‖) (cs ‖x‖ ‖x - z‖ ‖z‖) (g * wt e 1 0 ‖x‖ ‖x - z‖ ‖x - z‖) (Ex (‖x‖ • a + ‖x - z‖ • b + w)))
      ((-area * 0 ^ e) • (g * ‖z‖⁻¹) • Ex (‖z‖ • b + w)) := by
  have nn : ∀ x : Space, 0 ≤ ‖x‖ := norm_nonneg
  have s0 : Slow (fun x : Space => ‖x‖) fun x => ‖x‖ := .lin nn 0 (by simp)
  have s1 : Slow (fun x : Space => ‖x‖) fun x => ‖x - z‖ := .lin nn ‖z‖ fun x => by simpa [add_comm] using norm_sub_le x z
  have sc : Slow (fun x : Space => ‖x‖) fun x => cs ‖x‖ ‖x - z‖ ‖z‖ := .lin nn 1 (fun x => by have := cs_le x (x - z); rw [sub_sub_cancel] at this; linarith [nn x]) (by unfold cs; /-> ⊢ Measurable fun x => (‖x‖ ^ 2 + ‖x - z‖ ^ 2 - ‖z‖ ^ 2) / (2 * ‖x‖ * ‖x - z‖) -/ fun_prop)
  have H : ∀ v, Dom (fun x : Space => ‖x‖) v → PIble fun x => v x • Ex (‖x‖ • a + ‖x - z‖ • b + w) := fun v h =>
    h.pible' ha nn (by fun_prop) (by fun_prop) (fun x => by simp; nlinarith [nn x, nn (x - z)]) fun i => ((s0.mul (.const nn _)).add (s1.mul (.const nn _))).add (.const nn _)
  have d0 : Dom (fun x : Space => ‖x‖) fun x => ‖x‖⁻¹ ^ 2 := (dom_root (n := 2 * 2) (by norm_num)).congr (ae_of_all _ fun x => by rw [pow_mul]; /-> x : Space  ⊢ ((√‖x‖)⁻¹ ^ 2) ^ 2 = ‖x‖⁻¹ ^ 2 -/ simp)
  have d1 : Dom (fun x : Space => ‖x‖) fun x => ‖x - z‖⁻¹ ^ 2 := fun κ hk =>
    (((d0 κ hk).comp_sub_right z).mul_const (Real.exp (κ * ‖z‖))).mono' (Measurable.aestronglyMeasurable (by fun_prop)) (ae_of_all _ fun x => by
      --> κ : ℝ;  hk : 0 < κ;  x : Space
      --> ⊢ ‖(fun x => ‖x - z‖⁻¹ ^ 2) x * Real.exp (-(κ * (fun x => ‖x‖) x))‖ ≤ (fun x => ‖x‖⁻¹ ^ 2) (x - z) * Real.exp (-(κ * (fun x => ‖x‖) (x - z))) * Real.exp (κ * ‖z‖)
      rw [Real.norm_of_nonneg (by positivity)]; simp only [mul_assoc, ← Real.exp_add]; gcongr; /-> ⊢ -(κ * ‖x‖) ≤ -(κ * ‖x - z‖) + κ * ‖z‖ -/ nlinarith [norm_sub_le x z])
  have ae : ∀ᵐ x : Space, 0 < ‖x‖ ∧ 0 < ‖x - z‖ := by filter_upwards [volume.ae_ne 0, volume.ae_ne z] with x a b; /-> ha : 0 < a✝.1;  hb : 0 ≤ b✝.1;  H : ∀ (v : Space → ℝ), Dom (fun x => ‖x‖) v → PIble fun x => v x • Ex (‖x‖ • a✝ + ‖x - z‖ • b✝ + w);  x : Space;  a : x ≠ 0;  b : x ≠ z -/ simp [sub_eq_zero, a, b]
  have zp := norm_pos_iff.2 hz
  --> zp : 0 < ‖z‖
  have d2 : Dom (fun x : Space => ‖x‖) fun x => ‖x‖⁻¹ ^ 2 * ‖x - z‖⁻¹ ^ 2 := ((d0.add d1).smul (2 / ‖z‖ ^ 2)).mono (ae.mono fun x ⟨p, q⟩ => by
    --> x : Space;  x✝ : 0 < ‖x‖ ∧ 0 < ‖x - z‖;  p : 0 < ‖x‖;  q : 0 < ‖x - z‖
    --> ⊢ |‖x‖⁻¹ ^ 2 * ‖x - z‖⁻¹ ^ 2| ≤ 2 / ‖z‖ ^ 2 * (‖x‖⁻¹ ^ 2 + ‖x - z‖⁻¹ ^ 2)
    rw [abs_of_nonneg (by positivity)]; field_simp
    --> ⊢ ‖z‖ ^ 2 ≤ 2 * (‖x - z‖ ^ 2 + ‖x‖ ^ 2)
    have := norm_sub_le x (x - z); rw [sub_sub_cancel] at this; /-> this : ‖z‖ ≤ ‖x‖ + ‖x - z‖ -/ nlinarith [sq_nonneg (‖x‖ - ‖x - z‖)])
  have d3 := fun (c : ℝ) (i j : ℕ) => ((d2.mul (s0.pow nn i)).mul (s1.pow nn j)).smul c
  --> d3 : ∀ (c : ℝ) (i j : ℕ), Dom (fun x => ‖x‖) fun y => c * (‖y‖⁻¹ ^ 2 * ‖y - z‖⁻¹ ^ 2 * ‖y‖ ^ i * ‖y - z‖ ^ j)
  have d4 : Dom (fun x : Space => ‖x‖) fun x => g * wt e 1 0 ‖x‖ ‖x - z‖ ‖x - z‖ := (d3 g e 1).congr (ae.mono fun x ⟨p, q⟩ => by unfold wt; /-> x : Space;  x✝ : 0 < ‖x‖ ∧ 0 < ‖x - z‖;  p : 0 < ‖x‖;  q : 0 < ‖x - z‖  ⊢ g * (‖x‖⁻¹ ^ 2 * ‖x - z‖⁻¹ ^ 2 * ‖x‖ ^ e * ‖x - z‖ ^ 1) = g * (‖x‖ ^ e * ‖x - z‖⁻¹ ^ 1 * ‖x - z‖⁻¹ ^ 0 / ‖x‖ ^ 2) -/ field_simp)
  have I := (dv_int (r0 := fun x => ‖x‖) (r1 := fun x => ‖x - z‖) (r2 := fun x => ‖x - z‖) e 1 0 a b 0 (by fun_prop) H d4
    ((d3 (e * g) 0 1).congr (ae.mono fun x ⟨p, q⟩ => by unfold wt; interval_cases e <;> simp; /-> x : Space;  x✝ : 0 < ‖x‖ ∧ 0 < ‖x - z‖;  p : 0 < ‖x‖;  q : 0 < ‖x - z‖;  he : 1 ≤ 1;  d4 : Dom (fun x => ‖x‖) fun x => g * wt 1 1 0 ‖x‖ ‖x - z‖ ‖x - z‖  ⊢ g * ((‖x‖ ^ 2)⁻¹ * (‖x - z‖ ^ 2)⁻¹ * ‖x - z‖) = g * (‖x‖ * ‖x - z‖⁻¹ / ‖x‖ ^ 2) / ‖x‖ -/ field_simp))
    ((d3 g e 0).congr (ae.mono fun x ⟨p, q⟩ => by unfold wt; push_cast; field_simp)) ((d3 0 0 0).congr (by simp)) sc sc).1
  --> I : PIble fun y => dv e 1 0 a b 0 ‖y‖ ‖y - z‖ ‖y - z‖ (cs ‖y‖ ‖y - z‖ ‖z‖) (cs ‖y‖ ‖y - z‖ ‖z‖) (g * wt e 1 0 ‖y‖ ‖y - z‖ ‖y - z‖) (Ex (‖y‖ • a + ‖y - z‖ • b + w))
  refine ⟨I, ?_⟩
  --> ⊢ (PInt fun x => …) = (-area * 0 ^ e) • (g * ‖z‖⁻¹) • Ex (‖z‖ • b + w)
  simpa using delta3 e 1 0 a b 0 w g hz hz (by simp) I (by simpa using H _ d4)

def Gam (e1 e2 : ℕ) (a b c : Af) : PS := PInt fun z : Space × Space =>
  ((‖z.1‖ * ‖z.2‖ * ‖z.1 - z.2‖)⁻¹ * ‖z.1‖⁻¹ ^ e1 * ‖z.2‖⁻¹ ^ e2) • Ex (‖z.1‖ • a + ‖z.2‖ • b + ‖z.1 - z.2‖ • c)
def Lg (x : Af) : PS := fun m => if ∑ i, m i = 0 then -Real.log x.1 else (∑ i, m i - 1).factorial / x.1 ^ (∑ i, m i) * mo x.2 m
lemma coeff_Lg (x m) : coeff m (Lg x) = if ∑ i, m i = 0 then -Real.log x.1 else (∑ i, m i - 1).factorial / x.1 ^ (∑ i, m i) * mo x.2 m := rfl
lemma mo_smul (t : ℝ) (b m) : mo (t • b) m = t ^ (∑ i, m i) * mo b m := by simp [mo, Fin.prod_univ_five, Fin.sum_univ_five]; /-> ⊢ (t * b 0) ^ m 0 * (t * b 1) ^ m 1 * (t * b 2) ^ m 2 * (t * b 3) ^ m 3 * (t * b 4) ^ m 4 / (↑(m 0).factorial * ↑(m 1).factorial * ↑(m 2).factorial * ↑(m 3).factorial * ↑(m 4).factorial) = t ^ (m 0 + m 1 + m 2 + m 3 + m 4) * (b 0 ^ m 0 * b 1 ^ m 1 * b 2 ^ m 2 * b 3 ^ m 3 * b 4 ^ m 4 / (↑(m 0).factorial * ↑(m 1).factorial * ↑(m 2).factorial * ↑(m 3).factorial * ↑(m 4).factorial)) -/ ring

lemma log_int {x y : Af} {v} (hx : 0 < x.1) (hy : 0 < y.1) (h : HasInt (fun z : Space => (area / ‖z‖ ^ 3) • (Ex (‖z‖ • x) - Ex (‖z‖ • y))) v) : v = area ^ 2 • (Lg x - Lg y) := by
  rw [← h.2]; ext m
  --> m : Fin 5 →₀ ℕ
  --> ⊢ (coeff m) (PInt fun z => (area / ‖z‖ ^ 3) • (Ex (‖z‖ • x) - Ex (‖z‖ • y))) = (coeff m) (area ^ 2 • (Lg x - Lg y))
  have I := (radial3_iff fun t => coeff m ((area / t ^ 3) • (Ex (t • x) - Ex (t • y)))).1 (h.1 m)
  --> I : IntegrableOn (fun t => t ^ 2 * (coeff m) ((area / t ^ 3) • (Ex (t • x) - Ex (t • y)))) (Ioi 0) volume
  have := area_pos
  --> this : 0 < area
  rw [coeff_PInt, radial3 fun t => coeff m ((area / t ^ 3) • (Ex (t • x) - Ex (t • y)))]
  --> ⊢ area * ∫ (t : ℝ) in Ioi 0, t ^ 2 * (coeff m) ((area / t ^ 3) • (Ex (t • x) - Ex (t • y))) = …
  simp only [coeff_smul, map_sub, coeff_Lg, coeff_Ex, Prod.smul_fst, Prod.smul_snd, mo_smul, smul_eq_mul] at I ⊢
  --> I : IntegrableOn (fun t => t ^ 2 * (area / t ^ 3 * (Real.exp (-(t * x.1)) * ((t ^ ∑ i, m i) * mo x.2 m) - Real.exp (-(t * y.1)) * ((t ^ ∑ i, m i) * mo y.2 m)))) (Ioi 0) volume
  --> ⊢ area * ∫ (t : ℝ) in Ioi 0, t ^ 2 * (area / t ^ 3 * (Real.exp (-(t * x.1)) * ((t ^ ∑ i, m i) * mo x.2 m) - Real.exp (-(t * y.1)) * ((t ^ ∑ i, m i) * mo y.2 m))) = area ^ 2 * ((if ∑ i, m i = 0 then -Real.log x.1 else (↑(∑ i, m i - 1).factorial / x.1 ^ ∑ i, m i) * mo x.2 m) - if ∑ i, m i = 0 then -Real.log y.1 else (↑(∑ i, m i - 1).factorial / y.1 ^ ∑ i, m i) * mo y.2 m)
  rcases e : ∑ i, m i with _ | n
  --> e : ∑ i, m i = 0
  --> ⊢ area * ∫ (t : ℝ) in Ioi 0, t ^ 2 * (area / t ^ 3 * (Real.exp (-(t * x.1)) * (t ^ 0 * mo x.2 m) - Real.exp (-(t * y.1)) * (t ^ 0 * mo y.2 m))) = area ^ 2 * ((if 0 = 0 then -Real.log x.1 else ↑(0 - 1).factorial / x.1 ^ 0 * mo x.2 m) - if 0 = 0 then -Real.log y.1 else ↑(0 - 1).factorial / y.1 ^ 0 * mo y.2 m)
  · have m0 : ∀ b, mo b m = 1 := fun b => by simp at e; /-> b : Fin 5 → ℝ;  e : ∀ (i : Fin 5), m i = 0  ⊢ mo b m = 1 -/ simp [mo, e]
    simp only [e, m0, if_true] at I ⊢
    --> I : IntegrableOn (fun t => t ^ 2 * (area / t ^ 3 * (Real.exp (-(t * x.1)) * (t ^ 0 * 1) - Real.exp (-(t * y.1)) * (t ^ 0 * 1)))) (Ioi 0) volume
    --> ⊢ area * ∫ (t : ℝ) in Ioi 0, t ^ 2 * (area / t ^ 3 * (Real.exp (-(t * x.1)) * (t ^ 0 * 1) - Real.exp (-(t * y.1)) * (t ^ 0 * 1))) = area ^ 2 * (-Real.log x.1 - -Real.log y.1)
    have := Frullani.integral_Ioi_eq (f := fun t => area * Real.exp (-t)) (L := area * Real.exp (-0)) (R := area * 0)
      ((Continuous.locallyIntegrable (by fun_prop)).locallyIntegrableOn _) hx hy (Continuous.continuousWithinAt (by fun_prop))
      (Real.tendsto_exp_neg_atTop_nhds_zero.const_mul _) (I.congr_fun (fun t (ht : 0 < t) => by simp only [smul_eq_mul]; field_simp) measurableSet_Ioi)
    --> this : ∫ (x_1 : ℝ) in Ioi 0, x_1⁻¹ • (area * Real.exp (-(x.1 * x_1)) - area * Real.exp (-(y.1 * x_1))) = Real.log (y.1 / x.1) • (area * Real.exp (-0) - area * 0)
    rw [Eq.trans (setIntegral_congr_fun measurableSet_Ioi fun t (ht : 0 < t) => by simp only [smul_eq_mul]; field_simp : ∫ t in Ioi (0:ℝ), t ^ 2 * (area / t ^ 3 * (Real.exp (-(t * x.1)) * (t ^ 0 * 1) - Real.exp (-(t * y.1)) * (t ^ 0 * 1))) = _) this, Real.log_div hy.ne' hx.ne']
    --> ⊢ area * (Real.log y.1 - Real.log x.1) • (area * Real.exp (-0) - area * 0) = …
    simp; /-> ⊢ area * ((Real.log y.1 - Real.log x.1) * area) = area ^ 2 * (-Real.log x.1 + Real.log y.1) -/ ring
  --> n : ℕ;  e : ∑ i, m i = n + 1
  --> ⊢ area * ∫ (t : ℝ) in Ioi 0, t ^ 2 * (area / t ^ 3 * (Real.exp (-(t * x.1)) * (t ^ (n + 1) * mo x.2 m) - Real.exp (-(t * y.1)) * (t ^ (n + 1) * mo y.2 m))) = area ^ 2 * ((if n + 1 = 0 then -Real.log x.1 else ↑(n + 1 - 1).factorial / x.1 ^ (n + 1) * mo x.2 m) - if n + 1 = 0 then -Real.log y.1 else ↑(n + 1 - 1).factorial / y.1 ^ (n + 1) * mo y.2 m)
  · rw [setIntegral_congr_fun measurableSet_Ioi (g := fun t => area * mo x.2 m * (t ^ n * Real.exp (-(x.1 * t))) - area * mo y.2 m * (t ^ n * Real.exp (-(y.1 * t))))
      fun t (ht : 0 < t) => by simp only [pow_succ t n]; /-> t : ℝ;  ht : 0 < t  ⊢ t ^ 2 * (area / t ^ 3 * (Real.exp (-(t * x.1)) * (t ^ n * t * mo x.2 m) - Real.exp (-(t * y.1)) * (t ^ n * t * mo y.2 m))) = area * mo x.2 m * (t ^ n * Real.exp (-(x.1 * t))) - area * mo y.2 m * (t ^ n * Real.exp (-(y.1 * t))) -/ field_simp,
      integral_sub ((gamma_int n hx).1.const_mul _) ((gamma_int n hy).1.const_mul _), integral_const_mul, integral_const_mul, (gamma_int n hx).2, (gamma_int n hy).2]
    --> ⊢ area * (area * mo x.2 m * (↑n.factorial / x.1 ^ (n + 1)) - area * mo y.2 m * (↑n.factorial / y.1 ^ (n + 1))) = …
    simp; /-> ⊢ … = area ^ 2 * (↑n.factorial / x.1 ^ (n + 1) * mo x.2 m - ↑n.factorial / y.1 ^ (n + 1) * mo y.2 m) -/ ring

lemma gam_pible {a b c : Af} (ha : a.1 = 2) (hb : b.1 = 2) (hc : c.1 = 1) : PIble fun z : Space × Space =>
    ((‖z.1‖ * ‖z.2‖ * ‖z.1 - z.2‖)⁻¹ * ‖z.1‖⁻¹ ^ 0 * ‖z.2‖⁻¹ ^ 1) • Ex (‖z.1‖ • a + ‖z.2‖ • b + ‖z.1 - z.2‖ • c) := by
  let s : Space × Space → ℝ := fun z => ‖z.1‖ + ‖z.2‖ + ‖z.1 - z.2‖
  have nn : ∀ z, 0 ≤ s z := fun z => by positivity
  have d0 : Dom (fun x : Space => ‖x‖) fun x => ‖x‖⁻¹ ^ 2 := (dom_root (n := 2 * 2) (by norm_num)).congr (ae_of_all _ fun x => by rw [pow_mul]; simp)
  refine Dom.pible (s := s) (fun κ hk => ?_) nn (by fun_prop) (by fun_prop) (fun z => by simp [s, ha, hb, hc]; linarith [norm_nonneg z.1, norm_nonneg z.2]) fun i =>
    Slow.add (.add (.mul (.lin nn 0 ?_) (.const nn _)) (.mul (.lin nn 0 ?_) (.const nn _))) (.mul (.lin nn 0 ?_) (.const nn _))
  --> κ : ℝ;  hk : 0 < κ
  --> ⊢ Integrable (fun y => (‖y.1‖ * ‖y.2‖ * ‖y.1 - y.2‖)⁻¹ * ‖y.1‖⁻¹ ^ 0 * ‖y.2‖⁻¹ ^ 1 * Real.exp (-(κ * s y))) volume
  · have I := (d0 _ (mul_pos two_pos hk)).mul_prod (d0 κ hk)
    --> I : Integrable (fun z => (fun x => ‖x‖⁻¹ ^ 2) z.1 * Real.exp (-(2 * κ * (fun x => ‖x‖) z.1)) * ((fun x => ‖x‖⁻¹ ^ 2) z.2 * Real.exp (-(κ * (fun x => ‖x‖) z.2)))) (volume.prod volume)
    refine (I.add ((measurePreserving_sub_prod volume volume).integrable_comp_of_integrable I)).mono' (Measurable.aestronglyMeasurable (by fun_prop)) (ae_of_all _ fun z => ?_)
    --> z : Space × Space
    --> ⊢ ‖(‖z.1‖ * ‖z.2‖ * ‖z.1 - z.2‖)⁻¹ * ‖z.1‖⁻¹ ^ 0 * ‖z.2‖⁻¹ ^ 1 * Real.exp (-(κ * s z))‖ ≤ ((fun z => (fun x => ‖x‖⁻¹ ^ 2) z.1 * Real.exp (-(2 * κ * (fun x => ‖x‖) z.1)) * ((fun x => ‖x‖⁻¹ ^ 2) z.2 * Real.exp (-(κ * (fun x => ‖x‖) z.2)))) + (fun z => (fun x => ‖x‖⁻¹ ^ 2) z.1 * Real.exp (-(2 * κ * (fun x => ‖x‖) z.1)) * ((fun x => ‖x‖⁻¹ ^ 2) z.2 * Real.exp (-(κ * (fun x => ‖x‖) z.2)))) ∘ fun z => (z.1 - z.2, z.2)) z
    rw [Real.norm_of_nonneg (by positivity)]
    --> ⊢ (‖z.1‖ * ‖z.2‖ * ‖z.1 - z.2‖)⁻¹ * ‖z.1‖⁻¹ ^ 0 * ‖z.2‖⁻¹ ^ 1 * Real.exp (-(κ * s z)) ≤ ((fun z => (fun x => ‖x‖⁻¹ ^ 2) z.1 * Real.exp (-(2 * κ * (fun x => ‖x‖) z.1)) * ((fun x => ‖x‖⁻¹ ^ 2) z.2 * Real.exp (-(κ * (fun x => ‖x‖) z.2)))) + (fun z => (fun x => ‖x‖⁻¹ ^ 2) z.1 * Real.exp (-(2 * κ * (fun x => ‖x‖) z.1)) * ((fun x => ‖x‖⁻¹ ^ 2) z.2 * Real.exp (-(κ * (fun x => ‖x‖) z.2)))) ∘ fun z => (z.1 - z.2, z.2)) z
    simp only [s, Pi.add_apply, Function.comp, two_mul, add_mul, mul_add, neg_add, Real.exp_add, mul_inv]
    --> ⊢ ‖z.1‖⁻¹ * ‖z.2‖⁻¹ * ‖z.1 - z.2‖⁻¹ * ‖z.1‖⁻¹ ^ 0 * ‖z.2‖⁻¹ ^ 1 * (Real.exp (-(κ * ‖z.1‖)) * Real.exp (-(κ * ‖z.2‖)) * Real.exp (-(κ * ‖z.1 - z.2‖))) ≤ ‖z.1‖⁻¹ ^ 2 * (Real.exp (-(κ * ‖z.1‖)) * Real.exp (-(κ * ‖z.1‖))) * (‖z.2‖⁻¹ ^ 2 * Real.exp (-(κ * ‖z.2‖))) + ‖z.1 - z.2‖⁻¹ ^ 2 * (Real.exp (-(κ * ‖z.1 - z.2‖)) * Real.exp (-(κ * ‖z.1 - z.2‖))) * (‖z.2‖⁻¹ ^ 2 * Real.exp (-(κ * ‖z.2‖)))
    have : ∀ a b c : ℝ, 0 ≤ c → a * b * c ≤ (a ^ 2 + b ^ 2) * c := fun a b c h => by gcongr; /-> ha : a✝.1 = 2;  hb : b✝.1 = 2;  hc : c✝.1 = 1;  a b c : ℝ;  h : 0 ≤ c  ⊢ a * b ≤ a ^ 2 + b ^ 2 -/ nlinarith [sq_nonneg (a - b)]
    linarith [this (‖z.1‖⁻¹ * Real.exp (-(κ * ‖z.1‖))) (‖z.1 - z.2‖⁻¹ * Real.exp (-(κ * ‖z.1 - z.2‖))) (‖z.2‖⁻¹ ^ 2 * Real.exp (-(κ * ‖z.2‖))) (by positivity)]
  --> i : Fin 5  ⊢ ∀ (y : Space × Space), |‖y.1‖| ≤ 0 + s y
  all_goals intro z; simp only [s, abs_norm]; linarith [norm_nonneg z.1, norm_nonneg z.2, norm_nonneg (z.1 - z.2)]

/-- Green's identity evaluates the three-body integral. -/
lemma green {a b c : Af} (ha : a.1 = 2) (hb : b.1 = 2) (hc : c.1 = 1) : (io a ^ 2 - io c ^ 2) * Gam 0 1 a b c = area ^ 2 • (Lg (c + b) - Lg (a + b)) := by
  refine log_int (by simp [hb, hc]; norm_num) (by simp [ha, hb]) (((gam_pible ha hb hc).fubini.2.mul _).congr ?_)
  --> ⊢ ∀ᵐ (x : Space), ((io a ^ 2 - io c ^ 2) * PInt fun x_1 => ((‖(x_1, x).1‖ * ‖(x_1, x).2‖ * ‖(x_1, x).1 - (x_1, x).2‖)⁻¹ * ‖(x_1, x).1‖⁻¹ ^ 0 * ‖(x_1, x).2‖⁻¹ ^ 1) • Ex (‖(x_1, x).1‖ • a + ‖(x_1, x).2‖ • b + ‖(x_1, x).1 - (x_1, x).2‖ • c)) = (area / ‖x‖ ^ 3) • (Ex (‖x‖ • (c + b)) - Ex (‖x‖ • (a + b)))
  filter_upwards [volume.ae_ne 0, (gam_pible ha hb hc).fubini.1] with z hz hi
  --> z : Space;  hz : z ≠ 0
  --> hi : PIble fun x => ((‖x‖ * ‖z‖ * ‖x - z‖)⁻¹ * ‖x‖⁻¹ ^ 0 * ‖z‖⁻¹ ^ 1) • Ex (‖x‖ • a + ‖z‖ • b + ‖x - z‖ • c)
  --> ⊢ ((io a ^ 2 - io c ^ 2) * PInt fun x => ((‖x‖ * ‖z‖ * ‖x - z‖)⁻¹ * ‖x‖⁻¹ ^ 0 * ‖z‖⁻¹ ^ 1) • Ex (‖x‖ • a + ‖z‖ • b + ‖x - z‖ • c)) = (area / ‖z‖ ^ 3) • (Ex (‖z‖ • (c + b)) - Ex (‖z‖ • (a + b)))
  have zp := norm_pos_iff.2 hz
  --> zp : 0 < ‖z‖
  have A := two_centre a c (‖z‖ • b) (‖z‖⁻¹ ^ 2) (by simp [ha]) (by simp [hc]) (by simp [hb]) hz
  --> A : ∀ e ≤ 1, HasInt (fun x => dv e 1 0 a c 0 ‖x‖ ‖x - z‖ ‖x - z‖ (cs ‖x‖ ‖x - z‖ ‖z‖) (cs ‖x‖ ‖x - z‖ ‖z‖) (‖z‖⁻¹ ^ 2 * wt e 1 0 ‖x‖ ‖x - z‖ ‖x - z‖) (Ex (‖x‖ • a + ‖x - z‖ • c + ‖z‖ • b))) ((-area * 0 ^ e) • (‖z‖⁻¹ ^ 2 * ‖z‖⁻¹) • Ex (‖z‖ • c + ‖z‖ • b))
  have B := fun e he => (hasInt_comp (Measure.measurePreserving_sub_left volume z) (measurableEmbedding_subLeft z)).2
    (two_centre c a (‖z‖ • b) (‖z‖⁻¹ ^ 2) (by simp [hc]) (by simp [ha]) (by simp [hb]) hz e he)
  --> B : ∀ e ≤ 1, HasInt (fun x => dv e 1 0 c a 0 ‖z - x‖ ‖z - x - z‖ ‖z - x - z‖ (cs ‖z - x‖ ‖z - x - z‖ ‖z‖) (cs ‖z - x‖ ‖z - x - z‖ ‖z‖) (‖z‖⁻¹ ^ 2 * wt e 1 0 ‖z - x‖ ‖z - x - z‖ ‖z - x - z‖) (Ex (‖z - x‖ • c + ‖z - x - z‖ • a + ‖z‖ • b))) ((-area * 0 ^ e) • (‖z‖⁻¹ ^ 2 * ‖z‖⁻¹) • Ex (‖z‖ • a + ‖z‖ • b))
  refine (HasInt.eq (HasInt.mul ⟨hi, rfl⟩ _) (((B 0 (by simp)).add ((B 1 le_rfl).mul (io c))).sub ((A 0 (by simp)).add ((A 1 le_rfl).mul (io a)))) ?_).trans ?_
  · filter_upwards [volume.ae_ne 0, volume.ae_ne z] with x p q
    --> x : Space;  p : x ≠ 0;  q : x ≠ z  ⊢ (long)
    replace p := norm_pos_iff.2 p; replace q := norm_pos_iff.2 (sub_ne_zero.2 q)
    --> p : 0 < ‖x‖;  q : 0 < ‖x - z‖  ⊢ (long)
    simp only [sub_sub_cancel_left, norm_neg, norm_sub_rev z x, cs_comm ‖x - z‖ ‖x‖, add_comm (‖x - z‖ • c) (‖x‖ • a), add_right_comm _ (‖z‖ • b), dv, wt, show io 0 = 0 by simp [io]]
    generalize Ex _ = E
    --> E : PS  ⊢ (long)
    simp only [mul_sub, sub_mul, mul_smul_comm, zero_mul, mul_zero, smul_zero, pow_two (io _), mul_assoc (io _), mul_left_comm (io c) (io a)]
    match_scalars <;> field_simp <;> ring
  --> ⊢ (-area * 0 ^ 0) • (‖z‖⁻¹ ^ 2 * ‖z‖⁻¹) • Ex (‖z‖ • a + ‖z‖ • b) + io c * (-area * 0 ^ 1) • (‖z‖⁻¹ ^ 2 * ‖z‖⁻¹) • Ex (‖z‖ • a + ‖z‖ • b) - ((-area * 0 ^ 0) • (‖z‖⁻¹ ^ 2 * ‖z‖⁻¹) • Ex (‖z‖ • c + ‖z‖ • b) + io a * (-area * 0 ^ 1) • (‖z‖⁻¹ ^ 2 * ‖z‖⁻¹) • Ex (‖z‖ • c + ‖z‖ • b)) = …
  · simp only [mul_smul_comm, smul_add]
    --> ⊢ … + (-area * 0 ^ 1) • (‖z‖⁻¹ ^ 2 * ‖z‖⁻¹) • (io c * Ex (‖z‖ • a + ‖z‖ • b)) - (… + (-area * 0 ^ 1) • (‖z‖⁻¹ ^ 2 * ‖z‖⁻¹) • (io a * Ex (‖z‖ • c + ‖z‖ • b))) = (area / ‖z‖ ^ 3) • (Ex (‖z‖ • c + ‖z‖ • b) - Ex (‖z‖ • a + ‖z‖ • b))
    match_scalars <;> field_simp <;> simp
end Delta
/-! The triangle rule, and the recursion that it gives for the four-body moments. -/
section FH
open Set MvPowerSeries
attribute [local irreducible] PInt Ex Alpha.io dv
structure Sym (a : Fin 4 → Fin 4 → Af) : Prop where
  comm : ∀ i j, a i j = a j i
  one : ∀ i j, (a i j).1 = 1
variable {a : Fin 4 → Fin 4 → Af} {i j k l : Fin 4}
lemma Sym.io (ha : Sym a) (i j) : io (a i j) = io (a j i) := by rw [ha.comm]
def EA (a : Fin 4 → Fin 4 → Af) (y : Om) : Af := dd 0 1 y • a 0 1 + dd 0 2 y • a 0 2 + dd 0 3 y • a 0 3 + dd 2 3 y • a 2 3 + dd 1 3 y • a 1 3 + dd 1 2 y • a 1 2
def TT (a : Fin 4 → Fin 4 → Af) (w : Om → ℝ) : PS := PInt fun y => w y • Ex (EA a y)
lemma Sym.int (ha : Sym a) {w} (h : Dom ss w) : HasInt (fun y => w y • Ex (EA a y)) (TT a w) := by
  refine ⟨h.pible ss_nn ss_meas (by unfold EA; fun_prop) (fun y => by simp [EA, ha.one, ss]) fun n => ?_, rfl⟩
  --> n : Fin 5  ⊢ Slow ss fun y => (EA a y).2 n
  have b := fun i j => (slow_dd i j).mul (.const ss_nn ((a i j).2 n))
  --> b : ∀ (i j : Fin 4), Slow ss fun y => dd i j y * (a i j).2 n
  exact (((((b 0 1).add (b 0 2)).add (b 0 3)).add (b 2 3)).add (b 1 3)).add (b 1 2)
def co3 (i j k : Fin 4) (y : Om) : ℝ := cs (dd i j y) (dd j k y) (dd i k y)
lemma co3_comm (i j k) : co3 i j k = co3 k j i := by funext y; /-> y : Om  ⊢ co3 i j k y = co3 k j i y -/ rw [co3, co3, cs_comm, dd_comm i j, dd_comm j k, dd_comm i k]
lemma co3_slow (i j k) : Slow ss (co3 i j k) := .lin ss_nn 1 (fun y => by
  --> ⊢ |co3 i j k y| ≤ 1 + ss y
  have := cs_le (pos i y - pos j y) (pos k y - pos j y)
  --> this : |cs ‖(pos i) y - (pos j) y‖ ‖(pos k) y - (pos j) y‖ ‖(pos i) y - (pos j) y - ((pos k) y - (pos j) y)‖| ≤ 1
  rw [sub_sub_sub_cancel_right, norm_sub_rev (pos k y)] at this; exact this.trans (by linarith [ss_nn y])) (by unfold co3 cs; /-> ⊢ Measurable fun y => (dd i j y ^ 2 + dd j k y ^ 2 - dd i k y ^ 2) / (2 * dd i j y * dd j k y) -/ fun_prop)
lemma Dis.emb (h : Dis i j k l) : MeasurableEmbedding (rl i j k l) :=
  (rl i j k l).continuous.measurableEmbedding ((injective_iff_map_eq_zero _).2 fun y e => by
    --> ⊢ y = 0
    have := norm_le_ss y; rw [← h.ss_rl, e] at this; /-> this : ‖y‖ ≤ Alpha.ss 0 -/ simpa [Alpha.ss, dd] using this)

lemma delta9 (ha : Sym a) (h : Dis i j k l) (e0 e1 e2 : ℕ) {w : Om → ℝ} (hw : Dom ss w)
    (h0 : e0 = 0 ∨ Dom ss fun y => w y / dd i j y) (h1 : e1 = 0 ∨ Dom ss fun y => w y / dd j k y) (h2 : Dom ss fun y => w y / dd j l y)
    (e : ∀ y, Apart y → w y = (dd i k y * dd i l y * dd k l y)⁻¹ * wt e0 e1 e2 (dd i j y) (dd j k y) (dd j l y)) :
    e0 * TT a (fun y => w y / dd i j y) - e1 * TT a (fun y => w y / dd j k y * co3 i j k y) - e2 * TT a (fun y => w y / dd j l y * co3 i j l y)
      - io (a i j) * TT a w - io (a j k) * TT a (fun y => w y * co3 i j k y) - io (a j l) * TT a (fun y => w y * co3 i j l y)
      = (-area * 0 ^ e0) • Gam e1 e2 (a i k + a j k) (a i l + a j l) (a k l) := by
  have z : ∀ {e : ℕ} {v : Om → ℝ}, e = 0 ∨ Dom ss v → Dom ss fun y => e * v y := by
    rintro e v (rfl | h); /-> v : Om → ℝ  ⊢ Dom ss fun y => ↑0 * v y -/ exacts [by simpa using hw.smul 0, h.smul _]
  have I := dv_int e0 e1 e2 (a i j) (a j k) (a j l) ss_meas (fun w h => (ha.int h).1) hw (z h0) (z h1) (h2.smul _) (co3_slow i j k) (co3_slow i j l)
  let E : Om → PS := fun y => Ex (‖y.1‖ • a i j + ‖y.1 - y.2.1‖ • a j k + ‖y.1 - y.2.2‖ • a j l + (‖y.2.1‖ • a i k + ‖y.2.2‖ • a i l + ‖y.2.1 - y.2.2‖ • a k l))
  let W : Om → ℝ := fun y => (‖y.2.1‖ * ‖y.2.2‖ * ‖y.2.1 - y.2.2‖)⁻¹ * wt e0 e1 e2 ‖y.1‖ ‖y.1 - y.2.1‖ ‖y.1 - y.2.2‖
  have n : ∀ p q y, ‖pos p y - pos q y‖ = dd p q y := fun _ _ _ => rfl
  have eE : ∀ y, Ex (EA a y) = E (rl i j k l y) := fun y => by
    --> y : Om  ⊢ Ex (EA a y) = E ((rl i j k l) y)
    simp only [E, rl_apply, sub_sub_sub_cancel_right, n, dd_comm _ i, EA, h.sum (fun p q => dd p q y • a p q) fun p q => by rw [dd_comm, ha.comm]]
    --> ⊢ Ex (dd i j y • a i j + dd i k y • a i k + dd i l y • a i l + dd k l y • a k l + dd j l y • a j l + dd j k y • a j k) = Ex (dd i j y • a i j + dd j k y • a j k + dd j l y • a j l + (dd i k y • a i k + dd i l y • a i l + dd k l y • a k l))
    refine congrArg Ex ?_; /-> ⊢ … + dd j k y • a j k = … + … -/ abel
  have eW : ∀ y, Apart y → w y = W (rl i j k l y) := fun y hy => by simp only [e y hy, W, rl_apply, sub_sub_sub_cancel_right, n, dd_comm _ i]
  have I1 := (hasInt_comp h.mp h.emb (F := fun y : Om => dv e0 e1 e2 (a i j) (a j k) (a j l) ‖y.1‖ ‖y.1 - y.2.1‖ ‖y.1 - y.2.2‖
    (cs ‖y.1‖ ‖y.1 - y.2.1‖ ‖y.2.1‖) (cs ‖y.1‖ ‖y.1 - y.2.2‖ ‖y.2.2‖) (W y) (E y))).1
    (I.congr (apart_ae.mono fun y hy => by simp only [eE, eW y hy, rl_apply, sub_sub_sub_cancel_right, n, dd_comm _ i, co3]))
  have I2 := (hasInt_comp h.mp h.emb (F := fun y : Om => W y • E y)).1 ((ha.int hw).congr (apart_ae.mono fun y hy => by simp only [eE, eW y hy]))
  --> I2 : HasInt (fun y => W y • E y) (TT a w)
  refine Eq.trans ?_ (I1.2.symm.trans (I1.1.fubini.2.2.symm.trans ?_))
  --> ⊢ … = (((((PInt fun y => (↑e0 * (w y / dd i j y)) • Ex (EA a y)) - PInt fun y => (↑e1 * (w y / dd j k y) * co3 i j k y) • Ex (EA a y)) - PInt fun y => (↑e2 * (w y / dd j l y) * co3 i j l y) • Ex (EA a y)) - io (a i j) * PInt fun y => w y • Ex (EA a y)) - io (a j k) * PInt fun y => (w y * co3 i j k y) • Ex (EA a y)) - io (a j l) * PInt fun y => (w y * co3 i j l y) • Ex (EA a y)
  · simp only [mul_assoc (Nat.cast _ : ℝ), mul_smul (Nat.cast _ : ℝ), PInt_smul, TT]; simp only [Nat.cast_smul_eq_nsmul, nsmul_eq_mul]
  --> ⊢ (PInt fun z => PInt fun x => dv e0 e1 e2 (a i j) (a j k) (a j l) ‖(x, z).1‖ ‖(x, z).1 - (x, z).2.1‖ ‖(x, z).1 - (x, z).2.2‖ (cs ‖(x, z).1‖ ‖(x, z).1 - (x, z).2.1‖ ‖(x, z).2.1‖) (cs ‖(x, z).1‖ ‖(x, z).1 - (x, z).2.2‖ ‖(x, z).2.2‖) (W (x, z)) (E (x, z))) = …
  rw [Gam, ← PInt_smul]
  --> ⊢ … = PInt fun x => (-area * 0 ^ e0) • ((‖x.1‖ * ‖x.2‖ * ‖x.1 - x.2‖)⁻¹ * ‖x.1‖⁻¹ ^ e1 * ‖x.2‖⁻¹ ^ e2) • Ex (‖x.1‖ • (a i k + a j k) + ‖x.2‖ • (a i l + a j l) + ‖x.1 - x.2‖ • a k l)
  refine PInt_congr ?_
  --> ⊢ ∀ᵐ (x : Space × Space), (PInt fun x_1 => dv e0 e1 e2 (a i j) (a j k) (a j l) ‖(x_1, x).1‖ ‖(x_1, x).1 - (x_1, x).2.1‖ ‖(x_1, x).1 - (x_1, x).2.2‖ (cs ‖(x_1, x).1‖ ‖(x_1, x).1 - (x_1, x).2.1‖ ‖(x_1, x).2.1‖) (cs ‖(x_1, x).1‖ ‖(x_1, x).1 - (x_1, x).2.2‖ ‖(x_1, x).2.2‖) (W (x_1, x)) (E (x_1, x))) = …
  filter_upwards [I1.1.fubini.1, I2.1.fubini.1, Measure.quasiMeasurePreserving_fst.ae (volume.ae_ne (0 : Space)), Measure.quasiMeasurePreserving_snd.ae (volume.ae_ne (0 : Space))] with z p q z1 z2
  --> z : Space × Space
  --> p : PIble fun x => dv e0 e1 e2 (a i j) (a j k) (a j l) ‖x‖ ‖x - z.1‖ ‖x - z.2‖ (cs ‖x‖ ‖x - z.1‖ ‖z.1‖) (cs ‖x‖ ‖x - z.2‖ ‖z.2‖) (W (x, z)) (E (x, z))
  --> q : PIble fun x => W (x, z) • E (x, z);  z1 : z.1 ≠ 0;  z2 : z.2 ≠ 0
  --> ⊢ (PInt fun x => dv e0 e1 e2 (a i j) (a j k) (a j l) ‖x‖ ‖x - z.1‖ ‖x - z.2‖ (cs ‖x‖ ‖x - z.1‖ ‖z.1‖) (cs ‖x‖ ‖x - z.2‖ ‖z.2‖) (W (x, z)) (E (x, z))) = (-area * 0 ^ e0) • ((‖z.1‖ * ‖z.2‖ * ‖z.1 - z.2‖)⁻¹ * ‖z.1‖⁻¹ ^ e1 * ‖z.2‖⁻¹ ^ e2) • Ex (‖z.1‖ • (a i k + a j k) + ‖z.2‖ • (a i l + a j l) + ‖z.1 - z.2‖ • a k l)
  simp only [W, E] at p q ⊢
  --> p : PIble fun x => dv e0 e1 e2 (a i j) (a j k) (a j l) ‖x‖ ‖x - z.1‖ ‖x - z.2‖ (cs ‖x‖ ‖x - z.1‖ ‖z.1‖) (cs ‖x‖ ‖x - z.2‖ ‖z.2‖) ((‖z.1‖ * ‖z.2‖ * ‖z.1 - z.2‖)⁻¹ * wt e0 e1 e2 ‖x‖ ‖x - z.1‖ ‖x - z.2‖) (Ex (‖x‖ • a i j + ‖x - z.1‖ • a j k + ‖x - z.2‖ • a j l + (‖z.1‖ • a i k + ‖z.2‖ • a i l + ‖z.1 - z.2‖ • a k l)))
  --> q : PIble fun x => ((‖z.1‖ * ‖z.2‖ * ‖z.1 - z.2‖)⁻¹ * wt e0 e1 e2 ‖x‖ ‖x - z.1‖ ‖x - z.2‖) • Ex (‖x‖ • a i j + ‖x - z.1‖ • a j k + ‖x - z.2‖ • a j l + (‖z.1‖ • a i k + ‖z.2‖ • a i l + ‖z.1 - z.2‖ • a k l))
  --> ⊢ (PInt fun x => dv e0 e1 e2 (a i j) (a j k) (a j l) ‖x‖ ‖x - z.1‖ ‖x - z.2‖ (cs ‖x‖ ‖x - z.1‖ ‖z.1‖) (cs ‖x‖ ‖x - z.2‖ ‖z.2‖) ((‖z.1‖ * ‖z.2‖ * ‖z.1 - z.2‖)⁻¹ * wt e0 e1 e2 ‖x‖ ‖x - z.1‖ ‖x - z.2‖) (Ex (‖x‖ • a i j + ‖x - z.1‖ • a j k + ‖x - z.2‖ • a j l + (‖z.1‖ • a i k + ‖z.2‖ • a i l + ‖z.1 - z.2‖ • a k l)))) = …
  rw [delta3 e0 e1 e2 _ _ _ _ _ z1 z2 (fun _ => rfl) p q]
  --> ⊢ (-area * 0 ^ e0) • … • Ex (‖z.1‖ • a j k + ‖z.2‖ • a j l + (‖z.1‖ • a i k + ‖z.2‖ • a i l + ‖z.1 - z.2‖ • a k l)) = (-area * 0 ^ e0) • ((‖z.1‖ * ‖z.2‖ * ‖z.1 - z.2‖)⁻¹ * ‖z.1‖⁻¹ ^ e1 * ‖z.2‖⁻¹ ^ e2) • …
  refine congrArg _ (congrArg _ (congrArg Ex ?_)); /-> ⊢ ‖z.1‖ • a j k + ‖z.2‖ • a j l + … = … + ‖z.1 - z.2‖ • a k l -/ module

def uu (j k : Fin 4) (y : Om) : ℝ := (pp y)⁻¹ * dd j k y
lemma uu_comm (j k) : uu j k = uu k j := by funext y; /-> y : Om  ⊢ uu j k y = uu k j y -/ rw [uu, uu, dd_comm]
lemma uu_dom (j k) : Dom ss (uu j k) := dom_pp.mul (slow_dd j k)
lemma Dis.dom1 (h : Dis i j k l) : Dom Alpha.ss fun y => uu j k y / dd i j y :=
  (h.worst.mul (slow_dd j l)).congr (apart_ae.mono fun y hy => div_mul_cancel₀ _ (hy.six h).2.2.2.2.1.ne')
def II (a : Fin 4 → Fin 4 → Af) : PS := TT a fun y => (pp y)⁻¹
def CC (a : Fin 4 → Fin 4 → Af) (i j k l : Fin 4) : PS := area • Gam 0 1 (a i k + a j k) (a i l + a j l) (a k l)
lemma CC_comm (i j k l) : CC a i j k l = CC a j i k l := by simp only [CC, add_comm]

lemma vertex (ha : Sym a) (h : Dis i j k l) :
    2 * io (a j k) * (TT a (fun y => uu j k y / dd i j y * co3 i j k y) + io (a i j) * TT a (fun y => uu j k y * co3 i j k y))
      = 2 * io (a j k) * II a + (io (a j l) ^ 2 - io (a i j) ^ 2 - io (a j k) ^ 2) * TT a (uu j k) + CC a i j k l - CC a j l k i := by
  have A := fun {i l} (h : Dis i j k l) => delta9 ha h 0 0 1 h.dom1 (.inl rfl) (.inl rfl) h.worst fun y hy => by
    --> h✝ : Dis i✝ j k l✝;  y : Om;  hy : Apart y
    --> ⊢ uu j k y / dd i j y = (dd i k y * dd i l y * dd k l y)⁻¹ * wt 0 0 1 (dd i j y) (dd j k y) (dd j l y)
    obtain ⟨_, _, _, _, _, _⟩ := hy.six h; rw [uu, wt, h.pp]; /-> left✝⁴ : 0 < dd i j y;  left✝³ : 0 < dd i k y;  left✝² : 0 < dd i l y;  left✝¹ : 0 < dd j k y;  left✝ : 0 < dd j l y;  right✝ : 0 < dd k l y  ⊢ (dd i j y * dd i k y * dd i l y * dd k l y * dd j l y * dd j k y)⁻¹ * dd j k y / dd i j y = (dd i k y * dd i l y * dd k l y)⁻¹ * (dd i j y ^ 0 * (dd j k y)⁻¹ ^ 0 * (dd j l y)⁻¹ ^ 1 / dd i j y ^ 2) -/ field_simp
  have D : ∀ {i l}, Dis i j k l → Dom ss fun y => uu j k y / dd j l y := fun h => by rw [dd_comm]; /-> h : Dis i✝ j k l✝  ⊢ Dom ss fun y => uu j k y / dd l✝ j y -/ exact h.s1.s2.s3.s2.s1.dom1
  have B := fun {i l} (h : Dis i j k l) => delta9 ha h 1 0 1 (uu_dom j k) (.inr h.dom1) (.inl rfl) (D h) fun y hy => by
    --> h✝ : Dis i✝ j k l✝;  y : Om;  hy : Apart y
    --> ⊢ uu j k y = (dd i k y * dd i l y * dd k l y)⁻¹ * wt 1 0 1 (dd i j y) (dd j k y) (dd j l y)
    obtain ⟨_, _, _, _, _, _⟩ := hy.six h; rw [uu, wt, h.pp]; /-> left✝⁴ : 0 < dd i j y;  left✝³ : 0 < dd i k y;  left✝² : 0 < dd i l y;  left✝¹ : 0 < dd j k y;  left✝ : 0 < dd j l y;  right✝ : 0 < dd k l y  ⊢ (dd i j y * dd i k y * dd i l y * dd k l y * dd j l y * dd j k y)⁻¹ * dd j k y = (dd i k y * dd i l y * dd k l y)⁻¹ * (dd i j y ^ 1 * (dd j k y)⁻¹ ^ 0 * (dd j l y)⁻¹ ^ 1 / dd i j y ^ 2) -/ field_simp
  --> B : ∀ {i l : Fin 4}, Dis i j k l → (((((↑1 * TT a fun y => uu j k y / dd i j y) - ↑0 * TT a fun y => uu j k y / dd j k y * co3 i j k y) - ↑1 * TT a fun y => uu j k y / dd j l y * co3 i j l y) - io (a i j) * TT a (uu j k) - io (a j k) * TT a fun y => uu j k y * co3 i j k y) - io (a j l) * TT a fun y => uu j k y * co3 i j l y) = (-area * 0 ^ 1) • Gam 0 1 (a i k + a j k) (a i l + a j l) (a k l)
  have g : Dis l j k i := h.s1.s2.s3.s2.s1
  have e : ∀ᵐ y, (pp y)⁻¹ = uu j k y / dd k j y := apart_ae.mono fun y hy => by
    --> y : Om;  hy : Apart y  ⊢ (pp y)⁻¹ = uu j k y / dd k j y
    obtain ⟨_, _, _, _, _, _⟩ := hy.six h; rw [uu, dd_comm k j]; /-> left✝⁴ : 0 < dd i j y;  left✝³ : 0 < dd i k y;  left✝² : 0 < dd i l y;  left✝¹ : 0 < dd j k y;  left✝ : 0 < dd j l y;  right✝ : 0 < dd k l y  ⊢ (pp y)⁻¹ = (pp y)⁻¹ * dd j k y / dd j k y -/ field_simp
  have C := delta9 ha h.s1.s2.s1 2 1 1 (uu_dom j k) (.inr (dom_pp.congr e)) (.inr (D g)) (D h) fun y hy => by
    --> y : Om;  hy : Apart y
    --> ⊢ uu j k y = (dd k i y * dd k l y * dd i l y)⁻¹ * wt 2 1 1 (dd k j y) (dd j i y) (dd j l y)
    obtain ⟨_, _, _, _, _, _⟩ := hy.six h.s1.s2.s1; rw [uu, wt, h.s1.s2.s1.pp, dd_comm j k]; /-> left✝⁴ : 0 < dd k j y;  left✝³ : 0 < dd k i y;  left✝² : 0 < dd k l y;  left✝¹ : 0 < dd j i y;  left✝ : 0 < dd j l y;  right✝ : 0 < dd i l y  ⊢ (dd k j y * dd k i y * dd k l y * dd i l y * dd j l y * dd j i y)⁻¹ * dd k j y = (dd k i y * dd k l y * dd i l y)⁻¹ * (dd k j y ^ 2 * (dd j i y)⁻¹ ^ 1 * (dd j l y)⁻¹ ^ 1 / dd k j y ^ 2) -/ field_simp
  --> C : (((((↑2 * TT a fun y => uu j k y / dd k j y) - ↑1 * TT a fun y => uu j k y / dd j i y * co3 k j i y) - ↑1 * TT a fun y => uu j k y / dd j l y * co3 k j l y) - io (a k j) * TT a (uu j k) - io (a j i) * TT a fun y => uu j k y * co3 k j i y) - io (a j l) * TT a fun y => uu j k y * co3 k j l y) = (-area * 0 ^ 2) • Gam 1 1 (a k i + a j i) (a k l + a j l) (a i l)
  rw [show TT a (fun y => uu j k y / dd k j y) = II a from PInt_congr (e.mono fun y e => by simp only [e])] at C
  --> C : ((((↑2 * II a - …) - …) - io (a k j) * TT a (uu j k) - …) - …) = …
  have A1 := A h; have A2 := A g; have B1 := B h; have B2 := B g
  --> B1 : (((((↑1 * TT a fun y => uu j k y / dd i j y) - ↑0 * TT a fun y => uu j k y / dd j k y * co3 i j k y) - ↑1 * TT a fun y => uu j k y / dd j l y * co3 i j l y) - io (a i j) * TT a (uu j k) - io (a j k) * TT a fun y => uu j k y * co3 i j k y) - io (a j l) * TT a fun y => uu j k y * co3 i j l y) = (-area * 0 ^ 1) • Gam 0 1 (a i k + a j k) (a i l + a j l) (a k l)
  --> B2 : (((((↑1 * TT a fun y => uu j k y / dd l j y) - ↑0 * TT a fun y => uu j k y / dd j k y * co3 l j k y) - ↑1 * TT a fun y => uu j k y / dd j i y * co3 l j i y) - io (a l j) * TT a (uu j k) - io (a j k) * TT a fun y => uu j k y * co3 l j k y) - io (a j i) * TT a fun y => uu j k y * co3 l j i y) = (-area * 0 ^ 1) • Gam 0 1 (a l k + a j k) (a l i + a j i) (a k i)
  rw [CC_comm j l]; unfold CC
  --> ⊢ … = … + area • Gam 0 1 (a i k + a j k) (a i l + a j l) (a k l) - area • Gam 0 1 (a l k + a j k) (a l i + a j i) (a k i)
  simp only [dd_comm l j, dd_comm j i, co3_comm l j, co3_comm k j i, ha.io l j, ha.io j i, ha.io k j, div_right_comm _ (dd j l _) (dd i j _),
    pow_zero, pow_one, mul_one, mul_zero, zero_smul, neg_smul, zero_pow two_ne_zero, Nat.cast_zero, Nat.cast_one, Nat.cast_ofNat] at A1 A2 B1 B2 C
  --> B1 : (((((1 * TT a fun y => uu j k y / dd i j y) - 0 * …) - 1 * …) - io (a i j) * TT a (uu j k) - …) - …) = 0
  --> B2 : (((((1 * TT a fun y => uu j k y / dd j l y) - 0 * TT a fun y => uu j k y / dd j k y * co3 k j l y) - 1 * TT a fun y => uu j k y / dd i j y * co3 i j l y) - io (a j l) * TT a (uu j k) - io (a j k) * TT a fun y => uu j k y * co3 k j l y) - io (a i j) * TT a fun y => uu j k y * co3 i j l y) = 0
  --> C : ((((2 * II a - 1 * TT a fun y => uu j k y / dd i j y * co3 i j k y) - 1 * …) - io (a j k) * TT a (uu j k) - io (a i j) * TT a fun y => uu j k y * co3 i j k y) - …) = 0
  linear_combination -(A1 + io (a i j) * B1) + (A2 + io (a j l) * B2) - io (a j k) * C

lemma triangle (ha : Sym a) (h : Dis i j k l) : io (a j k) * io (a i k) * (-2 * II a + 2 * io (a i j) * TT a (uu i j))
    + io (a i k) * ((io (a i j) ^ 2 + io (a j k) ^ 2 - io (a j l) ^ 2) * TT a (uu j k) + CC a j l k i - CC a i j k l)
    + io (a j k) * ((io (a i j) ^ 2 + io (a i k) ^ 2 - io (a i l) ^ 2) * TT a (uu i k) + CC a i l k j - CC a i j k l) = 0 := by
  have P := fun {i j} (h : Dis i j k l) => (ha.int (h.dom1.mul (co3_slow i j k))).add ((ha.int ((uu_dom j k).mul (co3_slow i j k))).mul (io (a i j)))
  --> P : ∀ {i j : Fin 4}, Dis i j k l → HasInt (fun x => (uu j k x / dd i j x * co3 i j k x) • Ex (EA a x) + io (a i j) * (uu j k x * co3 i j k x) • Ex (EA a x)) ((TT a fun y => uu j k y / dd i j y * co3 i j k y) + io (a i j) * TT a fun y => uu j k y * co3 i j k y)
  have e := ((P h).add (P h.s1)).eq ((ha.int dom_pp).add ((ha.int (uu_dom i j)).mul (io (a i j)))) (apart_ae.mono fun y hy => by
    --> y : Om;  hy : Apart y
    --> ⊢ (uu j k y / dd i j y * co3 i j k y) • Ex (EA a y) + io (a i j) * (uu j k y * co3 i j k y) • Ex (EA a y) + ((uu i k y / dd j i y * co3 j i k y) • Ex (EA a y) + io (a j i) * (uu i k y * co3 j i k y) • Ex (EA a y)) = (pp y)⁻¹ • Ex (EA a y) + io (a i j) * uu i j y • Ex (EA a y)
    obtain ⟨_, _, _, _, _, _⟩ := hy.six h
    --> left✝⁴ : 0 < dd i j y;  left✝³ : 0 < dd i k y;  left✝² : 0 < dd i l y;  left✝¹ : 0 < dd j k y
    --> left✝ : 0 < dd j l y;  right✝ : 0 < dd k l y
    simp only [mul_smul_comm, ha.io j i, co3, cs, uu, dd_comm j i]
    match_scalars <;> field_simp <;> ring)
  --> e : ((TT a fun y => uu j k y / dd i j y * co3 i j k y) + io (a i j) * TT a fun y => uu j k y * co3 i j k y) + ((TT a fun y => uu i k y / dd j i y * co3 j i k y) + io (a j i) * TT a fun y => uu i k y * co3 j i k y) = (TT a fun y => (pp y)⁻¹) + io (a i j) * TT a (uu i j)
  have v1 := vertex ha h; have v2 := vertex ha h.s1
  --> v1 : 2 * io (a j k) * ((TT a fun y => uu j k y / dd i j y * co3 i j k y) + io (a i j) * TT a fun y => uu j k y * co3 i j k y) = 2 * io (a j k) * II a + (io (a j l) ^ 2 - io (a i j) ^ 2 - io (a j k) ^ 2) * TT a (uu j k) + CC a i j k l - CC a j l k i
  --> v2 : 2 * io (a i k) * ((TT a fun y => uu i k y / dd j i y * co3 j i k y) + io (a j i) * TT a fun y => uu i k y * co3 j i k y) = 2 * io (a i k) * II a + (io (a i l) ^ 2 - io (a j i) ^ 2 - io (a i k) ^ 2) * TT a (uu i k) + CC a j i k l - CC a i l k j
  simp only [ha.io j i, CC_comm j i, II] at *
  --> v1 : … = (2 * io (a j k) * TT a fun y => (pp y)⁻¹) + … + CC a i j k l - CC a j l k i
  --> e : … + (… + io (a i j) * …) = …
  --> v2 : 2 * io (a i k) * (… + io (a i j) * …) = (2 * io (a i k) * TT a fun y => (pp y)⁻¹) + (io (a i l) ^ 2 - io (a i j) ^ 2 - io (a i k) ^ 2) * TT a (uu i k) + CC a i j k l - CC a i l k j
  --> ⊢ io (a j k) * io (a i k) * ((-2 * TT a fun y => (pp y)⁻¹) + 2 * io (a i j) * TT a (uu i j)) + … + … = 0
  linear_combination io (a i k) * v1 + io (a j k) * v2 - 2 * io (a j k) * io (a i k) * e

lemma fh_edge (ha : Sym a) (h : Dis i j k l) {a0 a1 a2 a3 a4 a5 : PS} (e0 : io (a i j) = a0) (e1 : io (a i k) = a1) (e2 : io (a i l) = a2)
    (e3 : io (a k l) = a3) (e4 : io (a j l) = a4) (e5 : io (a j k) = a5) :
    2 * (-a0^(4:ℕ)*a3^(2:ℕ) - a0^(2:ℕ)*a1^(2:ℕ)*a2^(2:ℕ) + a0^(2:ℕ)*a1^(2:ℕ)*a3^(2:ℕ) + a0^(2:ℕ)*a1^(2:ℕ)*a4^(2:ℕ) + a0^(2:ℕ)*a2^(2:ℕ)*a3^(2:ℕ) + a0^(2:ℕ)*a2^(2:ℕ)*a5^(2:ℕ) - a0^(2:ℕ)*a3^(4:ℕ) + a0^(2:ℕ)*a3^(2:ℕ)*a4^(2:ℕ) + a0^(2:ℕ)*a3^(2:ℕ)*a5^(2:ℕ) - a0^(2:ℕ)*a4^(2:ℕ)*a5^(2:ℕ) - a1^(4:ℕ)*a4^(2:ℕ) + a1^(2:ℕ)*a2^(2:ℕ)*a4^(2:ℕ) + a1^(2:ℕ)*a2^(2:ℕ)*a5^(2:ℕ) + a1^(2:ℕ)*a3^(2:ℕ)*a4^(2:ℕ) - a1^(2:ℕ)*a3^(2:ℕ)*a5^(2:ℕ) - a1^(2:ℕ)*a4^(4:ℕ) + a1^(2:ℕ)*a4^(2:ℕ)*a5^(2:ℕ) - a2^(4:ℕ)*a5^(2:ℕ) - a2^(2:ℕ)*a3^(2:ℕ)*a4^(2:ℕ) + a2^(2:ℕ)*a3^(2:ℕ)*a5^(2:ℕ) + a2^(2:ℕ)*a4^(2:ℕ)*a5^(2:ℕ) - a2^(2:ℕ)*a5^(4:ℕ)) * TT a (uu i j) - (-4*a0^(3:ℕ)*a3^(2:ℕ) - 2*a0*a1^(2:ℕ)*a2^(2:ℕ) + 2*a0*a1^(2:ℕ)*a3^(2:ℕ) + 2*a0*a1^(2:ℕ)*a4^(2:ℕ) + 2*a0*a2^(2:ℕ)*a3^(2:ℕ) + 2*a0*a2^(2:ℕ)*a5^(2:ℕ) - 2*a0*a3^(4:ℕ) + 2*a0*a3^(2:ℕ)*a4^(2:ℕ) + 2*a0*a3^(2:ℕ)*a5^(2:ℕ) - 2*a0*a4^(2:ℕ)*a5^(2:ℕ)) * II a + (-a0*(a1 + a5)*(a1 - a3 + a5)*(a1 + a3 + a5)) * CC a i j k l + (a0^(3:ℕ)*a5 + a0^(2:ℕ)*a1^(2:ℕ) - a0^(2:ℕ)*a3^(2:ℕ) + a0^(2:ℕ)*a5^(2:ℕ) + 2*a0*a1^(2:ℕ)*a5 - 2*a0*a2^(2:ℕ)*a5 + a0*a4^(2:ℕ)*a5 - a0*a5^(3:ℕ) + a1^(2:ℕ)*a4^(2:ℕ) + a1^(2:ℕ)*a5^(2:ℕ) - 2*a2^(2:ℕ)*a5^(2:ℕ) - a3^(2:ℕ)*a4^(2:ℕ) + a3^(2:ℕ)*a5^(2:ℕ) + a4^(2:ℕ)*a5^(2:ℕ) - a5^(4:ℕ)) * CC a i k j l + (a0^(2:ℕ)*a1^(2:ℕ) - a0^(2:ℕ)*a3^(2:ℕ) - a0^(2:ℕ)*a5^(2:ℕ) - a1^(2:ℕ)*a4^(2:ℕ) - a1^(2:ℕ)*a5^(2:ℕ) + 2*a2^(2:ℕ)*a5^(2:ℕ) + a3^(2:ℕ)*a4^(2:ℕ) - a3^(2:ℕ)*a5^(2:ℕ) - a4^(2:ℕ)*a5^(2:ℕ) + a5^(4:ℕ)) * CC a i l j k + (-a0*(a1 - 2*a3)*(a1 + a3 - a5)*(a1 + a3 + a5)) * CC a i l k j + (-a0*(a0^(2:ℕ)*a1 - a1^(3:ℕ) + a1*a2^(2:ℕ) + 2*a1*a3^(2:ℕ) - 2*a1*a4^(2:ℕ) + 2*a2*a3^(2:ℕ) - 2*a2*a5^(2:ℕ))) * CC a k l i j + (-a0*(a0^(2:ℕ)*a5 - 2*a1^(2:ℕ)*a4 - 2*a2^(2:ℕ)*a5 + 2*a3^(2:ℕ)*a4 + 2*a3^(2:ℕ)*a5 + a4^(2:ℕ)*a5 - a5^(3:ℕ))) * CC a k l j i + (-a0^(2:ℕ)*a1^(2:ℕ) - a0^(2:ℕ)*a3^(2:ℕ) + a0^(2:ℕ)*a5^(2:ℕ) + a1^(4:ℕ) - a1^(2:ℕ)*a2^(2:ℕ) - a1^(2:ℕ)*a3^(2:ℕ) + 2*a1^(2:ℕ)*a4^(2:ℕ) - a1^(2:ℕ)*a5^(2:ℕ) + a2^(2:ℕ)*a3^(2:ℕ) - a2^(2:ℕ)*a5^(2:ℕ)) * CC a j l i k + (-a0*(2*a3 - a5)*(a1 - a3 - a5)*(a1 + a3 + a5)) * CC a j l k i + (a0^(3:ℕ)*a1 + a0^(2:ℕ)*a1^(2:ℕ) - a0^(2:ℕ)*a3^(2:ℕ) + a0^(2:ℕ)*a5^(2:ℕ) - a0*a1^(3:ℕ) + a0*a1*a2^(2:ℕ) - 2*a0*a1*a4^(2:ℕ) + 2*a0*a1*a5^(2:ℕ) - a1^(4:ℕ) + a1^(2:ℕ)*a2^(2:ℕ) + a1^(2:ℕ)*a3^(2:ℕ) - 2*a1^(2:ℕ)*a4^(2:ℕ) + a1^(2:ℕ)*a5^(2:ℕ) - a2^(2:ℕ)*a3^(2:ℕ) + a2^(2:ℕ)*a5^(2:ℕ)) * CC a j k i l = 0 := by
  have nz : ∀ p q, io (a p q) ≠ 0 := fun p q e => by simpa [io, ha.one] using congrArg constantCoeff e
  have G : ∀ i j k l, ((io (a i k) + io (a j k)) ^ 2 - io (a k l) ^ 2) * CC a i j k l = area ^ 3 • Lg (a k l + (a i l + a j l)) - area ^ 3 • Lg (a i k + a j k + (a i l + a j l)) := fun i j k l => by
    --> h : Dis i✝ j✝ k✝ l✝;  e0 : io (a i✝ j✝) = a0;  e1 : io (a i✝ k✝) = a1;  e2 : io (a i✝ l✝) = a2
    --> e3 : io (a k✝ l✝) = a3;  e4 : io (a j✝ l✝) = a4;  e5 : io (a j✝ k✝) = a5
    --> ⊢ ((io (a i k) + io (a j k)) ^ 2 - io (a k l) ^ 2) * CC a i j k l = area ^ 3 • Lg (a k l + (a i l + a j l)) - area ^ 3 • Lg (a i k + a j k + (a i l + a j l))
    rw [← io_add, CC, mul_smul_comm, green (by simp [ha.one]; norm_num) (by simp [ha.one]; norm_num) (ha.one _ _)]; /-> ⊢ area • area ^ 2 • (Lg (a k l + (a i l + a j l)) - …) = area ^ 3 • Lg (a k l + (a i l + a j l)) - area ^ 3 • Lg (a i k + a j k + (a i l + a j l)) -/ module
  have t1 := triangle ha h; have t2 := triangle ha h.s1.s2; have t3 := triangle ha h.s2.s1
  --> t1 : io (a j k) * io (a i k) * (-2 * II a + 2 * io (a i j) * TT a (uu i j)) + io (a i k) * ((io (a i j) ^ 2 + io (a j k) ^ 2 - io (a j l) ^ 2) * TT a (uu j k) + CC a j l k i - CC a i j k l) + io (a j k) * ((io (a i j) ^ 2 + io (a i k) ^ 2 - io (a i l) ^ 2) * TT a (uu i k) + CC a i l k j - CC a i j k l) = 0
  --> t2 : io (a k i) * io (a j i) * (-2 * II a + 2 * io (a j k) * TT a (uu j k)) + io (a j i) * ((io (a j k) ^ 2 + io (a k i) ^ 2 - io (a k l) ^ 2) * TT a (uu k i) + CC a k l i j - CC a j k i l) + io (a k i) * ((io (a j k) ^ 2 + io (a j i) ^ 2 - io (a j l) ^ 2) * TT a (uu j i) + CC a j l i k - CC a j k i l) = 0
  --> t3 : io (a i j) * io (a k j) * (-2 * II a + 2 * io (a k i) * TT a (uu k i)) + io (a k j) * ((io (a k i) ^ 2 + io (a i j) ^ 2 - io (a i l) ^ 2) * TT a (uu i j) + CC a i l j k - CC a k i j l) + io (a i j) * ((io (a k i) ^ 2 + io (a k j) ^ 2 - io (a k l) ^ 2) * TT a (uu k j) + CC a k l j i - CC a k i j l) = 0
  have g1 := G i j k l; have g2 := G i k j l; have g3 := G i l k j; have g4 := G k l i j; have g5 := G k l j i; have g6 := G j l k i; have g7 := G j k i l
  --> g1 : ((io (a i k) + io (a j k)) ^ 2 - io (a k l) ^ 2) * CC a i j k l = area ^ 3 • Lg (a k l + (a i l + a j l)) - area ^ 3 • Lg (a i k + a j k + (a i l + a j l))
  --> g2 : ((io (a i j) + io (a k j)) ^ 2 - io (a j l) ^ 2) * CC a i k j l = area ^ 3 • Lg (a j l + (a i l + a k l)) - area ^ 3 • Lg (a i j + a k j + (a i l + a k l))
  --> g3 : ((io (a i k) + io (a l k)) ^ 2 - io (a k j) ^ 2) * CC a i l k j = area ^ 3 • Lg (a k j + (a i j + a l j)) - area ^ 3 • Lg (a i k + a l k + (a i j + a l j))
  --> g4 : ((io (a k i) + io (a l i)) ^ 2 - io (a i j) ^ 2) * CC a k l i j = area ^ 3 • Lg (a i j + (a k j + a l j)) - area ^ 3 • Lg (a k i + a l i + (a k j + a l j))
  --> g5 : ((io (a k j) + io (a l j)) ^ 2 - io (a j i) ^ 2) * CC a k l j i = area ^ 3 • Lg (a j i + (a k i + a l i)) - area ^ 3 • Lg (a k j + a l j + (a k i + a l i))
  --> g6 : ((io (a j k) + io (a l k)) ^ 2 - io (a k i) ^ 2) * CC a j l k i = area ^ 3 • Lg (a k i + (a j i + a l i)) - area ^ 3 • Lg (a j k + a l k + (a j i + a l i))
  --> g7 : ((io (a j i) + io (a k i)) ^ 2 - io (a i l) ^ 2) * CC a j k i l = area ^ 3 • Lg (a i l + (a j l + a k l)) - area ^ 3 • Lg (a j i + a k i + (a j l + a k l))
  simp only [ha.comm j i, ha.comm k i, ha.comm l i, ha.comm k j, ha.comm l j, ha.comm l k, uu_comm j i, uu_comm k i, uu_comm k j, CC_comm k i, e0, e1, e2, e3, e4, e5] at t1 t2 t3 g1 g2 g3 g4 g5 g6 g7
  --> t1 : a5 * a1 * (-2 * II a + 2 * a0 * TT a (uu i j)) + a1 * ((a0 ^ 2 + a5 ^ 2 - a4 ^ 2) * TT a (uu j k) + CC a j l k i - CC a i j k l) + a5 * ((a0 ^ 2 + a1 ^ 2 - a2 ^ 2) * TT a (uu i k) + CC a i l k j - CC a i j k l) = 0
  --> t2 : a1 * a0 * (-2 * II a + 2 * a5 * TT a (uu j k)) + a0 * ((a5 ^ 2 + a1 ^ 2 - a3 ^ 2) * TT a (uu i k) + CC a k l i j - CC a j k i l) + a1 * ((a5 ^ 2 + a0 ^ 2 - a4 ^ 2) * TT a (uu i j) + CC a j l i k - CC a j k i l) = 0
  --> t3 : a0 * a5 * (-2 * II a + 2 * a1 * TT a (uu i k)) + a5 * ((a1 ^ 2 + a0 ^ 2 - a2 ^ 2) * TT a (uu i j) + CC a i l j k - CC a i k j l) + a0 * ((a1 ^ 2 + a5 ^ 2 - a3 ^ 2) * TT a (uu j k) + CC a k l j i - CC a i k j l) = 0
  --> g1 : ((a1 + a5) ^ 2 - a3 ^ 2) * CC a i j k l = …
  --> g2 : ((a0 + a5) ^ 2 - a4 ^ 2) * CC a i k j l = … - area ^ 3 • Lg (a i j + a j k + (a i l + a k l))
  --> g3 : ((a1 + a3) ^ 2 - a5 ^ 2) * CC a i l k j = area ^ 3 • Lg (a j k + (a i j + a j l)) - area ^ 3 • Lg (a i k + a k l + (a i j + a j l))
  --> g4 : ((a1 + a2) ^ 2 - a0 ^ 2) * CC a k l i j = area ^ 3 • Lg (a i j + (a j k + a j l)) - area ^ 3 • Lg (a i k + a i l + (a j k + a j l))
  --> g5 : ((a5 + a4) ^ 2 - a0 ^ 2) * CC a k l j i = area ^ 3 • Lg (a i j + (a i k + a i l)) - area ^ 3 • Lg (a j k + a j l + (a i k + a i l))
  --> g6 : ((a5 + a3) ^ 2 - a1 ^ 2) * CC a j l k i = area ^ 3 • Lg (a i k + (a i j + a i l)) - area ^ 3 • Lg (a j k + a k l + (a i j + a i l))
  --> g7 : ((a0 + a1) ^ 2 - a2 ^ 2) * CC a j k i l = … - area ^ 3 • Lg (a i j + a i k + (a j l + a k l))
  simp only [@add_comm Af, @add_left_comm Af, @add_assoc Af] at g1 g2 g3 g4 g5 g6 g7
  --> g1 : … = area ^ 3 • Lg (a i l + (a j l + a k l)) - area ^ 3 • Lg (a i k + (a i l + (a j k + a j l)))
  --> g2 : … = area ^ 3 • Lg (a i l + (a j l + a k l)) - area ^ 3 • Lg (a i j + (a i l + (a j k + a k l)))
  --> g3 : … = area ^ 3 • Lg (a i j + (a j k + a j l)) - area ^ 3 • Lg (a i j + (a i k + (a j l + a k l)))
  --> g4 : … = … - area ^ 3 • Lg (a i k + (a i l + (a j k + a j l)))
  --> g5 : … = … - area ^ 3 • Lg (a i k + (a i l + (a j k + a j l)))
  --> g6 : … = area ^ 3 • Lg (a i j + (a i k + a i l)) - area ^ 3 • Lg (a i j + (a i l + (a j k + a k l)))
  --> g7 : … = … - area ^ 3 • Lg (a i j + (a i k + (a j l + a k l)))
  refine mul_left_cancel₀ (mul_ne_zero (e1 ▸ nz i k) (e5 ▸ nz j k)) ?_
  --> ⊢ a1 * a5 * (… + …) = a1 * a5 * 0
  linear_combination (-a0*(a1 - a3 - a5)*(a1 - a3 + a5)*(a1 + a3 - a5)*(a1 + a3 + a5)) * t1
    - a5*(a0^2*a1^2 + a0^2*a3^2 - a0^2*a5^2 - a1^4 + a1^2*a2^2 + a1^2*a3^2 - 2*a1^2*a4^2 + a1^2*a5^2 - a2^2*a3^2 + a2^2*a5^2) * t2
    + a1*(a0^2*a1^2 - a0^2*a3^2 - a0^2*a5^2 - a1^2*a4^2 - a1^2*a5^2 + 2*a2^2*a5^2 + a3^2*a4^2 - a3^2*a5^2 - a4^2*a5^2 + a5^4) * t3
    + (a0*a1^3 - a0*a1*a3^2) * (g2 + g5 - g1 - g6) + (a0*a3^2*a5 - a0*a5^3) * (g1 + g3 - g4 - g7)

def sigP (a0 a1 a2 a3 a4 a5 : PS) : PS := -a0^(4:ℕ)*a3^(2:ℕ) - a0^(2:ℕ)*a1^(2:ℕ)*a2^(2:ℕ) + a0^(2:ℕ)*a1^(2:ℕ)*a3^(2:ℕ) + a0^(2:ℕ)*a1^(2:ℕ)*a4^(2:ℕ) + a0^(2:ℕ)*a2^(2:ℕ)*a3^(2:ℕ) + a0^(2:ℕ)*a2^(2:ℕ)*a5^(2:ℕ) - a0^(2:ℕ)*a3^(4:ℕ) + a0^(2:ℕ)*a3^(2:ℕ)*a4^(2:ℕ) + a0^(2:ℕ)*a3^(2:ℕ)*a5^(2:ℕ) - a0^(2:ℕ)*a4^(2:ℕ)*a5^(2:ℕ) - a1^(4:ℕ)*a4^(2:ℕ) + a1^(2:ℕ)*a2^(2:ℕ)*a4^(2:ℕ) + a1^(2:ℕ)*a2^(2:ℕ)*a5^(2:ℕ) + a1^(2:ℕ)*a3^(2:ℕ)*a4^(2:ℕ) - a1^(2:ℕ)*a3^(2:ℕ)*a5^(2:ℕ) - a1^(2:ℕ)*a4^(4:ℕ) + a1^(2:ℕ)*a4^(2:ℕ)*a5^(2:ℕ) - a2^(4:ℕ)*a5^(2:ℕ) - a2^(2:ℕ)*a3^(2:ℕ)*a4^(2:ℕ) + a2^(2:ℕ)*a3^(2:ℕ)*a5^(2:ℕ) + a2^(2:ℕ)*a4^(2:ℕ)*a5^(2:ℕ) - a2^(2:ℕ)*a5^(4:ℕ)
def tauP (a0 a1 a2 a3 a4 a5 : PS) : PS := -6*a0^(4:ℕ)*a3^(2:ℕ) + 2*a0^(4:ℕ)*a3 + 4*a0^(3:ℕ)*a3^(2:ℕ) - 6*a0^(2:ℕ)*a1^(2:ℕ)*a2^(2:ℕ) + 2*a0^(2:ℕ)*a1^(2:ℕ)*a2 + 6*a0^(2:ℕ)*a1^(2:ℕ)*a3^(2:ℕ) - 2*a0^(2:ℕ)*a1^(2:ℕ)*a3 + 6*a0^(2:ℕ)*a1^(2:ℕ)*a4^(2:ℕ) - 2*a0^(2:ℕ)*a1^(2:ℕ)*a4 + 2*a0^(2:ℕ)*a1*a2^(2:ℕ) - 2*a0^(2:ℕ)*a1*a3^(2:ℕ) - 2*a0^(2:ℕ)*a1*a4^(2:ℕ) + 6*a0^(2:ℕ)*a2^(2:ℕ)*a3^(2:ℕ) - 2*a0^(2:ℕ)*a2^(2:ℕ)*a3 + 6*a0^(2:ℕ)*a2^(2:ℕ)*a5^(2:ℕ) - 2*a0^(2:ℕ)*a2^(2:ℕ)*a5 - 2*a0^(2:ℕ)*a2*a3^(2:ℕ) - 2*a0^(2:ℕ)*a2*a5^(2:ℕ) - 6*a0^(2:ℕ)*a3^(4:ℕ) + 4*a0^(2:ℕ)*a3^(3:ℕ) + 6*a0^(2:ℕ)*a3^(2:ℕ)*a4^(2:ℕ) - 2*a0^(2:ℕ)*a3^(2:ℕ)*a4 + 6*a0^(2:ℕ)*a3^(2:ℕ)*a5^(2:ℕ) - 2*a0^(2:ℕ)*a3^(2:ℕ)*a5 - 2*a0^(2:ℕ)*a3*a4^(2:ℕ) - 2*a0^(2:ℕ)*a3*a5^(2:ℕ) - 6*a0^(2:ℕ)*a4^(2:ℕ)*a5^(2:ℕ) + 2*a0^(2:ℕ)*a4^(2:ℕ)*a5 + 2*a0^(2:ℕ)*a4*a5^(2:ℕ) + 2*a0*a1^(2:ℕ)*a2^(2:ℕ) - 2*a0*a1^(2:ℕ)*a3^(2:ℕ) - 2*a0*a1^(2:ℕ)*a4^(2:ℕ) - 2*a0*a2^(2:ℕ)*a3^(2:ℕ) - 2*a0*a2^(2:ℕ)*a5^(2:ℕ) + 2*a0*a3^(4:ℕ) - 2*a0*a3^(2:ℕ)*a4^(2:ℕ) - 2*a0*a3^(2:ℕ)*a5^(2:ℕ) + 2*a0*a4^(2:ℕ)*a5^(2:ℕ) - 6*a1^(4:ℕ)*a4^(2:ℕ) + 2*a1^(4:ℕ)*a4 + 4*a1^(3:ℕ)*a4^(2:ℕ) + 6*a1^(2:ℕ)*a2^(2:ℕ)*a4^(2:ℕ) - 2*a1^(2:ℕ)*a2^(2:ℕ)*a4 + 6*a1^(2:ℕ)*a2^(2:ℕ)*a5^(2:ℕ) - 2*a1^(2:ℕ)*a2^(2:ℕ)*a5 - 2*a1^(2:ℕ)*a2*a4^(2:ℕ) - 2*a1^(2:ℕ)*a2*a5^(2:ℕ) + 6*a1^(2:ℕ)*a3^(2:ℕ)*a4^(2:ℕ) - 2*a1^(2:ℕ)*a3^(2:ℕ)*a4 - 6*a1^(2:ℕ)*a3^(2:ℕ)*a5^(2:ℕ) + 2*a1^(2:ℕ)*a3^(2:ℕ)*a5 - 2*a1^(2:ℕ)*a3*a4^(2:ℕ) + 2*a1^(2:ℕ)*a3*a5^(2:ℕ) - 6*a1^(2:ℕ)*a4^(4:ℕ) + 4*a1^(2:ℕ)*a4^(3:ℕ) + 6*a1^(2:ℕ)*a4^(2:ℕ)*a5^(2:ℕ) - 2*a1^(2:ℕ)*a4^(2:ℕ)*a5 - 2*a1^(2:ℕ)*a4*a5^(2:ℕ) - 2*a1*a2^(2:ℕ)*a4^(2:ℕ) - 2*a1*a2^(2:ℕ)*a5^(2:ℕ) - 2*a1*a3^(2:ℕ)*a4^(2:ℕ) + 2*a1*a3^(2:ℕ)*a5^(2:ℕ) + 2*a1*a4^(4:ℕ) - 2*a1*a4^(2:ℕ)*a5^(2:ℕ) - 6*a2^(4:ℕ)*a5^(2:ℕ) + 2*a2^(4:ℕ)*a5 + 4*a2^(3:ℕ)*a5^(2:ℕ) - 6*a2^(2:ℕ)*a3^(2:ℕ)*a4^(2:ℕ) + 2*a2^(2:ℕ)*a3^(2:ℕ)*a4 + 6*a2^(2:ℕ)*a3^(2:ℕ)*a5^(2:ℕ) - 2*a2^(2:ℕ)*a3^(2:ℕ)*a5 + 2*a2^(2:ℕ)*a3*a4^(2:ℕ) - 2*a2^(2:ℕ)*a3*a5^(2:ℕ) + 6*a2^(2:ℕ)*a4^(2:ℕ)*a5^(2:ℕ) - 2*a2^(2:ℕ)*a4^(2:ℕ)*a5 - 2*a2^(2:ℕ)*a4*a5^(2:ℕ) - 6*a2^(2:ℕ)*a5^(4:ℕ) + 4*a2^(2:ℕ)*a5^(3:ℕ) + 2*a2*a3^(2:ℕ)*a4^(2:ℕ) - 2*a2*a3^(2:ℕ)*a5^(2:ℕ) - 2*a2*a4^(2:ℕ)*a5^(2:ℕ) + 2*a2*a5^(4:ℕ)
def gamP (a0 a1 a2 a3 a4 a5 : PS) : PS := 4*a0^(2:ℕ)*a1^(2:ℕ) - 8*a0^(2:ℕ)*a1*a3 + 8*a0^(2:ℕ)*a1*a5 + 12*a0^(2:ℕ)*a3^(2:ℕ) - 8*a0^(2:ℕ)*a3*a5 + 4*a0^(2:ℕ)*a5^(2:ℕ) - 2*a0*a1^(3:ℕ) - 6*a0*a1^(2:ℕ)*a5 + 2*a0*a1*a3^(2:ℕ) - 6*a0*a1*a5^(2:ℕ) + 2*a0*a3^(2:ℕ)*a5 - 2*a0*a5^(3:ℕ) - 2*a1^(4:ℕ) - 2*a1^(3:ℕ)*a2 + 2*a1^(3:ℕ)*a3 + 4*a1^(3:ℕ)*a4 + 6*a1^(2:ℕ)*a2^(2:ℕ) - 2*a1^(2:ℕ)*a3^(2:ℕ) - 2*a1^(2:ℕ)*a3*a5 - 10*a1^(2:ℕ)*a4^(2:ℕ) + 6*a1^(2:ℕ)*a4*a5 + 4*a1^(2:ℕ)*a5^(2:ℕ) - 4*a1*a2^(2:ℕ)*a5 + 2*a1*a2*a3^(2:ℕ) + 6*a1*a2*a5^(2:ℕ) - 2*a1*a3^(3:ℕ) - 4*a1*a3^(2:ℕ)*a4 + 4*a1*a3^(2:ℕ)*a5 + 8*a1*a3*a4^(2:ℕ) - 2*a1*a3*a5^(2:ℕ) - 4*a1*a4^(2:ℕ)*a5 - 6*a2^(2:ℕ)*a3^(2:ℕ) + 8*a2^(2:ℕ)*a3*a5 - 10*a2^(2:ℕ)*a5^(2:ℕ) - 4*a2*a3^(2:ℕ)*a5 + 4*a2*a5^(3:ℕ) + 4*a3^(4:ℕ) - 2*a3^(3:ℕ)*a5 - 6*a3^(2:ℕ)*a4^(2:ℕ) + 2*a3^(2:ℕ)*a4*a5 - 2*a3^(2:ℕ)*a5^(2:ℕ) + 2*a3*a5^(3:ℕ) + 6*a4^(2:ℕ)*a5^(2:ℕ) - 2*a4*a5^(3:ℕ) - 2*a5^(4:ℕ)
def at6 (f : PS → PS → PS → PS → PS → PS → PS) (a : Fin 4 → Fin 4 → Af) (i j k l : Fin 4) : PS := f (io (a i j)) (io (a i k)) (io (a i l)) (io (a k l)) (io (a j l)) (io (a j k))
def GC (a : Fin 4 → Fin 4 → Af) (i j k l : Fin 4) : PS := at6 gamP a i j k l * CC a i j k l
def EI (a : Fin 4 → Fin 4 → Af) : PS := (1 - io (a 0 1)) * TT a (uu 0 1) + (1 - io (a 0 2)) * TT a (uu 0 2) + (1 - io (a 0 3)) * TT a (uu 0 3)
  + (1 - io (a 2 3)) * TT a (uu 2 3) + (1 - io (a 1 3)) * TT a (uu 1 3) + (1 - io (a 1 2)) * TT a (uu 1 2)
lemma fh_total (ha : Sym a) : 4 * (2 * at6 sigP a 0 1 2 3 * EI a + at6 tauP a 0 1 2 3 * II a)
    + (GC a 1 2 0 3 + GC a 0 3 1 2 + GC a 3 0 2 1 + GC a 2 1 3 0) + (GC a 2 3 0 1 + GC a 3 2 1 0 + GC a 0 1 2 3 + GC a 1 0 3 2)
    + (GC a 1 3 0 2 + GC a 0 2 1 3 + GC a 3 1 2 0 + GC a 2 0 3 1) = 0 := by
  linear_combination (norm := skip) (1 - io (a 0 1)) * fh_edge ha (dis 0 1 2 3) rfl rfl rfl rfl rfl rfl + (1 - io (a 0 1)) * fh_edge ha (dis 0 1 3 2) rfl rfl rfl (ha.io 3 2) rfl rfl + (1 - io (a 0 2)) * fh_edge ha (dis 0 2 1 3) rfl rfl rfl rfl rfl (ha.io 2 1) + (1 - io (a 0 2)) * fh_edge ha (dis 0 2 3 1) rfl rfl rfl (ha.io 3 1) (ha.io 2 1) rfl + (1 - io (a 0 3)) * fh_edge ha (dis 0 3 1 2) rfl rfl rfl rfl (ha.io 3 2) (ha.io 3 1) + (1 - io (a 0 3)) * fh_edge ha (dis 0 3 2 1) rfl rfl rfl (ha.io 2 1) (ha.io 3 1) (ha.io 3 2) + (1 - io (a 0 1)) * fh_edge ha (dis 1 0 2 3) (ha.io 1 0) rfl rfl rfl rfl rfl + (1 - io (a 0 1)) * fh_edge ha (dis 1 0 3 2) (ha.io 1 0) rfl rfl (ha.io 3 2) rfl rfl + (1 - io (a 1 2)) * fh_edge ha (dis 1 2 0 3) rfl (ha.io 1 0) rfl rfl rfl (ha.io 2 0) + (1 - io (a 1 2)) * fh_edge ha (dis 1 2 3 0) rfl rfl (ha.io 1 0) (ha.io 3 0) (ha.io 2 0) rfl + (1 - io (a 1 3)) * fh_edge ha (dis 1 3 0 2) rfl (ha.io 1 0) rfl rfl (ha.io 3 2) (ha.io 3 0) + (1 - io (a 1 3)) * fh_edge ha (dis 1 3 2 0) rfl rfl (ha.io 1 0) (ha.io 2 0) (ha.io 3 0) (ha.io 3 2) + (1 - io (a 0 2)) * fh_edge ha (dis 2 0 1 3) (ha.io 2 0) (ha.io 2 1) rfl rfl rfl rfl + (1 - io (a 0 2)) * fh_edge ha (dis 2 0 3 1) (ha.io 2 0) rfl (ha.io 2 1) (ha.io 3 1) rfl rfl + (1 - io (a 1 2)) * fh_edge ha (dis 2 1 0 3) (ha.io 2 1) (ha.io 2 0) rfl rfl rfl (ha.io 1 0) + (1 - io (a 1 2)) * fh_edge ha (dis 2 1 3 0) (ha.io 2 1) rfl (ha.io 2 0) (ha.io 3 0) (ha.io 1 0) rfl + (1 - io (a 2 3)) * fh_edge ha (dis 2 3 0 1) rfl (ha.io 2 0) (ha.io 2 1) rfl (ha.io 3 1) (ha.io 3 0) + (1 - io (a 2 3)) * fh_edge ha (dis 2 3 1 0) rfl (ha.io 2 1) (ha.io 2 0) (ha.io 1 0) (ha.io 3 0) (ha.io 3 1) + (1 - io (a 0 3)) * fh_edge ha (dis 3 0 1 2) (ha.io 3 0) (ha.io 3 1) (ha.io 3 2) rfl rfl rfl + (1 - io (a 0 3)) * fh_edge ha (dis 3 0 2 1) (ha.io 3 0) (ha.io 3 2) (ha.io 3 1) (ha.io 2 1) rfl rfl + (1 - io (a 1 3)) * fh_edge ha (dis 3 1 0 2) (ha.io 3 1) (ha.io 3 0) (ha.io 3 2) rfl rfl (ha.io 1 0) + (1 - io (a 1 3)) * fh_edge ha (dis 3 1 2 0) (ha.io 3 1) (ha.io 3 2) (ha.io 3 0) (ha.io 2 0) (ha.io 1 0) rfl + (1 - io (a 2 3)) * fh_edge ha (dis 3 2 0 1) (ha.io 3 2) (ha.io 3 0) (ha.io 3 1) rfl (ha.io 2 1) (ha.io 2 0) + (1 - io (a 2 3)) * fh_edge ha (dis 3 2 1 0) (ha.io 3 2) (ha.io 3 1) (ha.io 3 0) (ha.io 1 0) (ha.io 2 0) (ha.io 2 1)
  simp only [GC, at6, EI, sigP, tauP, gamP, ha.io 1 0, ha.io 2 0, ha.io 3 0, ha.io 2 1, ha.io 3 1, ha.io 3 2, uu_comm 1 0, uu_comm 2 0, uu_comm 3 0, uu_comm 2 1, uu_comm 3 1, uu_comm 3 2,
    CC_comm 1 0, CC_comm 2 0, CC_comm 3 0, CC_comm 2 1, CC_comm 3 1, CC_comm 3 2]
  ring
end FH
/-! The tables of `numerics.py` are the moments of `shape`. -/
section Mom
open MvPowerSeries Numerics Finset
def u1 (y : Om) : ℝ := dd 0 1 y + dd 2 3 y - (dd 0 3 y + dd 1 2 y)
def u2 (y : Om) : ℝ := dd 0 2 y + dd 1 3 y - (dd 0 3 y + dd 1 2 y)
def q1 (y : Om) : ℝ := dd 0 1 y - dd 2 3 y
def q2 (y : Om) : ℝ := dd 0 2 y - dd 1 3 y
def q3 (y : Om) : ℝ := dd 0 3 y - dd 1 2 y
def mono5 (y : Om) (i j a b c : ℕ) : ℝ := u1 y ^ i * u2 y ^ j * (q1 y ^ a * q2 y ^ b * q3 y ^ c)
@[fun_prop] lemma mono5_cont (i j a b c) : Continuous (mono5 · i j a b c) := by unfold mono5 u1 u2 q1 q2 q3; /-> ⊢ Continuous fun x => (dd 0 1 x + dd 2 3 x - (dd 0 3 x + dd 1 2 x)) ^ i * (dd 0 2 x + dd 1 3 x - (dd 0 3 x + dd 1 2 x)) ^ j * ((dd 0 1 x - dd 2 3 x) ^ a * (dd 0 2 x - dd 1 3 x) ^ b * (dd 0 3 x - dd 1 2 x) ^ c) -/ fun_prop
def mom (i j a b c : ℕ) : ℝ := ∫ y, mono5 y i j a b c ∂shape
lemma dd_sort : dd 1 0 = dd 0 1 ∧ dd 2 0 = dd 0 2 ∧ dd 3 0 = dd 0 3 ∧ dd 2 1 = dd 1 2 ∧ dd 3 1 = dd 1 3 ∧ dd 3 2 = dd 2 3 := by simp [dd_comm]
lemma swap12 (y) : u1 (rl 0 2 1 3 y) = u2 y ∧ u2 (rl 0 2 1 3 y) = u1 y ∧ q1 (rl 0 2 1 3 y) = q2 y ∧ q2 (rl 0 2 1 3 y) = q1 y ∧ q3 (rl 0 2 1 3 y) = q3 y := by
  simp [u1, u2, q1, q2, q3, dd_sort]
lemma swap23 (y) : u1 (rl 0 1 3 2 y) = u1 y - u2 y ∧ u2 (rl 0 1 3 2 y) = -u2 y ∧ q1 (rl 0 1 3 2 y) = q1 y ∧ q2 (rl 0 1 3 2 y) = q3 y ∧ q3 (rl 0 1 3 2 y) = q2 y := by
  simp [u1, u2, q1, q2, q3, dd_sort]

lemma shape_ible {f : Om → ℝ} (hf : Continuous f) : Integrable f shape := by
  obtain ⟨C, h⟩ := (isCompact_closedBall (0 : Om) 1).exists_bound_of_continuousOn hf.continuousOn
  --> C : ℝ;  h : ∀ x ∈ Metric.closedBall 0 1, ‖f x‖ ≤ C
  exact .of_bound hf.aestronglyMeasurable C (shape_ss.mono fun y e => h y (by simpa [e] using norm_le_ss y))
lemma shape_l {f : Om → ENNReal} (hf : Measurable f) : ∫⁻ n, f n ∂shape = ∫⁻ y, ENNReal.ofReal ((area ^ 3)⁻¹ * (pp y)⁻¹) * (ENNReal.ofReal ((Set.Iic 1).indicator (fun _ => 3) (ss y)) * f ((ss y)⁻¹ • y)) := by
  have : Measurable ((Set.Iic (1:ℝ)).indicator fun _ => (3:ℝ)) := measurable_const.indicator measurableSet_Iic
  --> this : Measurable ((Set.Iic 1).indicator fun x => 3)
  refine Eq.trans ?_ (lintegral_withDensity_eq_lintegral_mul _ (by fun_prop) (by fun_prop))
  --> ⊢ ∫⁻ (n : Om), f n ∂shape = ∫⁻ (a : Om), ENNReal.ofReal ((Set.Iic 1).indicator (fun x => 3) (ss a)) * f ((ss a)⁻¹ • a) ∂volume.withDensity fun y => …
  rw [← mu, polar9 _ (by fun_prop)]
  --> ⊢ ∫⁻ (n : Om), f n ∂shape = ∫⁻ (n : Om), ∫⁻ (t : ℝ) in Set.Ioi 0, ENNReal.ofReal (t ^ 2) * (ENNReal.ofReal ((Set.Iic 1).indicator (fun x => 3) (ss (t • n))) * f ((ss (t • n))⁻¹ • t • n)) ∂shape
  refine lintegral_congr_ae (shape_ss.mono fun n hn => ?_)
  --> n : Om;  hn : ss n = 1  ⊢ f n = (fun n => …) n
  simp only
  --> ⊢ f n = ∫⁻ (t : ℝ) in Set.Ioi 0, ENNReal.ofReal (t ^ 2) * (ENNReal.ofReal ((Set.Iic 1).indicator (fun x => 3) (ss (t • n))) * f ((ss (t • n))⁻¹ • t • n))
  rw [setLIntegral_congr_fun measurableSet_Ioi (g := (Set.Iic 1).indicator fun t => ENNReal.ofReal (t ^ 2 * 3) * f n) fun t (ht : 0 < t) => by
    --> t : ℝ;  ht : 0 < t  ⊢ … = (Set.Iic 1).indicator (fun t => ENNReal.ofReal (t ^ 2 * 3) * f n) t
    by_cases h : t ≤ 1 <;> simp [ss_smul, hn, abs_of_pos ht, smul_smul, ht.ne', h, ENNReal.ofReal_mul (sq_nonneg t), mul_assoc],
    setLIntegral_indicator measurableSet_Iic, Set.Iic_inter_Ioi, lintegral_mul_const _ (by fun_prop),
    ← ofReal_integral_eq_lintegral_ofReal (Continuous.integrableOn_Ioc (by fun_prop)) (ae_of_all _ fun t => by simp only [Pi.zero_apply]; positivity), ← intervalIntegral.integral_of_le zero_le_one]
  --> ⊢ f n = ENNReal.ofReal (∫ (x : ℝ) in 0..1, x ^ 2 * 3) * f n
  norm_num
lemma Dis.pp_rl {i j k l} (h : Dis i j k l) (y) : Alpha.pp (rl i j k l y) = Alpha.pp y := by rw [h.pp y]; /-> ⊢ Alpha.pp ((rl i j k l) y) = dd i j y * dd i k y * dd i l y * dd k l y * dd j l y * dd j k y -/ simp [Alpha.pp]
lemma Dis.shape {i j k l} (h : Dis i j k l) : MeasurePreserving (rl i j k l) shape shape := by
  have : Measurable ((Set.Iic (1:ℝ)).indicator fun _ => (3:ℝ)) := measurable_const.indicator measurableSet_Iic
  --> this : Measurable ((Set.Iic 1).indicator fun x => 3)
  refine ⟨by fun_prop, Measure.ext_of_lintegral _ fun f hf => ?_⟩
  --> f : Om → ENNReal;  hf : Measurable f
  --> ⊢ ∫⁻ (a : Om), f a ∂Measure.map (⇑(rl i j k l)) Alpha.shape = ∫⁻ (a : Om), f a ∂Alpha.shape
  rw [lintegral_map hf (by fun_prop), shape_l hf, shape_l (by fun_prop)]
  --> ⊢ ∫⁻ (y : Om), ENNReal.ofReal ((area ^ 3)⁻¹ * (Alpha.pp y)⁻¹) * (ENNReal.ofReal ((Set.Iic 1).indicator (fun x => 3) (Alpha.ss y)) * f ((rl i j k l) ((Alpha.ss y)⁻¹ • y))) = ∫⁻ (y : Om), ENNReal.ofReal ((area ^ 3)⁻¹ * (Alpha.pp y)⁻¹) * (ENNReal.ofReal ((Set.Iic 1).indicator (fun x => 3) (Alpha.ss y)) * f ((Alpha.ss y)⁻¹ • y))
  conv_rhs => rw [← h.mp.lintegral_comp_emb h.emb]
  --> ⊢ … = ∫⁻ (a : Om), ENNReal.ofReal ((area ^ 3)⁻¹ * (Alpha.pp ((rl i j k l) a))⁻¹) * (ENNReal.ofReal ((Set.Iic 1).indicator (fun x => 3) (Alpha.ss ((rl i j k l) a))) * f ((Alpha.ss ((rl i j k l) a))⁻¹ • (rl i j k l) a)) ∂volume
  simp only [h.pp_rl, h.ss_rl, map_smul]
lemma mom_swap (i j a b c) : mom i j a b c = mom j i b a c := by
  rw [mom, ← (dis 0 2 1 3).shape.integral_comp (dis 0 2 1 3).emb]; simp only [mom, mono5, swap12]; congr 1; funext y; /-> y : Om  ⊢ u2 y ^ i * u1 y ^ j * (q2 y ^ a * q1 y ^ b * q3 y ^ c) = u1 y ^ j * u2 y ^ i * (q1 y ^ b * q2 y ^ a * q3 y ^ c) -/ ring

structure Term where
  c : ℤ
  (e0 e1 e2 e3 e4 : ℕ)
  deriving DecidableEq
def list0 : List Term := [⟨96, 3, 1, 0, 0, 0⟩, ⟨32, 3, 0, 1, 0, 0⟩, ⟨32, 3, 0, 0, 1, 0⟩, ⟨32, 3, 0, 0, 0, 1⟩, ⟨96, 3, 0, 0, 0, 0⟩, ⟨192, 2, … (a table of numbers)
def list1 : List Term := [⟨-96, 3, 1, 0, 0, 0⟩, ⟨-32, 3, 0, 1, 0, 0⟩, ⟨-32, 3, 0, 0, 1, 0⟩, ⟨-32, 3, 0, 0, 0, 1⟩, ⟨-96, 3, 0, 0, 0, 0⟩, ⟨-96… (a table of numbers)
def list2 : List Term := [⟨-96, 2, 2, 0, 0, 0⟩, ⟨-96, 2, 1, 0, 1, 0⟩, ⟨-96, 2, 1, 0, 0, 0⟩, ⟨32, 2, 0, 2, 0, 0⟩, ⟨64, 2, 0, 1, 0, 1⟩, ⟨-32, … (a table of numbers)
def list3 : List Term := [⟨-16, 4, 2, 0, 0, 0⟩, ⟨-64, 4, 1, 0, 0, 0⟩, ⟨-64, 4, 0, 0, 0, 0⟩, ⟨-32, 3, 3, 0, 0, 0⟩, ⟨-128, 3, 2, 0, 0, 0⟩, ⟨-1… (a table of numbers)
def dec (t : ℕ) : Term := ⟨(t / 32768 : ℕ) - 10000, E0 t, E1 t, E2 t, E3 t, E4 t⟩
lemma lists_eq : list0 = (List.range 107).map (fun t => dec (term0 t)) ∧ list1 = (List.range 90).map (fun t => dec (term1 t)) ∧
    list2 = (List.range 90).map (fun t => dec (term2 t)) ∧ list3 = (List.range 75).map (fun t => dec (term3 t)) := by decide +kernel
lemma term3_deg : ∀ t < 75, 1 ≤ ED (term3 t) ∧ ED (term3 t) ≤ 6 := by decide +kernel
def lp (L : List Term) (b0 b1 b2 b3 b4 : PS) : PS := (L.map fun t => (t.c : PS) * (b0 ^ t.e0 * b1 ^ t.e1 * b2 ^ t.e2 * b3 ^ t.e3 * b4 ^ t.e4)).sum
def lpX (L : List Term) : PS := lp L (X 0) (X 1) (X 2) (X 3) (X 4)
def Term.euler (t : Term) : Term := { t with c := t.c * (t.e0 + t.e1 + t.e2 + t.e3 + t.e4 : ℕ) }
section
variable (b0 b1 b2 b3 b4 : PS)
lemma lp0 : lp list0 b0 b1 b2 b3 b4 = gamP (1 + b0 + b1 + b4) (1 - b0 - b2) (1 - b1 + b3) (1 + b0 + b1 - b4) (1 - b0 + b2) (1 - b1 - b3) := by
  simp only [lp, list0, gamP, List.map, List.sum_cons, List.sum_nil]; push_cast; ring
lemma lp1 : lp list1 b0 b1 b2 b3 b4 = gamP (1 - b0 + b2) (1 - b1 - b3) (1 + b0 + b1 + b4) (1 - b0 - b2) (1 - b1 + b3) (1 + b0 + b1 - b4) := by
  simp only [lp, list1, gamP, List.map, List.sum_cons, List.sum_nil]; push_cast; ring
lemma lp2 : lp list2 b0 b1 b2 b3 b4 = gamP (1 - b1 + b3) (1 - b0 - b2) (1 + b0 + b1 + b4) (1 - b1 - b3) (1 - b0 + b2) (1 + b0 + b1 - b4) := by
  simp only [lp, list2, gamP, List.map, List.sum_cons, List.sum_nil]; push_cast; ring
lemma lp3 : 2 + lp list3 b0 b1 b2 b3 b4 = sigP (1 - b0 - b2) (1 - b1 - b3) (1 + b0 + b1 - b4) (1 - b0 + b2) (1 - b1 + b3) (1 + b0 + b1 + b4) := by
  simp only [lp, list3, sigP, List.map, List.sum_cons, List.sum_nil]; push_cast; ring
lemma lp4 : lp (list3.map Term.euler) b0 b1 b2 b3 b4 = tauP (1 - b0 - b2) (1 - b1 - b3) (1 + b0 + b1 - b4) (1 - b0 + b2) (1 - b1 + b3) (1 + b0 + b1 + b4) := by
  simp only [lp, list3, tauP, List.map, Term.euler, List.sum_cons, List.sum_nil]; push_cast; ring
end
def mk5 (i j a b c : ℕ) : Fin 5 →₀ ℕ := Finsupp.equivFunOnFinite.symm ![i, j, a, b, c]
@[simp] lemma mk5_apply (i j a b c n) : mk5 i j a b c n = ![i, j, a, b, c] n := rfl
lemma coeff_lp (L f i j a b c) : coeff (mk5 i j a b c) (lpX L * f) = (L.map fun t : Term => if t.e0 ≤ i ∧ t.e1 ≤ j ∧ t.e2 ≤ a ∧ t.e3 ≤ b ∧ t.e4 ≤ c
    then (t.c : ℝ) * coeff (mk5 (i - t.e0) (j - t.e1) (a - t.e2) (b - t.e3) (c - t.e4)) f else 0).sum := by
  induction L with
  --> ⊢ (coeff (mk5 i j a b c)) (lpX [] * f) = (List.map … []).sum
  | nil => simp [lpX, lp]
  | cons t L ih =>
    --> t : Term
    --> ih : (coeff (mk5 i j a b c)) (lpX L * f) = (List.map (fun t => if t.e0 ≤ i ∧ t.e1 ≤ j ∧ t.e2 ≤ a ∧ t.e3 ≤ b ∧ t.e4 ≤ c then ↑t.c * (coeff (mk5 (i - t.e0) (j - t.e1) (a - t.e2) (b - t.e3) (c - t.e4))) f else 0) L).sum
    --> ⊢ (coeff (mk5 i j a b c)) (lpX (t :: L) * f) = (List.map … (t :: L)).sum
    have e : (X 0 ^ t.e0 * X 1 ^ t.e1 * X 2 ^ t.e2 * X 3 ^ t.e3 * X 4 ^ t.e4 : PS) = monomial (mk5 t.e0 t.e1 t.e2 t.e3 t.e4) 1 := by
      simp only [X_pow_eq, monomial_mul_monomial, mul_one]; congr 2; ext n; /-> n : Fin 5  ⊢ (((((fun₀ | 0 => t.e0) + fun₀ | 1 => t.e1) + fun₀ | 2 => t.e2) + fun₀ | 3 => t.e3) + fun₀ | 4 => t.e4) n = (mk5 t.e0 t.e1 t.e2 t.e3 t.e4) n -/ fin_cases n <;> simp
    have s : mk5 i j a b c - mk5 t.e0 t.e1 t.e2 t.e3 t.e4 = mk5 (i - t.e0) (j - t.e1) (a - t.e2) (b - t.e3) (c - t.e4) := by ext n; /-> n : Fin 5  ⊢ (mk5 i j a b c - mk5 t.e0 t.e1 t.e2 t.e3 t.e4) n = (mk5 (i - t.e0) (j - t.e1) (a - t.e2) (b - t.e3) (c - t.e4)) n -/ fin_cases n <;> simp
    rw [List.map_cons, List.sum_cons, ← ih, lpX, lp, List.map_cons, List.sum_cons, add_mul, map_add, e, mul_assoc, ← zsmul_eq_mul, map_zsmul, coeff_monomial_mul, s]
    --> ⊢ (t.c • if mk5 t.e0 t.e1 t.e2 t.e3 t.e4 ≤ mk5 i j a b c then 1 * … else 0) + (coeff (mk5 i j a b c)) ((List.map (fun t => ↑t.c * (X 0 ^ t.e0 * X 1 ^ t.e1 * X 2 ^ t.e2 * X 3 ^ t.e3 * X 4 ^ t.e4)) L).sum * f) = (if t.e0 ≤ i ∧ t.e1 ≤ j ∧ t.e2 ≤ a ∧ t.e3 ≤ b ∧ t.e4 ≤ c then ↑t.c * (coeff (mk5 (i - t.e0) (j - t.e1) (a - t.e2) (b - t.e3) (c - t.e4))) f else 0) + (coeff (mk5 i j a b c)) (lpX L * f)
    simp [Finsupp.le_def, Fin.forall_fin_succ, lpX, lp]

def aa (i j : Fin 4) : Af := (1, ![![0, ![1, 0, 1, 0, 0], ![0, 1, 0, 1, 0], ![-1, -1, 0, 0, 1]], ![![1, 0, 1, 0, 0], 0, ![-1, -1, 0, 0, -1], ![0, 1, 0, -1, 0]],
  ![![0, 1, 0, 1, 0], ![-1, -1, 0, 0, -1], 0, ![1, 0, -1, 0, 0]], ![![-1, -1, 0, 0, 1], ![0, 1, 0, -1, 0], ![1, 0, -1, 0, 0], 0]] i j)
lemma aa_sym : Sym aa := ⟨fun i j => by fin_cases i <;> fin_cases j <;> rfl, fun _ _ => rfl⟩
def fac5 (i j a b c : ℕ) : ℝ := fac i * fac j * fac a * fac b * fac c
lemma fac_pos (n) : 0 < fac n := by unfold fac; /-> ⊢ 0 < ↑n.factorial -/ positivity
lemma mo_mk5 (v i j a b c) : mo v (mk5 i j a b c) = v 0 ^ i * v 1 ^ j * v 2 ^ a * v 3 ^ b * v 4 ^ c / fac5 i j a b c := by
  simp [mo, Fin.prod_univ_five, fac5, fac]
def CR (i j k : ℕ) : ℝ := ∫ z : Space × Space, ((‖z.1‖ * ‖z.2‖ * ‖z.1 - z.2‖)⁻¹ * ‖z.1‖⁻¹ ^ 0 * ‖z.2‖⁻¹ ^ 1) * Real.exp (-(‖z.1‖ * 2 + ‖z.2‖ * 2 + ‖z.1 - z.2‖ * 1)) *
  ((‖z.1‖ + ‖z.2‖ - ‖z.1 - z.2‖) ^ i * (‖z.1‖ - ‖z.2‖) ^ j * ‖z.1 - z.2‖ ^ k)
lemma gam_CR {x y w : Af} (hx : x.1 = 2) (hy : y.1 = 2) (hw : w.1 = 1) {m} (C : ℝ) (i j k)
    (h : ∀ r s t : ℝ, mo (r • x + s • y + t • w).2 m = C * ((r + s - t) ^ i * (r - s) ^ j * t ^ k)) : coeff m (Gam 0 1 x y w) = C * CR i j k := by
  rw [Gam, coeff_PInt, CR, ← integral_const_mul]; congr 1; funext z
  --> z : Space × Space
  --> ⊢ (coeff m) (((‖z.1‖ * ‖z.2‖ * ‖z.1 - z.2‖)⁻¹ * ‖z.1‖⁻¹ ^ 0 * ‖z.2‖⁻¹ ^ 1) • Ex (‖z.1‖ • x + ‖z.2‖ • y + ‖z.1 - z.2‖ • w)) = C * ((‖z.1‖ * ‖z.2‖ * ‖z.1 - z.2‖)⁻¹ * ‖z.1‖⁻¹ ^ 0 * ‖z.2‖⁻¹ ^ 1 * Real.exp (-(‖z.1‖ * 2 + ‖z.2‖ * 2 + ‖z.1 - z.2‖ * 1)) * ((‖z.1‖ + ‖z.2‖ - ‖z.1 - z.2‖) ^ i * (‖z.1‖ - ‖z.2‖) ^ j * ‖z.1 - z.2‖ ^ k))
  rw [coeff_smul, coeff_Ex, h]; simp only [Prod.fst_add, Prod.smul_fst, hx, hy, hw, smul_eq_mul]; /-> ⊢ … * (… * (C * …)) = C * ((‖z.1‖ * ‖z.2‖ * ‖z.1 - z.2‖)⁻¹ * ‖z.1‖⁻¹ ^ 0 * ‖z.2‖⁻¹ ^ 1 * Real.exp (-(‖z.1‖ * 2 + ‖z.2‖ * 2 + ‖z.1 - z.2‖ * 1)) * ((‖z.1‖ + ‖z.2‖ - ‖z.1 - z.2‖) ^ i * (‖z.1‖ - ‖z.2‖) ^ j * ‖z.1 - z.2‖ ^ k)) -/ ring
lemma CR_eq (i j k) : CR i j k = area ^ 2 * craw i j k := by
  have := area_pos
  --> this : 0 < area
  let g : ℕ → ℕ → ℕ → ℝ := fun i j k => coeff (mk5 i j k 0 0) (Gam 0 1 (2, ![1, 1, 0, 0, 0]) (2, ![1, -1, 0, 0, 0]) (1, ![-1, 0, 1, 0, 0]))
  have G := green (a := (2, ![1, 1, 0, 0, 0])) (b := (2, ![1, -1, 0, 0, 0])) (c := (1, ![-1, 0, 1, 0, 0])) rfl rfl rfl
  --> G : (io (2, ![1, 1, 0, 0, 0]) ^ 2 - io (1, ![-1, 0, 1, 0, 0]) ^ 2) * Gam 0 1 (2, ![1, 1, 0, 0, 0]) (2, ![1, -1, 0, 0, 0]) (1, ![-1, 0, 1, 0, 0]) = area ^ 2 • (Lg ((1, ![-1, 0, 1, 0, 0]) + (2, ![1, -1, 0, 0, 0])) - Lg ((2, ![1, 1, 0, 0, 0]) + (2, ![1, -1, 0, 0, 0])))
  rw [show io (2, ![1, 1, 0, 0, 0]) ^ 2 - io (1, ![-1, 0, 1, 0, 0]) ^ 2 = lpX [⟨3, 0, 0, 0, 0, 0⟩, ⟨-6, 1, 0, 0, 0, 0⟩, ⟨-4, 0, 1, 0, 0, 0⟩, ⟨2, 0, 0, 1, 0, 0⟩, ⟨2, 1, 1, 0, 0, 0⟩, ⟨2, 1, 0, 1, 0, 0⟩, ⟨1, 0, 2, 0, 0, 0⟩, ⟨-1, 0, 0, 2, 0, 0⟩] by
    simp [io, lpX, lp, Fin.sum_univ_five, two_smul]; ring] at G
  have L : ∀ i j k, coeff (mk5 i j k 0 0) (Lg ((1, ![-1, 0, 1, 0, 0]) + (2, ![1, -1, 0, 0, 0])) - Lg ((2, ![1, 1, 0, 0, 0]) + (2, ![1, -1, 0, 0, 0]))) = logc i j k := fun i j k => by
    --> ⊢ (coeff (mk5 i j k 0 0)) (Lg ((1, ![-1, 0, 1, 0, 0]) + (2, ![1, -1, 0, 0, 0])) - Lg ((2, ![1, 1, 0, 0, 0]) + (2, ![1, -1, 0, 0, 0]))) = logc i j k
    have e : ∑ n, mk5 i j k 0 0 n = i + j + k := by simp [Fin.sum_univ_five]
    simp only [map_sub, coeff_Lg, e, logc, mo_mk5]
    split_ifs
    --> h✝ : i + j + k = 0  ⊢ -Real.log ….1 - -Real.log ….1 = Real.log (4 / 3)
    · rw [Real.log_div (by norm_num) (by norm_num)]; norm_num; /-> ⊢ -Real.log 3 + Real.log 4 = Real.log 4 - Real.log 3 -/ ring
    --> h✝ : ¬i + j + k = 0  ⊢ (long)
    · simp only [div_pow, show (1 / 2 : ℝ) = 2 / 4 by norm_num]; norm_num [fac5, fac, pow_add]
      rcases i with _ | i <;> rcases j with _ | j <;> rcases k with _ | k <;> simp <;> field_simp
  have e : ∀ n i j k, i + j + k < n → g i j k = area ^ 2 * ct i j k := by
    intro n; induction n with
    --> ⊢ ∀ (i j k : ℕ), i + j + k < 0 → g i j k = area ^ 2 * ct i j k
    | zero => simp
    | succ n ih =>
      --> n : ℕ;  ih : ∀ (i j k : ℕ), i + j + k < n → g i j k = area ^ 2 * ct i j k
      --> ⊢ ∀ (i j k : ℕ), i + j + k < n + 1 → g i j k = area ^ 2 * ct i j k
      intro i j k h
      --> h : i + j + k < n + 1
      have H := congrArg (coeff (mk5 i j k 0 0)) G
      rw [coeff_smul, L, coeff_lp] at H
      simp only [List.map, List.sum_cons, List.sum_nil, Nat.zero_le, true_and, and_true, Nat.sub_zero, if_true] at H
      have K : ∀ (p : Prop) [Decidable p] (C : ℝ) (i j k), (p → i + j + k < n) → (if p then C * g i j k else 0) = C * area ^ 2 * if p then ct i j k else 0 := by
        intro p _ C i j k h; /-> h✝ : i✝ + j✝ + k✝ < n + 1;  p : Prop;  C : ℝ;  h : p → i + j + k < n -/ split_ifs with q <;> [rw [ih _ _ _ (h q)]; skip] <;> ring
      rw [K (1 ≤ i) _ _ _ _ (by omega), K (1 ≤ j) _ _ _ _ (by omega), K (1 ≤ k) _ _ _ _ (by omega), K (1 ≤ i ∧ 1 ≤ j) _ _ _ _ (by omega), K (1 ≤ i ∧ 1 ≤ k) _ _ _ _ (by omega), K (2 ≤ j) _ _ _ _ (by omega), K (2 ≤ k) _ _ _ _ (by omega)] at H
      rw [ct]; push_cast at H; /-> ⊢ g i j k = area ^ 2 * ((((((((logc i j k + 6 * if 1 ≤ i then ct (i - 1) j k else 0) + 4 * if 1 ≤ j then ct i (j - 1) k else 0) - 2 * if 1 ≤ k then ct i j (k - 1) else 0) - 2 * if 1 ≤ i ∧ 1 ≤ j then ct (i - 1) (j - 1) k else 0) - 2 * if 1 ≤ i ∧ 1 ≤ k then ct (i - 1) j (k - 1) else 0) - if 2 ≤ j then ct i (j - 2) k else 0) + if 2 ≤ k then ct i j (k - 2) else 0) / 3) -/ linear_combination H / 3
  have e1 : ∀ i, ct1 i = ct i 0 0 := fun i => by induction i <;> rw [ct1, ct] <;> simp [*]
  have e2 : g i j k = (fac5 i j k 0 0)⁻¹ * CR i j k := gam_CR rfl rfl rfl _ _ _ _ fun r s t => by simp [mo_mk5, ← sub_eq_add_neg, div_eq_inv_mul]
  have e3 : craw i j k = ct i j k * fac5 i j k 0 0 := by unfold craw crawT; /-> ⊢ (if j + k = 0 then ct1 i * fac i else ct i j k * (fac i * fac j * fac k)) = ct i j k * fac5 i j k 0 0 -/ split_ifs with h <;> simp at h <;> simp [fac5, fac, e1, h]
  have := fac_pos i; have := fac_pos j; have := fac_pos k; have := fac_pos 0
  --> this✝² : 0 < fac i;  this✝¹ : 0 < fac j;  this✝ : 0 < fac k;  this : 0 < fac 0
  rw [e3, ← mul_assoc, ← e _ i j k (Nat.lt_succ_self _), e2]; unfold fac5; /-> ⊢ CR i j k = (fac i * fac j * fac k * fac 0 * fac 0)⁻¹ * CR i j k * (fac i * fac j * fac k * fac 0 * fac 0) -/ field_simp

def CK (kind : ℕ) : PS := fun m => area ^ 3 * (contact kind (m 0) (m 1) (m 2) (m 3) (m 4) / fac5 (m 0) (m 1) (m 2) (m 3) (m 4))
lemma coeff_CK (kind i j a b c) : coeff (mk5 i j a b c) (CK kind) = area ^ 3 * (contact kind i j a b c / fac5 i j a b c) := rfl
def yk (kind : ℕ) (u z t : ℝ) : Fin 5 → ℝ := if kind = 0 then ![u, u, z, z, t] else if kind = 1 then ![-1 * u, 0, t, z, z] else ![0, -1 * u, z, t, z]
lemma GC_eq (p q r s : Fin 4) (kind : ℕ) (L) (ε : Fin 5 → ℝ) (h1 : lp L (ε 0 • X 0) (ε 1 • X 1) (ε 2 • X 2) (ε 3 • X 3) (ε 4 • X 4) = at6 gamP aa p q r s)
    (h2 : ∀ x y t : ℝ, (x • (aa p r + aa q r) + y • (aa p s + aa q s) + t • aa r s).2 = ε * yk kind (x + y - t) (x - y) t) : GC aa p q r s = rescale ε (lpX L * CK kind) := by
  rw [GC, ← h1, map_mul]; refine congrArg₂ _ ?_ ?_
  --> ⊢ lp L (ε 0 • X 0) (ε 1 • X 1) (ε 2 • X 2) (ε 3 • X 3) (ε 4 • X 4) = (rescale ε) (lpX L)
  · have : ∀ n, rescale ε (X n : PS) = ε n • X n := fun n => by ext m; simp only [coeff_rescale, coeff_smul, coeff_X]; /-> n : Fin 5;  m : Fin 5 →₀ ℕ  ⊢ ((m.prod fun s m => ε s ^ m) * if m = fun₀ | n => 1 then 1 else 0) = ε n * if m = fun₀ | n => 1 then 1 else 0 -/ split_ifs with h <;> simp [h]
    simp only [lpX, lp, map_list_sum, List.map_map, Function.comp_def, map_mul, map_pow, this, map_intCast]
  --> ⊢ CC aa p q r s = (rescale ε) (CK kind)
  ext m
  --> m : Fin 5 →₀ ℕ  ⊢ (coeff m) (CC aa p q r s) = (coeff m) ((rescale ε) (CK kind))
  obtain ⟨i, j, a, b, c, rfl⟩ : ∃ i j a b c, m = mk5 i j a b c := ⟨m 0, m 1, m 2, m 3, m 4, by ext n; /-> n : Fin 5  ⊢ m n = (mk5 (m 0) (m 1) (m 2) (m 3) (m 4)) n -/ fin_cases n <;> rfl⟩
  --> ⊢ (coeff (mk5 i j a b c)) (CC aa p q r s) = (coeff (mk5 i j a b c)) ((rescale ε) (CK kind))
  rw [coeff_rescale, Finsupp.prod_pow, coeff_CK, CC, coeff_smul]
  --> ⊢ area * (coeff (mk5 i j a b c)) (Gam 0 1 (aa p r + aa q r) (aa p s + aa q s) (aa r s)) = (∏ a_1, ε a_1 ^ (mk5 i j a b c) a_1) * (area ^ 3 * (contact kind i j a b c / fac5 i j a b c))
  have K := fun (C : ℝ) n1 n2 n3 (h : ∀ u z t, mo (yk kind u z t) (mk5 i j a b c) = C / fac5 i j a b c * (u ^ n1 * z ^ n2 * t ^ n3)) =>
    gam_CR (x := aa p r + aa q r) (y := aa p s + aa q s) (w := aa r s) (m := mk5 i j a b c) one_add_one_eq_two one_add_one_eq_two rfl ((∏ n, ε n ^ mk5 i j a b c n) * (C / fac5 i j a b c)) n1 n2 n3 fun x y t => by
      --> C : ℝ;  n1 n2 n3 : ℕ
      --> h : ∀ (u z t : ℝ), mo (yk kind u z t) (mk5 i j a b c) = C / fac5 i j a b c * (u ^ n1 * z ^ n2 * t ^ n3)
      --> x y t : ℝ
      --> ⊢ mo (x • (aa p r + aa q r) + y • (aa p s + aa q s) + t • aa r s).2 (mk5 i j a b c) = (∏ n, ε n ^ (mk5 i j a b c) n) * (C / fac5 i j a b c) * ((x + y - t) ^ n1 * (x - y) ^ n2 * t ^ n3)
      rw [h2, mul_assoc, ← h]; /-> ⊢ mo (ε * yk kind (x + y - t) (x - y) t) (mk5 i j a b c) = (∏ n, ε n ^ (mk5 i j a b c) n) * mo (yk kind (x + y - t) (x - y) t) (mk5 i j a b c) -/ simp only [mo, Pi.mul_apply, mul_pow, mul_div_assoc, prod_mul_distrib]
  --> K : ∀ (C : ℝ) (n1 n2 n3 : ℕ), (∀ (u z t : ℝ), mo (yk kind u z t) (mk5 i j a b c) = C / fac5 i j a b c * (u ^ n1 * z ^ n2 * t ^ n3)) → (coeff (mk5 i j a b c)) (Gam 0 1 (aa p r + aa q r) (aa p s + aa q s) (aa r s)) = (∏ n, ε n ^ (mk5 i j a b c) n) * (C / fac5 i j a b c) * CR n1 n2 n3
  by_cases k0 : kind = 0
  --> k0 : kind = 0
  · rw [K 1 (i + j) (a + b) c fun u z t => by simp [yk, k0, mo_mk5]; ring, CR_eq, contact, if_pos k0]; /-> ⊢ area * ((∏ n, ε n ^ (mk5 i j a b c) n) * (1 / fac5 i j a b c) * (area ^ 2 * craw (i + j) (a + b) c)) = … * (area ^ 3 * (craw (i + j) (a + b) c / fac5 i j a b c)) -/ ring
  --> k0 : ¬kind = 0
  by_cases k1 : kind = 1
  --> k1 : kind = 1
  · rw [K ((-1) ^ i * 0 ^ j) i (b + c) a fun u z t => by simp [yk, k1, mo_mk5]; ring, CR_eq, contact, if_neg k0, if_pos k1, zero_pow_eq]; /-> ⊢ area * ((∏ n, ε n ^ (mk5 i j a b c) n) * (((-1) ^ i * if j = 0 then 1 else 0) / fac5 i j a b c) * (area ^ 2 * craw i (b + c) a)) = … * (area ^ 3 * ((if j = 0 then (-1) ^ i * craw i (b + c) a else 0) / fac5 i j a b c)) -/ split_ifs <;> ring
  --> k1 : ¬kind = 1
  · rw [K ((-1) ^ j * 0 ^ i) j (a + c) b fun u z t => by simp [yk, k0, k1, mo_mk5]; ring, CR_eq, contact, if_neg k0, if_neg k1, zero_pow_eq]; /-> ⊢ area * ((∏ n, ε n ^ (mk5 i j a b c) n) * (((-1) ^ j * if i = 0 then 1 else 0) / fac5 i j a b c) * (area ^ 2 * craw j (a + c) b)) = … * (area ^ 3 * ((if i = 0 then (-1) ^ j * craw j (a + c) b else 0) / fac5 i j a b c)) -/ split_ifs <;> ring

lemma EC_eq (t) : ((dec t).c : ℝ) = EC t := by simp only [dec, EC, Int.cast_sub, Int.cast_natCast, Int.cast_ofNat]
lemma falls_zero (t i j a b c) : falls t i j a b c = 0 ↔ ¬(E0 t ≤ i ∧ E1 t ≤ j ∧ E2 t ≤ a ∧ E3 t ≤ b ∧ E4 t ≤ c) := by
  simp only [falls, fall, ← Nat.descFactorial_eq_prod_range, mul_eq_zero, Nat.descFactorial_eq_zero_iff_lt]; /-> ⊢ (((i < E0 t ∨ j < E1 t) ∨ a < E2 t) ∨ b < E3 t) ∨ c < E4 t ↔ … -/ omega
lemma coeff_part (kind n) (T : ℕ → ℕ) (i j a b c) : coeff (mk5 i j a b c) (lpX ((List.range n).map fun t => dec (T t)) * CK kind)
    = area ^ 3 / fac5 i j a b c * ∑ t ∈ range n, part kind (T t) (EC (T t)) i j a b c := by
  rw [coeff_lp, List.map_map, mul_sum]
  --> ⊢ (List.map ((fun t => if t.e0 ≤ i ∧ t.e1 ≤ j ∧ t.e2 ≤ a ∧ t.e3 ≤ b ∧ t.e4 ≤ c then ↑t.c * (coeff (mk5 (i - t.e0) (j - t.e1) (a - t.e2) (b - t.e3) (c - t.e4))) (CK kind) else 0) ∘ fun t => dec (T t)) (List.range n)).sum = ∑ i_1 ∈ range n, area ^ 3 / fac5 i j a b c * part kind (T i_1) (EC (T i_1)) i j a b c
  refine sum_congr (s₁ := range n) rfl fun x _ => ?_
  --> x : ℕ;  x✝ : x ∈ range n  ⊢ … x = area ^ 3 / fac5 i j a b c * part kind (T x) (EC (T x)) i j a b c
  simp only [Function.comp, EC_eq, part, falls_zero, ite_not, coeff_CK]; dsimp +instances only [dec]; generalize T x = t
  --> t : ℕ
  --> ⊢ (if E0 t ≤ i ∧ E1 t ≤ j ∧ E2 t ≤ a ∧ E3 t ≤ b ∧ E4 t ≤ c then EC t * (area ^ 3 * (contact kind (i - E0 t) (j - E1 t) (a - E2 t) (b - E3 t) (c - E4 t) / fac5 (i - E0 t) (j - E1 t) (a - E2 t) (b - E3 t) (c - E4 t))) else 0) = area ^ 3 / fac5 i j a b c * if E0 t ≤ i ∧ E1 t ≤ j ∧ E2 t ≤ a ∧ E3 t ≤ b ∧ E4 t ≤ c then EC t * ↑(falls t i j a b c) * contact kind (i - E0 t) (j - E1 t) (a - E2 t) (b - E3 t) (c - E4 t) else 0
  split_ifs with h; swap; /-> h : ¬(E0 t ≤ i ∧ E1 t ≤ j ∧ E2 t ≤ a ∧ E3 t ≤ b ∧ E4 t ≤ c)  ⊢ 0 = area ^ 3 / fac5 i j a b c * 0 -/ simp
  --> h : E0 t ≤ i ∧ E1 t ≤ j ∧ E2 t ≤ a ∧ E3 t ≤ b ∧ E4 t ≤ c
  --> ⊢ … = area ^ 3 / fac5 i j a b c * (EC t * ↑(falls t i j a b c) * …)
  have e : ∀ {n k}, k ≤ n → (fall n k : ℝ) = fac n / fac (n - k) := fun {n k} h => by
    --> x✝ : x ∈ range n✝;  k : ℕ;  h : k ≤ n  ⊢ ↑(fall n k) = fac n / fac (n - k)
    rw [eq_div_iff (fac_pos _).ne', fall, ← Nat.descFactorial_eq_prod_range, fac, fac, ← Nat.factorial_mul_descFactorial h]; push_cast; /-> ⊢ ↑(n.descFactorial k) * ↑(n - k).factorial = ↑(n - k).factorial * ↑(n.descFactorial k) -/ ring
  simp only [falls, Nat.cast_mul, e h.1, e h.2.1, e h.2.2.1, e h.2.2.2.1, e h.2.2.2.2, fac5, fac]; field_simp

def JT (i j a b c : ℕ) : ℝ := fac (i + j + a + b + c + 2) / fac5 i j a b c * mom i j a b c
lemma coeff_II (i j a b c) : coeff (mk5 i j a b c) (II aa) = area ^ 3 * JT i j a b c := by
  have := area_pos
  --> this : 0 < area
  have h := (polar9.int ((mu_iff fun y => coeff (mk5 i j a b c) (Ex (EA aa y))).2 ((aa_sym.int dom_pp).1 _))).2.2
  --> h : ∫ (x : Om), (coeff (mk5 i j a b c)) (Ex (EA aa x)) ∂mu = ∫ (n : Om), ∫ (t : ℝ) in Set.Ioi 0, t ^ 2 * (coeff (mk5 i j a b c)) (Ex (EA aa (t • n))) ∂shape
  rw [mu_int, inv_mul_eq_iff_eq_mul₀ (by positivity)] at h
  --> h : ∫ (y : Om), (pp y)⁻¹ * (coeff (mk5 i j a b c)) (Ex (EA aa y)) = area ^ 3 * …
  refine h.trans (congrArg _ ?_)
  --> ⊢ ∫ (n : Om), ∫ (t : ℝ) in Set.Ioi 0, t ^ 2 * (coeff (mk5 i j a b c)) (Ex (EA aa (t • n))) ∂shape = JT i j a b c
  rw [JT, mom, ← integral_const_mul]
  --> ⊢ … = ∫ (a_1 : Om), fac (i + j + a + b + c + 2) / fac5 i j a b c * mono5 a_1 i j a b c ∂shape
  refine integral_congr_ae (shape_ss.mono fun n hn => ?_)
  --> n : Om;  hn : ss n = 1  ⊢ (fun n => …) n = (fun a_1 => …) n
  have e : ∀ t : ℝ, 0 < t → EA aa (t • n) = (t * ss n, t • ![u1 n, u2 n, q1 n, q2 n, q3 n]) := fun t ht => by
    --> t : ℝ;  ht : 0 < t  ⊢ EA aa (t • n) = (t * ss n, t • ![u1 n, u2 n, q1 n, q2 n, q3 n])
    simp [EA, aa, dd_smul, abs_of_pos ht, ss, u1, u2, q1, q2, q3]; and_intros <;> ring
  simp only
  --> ⊢ … = … * mono5 n i j a b c
  rw [setIntegral_congr_fun measurableSet_Ioi (g := fun t => t ^ (i + j + a + b + c + 2) * Real.exp (-(1 * t)) * (mono5 n i j a b c / fac5 i j a b c))
    fun t ht => by simp [e t ht, coeff_Ex, mo_mk5, hn, mono5]; ring, integral_mul_const, (gamma_int _ one_pos).2, fac, one_pow]; /-> ⊢ ↑(i + j + a + b + c + 2).factorial / 1 * (mono5 n i j a b c / fac5 i j a b c) = ↑(i + j + a + b + c + 2).factorial / fac5 i j a b c * mono5 n i j a b c -/ ring
lemma coeff_EI (i j a b c) : coeff (mk5 i j a b c) (EI aa) = (i + j + a + b + c : ℕ) * (area ^ 3 * JT i j a b c) := by
  have h := fun p q => (aa_sym.int (uu_dom p q)).mul (1 - io (aa p q))
  --> h : ∀ (p q : Fin 4), HasInt (fun x => (1 - io (aa p q)) * uu p q x • Ex (EA aa x)) ((1 - io (aa p q)) * TT aa (uu p q))
  rw [← coeff_II, EI, ← ((((((h 0 1).add (h 0 2)).add (h 0 3)).add (h 2 3)).add (h 1 3)).add (h 1 2)).2, II, TT, coeff_PInt, coeff_PInt, ← integral_const_mul]
  --> ⊢ ∫ (x : Om), (coeff (mk5 i j a b c)) ((1 - io (aa 0 1)) * uu 0 1 x • Ex (EA aa x) + (1 - io (aa 0 2)) * uu 0 2 x • Ex (EA aa x) + (1 - io (aa 0 3)) * uu 0 3 x • Ex (EA aa x) + (1 - io (aa 2 3)) * uu 2 3 x • Ex (EA aa x) + (1 - io (aa 1 3)) * uu 1 3 x • Ex (EA aa x) + (1 - io (aa 1 2)) * uu 1 2 x • Ex (EA aa x)) = ∫ (a_1 : Om), ↑(i + j + a + b + c) * (coeff (mk5 i j a b c)) ((pp a_1)⁻¹ • Ex (EA aa a_1))
  congr 1; funext y
  --> y : Om
  --> ⊢ (coeff (mk5 i j a b c)) ((1 - io (aa 0 1)) * uu 0 1 y • Ex (EA aa y) + (1 - io (aa 0 2)) * uu 0 2 y • Ex (EA aa y) + (1 - io (aa 0 3)) * uu 0 3 y • Ex (EA aa y) + (1 - io (aa 2 3)) * uu 2 3 y • Ex (EA aa y) + (1 - io (aa 1 3)) * uu 1 3 y • Ex (EA aa y) + (1 - io (aa 1 2)) * uu 1 2 y • Ex (EA aa y)) = ↑(i + j + a + b + c) * (coeff (mk5 i j a b c)) ((pp y)⁻¹ • Ex (EA aa y))
  rw [coeff_smul, mul_left_comm, show ((i + j + a + b + c : ℕ) : ℝ) = ∑ n, (mk5 i j a b c n : ℝ) by simp [Fin.sum_univ_five], ← Ex_euler, ← coeff_smul]
  --> ⊢ … = (coeff (mk5 i j a b c)) ((pp y)⁻¹ • (io (0, -(EA aa y).2) * Ex (EA aa y)))
  rw [show io (0, -(EA aa y).2) = ss y • 1 - io (EA aa y) by simp [io, show (EA aa y).1 = ss y by simp [EA, aa, ss]]]
  --> ⊢ … = (coeff (mk5 i j a b c)) ((pp y)⁻¹ • ((ss y • 1 - io (EA aa y)) * Ex (EA aa y)))
  generalize Ex _ = E
  --> E : PS
  --> ⊢ (coeff (mk5 i j a b c)) ((1 - io (aa 0 1)) * uu 0 1 y • E + (1 - io (aa 0 2)) * uu 0 2 y • E + (1 - io (aa 0 3)) * uu 0 3 y • E + (1 - io (aa 2 3)) * uu 2 3 y • E + (1 - io (aa 1 3)) * uu 1 3 y • E + (1 - io (aa 1 2)) * uu 1 2 y • E) = (coeff (mk5 i j a b c)) ((pp y)⁻¹ • ((ss y • 1 - io (EA aa y)) * E))
  refine congrArg _ ?_
  --> ⊢ … + (1 - io (aa 1 2)) * uu 1 2 y • E = (pp y)⁻¹ • ((ss y • 1 - io (EA aa y)) * E)
  simp only [EA, io_add, io_smul, ss, uu, Algebra.smul_def (A := PS), map_add, map_mul]; ring

lemma JT_rec {i j a b c : ℕ} (hp : a % 2 = b % 2 ∧ b % 2 = c % 2) : -4 * (i + j + a + b + c : ℕ) * JT i j a b c = source i j a b c + ∑ t ∈ range 75,
    if E0 (term3 t) ≤ i ∧ E1 (term3 t) ≤ j ∧ E2 (term3 t) ≤ a ∧ E3 (term3 t) ≤ b ∧ E4 (term3 t) ≤ c
    then sw (i + j + a + b + c) t * JT (i - E0 (term3 t)) (j - E1 (term3 t)) (a - E2 (term3 t)) (b - E3 (term3 t)) (c - E4 (term3 t)) else 0 := by
  have H := fh_total aa_sym
  --> H : 4 * (2 * at6 sigP aa 0 1 2 3 * EI aa + at6 tauP aa 0 1 2 3 * II aa) + (GC aa 1 2 0 3 + GC aa 0 3 1 2 + GC aa 3 0 2 1 + GC aa 2 1 3 0) + (GC aa 2 3 0 1 + GC aa 3 2 1 0 + GC aa 0 1 2 3 + GC aa 1 0 3 2) + (GC aa 1 3 0 2 + GC aa 0 2 1 3 + GC aa 3 1 2 0 + GC aa 2 0 3 1) = 0
  rw [GC_eq 1 2 0 3 0 list0 ![1, 1, 1, 1, 1], GC_eq 0 3 1 2 0 list0 ![1, 1, 1, -1, -1], GC_eq 3 0 2 1 0 list0 ![1, 1, -1, 1, -1], GC_eq 2 1 3 0 0 list0 ![1, 1, -1, -1, 1],
    GC_eq 2 3 0 1 1 list1 ![1, 1, 1, 1, 1], GC_eq 3 2 1 0 1 list1 ![1, 1, 1, -1, -1], GC_eq 0 1 2 3 1 list1 ![1, 1, -1, 1, -1], GC_eq 1 0 3 2 1 list1 ![1, 1, -1, -1, 1],
    GC_eq 1 3 0 2 2 list2 ![1, 1, 1, 1, 1], GC_eq 0 2 1 3 2 list2 ![1, 1, 1, -1, -1], GC_eq 3 1 2 0 2 list2 ![1, 1, -1, 1, -1], GC_eq 2 0 3 1 2 list2 ![1, 1, -1, -1, 1]] at H
  rotate_left
  --> ⊢ lp list2 (![1, 1, -1, -1, 1] 0 • X 0) (![1, 1, -1, -1, 1] 1 • X 1) (![1, 1, -1, -1, 1] 2 • X 2) (![1, 1, -1, -1, 1] 3 • X 3) (![1, 1, -1, -1, 1] 4 • X 4) = at6 gamP aa 2 0 3 1
  iterate 12
    · simp only [lp0, lp1, lp2, at6]; congr 1 <;> simp [io, aa, Fin.sum_univ_five] <;> ring
    · intro x y t; funext n; fin_cases n <;> simp [aa, yk] <;> ring
  rw [show at6 sigP aa 0 1 2 3 = 2 + lpX list3 by rw [lpX, lp3, at6]; /-> ⊢ sigP (io (aa 0 1)) (io (aa 0 2)) (io (aa 0 3)) (io (aa 2 3)) (io (aa 1 3)) (io (aa 1 2)) = sigP (1 - X 0 - X 2) (1 - X 1 - X 3) (1 + X 0 + X 1 - X 4) (1 - X 0 + X 2) (1 - X 1 + X 3) (1 + X 0 + X 1 + X 4) -/ congr 1 <;> simp [io, aa, Fin.sum_univ_five] <;> ring,
    show at6 tauP aa 0 1 2 3 = lpX (list3.map Term.euler) by rw [lpX, lp4, at6]; /-> ⊢ tauP (io (aa 0 1)) (io (aa 0 2)) (io (aa 0 3)) (io (aa 2 3)) (io (aa 1 3)) (io (aa 1 2)) = tauP (1 - X 0 - X 2) (1 - X 1 - X 3) (1 + X 0 + X 1 - X 4) (1 - X 0 + X 2) (1 - X 1 + X 3) (1 + X 0 + X 1 + X 4) -/ congr 1 <;> simp [io, aa, Fin.sum_univ_five] <;> ring,
    show ∀ x y z : PS, 4 * (2 * (2 + x) * y + z) = 16 • y + 4 • (2 • (x * y) + z) from fun _ _ _ => by ring] at H
  have V : ∀ f : PS, coeff (mk5 i j a b c) (rescale ![1, 1, 1, 1, 1] f + rescale ![1, 1, 1, -1, -1] f + rescale ![1, 1, -1, 1, -1] f + rescale ![1, 1, -1, -1, 1] f) = 4 * coeff (mk5 i j a b c) f := fun f => by
    --> f : PS
    --> ⊢ (coeff (mk5 i j a b c)) ((rescale ![1, 1, 1, 1, 1]) f + (rescale ![1, 1, 1, -1, -1]) f + (rescale ![1, 1, -1, 1, -1]) f + (rescale ![1, 1, -1, -1, 1]) f) = 4 * (coeff (mk5 i j a b c)) f
    have : ∀ {x y : ℕ}, x % 2 = y % 2 → (-1 : ℝ) ^ x * (-1) ^ y = 1 := fun h => by rw [← pow_add]; /-> h : x✝ % 2 = y✝ % 2  ⊢ (-1) ^ (x✝ + y✝) = 1 -/ exact Even.neg_one_pow (Nat.even_iff.2 (by omega))
    simp [Fin.prod_univ_five, this hp.1, this hp.2, this (hp.1.trans hp.2)]; /-> ⊢ (coeff (mk5 i j a b c)) f + (coeff (mk5 i j a b c)) f + (coeff (mk5 i j a b c)) f + (coeff (mk5 i j a b c)) f = 4 * (coeff (mk5 i j a b c)) f -/ ring
  replace H := congrArg (coeff (mk5 i j a b c)) H
  rw [map_add, V, map_add, V, map_add, V] at H
  --> H : (coeff (mk5 i j a b c)) (16 • EI aa + 4 • (2 • (lpX list3 * EI aa) + lpX (List.map Term.euler list3) * II aa)) + 4 * (coeff (mk5 i j a b c)) (lpX list0 * CK 0) + 4 * (coeff (mk5 i j a b c)) (lpX list1 * CK 1) + 4 * (coeff (mk5 i j a b c)) (lpX list2 * CK 2) = (coeff (mk5 i j a b c)) 0
  obtain ⟨l0, l1, l2, l3⟩ := lists_eq
  --> l0 : list0 = List.map (fun t => dec (term0 t)) (List.range 107)
  --> l1 : list1 = List.map (fun t => dec (term1 t)) (List.range 90)
  --> l2 : list2 = List.map (fun t => dec (term2 t)) (List.range 90)
  --> l3 : list3 = List.map (fun t => dec (term3 t)) (List.range 75)
  rw [l0, l1, l2, coeff_part, coeff_part, coeff_part, map_add, map_nsmul, map_nsmul, coeff_EI, map_zero] at H
  --> H : 16 • (↑(i + j + a + b + c) * (area ^ 3 * JT i j a b c)) + 4 • (coeff (mk5 i j a b c)) … + 4 * (area ^ 3 / fac5 i j a b c * ∑ t ∈ range 107, part 0 (term0 t) (EC (term0 t)) i j a b c) + 4 * (area ^ 3 / fac5 i j a b c * ∑ t ∈ range 90, part 1 (term1 t) (EC (term1 t)) i j a b c) + 4 * (area ^ 3 / fac5 i j a b c * ∑ t ∈ range 90, part 2 (term2 t) (EC (term2 t)) i j a b c) = 0
  have S : ∀ kind (T : ℕ → ℕ) (E : ℕ → ℕ) x, (∀ t, E t < 8) → (∀ t, ¬x ≤ E t → part kind t (EC t) i j a b c = 0) →
      (if x < 8 then ∑ t ∈ range 90, if x ≤ E (T t) then part kind (T t) (EC (T t)) i j a b c else 0 else 0) = ∑ t ∈ range 90, part kind (T t) (EC (T t)) i j a b c := by
    intro kind T E x h1 h2; split_ifs
    --> kind : ℕ;  T E : ℕ → ℕ;  x : ℕ;  h1 : ∀ (t : ℕ), E t < 8
    --> h2 : ∀ (t : ℕ), ¬x ≤ E t → part kind t (EC t) i j a b c = 0;  h✝ : x < 8  ⊢ (∑ t ∈ range 90, …) = …
    · exact sum_congr rfl fun t _ => by split_ifs with h; rfl; /-> t : ℕ;  x✝ : t ∈ range 90;  h : ¬x ≤ E (T t)  ⊢ 0 = part kind (T t) (EC (T t)) i j a b c -/ rw [h2 _ h]
    --> kind : ℕ;  T E : ℕ → ℕ;  x : ℕ;  h1 : ∀ (t : ℕ), E t < 8
    --> h2 : ∀ (t : ℕ), ¬x ≤ E t → part kind t (EC t) i j a b c = 0;  h✝ : ¬x < 8
    --> ⊢ 0 = ∑ t ∈ range 90, part kind (T t) (EC (T t)) i j a b c
    · exact (sum_eq_zero fun t _ => h2 _ (by have := h1 (T t); omega)).symm
  rw [source, S 1 term1 E1 j (fun t => by unfold E1; omega) fun t h => by simp [part, contact, Nat.sub_eq_zero_iff_le, h],
    S 2 term2 E0 i (fun t => by unfold E0; omega) fun t h => by simp [part, contact, Nat.sub_eq_zero_iff_le, h], ← fac5]
  --> ⊢ … = (∑ t ∈ range 107, part 0 (term0 t) (tc0 t) i j a b c + ∑ t ∈ range 90, part 1 (term1 t) (EC (term1 t)) i j a b c + ∑ t ∈ range 90, part 2 (term2 t) (EC (term2 t)) i j a b c) / fac5 i j a b c + …
  generalize hs : (∑ t ∈ range 75, _ : ℝ) = s
  --> s : ℝ
  --> hs : (∑ t ∈ range 75, if E0 (term3 t) ≤ i ∧ E1 (term3 t) ≤ j ∧ E2 (term3 t) ≤ a ∧ E3 (term3 t) ≤ b ∧ E4 (term3 t) ≤ c then sw (i + j + a + b + c) t * JT (i - E0 (term3 t)) (j - E1 (term3 t)) (a - E2 (term3 t)) (b - E3 (term3 t)) (c - E4 (term3 t)) else 0) = s
  --> ⊢ -4 * ↑(i + j + a + b + c) * JT i j a b c = (∑ t ∈ range 107, part 0 (term0 t) (tc0 t) i j a b c + ∑ t ∈ range 90, part 1 (term1 t) (EC (term1 t)) i j a b c + ∑ t ∈ range 90, part 2 (term2 t) (EC (term2 t)) i j a b c) / fac5 i j a b c + s
  have e : coeff (mk5 i j a b c) (2 • (lpX list3 * EI aa) + lpX (list3.map Term.euler) * II aa) = area ^ 3 * s := by
    have r : ∀ n (f : ℕ → ℝ), ((List.range n).map f).sum = ∑ t ∈ range n, f t := fun _ _ => rfl
    rw [map_add, map_nsmul, coeff_lp, coeff_lp, l3, ← hs]; simp only [List.map_map, r, smul_sum, ← sum_add_distrib, mul_sum]
    refine sum_congr rfl fun x _ => ?_
    --> x : ℕ;  x✝ : x ∈ range 75  ⊢ (long)
    simp only [Function.comp, Term.euler, Int.cast_mul, EC_eq, coeff_EI, coeff_II, sw, ED]; dsimp +instances only [dec]; generalize term3 x = t
    --> t : ℕ  ⊢ (long)
    split_ifs with h; swap; /-> h : ¬(E0 t ≤ i ∧ E1 t ≤ j ∧ E2 t ≤ a ∧ E3 t ≤ b ∧ E4 t ≤ c)  ⊢ 2 • 0 + 0 = area ^ 3 * 0 -/ simp
    --> h : E0 t ≤ i ∧ E1 t ≤ j ∧ E2 t ≤ a ∧ E3 t ≤ b ∧ E4 t ≤ c
    --> ⊢ 2 • (EC t * (↑(i - E0 t + (j - E1 t) + (a - E2 t) + (b - E3 t) + (c - E4 t)) * (area ^ 3 * JT (i - E0 t) (j - E1 t) (a - E2 t) (b - E3 t) (c - E4 t)))) + EC t * ↑↑(E0 t + E1 t + E2 t + E3 t + E4 t) * (area ^ 3 * JT (i - E0 t) (j - E1 t) (a - E2 t) (b - E3 t) (c - E4 t)) = area ^ 3 * (EC t * (2 * ↑(i + j + a + b + c) - ↑(E0 t + E1 t + E2 t + E3 t + E4 t)) * JT (i - E0 t) (j - E1 t) (a - E2 t) (b - E3 t) (c - E4 t))
    push_cast [h.1, h.2.1, h.2.2.1, h.2.2.2.1, h.2.2.2.2]; /-> ⊢ 2 • (EC t * ((↑i - ↑(E0 t) + (↑j - ↑(E1 t)) + (↑a - ↑(E2 t)) + (↑b - ↑(E3 t)) + (↑c - ↑(E4 t))) * …)) + EC t * (↑(E0 t) + ↑(E1 t) + ↑(E2 t) + ↑(E3 t) + ↑(E4 t)) * … = area ^ 3 * (EC t * (2 * (↑i + ↑j + ↑a + ↑b + ↑c) - (↑(E0 t) + ↑(E1 t) + ↑(E2 t) + ↑(E3 t) + ↑(E4 t))) * …) -/ ring
  rw [e] at H
  --> H : … + 4 • (area ^ 3 * s) + … + … + … = 0
  refine mul_left_cancel₀ (pow_ne_zero 3 area_pos.ne') ?_
  --> ⊢ area ^ 3 * (-4 * ↑(i + j + a + b + c) * JT i j a b c) = area ^ 3 * (… + s)
  simp only [tc0]; /-> ⊢ … = area ^ 3 * ((∑ t ∈ range 107, part 0 (term0 t) (EC (term0 t)) i j a b c + … + …) / fac5 i j a b c + s) -/ linear_combination -H / 4

lemma abs_sum_le_of {n : ℕ} {f g : ℕ → ℝ} (h : ∀ x < n, |f x| ≤ g x) : |∑ x ∈ range n, f x| ≤ ∑ x ∈ range n, g x :=
  (abs_sum_le_sum_abs _ _).trans (sum_le_sum fun x hx => h x (mem_range.1 hx))
/-- `fact% F n` is the assertion number `n` of `numerics.py`. -/
macro "fact%" F:term:max n:num : term => do
  let mut t ← `(id $F)
  for _ in [1:n.getNat] do t ← `(And.right $t)
  `(And.left $t)
variable (F : Facts)
include F
lemma huge_ge : 128 ≤ huge := (fact% F 15).1
lemma master_err : |master - JT 0 0 0 0 0| ≤ (huge ^ 44 * 1000000 ^ N)⁻¹ := by
  obtain ⟨hh, m0, m1, hB⟩ := fact% F 15
  --> hh : 128 ≤ huge;  m0 : 0 < master;  m1 : master ≤ 1
  --> hB : 2 * huge ^ 44 * 1000000 ^ N * ((↑NM + 2) * (↑NM + 1)) ≤ |milB NM|
  have lin : ∀ n, JT n 0 0 0 0 = milA n + milB n * JT 0 0 0 0 0 := fun n => by
    --> n : ℕ  ⊢ JT n 0 0 0 0 = milA n + milB n * JT 0 0 0 0 0
    induction n using Nat.strong_induction_on with | _ n ih =>
    --> ih : ∀ m < n, JT m 0 0 0 0 = milA m + milB m * JT 0 0 0 0 0
    rw [milA, milB]; split_ifs with h; /-> h : n = 0  ⊢ JT n 0 0 0 0 = 0 + 1 * JT 0 0 0 0 0 -/ simp [h]
    --> h : ¬n = 0
    --> ⊢ JT n 0 0 0 0 = (source1 n + ∑ e ∈ range 6, if e < n then sw1 n e * milA (n - (e + 1)) else 0) / (-4 * ↑n) + (∑ e ∈ range 6, if e < n then sw1 n e * milB (n - (e + 1)) else 0) / (-4 * ↑n) * JT 0 0 0 0 0
    have H := JT_rec (i := n) (j := 0) (a := 0) (b := 0) (c := 0) ⟨rfl, rfl⟩
    --> H : -4 * ↑(n + 0 + 0 + 0 + 0) * JT n 0 0 0 0 = source n 0 0 0 0 + ∑ t ∈ range 75, if E0 (term3 t) ≤ n ∧ E1 (term3 t) ≤ 0 ∧ E2 (term3 t) ≤ 0 ∧ E3 (term3 t) ≤ 0 ∧ E4 (term3 t) ≤ 0 then sw (n + 0 + 0 + 0 + 0) t * JT (n - E0 (term3 t)) (0 - E1 (term3 t)) (0 - E2 (term3 t)) (0 - E3 (term3 t)) (0 - E4 (term3 t)) else 0
    rw [sum_congr rfl (g := fun t => ∑ e ∈ range 6, (if E0 (term3 t) = e + 1 ∧ ED (term3 t) = e + 1 then sw n t else 0) * if e < n then JT (n - (e + 1)) 0 0 0 0 else 0), sum_comm,
      sum_congr rfl (g := fun e => (if e < n then sw1 n e * milA (n - (e + 1)) else 0) + (if e < n then sw1 n e * milB (n - (e + 1)) else 0) * JT 0 0 0 0 0), sum_add_distrib, ← sum_mul] at H
    --> H : … = source n 0 0 0 0 + ((∑ x ∈ range 6, if x < n then sw1 n x * milA (n - (x + 1)) else 0) + (∑ i ∈ range 6, if i < n then sw1 n i * milB (n - (i + 1)) else 0) * JT 0 0 0 0 0)
    · rw [div_mul_eq_mul_div, ← add_div, eq_div_iff (by simpa), source1]; simp only [add_zero] at H; /-> H : -4 * ↑n * JT n 0 0 0 0 = …  ⊢ JT n 0 0 0 0 * (-4 * ↑n) = (source n 0 0 0 0 + …) + … * JT 0 0 0 0 0 -/ linear_combination H
    --> H : … = source n 0 0 0 0 + ∑ y ∈ range 6, ∑ x ∈ range 75, (if E0 (term3 x) = y + 1 ∧ ED (term3 x) = y + 1 then sw n x else 0) * if y < n then JT (n - (y + 1)) 0 0 0 0 else 0
    --> ⊢ ∀ x ∈ range 6, (∑ x_1 ∈ range 75, (if E0 (term3 x_1) = x + 1 ∧ ED (term3 x_1) = x + 1 then sw n x_1 else 0) * if x < n then JT (n - (x + 1)) 0 0 0 0 else 0) = (if x < n then sw1 n x * milA (n - (x + 1)) else 0) + (if x < n then sw1 n x * milB (n - (x + 1)) else 0) * JT 0 0 0 0 0
    · intro e _; rw [← sum_mul, ← sw1]; /-> e : ℕ;  a✝ : e ∈ range 6  ⊢ (sw1 n e * if e < n then JT (n - (e + 1)) 0 0 0 0 else 0) = (if e < n then sw1 n e * milA (n - (e + 1)) else 0) + (if e < n then sw1 n e * milB (n - (e + 1)) else 0) * JT 0 0 0 0 0 -/ split_ifs <;> [rw [ih _ (by omega)]; skip] <;> ring
    --> ⊢ ∀ x ∈ range 75, (if E0 (term3 x) ≤ n ∧ E1 (term3 x) ≤ 0 ∧ E2 (term3 x) ≤ 0 ∧ E3 (term3 x) ≤ 0 ∧ E4 (term3 x) ≤ 0 then sw (n + 0 + 0 + 0 + 0) x * JT (n - E0 (term3 x)) (0 - E1 (term3 x)) (0 - E2 (term3 x)) (0 - E3 (term3 x)) (0 - E4 (term3 x)) else 0) = ∑ e ∈ range 6, (if E0 (term3 x) = e + 1 ∧ ED (term3 x) = e + 1 then sw n x else 0) * if e < n then JT (n - (e + 1)) 0 0 0 0 else 0
    · intro t ht
      --> t : ℕ;  ht : t ∈ range 75
      --> ⊢ (if E0 (term3 t) ≤ n ∧ E1 (term3 t) ≤ 0 ∧ E2 (term3 t) ≤ 0 ∧ E3 (term3 t) ≤ 0 ∧ E4 (term3 t) ≤ 0 then sw (n + 0 + 0 + 0 + 0) t * JT (n - E0 (term3 t)) (0 - E1 (term3 t)) (0 - E2 (term3 t)) (0 - E3 (term3 t)) (0 - E4 (term3 t)) else 0) = ∑ e ∈ range 6, (if E0 (term3 t) = e + 1 ∧ ED (term3 t) = e + 1 then sw n t else 0) * …
      have := term3_deg t (mem_range.1 ht); unfold ED at *
      --> this : 1 ≤ E0 (term3 t) + E1 (term3 t) + E2 (term3 t) + E3 (term3 t) + E4 (term3 t) ∧ E0 (term3 t) + E1 (term3 t) + E2 (term3 t) + E3 (term3 t) + E4 (term3 t) ≤ 6
      --> ⊢ … = ∑ e ∈ range 6, (if E0 (term3 t) = e + 1 ∧ E0 (term3 t) + E1 (term3 t) + E2 (term3 t) + E3 (term3 t) + E4 (term3 t) = e + 1 then sw n t else 0) * …
      rw [sum_eq_single_of_mem (E0 (term3 t) - 1) (mem_range.2 (by omega)) fun e _ h => by rw [if_neg (by omega), zero_mul]]
      --> ⊢ … = (if E0 (term3 t) = E0 (term3 t) - 1 + 1 ∧ … = E0 (term3 t) - 1 + 1 then sw n t else 0) * if E0 (term3 t) - 1 < n then JT (n - (E0 (term3 t) - 1 + 1)) 0 0 0 0 else 0
      split_ifs with p q <;> first | omega | simp
      --> p : E0 (term3 t) ≤ n ∧ E1 (term3 t) ≤ 0 ∧ E2 (term3 t) ≤ 0 ∧ E3 (term3 t) ≤ 0 ∧ E4 (term3 t) ≤ 0
      --> q : E0 (term3 t) = E0 (term3 t) - 1 + 1 ∧ E0 (term3 t) + E1 (term3 t) + E2 (term3 t) + E3 (term3 t) + E4 (term3 t) = E0 (term3 t) - 1 + 1
      --> h✝ : E0 (term3 t) - 1 < n
      --> ⊢ JT (n - E0 (term3 t)) 0 0 0 0 = JT (n - (E0 (term3 t) - 1 + 1)) 0 0 0 0 ∨ sw n t = 0
      rw [← q.1]; /-> ⊢ JT (n - E0 (term3 t)) 0 0 0 0 = JT (n - E0 (term3 t)) 0 0 0 0 ∨ sw n t = 0 -/ simp
  have bd : |JT NM 0 0 0 0| ≤ (NM + 2) * (NM + 1) * (JT 0 0 0 0 0 / 2) := by
    have : ‖mom NM 0 0 0 0‖ ≤ 1 * shape.real Set.univ := norm_integral_le_of_norm_le_const (shape_ss.mono fun y h => by
      --> y : Om;  h : ss y = 1  ⊢ ‖mono5 y NM 0 0 0 0‖ ≤ 1
      simp [mono5]; refine pow_le_one₀ (abs_nonneg _) (abs_le.2 ?_); unfold ss u1 at *
      --> h : dd 0 1 y + dd 0 2 y + dd 0 3 y + dd 2 3 y + dd 1 3 y + dd 1 2 y = 1
      --> ⊢ -1 ≤ dd 0 1 y + dd 2 3 y - (dd 0 3 y + dd 1 2 y) ∧ dd 0 1 y + dd 2 3 y - (dd 0 3 y + dd 1 2 y) ≤ 1
      constructor <;> linarith [dd_nn 0 1 y, dd_nn 0 2 y, dd_nn 0 3 y, dd_nn 2 3 y, dd_nn 1 3 y, dd_nn 1 2 y])
    have e : JT NM 0 0 0 0 = (NM + 2) * (NM + 1) * mom NM 0 0 0 0 := by simp only [JT, fac5, fac, add_zero, Nat.factorial]; push_cast; field_simp; /-> ⊢ (↑NM + 1 + 1) * mom NM 0 0 0 0 = mom NM 0 0 0 0 * (↑NM + 2) -/ ring
    rw [e, abs_mul, abs_of_nonneg (by positivity)]; gcongr
    --> ⊢ |mom NM 0 0 0 0| ≤ JT 0 0 0 0 0 / 2
    simpa [JT, fac5, fac, mom, mono5] using this
  have K1 : 1 ≤ huge ^ 44 * 1000000 ^ N := one_le_mul_of_one_le_of_one_le (one_le_pow₀ (by linarith)) (one_le_pow₀ (by norm_num))
  rw [mul_assoc 2] at hB; generalize huge ^ 44 * 1000000 ^ N = K at *
  --> K : ℝ;  hB : 2 * K * ((↑NM + 2) * (↑NM + 1)) ≤ |milB NM|;  K1 : 1 ≤ K
  --> ⊢ |master - JT 0 0 0 0 0| ≤ K⁻¹
  have M0 : 0 < ((NM : ℝ) + 2) * (NM + 1) := by positivity
  have B0 : milB NM ≠ 0 := abs_pos.1 (lt_of_lt_of_le (by positivity) hB)
  rw [show JT NM 0 0 0 0 = -(milB NM * (master - JT 0 0 0 0 0)) by rw [lin, master]; field_simp; ring, abs_neg, abs_mul] at bd
  --> bd : |milB NM| * |master - JT 0 0 0 0 0| ≤ (↑NM + 2) * (↑NM + 1) * (JT 0 0 0 0 0 / 2)
  have h : 2 * K * |master - JT 0 0 0 0 0| ≤ JT 0 0 0 0 0 / 2 := le_of_mul_le_mul_left (by nlinarith [abs_nonneg (master - JT 0 0 0 0 0)]) M0
  rw [← one_div, le_div_iff₀ (by linarith)]; /-> ⊢ |master - JT 0 0 0 0 0| * K ≤ 1 -/ nlinarith [neg_abs_le (master - JT 0 0 0 0 0), abs_nonneg (master - JT 0 0 0 0 0)]

lemma key4 {j a b c} (hp : a % 2 = b % 2 ∧ b % 2 = c % 2) (h : j + a + b + c ≤ N) : J4 (r4 j a b c) = j ∧ A4 (r4 j a b c) = a ∧ B4 (r4 j a b c) = b ∧ C4 (r4 j a b c) = c := by
  have := ((fact% F 14) a (by omega) b (by omega) c (by omega)).neg_resolve_left hp j (by omega); exact ⟨this.1, this.2.1, this.2.2.1, this.2.2.2.1⟩
def Layer (d : ℕ) (G : ℕ → ℕ → ℝ) : Prop := ∀ i j a b c, a % 2 = b % 2 ∧ b % 2 = c % 2 → i + j + a + b + c ≤ d → i + j + a + b + c ≤ N →
  |G (i + j + a + b + c) (mirror i j a b c) - JT i j a b c| ≤ 1000000 ^ (i + j + a + b + c) * (huge ^ 44 * 1000000 ^ N)⁻¹
lemma Layer.step {d G G'} {L : ℕ → ℝ} (h : Layer d G) (e1 : ∀ n x, G' n x = if n = d + 1 then L x else G n x)
    (e2 : ∀ x, L x = if I4 (d + 1) x < J4 x then 0 else (sourcex (d + 1) x + ∑ t ∈ range 75, if fits (d + 1) x (term3 t) = 1 then sw (d + 1) t * G (d + 1 - ED (term3 t)) (prev (d + 1) x (term3 t)) else 0) / (-4 * (d + 1 + 0 : ℕ))) : Layer (d + 1) G' := by
  intro i j a b c hp hd hN
  --> i j a b c : ℕ;  hp : a % 2 = b % 2 ∧ b % 2 = c % 2;  hd : i + j + a + b + c ≤ d + 1
  --> hN : i + j + a + b + c ≤ N
  --> ⊢ |G' (i + j + a + b + c) (mirror i j a b c) - JT i j a b c| ≤ 1000000 ^ (i + j + a + b + c) * (huge ^ 44 * 1000000 ^ N)⁻¹
  rw [e1]; split_ifs with e; swap; /-> e : ¬i + j + a + b + c = d + 1  ⊢ |G (i + j + a + b + c) (mirror i j a b c) - JT i j a b c| ≤ … -/ exact h i j a b c hp (by omega) hN
  --> e : i + j + a + b + c = d + 1
  --> ⊢ |L (mirror i j a b c) - JT i j a b c| ≤ 1000000 ^ (i + j + a + b + c) * (huge ^ 44 * 1000000 ^ N)⁻¹
  wlog o : j ≤ i generalizing i j a b
  --> this : ∀ (i j a b : ℕ), a % 2 = b % 2 ∧ b % 2 = c % 2 → i + j + a + b + c ≤ d + 1 → i + j + a + b + c ≤ N → i + j + a + b + c = d + 1 → j ≤ i → |L (mirror i j a b c) - JT i j a b c| ≤ 1000000 ^ (i + j + a + b + c) * (huge ^ 44 * 1000000 ^ N)⁻¹
  --> o : ¬j ≤ i
  · have := this j i b a (by omega) (by omega) (by omega) (by omega) (by omega)
    --> this : |L (mirror j i b a c) - JT j i b a c| ≤ 1000000 ^ (j + i + b + a + c) * (huge ^ 44 * 1000000 ^ N)⁻¹
    rwa [show mirror j i b a c = mirror i j a b c by rw [mirror, mirror, if_neg (by omega), if_pos (by omega)], JT, mom_swap, show fac5 j i b a c = fac5 i j a b c by unfold fac5; /-> ⊢ fac j * fac i * fac b * fac a * fac c = fac i * fac j * fac a * fac b * fac c -/ ring,
      show j + i + b + a + c = i + j + a + b + c by omega] at this
  --> o : j ≤ i
  have k := key4 F (j := j) hp (by omega)
  --> k : J4 (r4 j a b c) = j ∧ A4 (r4 j a b c) = a ∧ B4 (r4 j a b c) = b ∧ C4 (r4 j a b c) = c
  have ki : I4 (d + 1) (r4 j a b c) = i := by simp only [I4, k]; /-> ⊢ d + 1 - (j + a + b + c) = i -/ omega
  have H := JT_rec (i := i) (j := j) hp
  --> H : -4 * ↑(i + j + a + b + c) * JT i j a b c = source i j a b c + ∑ t ∈ range 75, if E0 (term3 t) ≤ i ∧ E1 (term3 t) ≤ j ∧ E2 (term3 t) ≤ a ∧ E3 (term3 t) ≤ b ∧ E4 (term3 t) ≤ c then sw (i + j + a + b + c) t * JT (i - E0 (term3 t)) (j - E1 (term3 t)) (a - E2 (term3 t)) (b - E3 (term3 t)) (c - E4 (term3 t)) else 0
  rw [e, mul_comm, ← eq_div_iff (by push_cast; linarith [d.cast_nonneg (α := ℝ)])] at H
  --> H : JT i j a b c = (source i j a b c + ∑ t ∈ range 75, if … then sw (d + 1) t * … else 0) / (-4 * ↑(d + 1))
  rw [mirror, if_neg (by omega), e2, H, e]; simp only [sourcex, fits, prev, k, ki, add_zero]
  rw [if_neg (by omega), ← sub_div, add_sub_add_left_eq_sub, ← sum_sub_distrib, abs_div]
  have := huge_ge F
  --> this : 128 ≤ huge  ⊢ (long)
  refine (div_le_self (abs_nonneg _) (le_abs.2 (.inr (by push_cast; linarith [d.cast_nonneg (α := ℝ)])))).trans
    ((abs_sum_le_of (g := fun t => |sw (d + 1) t| * (1000000 ^ d * (huge ^ 44 * 1000000 ^ N)⁻¹)) fun t ht => ?_).trans ?_)
  --> t : ℕ;  ht : t < 75  ⊢ (long)
  · have := term3_deg t ht; unfold ED at *
    --> e2 : ∀ (x : ℕ), L x = if I4 (d + 1) x < J4 x then 0 else (sourcex (d + 1) x + ∑ t ∈ range 75, if fits (d + 1) x (term3 t) = 1 then sw (d + 1) t * G (d + 1 - (E0 (term3 t) + E1 (term3 t) + E2 (term3 t) + E3 (term3 t) + E4 (term3 t))) (prev (d + 1) x (term3 t)) else 0) / (-4 * ↑(d + 1 + 0))
    --> this : 1 ≤ E0 (term3 t) + E1 (term3 t) + E2 (term3 t) + E3 (term3 t) + E4 (term3 t) ∧ E0 (term3 t) + E1 (term3 t) + E2 (term3 t) + E3 (term3 t) + E4 (term3 t) ≤ 6
    --> ⊢ (long)
    simp only [ite_eq_left_iff, zero_ne_one, imp_false, not_not]
    split_ifs with p; swap; simp only [sub_self, abs_zero]; /-> p : ¬(E0 (term3 t) ≤ i ∧ E1 (term3 t) ≤ j ∧ E2 (term3 t) ≤ a ∧ E3 (term3 t) ≤ b ∧ E4 (term3 t) ≤ c)  ⊢ 0 ≤ |sw (d + 1) t| * (1000000 ^ d * (huge ^ 44 * 1000000 ^ N)⁻¹) -/ positivity
    --> p : E0 (term3 t) ≤ i ∧ E1 (term3 t) ≤ j ∧ E2 (term3 t) ≤ a ∧ E3 (term3 t) ≤ b ∧ E4 (term3 t) ≤ c
    --> ⊢ |sw (d + 1) t * G (d + 1 - (E0 (term3 t) + E1 (term3 t) + E2 (term3 t) + E3 (term3 t) + E4 (term3 t))) (mirror (i - E0 (term3 t)) (j - E1 (term3 t)) (a - E2 (term3 t)) (b - E3 (term3 t)) (c - E4 (term3 t))) - sw (d + 1) t * JT (i - E0 (term3 t)) (j - E1 (term3 t)) (a - E2 (term3 t)) (b - E3 (term3 t)) (c - E4 (term3 t))| ≤ |sw (d + 1) t| * (1000000 ^ d * (huge ^ 44 * 1000000 ^ N)⁻¹)
    have pr : ∀ t < 75, E2 (term3 t) % 2 = E3 (term3 t) % 2 ∧ E3 (term3 t) % 2 = E4 (term3 t) % 2 := by decide +kernel
    have := pr t ht
    --> this : E2 (term3 t) % 2 = E3 (term3 t) % 2 ∧ E3 (term3 t) % 2 = E4 (term3 t) % 2
    rw [← mul_sub, abs_mul, show d + 1 - _ = i - E0 (term3 t) + (j - E1 (term3 t)) + (a - E2 (term3 t)) + (b - E3 (term3 t)) + (c - E4 (term3 t)) by omega]
    --> ⊢ |sw (d + 1) t| * |G (i - E0 (term3 t) + (j - E1 (term3 t)) + (a - E2 (term3 t)) + (b - E3 (term3 t)) + (c - E4 (term3 t))) … - …| ≤ …
    refine mul_le_mul_of_nonneg_left ((h _ _ _ _ _ (by omega) (by omega) (by omega)).trans (mul_le_mul_of_nonneg_right (pow_le_pow_right₀ (by norm_num) (by omega)) (by positivity))) (abs_nonneg _)
  --> ⊢ ∑ x ∈ range 75, |sw (d + 1) x| * (1000000 ^ d * (huge ^ 44 * 1000000 ^ N)⁻¹) ≤ 1000000 ^ (d + 1) * (huge ^ 44 * 1000000 ^ N)⁻¹
  · rw [← sum_mul, pow_succ' _ d, mul_assoc]; /-> ⊢ (∑ i ∈ range 75, |sw (d + 1) i|) * … ≤ 1000000 * (1000000 ^ d * (huge ^ 44 * 1000000 ^ N)⁻¹) -/ exact mul_le_mul_of_nonneg_right ((fact% F 16) d (by omega)) (by positivity)

def Jn (i j a b c : ℕ) : ℝ := fac5 i j a b c / fac (i + j + a + b + c + 2) * G100 (i + j + a + b + c) (mirror i j a b c)
lemma layers : Layer 100 G100 := by
  have h0 : Layer 0 G0 := fun i j a b c _ h _ => by
    obtain ⟨rfl, rfl, rfl, rfl, rfl⟩ : i = 0 ∧ j = 0 ∧ a = 0 ∧ b = 0 ∧ c = 0 := by omega
    simpa [G0] using master_err F
  have h1 : Layer 1 G1 := h0.step F (fun _ _ => rfl) (L := L1) (fun _ => rfl)
  have h2 : Layer 2 G2 := h1.step F (fun _ _ => rfl) (L := L2) (fun _ => rfl)
  have h3 : Layer 3 G3 := h2.step F (fun _ _ => rfl) (L := L3) (fun _ => rfl)
  have h4 : Layer 4 G4 := h3.step F (fun _ _ => rfl) (L := L4) (fun _ => rfl)
  have h5 : Layer 5 G5 := h4.step F (fun _ _ => rfl) (L := L5) (fun _ => rfl)
  have h6 : Layer 6 G6 := h5.step F (fun _ _ => rfl) (L := L6) (fun _ => rfl)
  … (93 more lines like those above)
  have h100 : Layer 100 G100 := h99.step F (fun _ _ => rfl) (L := L100) (fun _ => rfl)
  exact h100
lemma Jn_err {i j a b c} (hp : a % 2 = b % 2 ∧ b % 2 = c % 2) (h : i + j + a + b + c ≤ N) : |Jn i j a b c - mom i j a b c| ≤ (huge ^ 44)⁻¹ := by
  have H := layers F i j a b c hp (h.trans (fact% F 6).1) h
  --> H : |G100 (i + j + a + b + c) (mirror i j a b c) - JT i j a b c| ≤ 1000000 ^ (i + j + a + b + c) * (huge ^ 44 * 1000000 ^ N)⁻¹
  have := huge_ge F
  --> this : 128 ≤ huge
  have p5 : 0 < fac5 i j a b c := by unfold fac5 fac; /-> ⊢ 0 < ↑i.factorial * ↑j.factorial * ↑a.factorial * ↑b.factorial * ↑c.factorial -/ positivity
  have p := fac_pos (i + j + a + b + c + 2)
  --> p : 0 < fac (i + j + a + b + c + 2)
  have le : fac5 i j a b c ≤ fac (i + j + a + b + c + 2) := by
    have := Nat.le_of_dvd (Nat.factorial_pos _) (Nat.prod_factorial_dvd_factorial_sum univ ![i, j, a, b, c])
    --> this : ∏ i_1, (![i, j, a, b, c] i_1).factorial ≤ (∑ i_1, ![i, j, a, b, c] i_1).factorial
    simp [Fin.prod_univ_five, Fin.sum_univ_five] at this
    --> this : i.factorial * j.factorial * a.factorial * b.factorial * c.factorial ≤ (i + j + a + b + c).factorial
    unfold fac5 fac; /-> ⊢ ↑i.factorial * ↑j.factorial * ↑a.factorial * ↑b.factorial * ↑c.factorial ≤ ↑(i + j + a + b + c + 2).factorial -/ exact_mod_cast this.trans (Nat.factorial_le (by omega))
  rw [show mom i j a b c = fac5 i j a b c / fac (i + j + a + b + c + 2) * JT i j a b c by rw [JT]; field_simp, Jn, ← mul_sub, abs_mul, abs_of_pos (div_pos p5 p)]
  --> ⊢ fac5 i j a b c / fac (i + j + a + b + c + 2) * |G100 (i + j + a + b + c) (mirror i j a b c) - JT i j a b c| ≤ (huge ^ 44)⁻¹
  refine (mul_le_of_le_one_left (abs_nonneg _) ((div_le_one p).2 le)).trans (H.trans ((mul_le_mul_of_nonneg_right (pow_le_pow_right₀ (by norm_num) h) (by positivity)).trans_eq (by field_simp)))
end Mom
/-! The cubature is exact, and symmetric. -/
section Cub
open Numerics Finset
def dot (f g : ℕ → ℝ) : ℝ := ∑ a ∈ range (N + 1), f a * g a
def T3 (f g h : ℕ → ℝ) (A : ℕ → ℕ → ℕ → ℝ) : ℝ := dot h fun c => dot g fun b => dot f fun a => A a b c
abbrev Arr := ℕ → ℕ → ℕ → ℕ → ℕ → ℝ
lemma dot_comm (f g) (A : ℕ → ℕ → ℝ) : dot f (fun a => dot g fun b => A a b) = dot g fun b => dot f fun a => A a b := by
  simp only [dot, mul_sum]; rw [sum_comm]; /-> ⊢ ∑ y ∈ range (N + 1), ∑ x ∈ range (N + 1), f x * (g y * A x y) = ∑ x ∈ range (N + 1), ∑ i ∈ range (N + 1), g x * (f i * A i x) -/ simp only [mul_left_comm]
lemma dot_mul (f g : ℕ → ℝ) (c : ℝ) : dot f (fun a => c * g a) = c * dot f g := by simp only [dot, mul_sum, mul_left_comm]
lemma dot_mul' (f g : ℕ → ℝ) (c : ℝ) : dot f (fun a => g a * c) = dot f g * c := by simp only [dot, sum_mul, mul_assoc]
lemma dot_sum (f) (s : Finset ℕ) (A : ℕ → ℕ → ℝ) : dot f (fun a => ∑ b ∈ s, A a b) = ∑ b ∈ s, dot f fun a => A a b := by
  simp only [dot, mul_sum]; /-> ⊢ ∑ x ∈ range (N + 1), ∑ i ∈ s, f x * A x i = ∑ b ∈ s, ∑ x ∈ range (N + 1), f x * A x b -/ rw [sum_comm]
lemma dot_congr {f g f' g' : ℕ → ℝ} (h : ∀ a ≤ N, f a * g a = f' a * g' a) : dot f g = dot f' g' := sum_congr rfl fun a ha => h a (mem_range_succ_iff.1 ha)
lemma dot_ne {f g} (h : dot f g ≠ 0) : ∃ a, f a ≠ 0 ∧ g a ≠ 0 := by
  obtain ⟨a, _, h⟩ := exists_ne_zero_of_sum_ne_zero h; /-> a : ℕ;  left✝ : a ∈ range (N + 1);  h : f a * g a ≠ 0 -/ exact ⟨a, mul_ne_zero_iff.1 h⟩
lemma T3_eq (f g h A) : T3 f g h A = ∑ c ∈ range (N + 1), ∑ b ∈ range (N + 1), ∑ a ∈ range (N + 1), f a * g b * h c * A a b c := by
  simp only [T3, dot, mul_sum]; congr! 3; /-> x✝² : ℕ;  a✝² : x✝² ∈ range (N + 1);  x✝¹ : ℕ;  a✝¹ : x✝¹ ∈ range (N + 1);  x✝ : ℕ;  a✝ : x✝ ∈ range (N + 1)  ⊢ h x✝² * (g x✝¹ * (f x✝ * A x✝ x✝¹ x✝²)) = f x✝ * g x✝¹ * h x✝² * A x✝ x✝¹ x✝² -/ ring
lemma T3_congr {f g h f' g' h' : ℕ → ℝ} {A A'} (e : ∀ a ≤ N, ∀ b ≤ N, ∀ c ≤ N, f a * g b * h c * A a b c = f' a * g' b * h' c * A' a b c) : T3 f g h A = T3 f' g' h' A' := by
  rw [T3_eq, T3_eq]; congr! 3 with c hc b hb a ha; /-> c : ℕ;  hc : c ∈ range (N + 1);  b : ℕ;  hb : b ∈ range (N + 1);  a : ℕ;  ha : a ∈ range (N + 1)  ⊢ f a * g b * h c * A a b c = f' a * g' b * h' c * A' a b c -/ exact e a (mem_range_succ_iff.1 ha) b (mem_range_succ_iff.1 hb) c (mem_range_succ_iff.1 hc)
lemma T3_prod (f g h x y z : ℕ → ℝ) : T3 f g h (fun a b c => x a * y b * z c) = dot f x * dot g y * dot h z := by simp only [T3, dot_mul', dot_mul]
lemma T3_mul (f g h) (k : ℝ) (A : ℕ → ℕ → ℕ → ℝ) : T3 f g h (fun a b c => k * A a b c) = k * T3 f g h A := by simp only [T3, dot_mul]
lemma T3_swap1 (f g h A) : T3 f g h A = T3 g f h fun b a c => A a b c := by simp only [T3, dot_comm g f]
lemma T3_swap2 (f g h A) : T3 f g h A = T3 f h g fun a c b => A a b c := dot_comm _ _ _
lemma T3_ne {f g h A} (e : T3 f g h A ≠ 0) : ∃ a b c, f a ≠ 0 ∧ g b ≠ 0 ∧ h c ≠ 0 ∧ A a b c ≠ 0 := by
  obtain ⟨c, hc, e⟩ := dot_ne e; obtain ⟨b, hb, e⟩ := dot_ne e; obtain ⟨a, ha, e⟩ := dot_ne e; /-> c : ℕ;  hc : h c ≠ 0;  e✝¹ : (dot g fun b => dot f fun a => A a b c) ≠ 0;  b : ℕ;  hb : g b ≠ 0;  e✝ : (dot f fun a => A a b c) ≠ 0;  a : ℕ;  ha : f a ≠ 0;  e : A a b c ≠ 0 -/ exact ⟨a, b, c, ha, hb, hc, e⟩
def ev3 (A : ℕ → ℕ → ℕ → ℝ) (x y z : ℝ) : ℝ := T3 (x ^ ·) (y ^ ·) (z ^ ·) A
def evφ (φ : ℕ → ℝ) (X : Arr) (u v x y z : ℝ) : ℝ := dot (u ^ ·) fun i => dot (v ^ ·) fun j => ev3 (X i j) x y z * φ (i + j)
def ev5 (X : Arr) (u v x y z : ℝ) : ℝ := dot (u ^ ·) fun i => dot (v ^ ·) fun j => ev3 (X i j) x y z
def at5 (X : Arr) (y : Om) : ℝ := ev5 X (u1 y) (u2 y) (q1 y) (q2 y) (q3 y)
def Supp5 (n : ℕ) (X : Arr) : Prop := ∀ {i j a b c}, X i j a b c ≠ 0 → i + j + a + b + c ≤ n ∧ a % 2 = b % 2 ∧ b % 2 = c % 2
def cut (n : ℕ) (X : Arr) : Arr := fun i j a b c => if i + j + a + b + c ≤ n ∧ a % 2 = b % 2 ∧ b % 2 = c % 2 then X i j a b c else 0
lemma cut_supp (n X) : Supp5 n (cut n X) := fun h => (ite_ne_right_iff.1 h).1
def Sym5 (f : ℝ → ℝ → ℝ → ℝ → ℝ → ℝ) : Prop := ∀ u v x y z, f v u y x z = f u v x y z ∧ f (u - v) (-v) x z y = f u v x y z
/-- Equal polynomials have equal coefficients. -/
lemma umbral {ι : Type} (s : Finset ι) (d : ι → ℕ) (A B : ι → ℝ) (h : ∀ t : ℝ, ∑ i ∈ s, A i * t ^ d i = ∑ i ∈ s, B i * t ^ d i) (φ : ℕ → ℝ) :
    ∑ i ∈ s, A i * φ (d i) = ∑ i ∈ s, B i * φ (d i) := by
  have : ∑ i ∈ s, Polynomial.monomial (d i) (A i) = ∑ i ∈ s, Polynomial.monomial (d i) (B i) := Polynomial.funext fun t => by simpa [Polynomial.eval_finsetSum] using h t
  have := congrArg (Polynomial.lsum fun n => LinearMap.mulRight ℝ (φ n)) this
  --> this : (Polynomial.lsum fun n => LinearMap.mulRight ℝ (φ n)) (∑ i ∈ s, (Polynomial.monomial (d i)) (A i)) = (Polynomial.lsum fun n => LinearMap.mulRight ℝ (φ n)) (∑ i ∈ s, (Polynomial.monomial (d i)) (B i))
  simp only [map_sum] at this; /-> this : ∑ x ∈ s, … ((Polynomial.monomial (d x)) (A x)) = ∑ x ∈ s, … ((Polynomial.monomial (d x)) (B x)) -/ simpa using this
lemma Sym5.evφ {X} (h : Sym5 (ev5 X)) (φ) : Sym5 (evφ φ X) := by
  have e : ∀ φ u v x y z, Alpha.evφ φ X u v x y z = ∑ p ∈ range (N + 1) ×ˢ range (N + 1), u ^ p.1 * v ^ p.2 * ev3 (X p.1 p.2) x y z * φ (p.1 + p.2) := by
    intros; /-> u✝ v✝ x✝ y✝ z✝ : ℝ  ⊢ Alpha.evφ φ✝ X u✝ v✝ x✝ y✝ z✝ = ∑ p ∈ range (N + 1) ×ˢ range (N + 1), u✝ ^ p.1 * v✝ ^ p.2 * ev3 (X p.1 p.2) x✝ y✝ z✝ * φ✝ (p.1 + p.2) -/ simp only [Alpha.evφ, dot, sum_product, mul_sum, mul_assoc]
  have f : ∀ t u v x y z, ∑ p ∈ range (N + 1) ×ˢ range (N + 1), u ^ p.1 * v ^ p.2 * ev3 (X p.1 p.2) x y z * t ^ (p.1 + p.2) = ev5 X (t * u) (t * v) x y z := by
    intros; simp only [ev5, dot, sum_product, mul_sum]; congr! 2; /-> t✝ u✝ v✝ x✝² y✝ z✝ : ℝ;  x✝¹ : ℕ;  a✝¹ : x✝¹ ∈ range (N + 1);  x✝ : ℕ;  a✝ : x✝ ∈ range (N + 1)  ⊢ u✝ ^ x✝¹ * v✝ ^ x✝ * ev3 (X x✝¹ x✝) x✝² y✝ z✝ * t✝ ^ (x✝¹ + x✝) = (t✝ * u✝) ^ x✝¹ * ((t✝ * v✝) ^ x✝ * ev3 (X x✝¹ x✝) x✝² y✝ z✝) -/ ring
  intro u v x y z; simp only [e]
  --> u v x y z : ℝ
  --> ⊢ ∑ p ∈ range (N + 1) ×ˢ range (N + 1), v ^ p.1 * u ^ p.2 * ev3 (X p.1 p.2) y x z * φ (p.1 + p.2) = ∑ p ∈ range (N + 1) ×ˢ range (N + 1), u ^ p.1 * v ^ p.2 * ev3 (X p.1 p.2) x y z * φ (p.1 + p.2) ∧ ∑ p ∈ range (N + 1) ×ˢ range (N + 1), (u - v) ^ p.1 * (-v) ^ p.2 * ev3 (X p.1 p.2) x z y * φ (p.1 + p.2) = ∑ p ∈ range (N + 1) ×ˢ range (N + 1), u ^ p.1 * v ^ p.2 * ev3 (X p.1 p.2) x y z * φ (p.1 + p.2)
  exact ⟨umbral _ _ _ _ (fun t => by rw [f, f, (h ..).1]) φ, umbral _ _ _ _ (fun t => by rw [f, f, mul_sub, mul_neg, (h ..).2]) φ⟩

def sg (s : ℕ) (f : ℕ → ℝ) (a : ℕ) : ℝ := ((-1) ^ s) ^ a * f a
def newton (J : Arr) : Arr := fun i j a b c => T3 (omd a) (omd b) (omd c) (J i j)
def atNode (w : ℕ → ℕ → ℝ) (X : Arr) (s t1 t2 t3 i j : ℕ) : ℝ := T3 (sg s (w t1)) (sg s (w t2)) (sg s (w t3)) (X i j)
def hankel (A B W : ℕ → ℕ → ℝ) : ℝ := ∑ i ∈ range (N + 1), ∑ j ∈ range (N + 1), A i j * ∑ g ∈ range (N + 1), ∑ h ∈ range (N + 1), B g h * W (i + g) (j + h)
def nodeTerm (m : ℕ) (X Y J : Arr) (t1 t2 t3 : ℕ) : ℝ :=
  (∑ s ∈ range 2, hankel (atNode pw X s t1 t2 t3) (atNode pw Y s t1 t2 t3) (atNode cc (cut m (newton J)) s t1 t2 t3)) / 2
def sum3 (f : ℕ → ℕ → ℕ → ℝ) : ℝ := ∑ a ∈ range (N + 1), ∑ b ∈ range (N + 1), ∑ c ∈ range (N + 1), f a b c
def sorted (a b c : ℕ) : ℝ := if a ≤ b ∧ b ≤ c then mult a b c else 0
def cub (m : ℕ) (X Y J : Arr) : ℝ := sum3 fun a b c => sorted a b c * nodeTerm m X Y J a b c
def lagr (m : ℕ) (x y z : ℝ) (s t1 t2 t3 l : ℕ) : ℝ := T3 (fun k => sg s (cc t1) k * dot (omd k) (x ^ ·)) (fun k => sg s (cc t2) k * dot (omd k) (y ^ ·))
  (fun k => sg s (cc t3) k * dot (omd k) (z ^ ·)) fun a b c => if l + a + b + c ≤ m ∧ a % 2 = b % 2 ∧ b % 2 = c % 2 then 1 else 0
def nd (s t : ℕ) : ℝ := (-1) ^ s * node t
lemma nodeTerm_point (m X Y y t1 t2 t3) : nodeTerm m X Y (mono5 y) t1 t2 t3 = (∑ s ∈ range 2,
    evφ (fun l => evφ (fun l' => lagr m (q1 y) (q2 y) (q3 y) s t1 t2 t3 (l + l')) Y (u1 y) (u2 y) (nd s t1) (nd s t2) (nd s t3)) X (u1 y) (u2 y) (nd s t1) (nd s t2) (nd s t3)) / 2 := by
  have a : ∀ X s i j, atNode pw X s t1 t2 t3 i j = ev3 (X i j) (nd s t1) (nd s t2) (nd s t3) := by intros; simp only [ev3, nd, mul_pow]; /-> ⊢ atNode pw X✝ s✝ t1 t2 t3 i✝ j✝ = T3 (fun x => ((-1) ^ s✝) ^ x * node t1 ^ x) (fun x => ((-1) ^ s✝) ^ x * node t2 ^ x) (fun x => ((-1) ^ s✝) ^ x * node t3 ^ x) (X✝ i✝ j✝) -/ rfl
  have b : ∀ s i j, atNode cc (cut m (newton (mono5 y))) s t1 t2 t3 i j = u1 y ^ i * u2 y ^ j * lagr m (q1 y) (q2 y) (q3 y) s t1 t2 t3 (i + j) := fun s i j => by
    --> s i j : ℕ
    --> ⊢ atNode cc (cut m (newton (mono5 y))) s t1 t2 t3 i j = u1 y ^ i * u2 y ^ j * lagr m (q1 y) (q2 y) (q3 y) s t1 t2 t3 (i + j)
    rw [lagr, ← T3_mul]; refine T3_congr fun a _ b _ c _ => ?_
    --> a : ℕ;  x✝² : a ≤ N;  b : ℕ;  x✝¹ : b ≤ N;  c : ℕ;  x✝ : c ≤ N
    --> ⊢ sg s (cc t1) a * sg s (cc t2) b * sg s (cc t3) c * cut m (newton (mono5 y)) i j a b c = (sg s (cc t1) a * dot (omd a) fun x => q1 y ^ x) * (sg s (cc t2) b * dot (omd b) fun x => q2 y ^ x) * (sg s (cc t3) c * dot (omd c) fun x => q3 y ^ x) * (u1 y ^ i * u2 y ^ j * if i + j + a + b + c ≤ m ∧ a % 2 = b % 2 ∧ b % 2 = c % 2 then 1 else 0)
    unfold cut newton mono5; rw [T3_mul, T3_prod]; /-> ⊢ (… * if … then u1 y ^ i * u2 y ^ j * (dot (omd a) (HPow.hPow (q1 y)) * dot (omd b) (HPow.hPow (q2 y)) * dot (omd c) (HPow.hPow (q3 y))) else 0) = (sg s (cc t1) a * dot (omd a) fun x => q1 y ^ x) * (sg s (cc t2) b * dot (omd b) fun x => q2 y ^ x) * (sg s (cc t3) c * dot (omd c) fun x => q3 y ^ x) * (u1 y ^ i * u2 y ^ j * if i + j + a + b + c ≤ m ∧ a % 2 = b % 2 ∧ b % 2 = c % 2 then 1 else 0) -/ split_ifs <;> ring
  rw [nodeTerm]; congr! 2 with s
  --> s : ℕ;  a✝ : s ∈ range 2
  --> ⊢ hankel (atNode pw X s t1 t2 t3) (atNode pw Y s t1 t2 t3) (atNode cc (cut m (newton (mono5 y))) s t1 t2 t3) = …
  simp only [hankel, a, b, evφ, dot, mul_sum]; congr! 4; rw [add_add_add_comm]; /-> a✝³ : x✝³ ∈ range (N + 1);  a✝² : x✝² ∈ range (N + 1);  a✝¹ : x✝¹ ∈ range (N + 1);  a✝ : x✝ ∈ range (N + 1)  ⊢ (long) -/ ring
lemma nodeTerm_int (m X Y t1 t2 t3) : Continuous (fun y => nodeTerm m X Y (mono5 y) t1 t2 t3) ∧ ∫ y, nodeTerm m X Y (mono5 y) t1 t2 t3 ∂shape = nodeTerm m X Y mom t1 t2 t3 := by
  let P : (Om → ℝ) → ℝ → Prop := fun f v => Continuous f ∧ ∫ y, f y ∂shape = v
  have S : ∀ {s : Finset ℕ} {f : ℕ → Om → ℝ} {v : ℕ → ℝ}, (∀ i, P (f i) (v i)) → P (fun y => ∑ i ∈ s, f i y) (∑ i ∈ s, v i) := fun h =>
    ⟨continuous_finsetSum _ fun i _ => (h i).1, by rw [integral_finsetSum _ fun i _ => shape_ible (h i).1]; /-> s✝ : Finset ℕ;  f✝ : ℕ → Om → ℝ;  v✝ : ℕ → ℝ;  h : ∀ (i : ℕ), P (f✝ i) (v✝ i)  ⊢ ∑ i ∈ s✝, ∫ (a : Om), f✝ i a ∂shape = ∑ i ∈ s✝, v✝ i -/ simp only [(h _).2]⟩
  have M : ∀ {f v} {c : ℝ}, P f v → P (fun y => c * f y) (c * v) := fun h => ⟨continuous_const.mul h.1, by rw [integral_const_mul, h.2]⟩
  change P _ _
  --> ⊢ P (fun y => nodeTerm m X Y (mono5 y) t1 t2 t3) (nodeTerm m X Y mom t1 t2 t3)
  simp only [nodeTerm, div_eq_inv_mul]
  --> ⊢ P (fun y => 2⁻¹ * ∑ s ∈ range 2, hankel (atNode pw X s t1 t2 t3) (atNode pw Y s t1 t2 t3) (atNode cc (cut m (newton (mono5 y))) s t1 t2 t3)) (2⁻¹ * ∑ s ∈ range 2, hankel (atNode pw X s t1 t2 t3) (atNode pw Y s t1 t2 t3) (atNode cc (cut m (newton mom)) s t1 t2 t3))
  refine M (S fun s => S fun i => S fun j => M (S fun g => S fun h => M ?_))
  --> s i j g h : ℕ
  --> ⊢ P (fun y => atNode cc (cut m (newton (mono5 y))) s t1 t2 t3 (i + g) (j + h)) (atNode cc (cut m (newton mom)) s t1 t2 t3 (i + g) (j + h))
  unfold atNode T3 dot
  --> ⊢ P (fun y => ∑ a ∈ range (N + 1), sg s (cc t3) a * (fun c => ∑ a ∈ range (N + 1), sg s (cc t2) a * (fun b => ∑ a ∈ range (N + 1), sg s (cc t1) a * (fun a => cut m (newton (mono5 y)) (i + g) (j + h) a b c) a) a) a) (∑ a ∈ range (N + 1), sg s (cc t3) a * (fun c => ∑ a ∈ range (N + 1), sg s (cc t2) a * (fun b => ∑ a ∈ range (N + 1), sg s (cc t1) a * (fun a => cut m (newton mom) (i + g) (j + h) a b c) a) a) a)
  refine S fun c => M (S fun b => M (S fun a => M ?_))
  --> c b a : ℕ  ⊢ P (fun y => …) (… a)
  unfold cut newton T3 dot; beta_reduce; split_ifs
  --> h✝ : i + g + (j + h) + a + b + c ≤ m ∧ a % 2 = b % 2 ∧ b % 2 = c % 2
  --> ⊢ P (fun y => ∑ a_1 ∈ range (N + 1), omd c a_1 * ∑ a_2 ∈ range (N + 1), omd b a_2 * ∑ a_3 ∈ range (N + 1), omd a a_3 * mono5 y (i + g) (j + h) a_3 a_2 a_1) (∑ a_1 ∈ range (N + 1), omd c a_1 * ∑ a_2 ∈ range (N + 1), omd b a_2 * ∑ a_3 ∈ range (N + 1), omd a a_3 * mom (i + g) (j + h) a_3 a_2 a_1)
  exacts [S fun c => M (S fun b => M (S fun a => M ⟨by fun_prop, rfl⟩)), ⟨continuous_const, by simp⟩]
lemma nodeTerm_symm {X Y} (hX : Sym5 (ev5 X)) (hY : Sym5 (ev5 Y)) (m t1 t2 t3) :
    nodeTerm m X Y mom t2 t1 t3 = nodeTerm m X Y mom t1 t2 t3 ∧ nodeTerm m X Y mom t1 t3 t2 = nodeTerm m X Y mom t1 t2 t3 := by
  simp only [← (nodeTerm_int ..).2]
  --> ⊢ ∫ (y : Om), nodeTerm m X Y (mono5 y) t2 t1 t3 ∂shape = ∫ (y : Om), nodeTerm m X Y (mono5 y) t1 t2 t3 ∂shape ∧ ∫ (y : Om), nodeTerm m X Y (mono5 y) t1 t3 t2 ∂shape = ∫ (y : Om), nodeTerm m X Y (mono5 y) t1 t2 t3 ∂shape
  constructor
  --> ⊢ ∫ (y : Om), nodeTerm m X Y (mono5 y) t2 t1 t3 ∂shape = ∫ (y : Om), nodeTerm m X Y (mono5 y) t1 t2 t3 ∂shape
  · rw [← (dis 0 2 1 3).shape.integral_comp (dis 0 2 1 3).emb]; congr 1; funext y
    --> y : Om  ⊢ nodeTerm m X Y (mono5 ((rl 0 2 1 3) y)) t2 t1 t3 = nodeTerm m X Y (mono5 y) t1 t2 t3
    simp only [nodeTerm_point, swap12]; congr! 2 with s
    --> s : ℕ;  a✝ : s ∈ range 2
    --> ⊢ evφ (fun l => evφ (fun l' => lagr m (q2 y) (q1 y) (q3 y) s t2 t1 t3 (l + l')) Y (u2 y) (u1 y) (nd s t2) (nd s t1) (nd s t3)) X (u2 y) (u1 y) (nd s t2) (nd s t1) (nd s t3) = evφ (fun l => evφ (fun l' => lagr m (q1 y) (q2 y) (q3 y) s t1 t2 t3 (l + l')) Y (u1 y) (u2 y) (nd s t1) (nd s t2) (nd s t3)) X (u1 y) (u2 y) (nd s t1) (nd s t2) (nd s t3)
    rw [(hX.evφ _ ..).1]; congr 1; funext l; rw [(hY.evφ _ ..).1]; congr 1; funext l'
    --> l l' : ℕ
    --> ⊢ lagr m (q2 y) (q1 y) (q3 y) s t2 t1 t3 (l + l') = lagr m (q1 y) (q2 y) (q3 y) s t1 t2 t3 (l + l')
    rw [lagr, T3_swap1, lagr]; congr 1; funext a b c; /-> a b c : ℕ  ⊢ (if l + l' + b + a + c ≤ m ∧ b % 2 = a % 2 ∧ a % 2 = c % 2 then 1 else 0) = if l + l' + a + b + c ≤ m ∧ a % 2 = b % 2 ∧ b % 2 = c % 2 then 1 else 0 -/ exact if_congr (by omega) rfl rfl
  --> ⊢ ∫ (y : Om), nodeTerm m X Y (mono5 y) t1 t3 t2 ∂shape = ∫ (y : Om), nodeTerm m X Y (mono5 y) t1 t2 t3 ∂shape
  · rw [← (dis 0 1 3 2).shape.integral_comp (dis 0 1 3 2).emb]; congr 1; funext y
    --> y : Om  ⊢ nodeTerm m X Y (mono5 ((rl 0 1 3 2) y)) t1 t3 t2 = nodeTerm m X Y (mono5 y) t1 t2 t3
    simp only [nodeTerm_point, swap23]; congr! 2 with s
    --> s : ℕ;  a✝ : s ∈ range 2
    --> ⊢ evφ (fun l => evφ (fun l' => lagr m (q1 y) (q3 y) (q2 y) s t1 t3 t2 (l + l')) Y (u1 y - u2 y) (-u2 y) (nd s t1) (nd s t3) (nd s t2)) X (u1 y - u2 y) (-u2 y) (nd s t1) (nd s t3) (nd s t2) = evφ (fun l => evφ (fun l' => lagr m (q1 y) (q2 y) (q3 y) s t1 t2 t3 (l + l')) Y (u1 y) (u2 y) (nd s t1) (nd s t2) (nd s t3)) X (u1 y) (u2 y) (nd s t1) (nd s t2) (nd s t3)
    rw [(hX.evφ _ ..).2]; congr 1; funext l; rw [(hY.evφ _ ..).2]; congr 1; funext l'
    --> l l' : ℕ
    --> ⊢ lagr m (q1 y) (q3 y) (q2 y) s t1 t3 t2 (l + l') = lagr m (q1 y) (q2 y) (q3 y) s t1 t2 t3 (l + l')
    rw [lagr, T3_swap2, lagr]; congr 1; funext a b c; /-> a b c : ℕ  ⊢ (if l + l' + a + c + b ≤ m ∧ a % 2 = c % 2 ∧ c % 2 = b % 2 then 1 else 0) = if l + l' + a + b + c ≤ m ∧ a % 2 = b % 2 ∧ b % 2 = c % 2 then 1 else 0 -/ exact if_congr (by omega) rfl rfl
lemma sum3_sorted {f : ℕ → ℕ → ℕ → ℝ} (h : ∀ a b c, f b a c = f a b c ∧ f a c b = f a b c) : sum3 (fun a b c => sorted a b c * f a b c) = sum3 f := by
  let S : (ℕ → ℕ → ℕ → ℝ) → ℝ := fun w => sum3 fun a b c => w a b c * f a b c
  have s1 : ∀ w : ℕ → ℕ → ℕ → ℝ, S (fun a b c => w b a c) = S w := fun w => by simp only [S, sum3]; rw [sum_comm]; congr! 4; /-> w : ℕ → ℕ → ℕ → ℝ;  x✝² : ℕ;  a✝² : x✝² ∈ range (N + 1);  x✝¹ : ℕ;  a✝¹ : x✝¹ ∈ range (N + 1);  x✝ : ℕ;  a✝ : x✝ ∈ range (N + 1)  ⊢ f x✝¹ x✝² x✝ = f x✝² x✝¹ x✝ -/ exact (h ..).1
  have s2 : ∀ w : ℕ → ℕ → ℕ → ℝ, S (fun a b c => w a c b) = S w := fun w => by simp only [S, sum3]; congr! 1; rw [sum_comm]; congr! 3; /-> w : ℕ → ℕ → ℕ → ℝ;  x✝² : ℕ;  a✝² : x✝² ∈ range (N + 1);  x✝¹ : ℕ;  a✝¹ : x✝¹ ∈ range (N + 1);  x✝ : ℕ;  a✝ : x✝ ∈ range (N + 1)  ⊢ f x✝² x✝ x✝¹ = f x✝² x✝¹ x✝ -/ exact (h ..).2
  have e : S sorted + S (fun a b c => sorted b a c) + S (fun a b c => sorted a c b) + S (fun a b c => sorted b c a) + S (fun a b c => sorted c a b) + S (fun a b c => sorted c b a) = 6 * sum3 f := by
    simp only [S, sum3, ← sum_add_distrib, mul_sum, ← add_mul]; congr! 4 with a _ b _ c _
    --> a : ℕ;  a✝² : a ∈ range (N + 1);  b : ℕ;  a✝¹ : b ∈ range (N + 1);  c : ℕ;  a✝ : c ∈ range (N + 1)
    --> ⊢ sorted a b c + sorted b a c + sorted a c b + sorted b c a + sorted c a b + sorted c b a = 6
    unfold sorted mult
    rcases lt_trichotomy a b with p | p | p <;> rcases lt_trichotomy b c with q | q | q <;> rcases lt_trichotomy a c with r | r | r <;>
      first | omega | (simp (disch := omega) only [if_pos, if_neg]; norm_num)
  have := s1 sorted; have := s2 sorted; have := s1 fun a b c => sorted a c b; have := s2 fun a b c => sorted b a c; have := s1 fun a b c => sorted c a b
  --> this✝³ : (S fun a b c => sorted b a c) = S sorted;  this✝² : (S fun a b c => sorted a c b) = S sorted
  --> this✝¹ : (S fun a b c => sorted b c a) = S fun a b c => sorted a c b
  --> this✝ : (S fun a b c => sorted c a b) = S fun a b c => sorted b a c
  --> this : (S fun a b c => sorted c b a) = S fun a b c => sorted c a b
  change S sorted = _; /-> ⊢ S sorted = sum3 f -/ linarith

variable (F : Facts)
include F
lemma lagr_mono {m l a b c : ℕ} (hm : m ≤ N) (h : l + a + b + c ≤ m ∧ a % 2 = b % 2 ∧ b % 2 = c % 2) (x y z : ℝ) :
    ∑ s ∈ range 2, sum3 (fun t1 t2 t3 => nd s t1 ^ a * nd s t2 ^ b * nd s t3 ^ c * lagr m x y z s t1 t2 t3 l) = 2 * (x ^ a * y ^ b * z ^ c) := by
  have f := fun k (hk : k ≤ N) m (hm : m ≤ N) => (fact% F 17) k (by omega) m (by omega)
  --> f : ∀ k ≤ N, ∀ m ≤ N, den k ≠ 0 ∧ |omd k m| ≤ huge ∧ |cc m k| ≤ huge ∧ |pw m k| ≤ huge ∧ (m ≤ k ∧ m % 2 = k % 2 ∨ om k m = 0 ∧ hh k m = 0) ∧ ∑ x ∈ range (N + 1), hh m x * om x k = ↑(if m = k then 1 else 0) ∧ (m % 2 ≠ k % 2 ∨ ∑ t ∈ range (N + 1), cc t k * pw t m = den k * hh m k)
  have e1 : ∀ a ≤ N, ∀ x : ℝ, x ^ a = dot (fun k => den k * hh a k) fun k => dot (omd k) (x ^ ·) := fun a ha x => by
    --> h : l + a✝ + b + c ≤ m ∧ a✝ % 2 = b % 2 ∧ b % 2 = c % 2;  ha : a ≤ N
    --> ⊢ x ^ a = dot (fun k => den k * hh a k) fun k => dot (omd k) fun x_1 => x ^ x_1
    rw [dot_congr (f' := hh a) (g' := fun k => dot (x ^ ·) (om k)) fun k hk => by have := (f k hk a ha).1; simp only [dot, omd, mul_sum]; congr! 1; field_simp, dot_comm,
      dot_congr (f' := (x ^ ·)) (g' := fun k => if a = k then 1 else 0) fun k hk => ?_]
    --> ⊢ x ^ a = dot (fun x_1 => x ^ x_1) fun k => if a = k then 1 else 0
    · simp [dot, ha]
    --> k : ℕ;  hk : k ≤ N  ⊢ (x ^ k * dot (hh a) fun a => om a k) = x ^ k * if a = k then 1 else 0
    · exact congrArg _ ((f k hk a ha).2.2.2.2.2.1.trans (by simp))
  have e2 : ∀ s, sum3 (fun t1 t2 t3 => nd s t1 ^ a * nd s t2 ^ b * nd s t3 ^ c * lagr m x y z s t1 t2 t3 l) = T3 (fun k => dot (omd k) (x ^ ·)) (fun k => dot (omd k) (y ^ ·)) (fun k => dot (omd k) (z ^ ·))
      fun i j k => (if l + i + j + k ≤ m ∧ i % 2 = j % 2 ∧ j % 2 = k % 2 then 1 else 0) * ((-1) ^ s) ^ (a + b + c + i + j + k) * sum3 fun t1 t2 t3 => (cc t1 i * pw t1 a) * (cc t2 j * pw t2 b) * (cc t3 k * pw t3 c) := fun s => by
    --> s : ℕ
    --> ⊢ (sum3 …) = T3 (fun k => dot (omd k) fun x_1 => x ^ x_1) (fun k => dot (omd k) fun x => y ^ x) (fun k => dot (omd k) fun x => z ^ x) fun i j k => (if l + i + j + k ≤ m ∧ i % 2 = j % 2 ∧ j % 2 = k % 2 then 1 else 0) * ((-1) ^ s) ^ (a + b + c + i + j + k) * sum3 fun t1 t2 t3 => cc t1 i * pw t1 a * (cc t2 j * pw t2 b) * (cc t3 k * pw t3 c)
    simp only [sum3, mul_sum, T3, dot_sum]; congr! 3
    --> a✝² : x✝² ∈ range (N + 1);  a✝¹ : x✝¹ ∈ range (N + 1);  a✝ : x✝ ∈ range (N + 1)
    --> ⊢ nd s x✝² ^ a * nd s x✝¹ ^ b * nd s x✝ ^ c * lagr m x y z s x✝² x✝¹ x✝ l = dot … fun a_1 => dot (fun k => dot (omd k) fun x => y ^ x) fun a_2 => dot (fun k => dot (omd k) fun x_1 => x ^ x_1) fun a_3 => (if l + a_3 + a_2 + a_1 ≤ m ∧ a_3 % 2 = a_2 % 2 ∧ a_2 % 2 = a_1 % 2 then 1 else 0) * ((-1) ^ s) ^ (a + b + c + a_3 + a_2 + a_1) * (cc x✝² a_3 * pw x✝² a * (cc x✝¹ a_2 * pw x✝¹ b) * (cc x✝ a_1 * pw x✝ c))
    rw [lagr, ← T3_mul]; refine T3_congr fun i _ j _ k _ => ?_
    --> a✝² : x✝⁵ ∈ range (N + 1);  a✝¹ : x✝⁴ ∈ range (N + 1);  a✝ : x✝³ ∈ range (N + 1);  i : ℕ;  x✝² : i ≤ N
    --> j : ℕ;  x✝¹ : j ≤ N;  k : ℕ;  x✝ : k ≤ N  ⊢ (long)
    simp only [nd, sg, pw]; generalize (-1 : ℝ) ^ s = σ; /-> σ : ℝ  ⊢ (long) -/ ring
  simp only [e2]; simp only [T3, ← dot_sum]
  rw [e1 a (by omega), e1 b (by omega), e1 c (by omega), ← T3_prod, ← T3_mul]
  refine T3_congr fun i hi j hj k hk => ?_
  --> i : ℕ;  hi : i ≤ N;  j : ℕ;  hj : j ≤ N;  k : ℕ;  hk : k ≤ N  ⊢ (long)
  obtain ⟨-, -, -, -, a1, -, a2⟩ := f i hi a (by omega); obtain ⟨-, -, -, -, b1, -, b2⟩ := f j hj b (by omega); obtain ⟨-, -, -, -, c1, -, c2⟩ := f k hk c (by omega)
  --> a1 : a ≤ i ∧ a % 2 = i % 2 ∨ om i a = 0 ∧ hh i a = 0
  --> a2 : a % 2 ≠ i % 2 ∨ ∑ t ∈ range (N + 1), cc t i * pw t a = den i * hh a i
  --> b1 : b ≤ j ∧ b % 2 = j % 2 ∨ om j b = 0 ∧ hh j b = 0
  --> b2 : b % 2 ≠ j % 2 ∨ ∑ t ∈ range (N + 1), cc t j * pw t b = den j * hh b j
  --> c1 : c ≤ k ∧ c % 2 = k % 2 ∨ om k c = 0 ∧ hh k c = 0
  --> c2 : c % 2 ≠ k % 2 ∨ ∑ t ∈ range (N + 1), cc t k * pw t c = den k * hh c k  ⊢ (long)
  simp only [sum3, ← mul_sum, ← sum_mul]; simp only [sum_range_succ _ 1, sum_range_one, pow_zero, one_pow, pow_one]
  by_cases p : a % 2 = i % 2 ∧ (l + i + j + k ≤ m ∧ i % 2 = j % 2 ∧ j % 2 = k % 2)
  --> p : a % 2 = i % 2 ∧ l + i + j + k ≤ m ∧ i % 2 = j % 2 ∧ j % 2 = k % 2  ⊢ (long)
  · rw [if_pos p.2, a2.resolve_left (by omega), b2.resolve_left (by omega), c2.resolve_left (by omega), Even.neg_one_pow (Nat.even_iff.2 (by omega))]; /-> ⊢ (((dot (omd i) fun x_1 => x ^ x_1) * dot (omd j) fun x => y ^ x) * dot (omd k) fun x => z ^ x) * (1 * (1 + 1) * (den i * hh a i * (den j * hh b j) * (den k * hh c k))) = den i * hh a i * (den j * hh b j) * (den k * hh c k) * (2 * (((dot (omd i) fun x_1 => x ^ x_1) * dot (omd j) fun x => y ^ x) * dot (omd k) fun x => z ^ x)) -/ ring
  --> p : ¬(a % 2 = i % 2 ∧ l + i + j + k ≤ m ∧ i % 2 = j % 2 ∧ j % 2 = k % 2)  ⊢ (long)
  have z : hh a i = 0 ∨ hh b j = 0 ∨ hh c k = 0 := by
    by_contra! q; have := (f a (by omega) i hi).2.2.2.2.1.resolve_right (q.1 ·.2); have := (f b (by omega) j hj).2.2.2.2.1.resolve_right (q.2.1 ·.2)
    --> q : hh a i ≠ 0 ∧ hh b j ≠ 0 ∧ hh c k ≠ 0;  this✝ : i ≤ a ∧ i % 2 = a % 2
    --> this : j ≤ b ∧ j % 2 = b % 2  ⊢ False
    have := (f c (by omega) k hk).2.2.2.2.1.resolve_right (q.2.2 ·.2); /-> this : k ≤ c ∧ k % 2 = c % 2 -/ omega
  refine Eq.trans (b := 0) ?_ (by rcases z with z | z | z <;> simp [z])
  --> ⊢ (((dot (omd i) fun x_1 => x ^ x_1) * dot (omd j) fun x => y ^ x) * dot (omd k) fun x => z✝ ^ x) * ((if l + i + j + k ≤ m ∧ i % 2 = j % 2 ∧ j % 2 = k % 2 then 1 else 0) * (1 + (-1) ^ (a + b + c + i + j + k)) * (((∑ i_1 ∈ range (N + 1), cc i_1 i * pw i_1 a) * ∑ i ∈ range (N + 1), cc i j * pw i b) * ∑ i ∈ range (N + 1), cc i k * pw i c)) = 0
  split_ifs
  --> h✝ : l + i + j + k ≤ m ∧ i % 2 = j % 2 ∧ j % 2 = k % 2  ⊢ … * (1 * … * …) = 0
  · rw [Odd.neg_one_pow (Nat.odd_iff.2 (by omega))]; /-> ⊢ … * (1 * (1 + -1) * …) = 0 -/ simp
  --> h✝ : ¬(l + i + j + k ≤ m ∧ i % 2 = j % 2 ∧ j % 2 = k % 2)  ⊢ … * (0 * … * …) = 0
  · simp

theorem cub_exact {X Y n n'} (sX : Supp5 n X) (sY : Supp5 n' Y) (hX : Sym5 (ev5 X)) (hY : Sym5 (ev5 Y)) (hm : n + n' ≤ N) :
    cub (n + n') X Y mom = ∫ y, at5 X y * at5 Y y ∂shape := by
  rw [cub, sum3_sorted (nodeTerm_symm hX hY _)]
  --> ⊢ sum3 (nodeTerm (n + n') X Y mom) = ∫ (y : Om), at5 X y * at5 Y y ∂shape
  have fl : ∀ f : ℕ → ℕ → ℕ → ℝ, sum3 f = ∑ t ∈ range (N + 1) ×ˢ range (N + 1) ×ˢ range (N + 1), f t.1 t.2.1 t.2.2 := fun f => by simp only [sum_product, sum3]
  rw [fl]; simp only [← (nodeTerm_int ..).2]
  --> ⊢ ∑ x ∈ range (N + 1) ×ˢ range (N + 1) ×ˢ range (N + 1), ∫ (y : Om), nodeTerm (n + n') X Y (mono5 y) x.1 x.2.1 x.2.2 ∂shape = …
  rw [← integral_finsetSum _ fun t _ => shape_ible (nodeTerm_int ..).1]; congr 1; funext y
  --> y : Om  ⊢ ∑ i ∈ …, nodeTerm (n + n') X Y (mono5 y) i.1 i.2.1 i.2.2 = at5 X y * at5 Y y
  let P : (ℕ → ℕ × ℕ × ℕ → ℝ) → ℝ → Prop := fun f v => ∑ s ∈ range 2, ∑ t ∈ range (N + 1) ×ˢ range (N + 1) ×ˢ range (N + 1), f s t = 2 * v
  have S : ∀ {f : ℕ → ℕ → ℕ × ℕ × ℕ → ℝ} {v : ℕ → ℝ}, (∀ i, P (f i) (v i)) → P (fun s t => ∑ i ∈ range (N + 1), f i s t) (∑ i ∈ range (N + 1), v i) := fun h => by
    --> f✝ : ℕ → ℕ → ℕ × ℕ × ℕ → ℝ;  v✝ : ℕ → ℝ;  h : ∀ (i : ℕ), P (f✝ i) (v✝ i)
    --> ⊢ P (fun s t => ∑ i ∈ range (N + 1), f✝ i s t) (∑ i ∈ range (N + 1), v✝ i)
    simp only [P] at h ⊢; simp only [mul_sum, ← h]; rw [sum_comm (s := range (N + 1))]; /-> h : ∀ (i : ℕ), ∑ s ∈ range 2, ∑ t ∈ range (N + 1) ×ˢ range (N + 1) ×ˢ range (N + 1), f✝ i s t = 2 * v✝ i  ⊢ ∑ x ∈ range 2, ∑ x_1 ∈ range (N + 1) ×ˢ range (N + 1) ×ˢ range (N + 1), ∑ i ∈ range (N + 1), f✝ i x x_1 = ∑ y ∈ range 2, ∑ x ∈ range (N + 1), ∑ t ∈ range (N + 1) ×ˢ range (N + 1) ×ˢ range (N + 1), f✝ x y t -/ exact sum_congr rfl fun _ _ => sum_comm
  simp only [nodeTerm_point]; rw [← sum_div, sum_comm, div_eq_iff two_ne_zero, mul_comm _ (2:ℝ)]
  --> ⊢ ∑ y_1 ∈ range 2, ∑ x ∈ …, evφ (fun l => evφ (fun l' => lagr (n + n') (q1 y) (q2 y) (q3 y) y_1 x.1 x.2.1 x.2.2 (l + l')) Y (u1 y) (u2 y) (nd y_1 x.1) (nd y_1 x.2.1) (nd y_1 x.2.2)) X (u1 y) (u2 y) (nd y_1 x.1) (nd y_1 x.2.1) (nd y_1 x.2.2) = 2 * (at5 X y * at5 Y y)
  rw [show at5 X y * at5 Y y = evφ (fun _ => evφ (fun _ => 1) Y (u1 y) (u2 y) (q1 y) (q2 y) (q3 y)) X (u1 y) (u2 y) (q1 y) (q2 y) (q3 y) by simp only [evφ, dot_mul', at5, ev5, mul_one]]
  --> ⊢ … = 2 * evφ (fun x => evφ (fun x => 1) Y (u1 y) (u2 y) (q1 y) (q2 y) (q3 y)) X (u1 y) (u2 y) (q1 y) (q2 y) (q3 y)
  change P _ _
  --> ⊢ P (fun s t => evφ (fun l => evφ (fun l' => lagr (n + n') (q1 y) (q2 y) (q3 y) s t.1 t.2.1 t.2.2 (l + l')) Y (u1 y) (u2 y) (nd s t.1) (nd s t.2.1) (nd s t.2.2)) X (u1 y) (u2 y) (nd s t.1) (nd s t.2.1) (nd s t.2.2)) (evφ … X (u1 y) (u2 y) (q1 y) (q2 y) (q3 y))
  have e : ∀ φ X u v x y z, evφ φ X u v x y z = ∑ i ∈ range (N + 1), ∑ j ∈ range (N + 1), sum3 fun c b a => u ^ i * v ^ j * X i j a b c * (x ^ a * y ^ b * z ^ c) * φ (i + j) := by
    intros; simp only [evφ, dot, ev3, T3_eq, sum3, mul_sum, sum_mul]; congr! 5; /-> φ✝ : ℕ → ℝ;  u✝ v✝ x✝⁵ y✝ z✝ : ℝ;  a✝⁴ : x✝⁴ ∈ range (N + 1);  a✝³ : x✝³ ∈ range (N + 1);  a✝² : x✝² ∈ range (N + 1);  a✝¹ : x✝¹ ∈ range (N + 1);  a✝ : x✝ ∈ range (N + 1)  ⊢ u✝ ^ x✝⁴ * (v✝ ^ x✝³ * (x✝⁵ ^ x✝ * y✝ ^ x✝¹ * z✝ ^ x✝² * X✝ x✝⁴ x✝³ x✝ x✝¹ x✝² * φ✝ (x✝⁴ + x✝³))) = u✝ ^ x✝⁴ * v✝ ^ x✝³ * X✝ x✝⁴ x✝³ x✝ x✝¹ x✝² * (x✝⁵ ^ x✝ * y✝ ^ x✝¹ * z✝ ^ x✝²) * φ✝ (x✝⁴ + x✝³) -/ ring
  simp only [e, sum3, mul_sum]
  refine S fun i => S fun j => S fun c => S fun b => S fun a => S fun i' => S fun j' => S fun c' => S fun b' => S fun a' => ?_
  --> i j c b a i' j' c' b' a' : ℕ  ⊢ (long)
  by_cases p : X i j a b c = 0; /-> p : X i j a b c = 0  ⊢ (long) -/ simp [P, p]
  --> p : ¬X i j a b c = 0  ⊢ (long)
  by_cases q : Y i' j' a' b' c' = 0; /-> q : Y i' j' a' b' c' = 0  ⊢ (long) -/ simp [P, q]
  --> q : ¬Y i' j' a' b' c' = 0  ⊢ (long)
  have := congrArg (u1 y ^ i * u2 y ^ j * X i j a b c * (u1 y ^ i' * u2 y ^ j' * Y i' j' a' b' c') * ·)
    (lagr_mono F (l := i + j + (i' + j')) (a := a + a') (b := b + b') (c := c + c') hm (by have := sX p; have := sY q; omega) (q1 y) (q2 y) (q3 y))
  --> this : (u1 y ^ i * u2 y ^ j * X i j a b c * (u1 y ^ i' * u2 y ^ j' * Y i' j' a' b' c') * ∑ s ∈ range 2, sum3 fun t1 t2 t3 => nd s t1 ^ (a + a') * nd s t2 ^ (b + b') * nd s t3 ^ (c + c') * lagr (n + n') (q1 y) (q2 y) (q3 y) s t1 t2 t3 (i + j + (i' + j'))) = u1 y ^ i * u2 y ^ j * X i j a b c * (u1 y ^ i' * u2 y ^ j' * Y i' j' a' b' c') * (2 * (q1 y ^ (a + a') * q2 y ^ (b + b') * q3 y ^ (c + c')))
  --> ⊢ (long)
  simp only [fl, mul_sum] at this
  --> this : ∑ x ∈ range 2, ∑ i_1 ∈ range (N + 1) ×ˢ range (N + 1) ×ˢ range (N + 1), … * (nd x i_1.1 ^ (a + a') * nd x i_1.2.1 ^ (b + b') * nd x i_1.2.2 ^ (c + c') * lagr (n + n') (q1 y) (q2 y) (q3 y) x i_1.1 i_1.2.1 i_1.2.2 (i + j + (i' + j'))) = …
  --> ⊢ (long)
  exact Eq.trans (sum_congr rfl fun _ _ => sum_congr rfl fun _ _ => by ring) (this.trans (by ring))

lemma crude_sum {n} (hn : n ≤ N + 1) {f : ℕ → ℝ} {C : ℝ} (h0 : 0 ≤ C) (h : ∀ a < n, |f a| ≤ C) : |∑ a ∈ range n, f a| ≤ huge * C := by
  refine (abs_sum_le_of h).trans ?_
  --> ⊢ ∑ x ∈ range n, C ≤ huge * C
  rw [sum_const, card_range, nsmul_eq_mul]; gcongr
  --> ⊢ ↑n ≤ huge
  exact le_trans (by have := (fact% F 6).1; exact_mod_cast (by omega : n ≤ 128)) (huge_ge F)
lemma crude_box {f : ℕ → ℝ} {C : ℝ} (h : ∀ a < N + 1, |f a| ≤ C) : |∑ a ∈ range (N + 1), f a| ≤ huge * C :=
  crude_sum F le_rfl ((abs_nonneg _).trans (h 0 (by omega))) h
omit F in
lemma crude_mul {a b A B : ℝ} (h : |a| ≤ A) (g : |b| ≤ B) : |a * b| ≤ A * B := by rw [abs_mul]; exact mul_le_mul h g (abs_nonneg _) ((abs_nonneg _).trans h)
lemma crude_T3 {f g h : ℕ → ℝ} {A} {C : ℝ} (hf : ∀ a < N + 1, |f a| ≤ huge) (hg : ∀ a < N + 1, |g a| ≤ huge) (hh : ∀ a < N + 1, |h a| ≤ huge) (hA : ∀ a b c, |A a b c| ≤ C) : |T3 f g h A| ≤ huge ^ 6 * C :=
  (crude_box F fun c hc => crude_mul (hh c hc) (crude_box F fun b hb => crude_mul (hg b hb) (crude_box F fun a ha => crude_mul (hf a ha) (hA a b c)))).trans_eq (by ring)
theorem cub_err {X Y : Arr} {C : ℝ} {m} (hm : m ≤ N) (hX : ∀ i j a b c, |X i j a b c| ≤ C) (hY : ∀ i j a b c, |Y i j a b c| ≤ C) : |cub m X Y Jn - cub m X Y mom| ≤ C ^ 2 / huge ^ 12 := by
  have H := huge_ge F
  --> H : 128 ≤ huge
  have f := fact% F 17
  --> f : ∀ k < N + 1, ∀ m < N + 1, den k ≠ 0 ∧ |omd k m| ≤ huge ∧ |cc m k| ≤ huge ∧ |pw m k| ≤ huge ∧ (m ≤ k ∧ m % 2 = k % 2 ∨ om k m = 0 ∧ hh k m = 0) ∧ ∑ x ∈ range (N + 1), hh m x * om x k = ↑(if m = k then 1 else 0) ∧ (m % 2 ≠ k % 2 ∨ ∑ t ∈ range (N + 1), cc t k * pw t m = den k * hh m k)
  have sub : ∀ f g h A B, T3 f g h A - T3 f g h B = T3 f g h fun a b c => A a b c - B a b c := by intros; /-> f✝ g✝ h✝ : ℕ → ℝ;  A✝ B✝ : ℕ → ℕ → ℕ → ℝ  ⊢ T3 f✝ g✝ h✝ A✝ - T3 f✝ g✝ h✝ B✝ = T3 f✝ g✝ h✝ fun a b c => A✝ a b c - B✝ a b c -/ simp only [T3_eq, mul_sub, sum_sub_distrib]
  have asg : ∀ s f a, |sg s f a| = |f a| := by intros; /-> f✝ : ℕ → ℝ  ⊢ |sg s✝ f✝ a✝| = |f✝ a✝| -/ simp [sg]
  have e1 : ∀ i j a b c, |cut m (newton Jn) i j a b c - cut m (newton mom) i j a b c| ≤ huge ^ 6 * (huge ^ 44)⁻¹ := fun i j a b c => by
    --> i j a b c : ℕ
    --> ⊢ |cut m (newton Jn) i j a b c - cut m (newton mom) i j a b c| ≤ huge ^ 6 * (huge ^ 44)⁻¹
    unfold cut newton; split_ifs with p; swap; simp only [sub_self, abs_zero]; /-> p : ¬(i + j + a + b + c ≤ m ∧ a % 2 = b % 2 ∧ b % 2 = c % 2)  ⊢ 0 ≤ huge ^ 6 * (huge ^ 44)⁻¹ -/ positivity
    --> p : i + j + a + b + c ≤ m ∧ a % 2 = b % 2 ∧ b % 2 = c % 2
    --> ⊢ |T3 (omd a) (omd b) (omd c) (Jn i j) - T3 (omd a) (omd b) (omd c) (mom i j)| ≤ huge ^ 6 * (huge ^ 44)⁻¹
    rw [sub, T3_congr (f' := omd a) (g' := omd b) (h' := omd c) (A' := cut N (fun i j a b c => Jn i j a b c - mom i j a b c) i j)]
    --> ⊢ |T3 (omd a) (omd b) (omd c) (cut N (fun i j a b c => Jn i j a b c - mom i j a b c) i j)| ≤ huge ^ 6 * (huge ^ 44)⁻¹
    · refine crude_T3 F (fun x hx => (f a (by omega) x hx).2.1) (fun x hx => (f b (by omega) x hx).2.1) (fun x hx => (f c (by omega) x hx).2.1) fun x y z => ?_
      --> x y z : ℕ  ⊢ |cut N (fun i j a b c => Jn i j a b c - mom i j a b c) i j x y z| ≤ (huge ^ 44)⁻¹
      unfold cut; split_ifs with q; exact Jn_err F q.2 q.1; rw [abs_zero]; /-> q : ¬(i + j + x + y + z ≤ N ∧ x % 2 = y % 2 ∧ y % 2 = z % 2)  ⊢ 0 ≤ (huge ^ 44)⁻¹ -/ positivity
    --> ⊢ ∀ a_1 ≤ N, ∀ b_1 ≤ N, ∀ c_1 ≤ N, omd a a_1 * omd b b_1 * omd c c_1 * (Jn i j a_1 b_1 c_1 - mom i j a_1 b_1 c_1) = omd a a_1 * omd b b_1 * omd c c_1 * cut N (fun i j a b c => Jn i j a b c - mom i j a b c) i j a_1 b_1 c_1
    intro x _ y _ z _
    --> x : ℕ;  a✝² : x ≤ N;  y : ℕ;  a✝¹ : y ≤ N;  z : ℕ;  a✝ : z ≤ N
    --> ⊢ omd a x * omd b y * omd c z * (Jn i j x y z - mom i j x y z) = omd a x * omd b y * omd c z * cut N … i j x y z
    rcases (f a (by omega) x (by omega)).2.2.2.2.1.symm with q | q1; /-> q : om a x = 0 ∧ hh a x = 0 -/ simp [omd, q.1]
    --> q1 : x ≤ a ∧ x % 2 = a % 2
    rcases (f b (by omega) y (by omega)).2.2.2.2.1.symm with q | q2; /-> q : om b y = 0 ∧ hh b y = 0 -/ simp [omd, q.1]
    --> q2 : y ≤ b ∧ y % 2 = b % 2
    rcases (f c (by omega) z (by omega)).2.2.2.2.1.symm with q | q3; /-> q : om c z = 0 ∧ hh c z = 0 -/ simp [omd, q.1]
    --> q3 : z ≤ c ∧ z % 2 = c % 2
    rw [cut, if_pos (by omega)]
  simp only [cub, sum3, nodeTerm, hankel, ← sum_sub_distrib, ← mul_sub, ← sub_div, atNode, sub]
  refine (crude_box F fun t1 h1 => crude_box F fun t2 h2 => crude_box F fun t3 h3 => crude_mul (A := huge) (B := C ^ 2 / huge ^ 16) ?_ ?_).trans_eq (by field_simp)
  --> t1 : ℕ;  h1 : t1 < N + 1;  t2 : ℕ;  h2 : t2 < N + 1;  t3 : ℕ;  h3 : t3 < N + 1
  --> ⊢ |sorted t1 t2 t3| ≤ huge
  · refine le_trans ?_ H; unfold sorted mult; /-> ⊢ |if t1 ≤ t2 ∧ t2 ≤ t3 then ↑(if t1 = t2 then if t2 = t3 then 1 else 3 else if t2 = t3 then 3 else 6) else 0| ≤ 128 -/ split_ifs <;> norm_num
  --> t1 : ℕ;  h1 : t1 < N + 1;  t2 : ℕ;  h2 : t2 < N + 1;  t3 : ℕ;  h3 : t3 < N + 1
  --> ⊢ |(∑ x ∈ range 2, ∑ x_1 ∈ range (N + 1), ∑ x_2 ∈ range (N + 1), T3 (sg x (pw t1)) (sg x (pw t2)) (sg x (pw t3)) (X x_1 x_2) * ∑ x_3 ∈ range (N + 1), ∑ x_4 ∈ range (N + 1), T3 (sg x (pw t1)) (sg x (pw t2)) (sg x (pw t3)) (Y x_3 x_4) * T3 (sg x (cc t1)) (sg x (cc t2)) (sg x (cc t3)) fun a b c => cut m (newton Jn) (x_1 + x_3) (x_2 + x_4) a b c - cut m (newton mom) (x_1 + x_3) (x_2 + x_4) a b c) / 2| ≤ C ^ 2 / huge ^ 16
  have p := fun s t ht a ha => (asg s (pw t) a).trans_le (f a ha t ht).2.2.2.1
  --> p : ∀ (s t : ℕ), t < N + 1 → ∀ a < N + 1, |sg s (pw t) a| ≤ huge
  have q := fun s t ht a ha => (asg s (cc t) a).trans_le (f a ha t ht).2.2.1
  --> q : ∀ (s t : ℕ), t < N + 1 → ∀ a < N + 1, |sg s (cc t) a| ≤ huge
  rw [abs_div, div_le_iff₀ (by norm_num)]
  --> ⊢ |∑ x ∈ range 2, …| ≤ C ^ 2 / huge ^ 16 * |2|
  exact (abs_sum_le_of fun s _ => crude_box F fun i _ => crude_box F fun j _ => crude_mul (crude_T3 F (p s _ h1) (p s _ h2) (p s _ h3) (hX i j)) (crude_box F fun g _ => crude_box F fun h _ =>
    crude_mul (crude_T3 F (p s _ h1) (p s _ h2) (p s _ h3) (hY g h)) (crude_T3 F (q s _ h1) (q s _ h2) (q s _ h3) (e1 _ _)))).trans_eq (by simp; /-> ⊢ 2 * (huge * (huge * (huge ^ 6 * C * (huge * (huge * (huge ^ 6 * C * (huge ^ 6 * (huge ^ 6 * (huge ^ 44)⁻¹)))))))) = C ^ 2 / huge ^ 16 * 2 -/ field_simp)
end Cub
/-! The nested tables of `integral` compute the cubature, and a bound near the triple collision. -/
section Stage
open Numerics Finset
lemma sum_supp {n n' : ℕ} {f g : ℕ → ℝ} (hn : n ≤ n') (h : ∀ x < n, g x = f x) (z : ∀ x, f x ≠ 0 → x < n) : ∑ x ∈ range n, g x = ∑ x ∈ range n', f x := by
  rw [sum_congr rfl fun x hx => h x (mem_range.1 hx)]
  --> ⊢ (range n).sum f = ∑ x ∈ range n', f x
  exact sum_subset (range_subset_range.2 hn) fun x _ hx => by by_contra e; /-> x : ℕ;  x✝ : x ∈ range n';  hx : x ∉ range n;  e : ¬f x = 0  ⊢ False -/ exact hx (mem_range.2 (z x e))
lemma prog {w A : ℕ → ℝ} {G : ℕ → ℝ} {base cnt : ℕ} (h1 : base + 2 * cnt ≤ N + 2 ∨ cnt = 0) (h2 : ∀ x < cnt, G x = A (base + 2 * x))
    (h3 : ∀ k, w k ≠ 0 → A k ≠ 0 → base ≤ k ∧ k % 2 = base % 2 ∧ k < base + 2 * cnt) : ∑ x ∈ range cnt, w (base + 2 * x) * G x = dot w A := by
  refine sum_of_injOn (base + 2 * ·) (fun x _ y _ h => by simpa using h) (fun x hx => by simp at hx ⊢; omega) (fun k _ hk => ?_) fun x hx => by rw [h2 x (mem_range.1 hx)]
  --> k : ℕ;  x✝ : k ∈ range (N + 1);  hk : k ∉ (fun x => base + 2 * x) '' ↑(range cnt)  ⊢ w k * A k = 0
  by_contra e
  --> e : ¬w k * A k = 0  ⊢ False
  have := h3 k (left_ne_zero_of_mul e) (right_ne_zero_of_mul e)
  --> this : base ≤ k ∧ k % 2 = base % 2 ∧ k < base + 2 * cnt
  exact hk ⟨(k - base) / 2, by simp; omega, by simp only; /-> ⊢ base + 2 * ((k - base) / 2) = k -/ omega⟩

section
variable (n m other : ℕ) (dg : ℕ → ℕ) (RT : ℕ → ℕ → ℝ) (t1 t2 t3 : ℕ)
def sY1 (e i j b c : ℕ) : ℝ := ∑ x ∈ range ((dg e + 2 - (i + j + b + c + b % 2)) / 2), pw t1 (b % 2 + 2 * x) * RT e (r5 i j (b % 2 + 2 * x) b c)
def sW1 (i j b c : ℕ) : ℝ := if 2 * t1 ≤ b ∧ 2 * t1 ≤ c then ∑ x ∈ range ((m + 2 - (i + j + b + c + 2 * t1 + b % 2)) / 2), cc t1 (2 * t1 + b % 2 + 2 * x) * new3T (mirror5 i j (2 * t1 + b % 2 + 2 * x) b c) else 0
def sY2 (e i j c : ℕ) : ℝ := ∑ x ∈ range ((dg e + 2 - (i + j + c + c % 2)) / 2), pw t2 (c % 2 + 2 * x) * sY1 dg RT t1 e (PI (r2 i j)) (PJ (r2 i j)) (QB (rq (c % 2 + 2 * x) c)) (QC (rq (c % 2 + 2 * x) c))
def sW2 (i j c : ℕ) : ℝ := if 2 * t2 ≤ c then ∑ x ∈ range ((m + 2 - (i + j + c + 2 * t1 + 2 * t2 + c % 2)) / 2),
  cc t2 (2 * t2 + c % 2 + 2 * x) * sW1 m t1 (PI (r2 i j)) (PJ (r2 i j)) (QB (rq (2 * t2 + c % 2 + 2 * x) c)) (QC (rq (2 * t2 + c % 2 + 2 * x) c)) else 0
def sY3 (e i j o : ℕ) : ℝ := if i + j ≤ m - 2 * (t1 + t2 + t3) then ∑ x ∈ range ((dg e + 2 - (i + j + o)) / 2), pw t3 (o + 2 * x) * sY2 dg RT t1 t2 e (PI (r2 i j)) (PJ (r2 i j)) (o + 2 * x) else 0
def sW3 (i j o : ℕ) : ℝ := ∑ x ∈ range ((m - 2 * (t1 + t2 + t3) + 2 - (i + j + o)) / 2), cc t3 (2 * t3 + o + 2 * x) * sW2 m t1 t2 (PI (r2 i j)) (PJ (r2 i j)) (2 * t3 + o + 2 * x)
def pm (s : ℕ) (A : ℕ → ℕ → ℕ → ℝ) (i j : ℕ) : ℝ := if s = 0 then A i j 0 + A i j 1 else A i j 0 - A i j 1
def sDir (p : Prop) [Decidable p] (w : ℕ → ℝ) (A : ℕ → ℕ → ℝ) (g l : ℕ) : ℝ :=
  pm g (fun _ _ o => if p then ∑ x ∈ range ((l + 2 - o) / 2), w (o + 2 * x) * A (l - (o + 2 * x)) (o + 2 * x) else 0) 0 0
def sProd (n' : ℕ) (A B : ℕ → ℝ) (l : ℕ) : ℝ := if other = 1 then ∑ x ∈ range (min l n + 1 - (l - n')), A (l - n' + x) * B (l - (l - n' + x))
  else 2 * (∑ x ∈ range ((l + 1) / 2 - (l - n')), A (l - n' + x) * B (l - (l - n' + x))) + if l % 2 = 0 then A (l / 2) * B (l / 2) else 0
def sLeaf (n0 n' top : ℕ) (A B W : ℕ → ℕ → ℝ) : ℝ := (∑ t ∈ range (top / 2 + 1), ∑ g ∈ range 2, ∑ l ∈ range (top + 1), if 2 * t ≤ l then
  sDir (2 * t ≤ l) (LG t l) W g l * sProd n other n' (fun k => sDir (k ≤ n0) (px t) A g k) (fun k => sDir (k ≤ n') (px t) B g k) l else 0) / 2
def sCub : ℝ := ∑ t1 ∈ range (N + 1), if 6 * t1 ≤ m then ∑ t2 ∈ range (N + 1), if t1 ≤ t2 ∧ 2 * t1 + 4 * t2 ≤ m then ∑ t3 ∈ range (N + 1), if t2 ≤ t3 ∧ 2 * (t1 + t2 + t3) ≤ m then
  mult t1 t2 t3 * (∑ s ∈ range 2, sLeaf n other (dg 0) (dg other) (m - 2 * (t1 + t2 + t3)) (pm s (sY3 m dg RT t1 t2 t3 0)) (pm s (sY3 m dg RT t1 t2 t3 other)) (pm s (sW3 m t1 t2 t3))) / 2 else 0 else 0 else 0
def sH1 (i j a b c : ℕ) : ℝ := ∑ x ∈ range (n + 1 - (i + j + a + b + c)), cheb 0 (i + x) i * RT 0 (r5 (i + x) j a b c)
def un5 (X : Arr) (x : ℕ) : ℝ := X (I5 x) (J5 x) (A5 x) (B5 x) (C5 x)
def sH2 (i j a b c : ℕ) : ℝ := if a % 2 = b % 2 ∧ b % 2 = c % 2 then ∑ x ∈ range (n + 1 - (i + j + a + b + c)), cheb 0 (j + x) j * un5 (sH1 n RT) (r5 i (j + x) a b c) else 0
def sH3 (i j a b c : ℕ) : ℝ := ∑ x ∈ range (n + 1 - (i + j + a + b + c)), cheb 1 (a + x) a * sH2 n RT i j (a + x) b c
def sH4 (i j a b c : ℕ) : ℝ := ∑ x ∈ range (n + 1 - (i + j + a + b + c)), cheb 1 (b + x) b * sH3 n RT i j a (b + x) c
def sH5 (i j a b c : ℕ) : ℝ := ∑ x ∈ range (n + 1 - (i + j + a + b + c)), cheb 1 (c + x) c * sH4 n RT i j a b (c + x)
def sCorner : ℝ := ∑ i ∈ range (N + 1), ∑ j ∈ range (N + 1), ∑ a ∈ range (n + 1 - (i + j)), ∑ b ∈ range (n + 1 - (i + j + a)), ∑ c ∈ range (n + 1 - (i + j + a + b)), |sH5 n RT i j a b c|
def arrOf (e : ℕ) : Arr := cut (dg e) fun i j a b c => RT e (r5 i j a b c)
end

lemma cc_ne {t k} (h : cc t k ≠ 0) : 2 * t ≤ k := (ite_ne_right_iff.1 h).1
def along (w : ℕ → ℝ) (A : ℕ → ℕ → ℝ) (l : ℕ) : ℝ := ∑ j ∈ range (l + 1), w j * A (l - j) j
lemma sDir_eq {p : Prop} [Decidable p] {w A A' g l} (hg : g < 2) (e : ∀ j ≤ l, A' (l - j) j = A (l - j) j) (z : ∀ j ≤ l, w j ≠ 0 → A (l - j) j ≠ 0 → p) : sDir p w A' g l = along (sg g w) A l := by
  have k : ∀ o < 2, (if p then ∑ x ∈ range ((l + 2 - o) / 2), w (o + 2 * x) * A' (l - (o + 2 * x)) (o + 2 * x) else 0) = ∑ j ∈ range (l + 1), if j % 2 = o then w j * A (l - j) j else 0 := fun o ho => by
    --> o : ℕ;  ho : o < 2
    --> ⊢ (if p then ∑ x ∈ range ((l + 2 - o) / 2), w (o + 2 * x) * A' (l - (o + 2 * x)) (o + 2 * x) else 0) = ∑ j ∈ range (l + 1), if j % 2 = o then w j * A (l - j) j else 0
    split_ifs with h
    --> h : p
    --> ⊢ ∑ x ∈ range ((l + 2 - o) / 2), w (o + 2 * x) * A' (l - (o + 2 * x)) (o + 2 * x) = ∑ j ∈ range (l + 1), if j % 2 = o then w j * A (l - j) j else 0
    · exact sum_of_injOn (o + 2 * ·) (fun x _ y _ h => by simpa using h) (fun x hx => by simp at hx ⊢; /-> x : ℕ;  hx : x < (l + 2 - o) / 2  ⊢ o + 2 * x ≤ l -/ omega)
        (fun k m n => if_neg fun q => n ⟨k / 2, by simp at m ⊢; omega, by simp only; omega⟩) fun x m => by simp at m; /-> x : ℕ;  m : x < (l + 2 - o) / 2  ⊢ … = if (o + 2 * x) % 2 = o then w (o + 2 * x) * A (l - (o + 2 * x)) (o + 2 * x) else 0 -/ rw [if_pos (by omega), e _ (by omega)]
    --> h : ¬p  ⊢ 0 = ∑ j ∈ range (l + 1), if j % 2 = o then w j * A (l - j) j else 0
    · exact (sum_eq_zero fun j m => by by_contra q; have q := (ite_ne_right_iff.1 q).2; exact h (z j (mem_range_succ_iff.1 m) (left_ne_zero_of_mul q) (right_ne_zero_of_mul q))).symm
  rw [sDir, pm, k 0 (by omega), k 1 (by omega), along, ← sum_add_distrib, ← sum_sub_distrib]
  --> ⊢ (if g = 0 then ∑ x ∈ range (l + 1), ((if x % 2 = 0 then w x * A (l - x) x else 0) + if x % 2 = 1 then w x * A (l - x) x else 0) else ∑ x ∈ range (l + 1), ((if x % 2 = 0 then w x * A (l - x) x else 0) - if x % 2 = 1 then w x * A (l - x) x else 0)) = ∑ j ∈ range (l + 1), sg g w j * A (l - j) j
  interval_cases g <;> simp only [if_true, one_ne_zero, if_false, sg] <;> congr! 1 with c <;> rcases Nat.mod_two_eq_zero_or_one c with p | p <;> simp [p, neg_one_pow_eq_pow_mod_two (n := c)]
lemma sProd_eq {n n' other l} {A B A' B' : ℕ → ℝ} (ho : other = 1 ∨ A = B) (hA : ∀ k ≤ l, A' k = A k) (hB : ∀ k ≤ l, B' k = B k) (sA : ∀ k, A k ≠ 0 → k ≤ n) (sB : ∀ k, B k ≠ 0 → k ≤ n') :
    sProd n other n' A' B' l = ∑ k ∈ range (l + 1), A k * B (l - k) := by
  have e : ∀ m ≤ l + 1, ∑ x ∈ range (m - (l - n')), A' (l - n' + x) * B' (l - (l - n' + x)) = ∑ k ∈ range m, A k * B (l - k) := fun m h =>
    sum_of_injOn (l - n' + ·) (fun x _ y _ h => by simpa using h) (fun x hx => by simp at hx ⊢; /-> m : ℕ;  h : m ≤ l + 1;  x : ℕ;  hx : x < m - (l - n')  ⊢ l - n' + x < m -/ omega)
      (fun k p q => by by_contra z; have := sB _ (right_ne_zero_of_mul z); exact q ⟨k - (l - n'), by simp at p ⊢; omega, by simp only; omega⟩) fun x p => by simp at p; /-> m : ℕ;  h : m ≤ l + 1;  x : ℕ;  p : x < m - (l - n')  ⊢ A' (l - n' + x) * B' (l - (l - n' + x)) = A (l - n' + x) * B (l - (l - n' + x)) -/ rw [hA _ (by omega), hB _ (by omega)]
  rw [sProd, e _ (by omega), e _ (by omega)]
  --> ⊢ (if other = 1 then ∑ k ∈ range (min l n + 1), A k * B (l - k) else 2 * ∑ k ∈ range ((l + 1) / 2), A k * B (l - k) + if l % 2 = 0 then A' (l / 2) * B' (l / 2) else 0) = …
  by_cases o : other = 1
  --> o : other = 1
  · rw [if_pos o]; /-> ⊢ ∑ k ∈ range (min l n + 1), A k * B (l - k) = ∑ k ∈ range (l + 1), A k * B (l - k) -/ exact sum_subset (range_subset_range.2 (by omega)) fun k p q => by by_contra z; have := sA _ (left_ne_zero_of_mul z); simp at p q; /-> k : ℕ;  z : ¬A k * B (l - k) = 0;  this : k ≤ n;  p : k ≤ l;  q : k ≤ l → n < k  ⊢ False -/ omega
  --> o : ¬other = 1
  obtain rfl := ho.resolve_left o
  --> ho : other = 1 ∨ A = A;  hB : ∀ k ≤ l, B' k = A k;  sB : ∀ (k : ℕ), A k ≠ 0 → k ≤ n'
  --> e : ∀ m ≤ l + 1, … = ∑ k ∈ range m, A k * A (l - k)
  --> ⊢ (if other = 1 then ∑ k ∈ range (min l n + 1), A k * A (l - k) else 2 * ∑ k ∈ range ((l + 1) / 2), A k * A (l - k) + …) = ∑ k ∈ range (l + 1), A k * A (l - k)
  rw [if_neg o, hA _ (by omega), hB _ (by omega)]
  --> ⊢ (… + if l % 2 = 0 then A (l / 2) * A (l / 2) else 0) = …
  conv_rhs => rw [show l + 1 = (l + 1) / 2 + (1 - l % 2) + (l + 1) / 2 by omega, sum_range_add, sum_range_add]; rhs; rw [← sum_range_reflect]
  --> ⊢ … = ∑ x ∈ range ((l + 1) / 2), A x * A (l - x) + ∑ x ∈ range (1 - l % 2), A ((l + 1) / 2 + x) * A (l - ((l + 1) / 2 + x)) + ∑ j ∈ range ((l + 1) / 2), A ((l + 1) / 2 + (1 - l % 2) + ((l + 1) / 2 - 1 - j)) * A (l - ((l + 1) / 2 + (1 - l % 2) + ((l + 1) / 2 - 1 - j)))
  rw [two_mul, add_right_comm]; congr 1
  --> ⊢ (∑ k ∈ range ((l + 1) / 2), A k * A (l - k) + if l % 2 = 0 then A (l / 2) * A (l / 2) else 0) = ∑ x ∈ range ((l + 1) / 2), A x * A (l - x) + ∑ x ∈ range (1 - l % 2), A ((l + 1) / 2 + x) * A (l - ((l + 1) / 2 + x))
  · rcases Nat.mod_two_eq_zero_or_one l with p | p <;> simp [p]; /-> p : l % 2 = 0  ⊢ A (l / 2) * A (l / 2) = A ((l + 1) / 2) * A (l - (l + 1) / 2) -/ congr 2 <;> omega
  --> ⊢ ∑ k ∈ range ((l + 1) / 2), A k * A (l - k) = ∑ j ∈ range ((l + 1) / 2), A ((l + 1) / 2 + (1 - l % 2) + ((l + 1) / 2 - 1 - j)) * A (l - ((l + 1) / 2 + (1 - l % 2) + ((l + 1) / 2 - 1 - j)))
  · exact sum_congr rfl fun k m => by simp at m; rw [mul_comm]; /-> k : ℕ;  m : k < (l + 1) / 2  ⊢ A (l - k) * A k = A ((l + 1) / 2 + (1 - l % 2) + ((l + 1) / 2 - 1 - k)) * A (l - ((l + 1) / 2 + (1 - l % 2) + ((l + 1) / 2 - 1 - k))) -/ congr 2 <;> omega
lemma LG_ne {t l j} (h : LG t l j ≠ 0) : 2 * t ≤ l := by
  obtain ⟨k, m, h⟩ := exists_ne_zero_of_sum_ne_zero (div_ne_zero_iff.1 h).1; have := cc_ne (left_ne_zero_of_mul h); simp at m; /-> k : ℕ;  h : cc t k * omd k j ≠ 0;  this : 2 * t ≤ k;  m : k ≤ l -/ omega
lemma LG_px (F : Facts) {top l j m} (h : j ≤ l ∧ m ≤ l ∧ l ≤ top ∧ top ≤ N) : ∑ t ∈ range (top / 2 + 1), ∑ g ∈ range 2, sg g (LG t l) j * sg g (px t) m = if j = m then 2 else 0 := by
  have f := fun k (hk : k ≤ N) m (hm : m ≤ N) => (fact% F 17) k (by omega) m (by omega)
  --> f : ∀ k ≤ N, ∀ m ≤ N, den k ≠ 0 ∧ |omd k m| ≤ huge ∧ |cc m k| ≤ huge ∧ |pw m k| ≤ huge ∧ (m ≤ k ∧ m % 2 = k % 2 ∨ om k m = 0 ∧ hh k m = 0) ∧ ∑ x ∈ range (N + 1), hh m x * om x k = ↑(if m = k then 1 else 0) ∧ (m % 2 ≠ k % 2 ∨ ∑ t ∈ range (N + 1), cc t k * pw t m = den k * hh m k)
  rw [sum_congr rfl (g := fun t => (1 + (-1) ^ (j + m)) * (LG t l j * px t m)) fun t _ => by simp only [sum_range_succ, sum_range_zero, sg]; ring, ← mul_sum]
  --> ⊢ (1 + (-1) ^ (j + m)) * ∑ i ∈ range (top / 2 + 1), LG i l j * px i m = if j = m then 2 else 0
  by_cases p : j % 2 = m % 2; swap; rw [Odd.neg_one_pow (Nat.odd_iff.2 (by omega)), if_neg (by omega)]; /-> p : ¬j % 2 = m % 2  ⊢ (1 + -1) * ∑ i ∈ range (top / 2 + 1), LG i l j * px i m = 0 -/ simp
  --> p : j % 2 = m % 2
  rw [Even.neg_one_pow (Nat.even_iff.2 (by omega)), sum_supp (n' := N + 1) (by omega) (fun _ _ => rfl) fun t z => by have := LG_ne (left_ne_zero_of_mul z); /-> t : ℕ;  z : LG t l j * px t m ≠ 0;  this : 2 * t ≤ l  ⊢ t < top / 2 + 1 -/ omega,
    show ∑ t ∈ range (N + 1), LG t l j * px t m = 8 ^ m / 8 ^ j * ∑ k ∈ range (l + 1), omd k j * ∑ t ∈ range (N + 1), cc t k * pw t m by simp only [LG, px, mul_sum, sum_div, sum_mul]; rw [sum_comm]; congr! 2; /-> a✝¹ : x✝¹ ∈ range (l + 1);  a✝ : x✝ ∈ range (N + 1)  ⊢ cc x✝ x✝¹ * omd x✝¹ j / 8 ^ j * (pw x✝ m * 8 ^ m) = 8 ^ m / 8 ^ j * (omd x✝¹ j * (cc x✝ x✝¹ * pw x✝ m)) -/ ring,
    sum_supp (n := l + 1) (n' := N + 1) (f := fun k => hh m k * om k j) (by omega), (f j (by omega) m (by omega)).2.2.2.2.2.1]
  --> ⊢ (1 + 1) * (8 ^ m / 8 ^ j * ↑(if m = j then 1 else 0)) = if j = m then 2 else 0
  · by_cases q : j = m <;> simp [q, Ne.symm, one_add_one_eq_two]
  --> ⊢ ∀ x < l + 1, omd x j * ∑ t ∈ range (N + 1), cc t x * pw t m = hh m x * om x j
  · intro k hk
    --> k : ℕ;  hk : k < l + 1  ⊢ omd k j * ∑ t ∈ range (N + 1), cc t k * pw t m = hh m k * om k j
    rcases (f k (by omega) j (by omega)).2.2.2.2.1 with q | q; swap; /-> q : om k j = 0 ∧ hh k j = 0 -/ simp [omd, q.1]
    --> q : j ≤ k ∧ j % 2 = k % 2
    obtain ⟨d, -, -, -, -, -, e⟩ := f k (by omega) m (by omega)
    --> d : den k ≠ 0;  e : m % 2 ≠ k % 2 ∨ ∑ t ∈ range (N + 1), cc t k * pw t m = den k * hh m k
    rw [e.resolve_left (by omega), omd]; /-> ⊢ om k j / den k * (den k * hh m k) = hh m k * om k j -/ field_simp
  --> ⊢ ∀ (x : ℕ), hh m x * om x j ≠ 0 → x < l + 1
  · have : ∀ m k, hh m k ≠ 0 → k ≤ m := fun m => by
      --> h : j ≤ l ∧ m✝ ≤ l ∧ l ≤ top ∧ top ≤ N;  p : j % 2 = m✝ % 2  ⊢ ∀ (k : ℕ), hh m k ≠ 0 → k ≤ m
      induction m using Nat.strong_induction_on with | _ m ih =>
      --> ih : ∀ m_1 < m, ∀ (k : ℕ), hh m_1 k ≠ 0 → k ≤ m_1
      intro k z; by_contra q
      --> k : ℕ;  z : hh m k ≠ 0;  q : ¬k ≤ m  ⊢ False
      have e : ∀ k, ¬m < 2 → m < k + 2 → hh (m - 2) k = 0 := fun k _ _ => by by_contra z; have := ih _ (by omega) _ z; /-> z✝ : hh m k✝ ≠ 0;  q : ¬k✝ ≤ m;  x✝¹ : ¬m < 2;  x✝ : m < k + 2;  z : ¬hh (m - 2) k = 0;  this : k ≤ m - 2 -/ omega
      rw [hh] at z; by_cases r : m < 2
      --> z : (if m < 2 then ↑(if m = k then 1 else 0) else (if 2 ≤ k then hh (m - 2) (k - 2) else 0) + node (k / 2) ^ 2 * hh (m - 2) k) ≠ 0
      --> r : m < 2
      · rw [if_pos r, if_neg (by omega)] at z; /-> z : ↑0 ≠ 0 -/ simp at z
      --> z : (if m < 2 then ↑(if m = k then 1 else 0) else (if 2 ≤ k then hh (m - 2) (k - 2) else 0) + node (k / 2) ^ 2 * hh (m - 2) k) ≠ 0
      --> r : ¬m < 2
      · rw [if_neg r, e _ r (by omega), e _ r (by omega)] at z; /-> z : (if 2 ≤ k then 0 else 0) + node (k / 2) ^ 2 * 0 ≠ 0 -/ simp at z
    intro k z; have := this _ _ (left_ne_zero_of_mul z); /-> k : ℕ;  z : hh m k * om k j ≠ 0;  this : k ≤ m  ⊢ k < l + 1 -/ omega
lemma leaf_eq (F : Facts) {n n' top other : ℕ} {A B W A' B' W' : ℕ → ℕ → ℝ} (ht : top ≤ N) (ho : other = 1 ∨ A = B) (hA : ∀ i j, i + j ≤ top → A' i j = A i j) (hB : ∀ i j, i + j ≤ top → B' i j = B i j)
    (hW : ∀ i j, i + j ≤ top → W' i j = W i j) (sA : ∀ i j, A i j ≠ 0 → i + j ≤ n) (sB : ∀ i j, B i j ≠ 0 → i + j ≤ n') (sW : ∀ i j, W i j ≠ 0 → i + j ≤ top) :
    sLeaf n other n n' top A' B' W' = hankel A B W := by
  have z : ∀ {A : ℕ → ℕ → ℝ} {n} w, (∀ i j, A i j ≠ 0 → i + j ≤ n) → ∀ k, along w A k ≠ 0 → k ≤ n := fun w s k h => by
    --> w : ℕ → ℝ;  s : ∀ (i j : ℕ), A✝ i j ≠ 0 → i + j ≤ n✝;  k : ℕ;  h : along w A✝ k ≠ 0  ⊢ k ≤ n✝
    obtain ⟨j, m, h⟩ := exists_ne_zero_of_sum_ne_zero h; have := s _ _ (right_ne_zero_of_mul h); /-> j : ℕ;  m : j ∈ range (k + 1);  h : w j * A✝ (k - j) j ≠ 0;  this : k - j + j ≤ n✝ -/ omega
  rw [sLeaf, ← sum_product', sum_comm, sum_div]
  --> ⊢ ∑ i ∈ range (top + 1), (∑ x ∈ range (top / 2 + 1) ×ˢ range 2, if 2 * x.1 ≤ i then sDir (2 * x.1 ≤ i) (LG x.1 i) W' x.2 i * sProd n other n' (fun k => sDir (k ≤ n) (px x.1) A' x.2 k) (fun k => sDir (k ≤ n') (px x.1) B' x.2 k) i else 0) / 2 = hankel A B W
  refine Eq.trans (b := ∑ l ∈ range (top + 1), ∑ k ∈ range (l + 1), ∑ j ∈ range (k + 1), ∑ h ∈ range (l - k + 1), A (k - j) j * (B (l - k - h) h * W (k - j + (l - k - h)) (j + h))) (sum_congr rfl fun l hl => ?_) ?_
  --> l : ℕ;  hl : l ∈ range (top + 1)
  --> ⊢ (∑ x ∈ range (top / 2 + 1) ×ˢ range 2, if 2 * x.1 ≤ l then sDir (2 * x.1 ≤ l) (LG x.1 l) W' x.2 l * sProd n other n' … … l else 0) / 2 = ∑ k ∈ range (l + 1), ∑ j ∈ range (k + 1), ∑ h ∈ range (l - k + 1), A (k - j) j * (B (l - k - h) h * W (k - j + (l - k - h)) (j + h))
  · replace hl := mem_range_succ_iff.1 hl
    --> hl : l ≤ top
    rw [sum_congr rfl (g := fun p => ∑ k ∈ range (l + 1), ∑ j ∈ range (k + 1), ∑ h ∈ range (l - k + 1), ∑ i ∈ range (l + 1), A (k - j) j * (B (l - k - h) h * W (l - i) i) * (sg p.2 (LG p.1 l) i * sg p.2 (px p.1) (j + h)))]
    --> ⊢ (∑ p ∈ range (top / 2 + 1) ×ˢ range 2, ∑ k ∈ range (l + 1), ∑ j ∈ range (k + 1), ∑ h ∈ range (l - k + 1), ∑ i ∈ range (l + 1), A (k - j) j * (B (l - k - h) h * W (l - i) i) * (sg p.2 (LG p.1 l) i * sg p.2 (px p.1) (j + h))) / 2 = …
    · simp only [sum_comm (s := range (top / 2 + 1) ×ˢ range 2), sum_div (range _)]; congr! 3 with k hk j hj h hh; simp at hk hj hh
      --> k j h : ℕ;  hk : k ≤ l;  hj : j ≤ k;  hh : h ≤ l - k
      --> ⊢ ∑ i ∈ range (l + 1), (∑ x ∈ range (top / 2 + 1) ×ˢ range 2, … * (sg x.2 (LG x.1 l) i * sg x.2 (px x.1) (j + h))) / 2 = …
      rw [sum_congr rfl fun i m => by rw [← mul_sum, sum_product, LG_px F (by simp at m; omega)], sum_eq_single_of_mem (j + h) (by simp; omega) fun i _ n => by simp [n], if_pos rfl,
        show l - (j + h) = k - j + (l - k - h) by omega]; /-> ⊢ … * 2 / 2 = A (k - j) j * (B (l - k - h) h * W (k - j + (l - k - h)) (j + h)) -/ ring
    --> ⊢ ∀ x ∈ range (top / 2 + 1) ×ˢ range 2, (if 2 * x.1 ≤ l then … else 0) = ∑ k ∈ range (l + 1), ∑ j ∈ range (k + 1), ∑ h ∈ range (l - k + 1), ∑ i ∈ range (l + 1), A (k - j) j * (B (l - k - h) h * W (l - i) i) * (sg x.2 (LG x.1 l) i * sg x.2 (px x.1) (j + h))
    rintro ⟨t, g⟩ m; have hg := mem_range.1 (mem_product.1 m).2
    --> t g : ℕ;  m : (t, g) ∈ range (top / 2 + 1) ×ˢ range 2;  hg : (t, g).2 < 2
    --> ⊢ (if 2 * (t, g).1 ≤ l then sDir (2 * (t, g).1 ≤ l) (LG (t, g).1 l) W' (t, g).2 l * sProd n other n' (fun k => sDir (k ≤ n) (px (t, g).1) A' (t, g).2 k) (fun k => sDir (k ≤ n') (px (t, g).1) B' (t, g).2 k) l else 0) = ∑ k ∈ range (l + 1), ∑ j ∈ range (k + 1), ∑ h ∈ range (l - k + 1), ∑ i ∈ range (l + 1), … * (sg (t, g).2 (LG (t, g).1 l) i * sg (t, g).2 (px (t, g).1) (j + h))
    rw [sDir_eq (A := W) hg (fun j _ => hW _ _ (by omega)) fun _ _ h _ => LG_ne h, sProd_eq (ho.imp id (congrArg (along (sg g (px t)))))
      (fun k _ => sDir_eq hg (fun j _ => hA _ _ (by omega)) fun _ _ _ h => by have := sA _ _ h; omega) (fun k _ => sDir_eq hg (fun j _ => hB _ _ (by omega)) fun _ _ _ h => by have := sB _ _ h; omega) (z _ sA) (z _ sB),
      ite_eq_left_iff.2 fun h => by rw [along, sum_eq_zero fun j _ => by by_contra q; exact h (LG_ne (right_ne_zero_of_mul (left_ne_zero_of_mul q))), zero_mul], mul_sum]
    --> ⊢ ∑ i ∈ range (l + 1), along (sg (t, g).2 fun x => LG (t, g).1 l x) W l * (along (sg g (px t)) A i * along (sg g (px t)) B (l - i)) = …
    refine sum_congr rfl fun k _ => ?_
    --> k : ℕ;  x✝ : k ∈ range (l + 1)  ⊢ … * (along (sg g (px t)) A k * along (sg g (px t)) B (l - k)) = …
    rw [along.eq_1 _ A, along.eq_1 _ B, sum_mul_sum]; simp only [mul_sum]; simp only [along, sum_mul, sg, px, pw, pow_add]; congr! 3; ring
  --> ⊢ ∑ l ∈ range (top + 1), ∑ k ∈ range (l + 1), ∑ j ∈ range (k + 1), ∑ h ∈ range (l - k + 1), A (k - j) j * (B (l - k - h) h * W (k - j + (l - k - h)) (j + h)) = hankel A B W
  simp only [hankel, mul_sum]; simp only [sum_sigma']
  refine sum_bij_ne_zero (fun p _ _ => ⟨p.2.1 - p.2.2.1, p.2.2.1, p.1 - p.2.1 - p.2.2.2, p.2.2.2⟩) ?_ ?_ ?_ fun _ _ _ => rfl
  · rintro ⟨l, k, j, h⟩ m -; simp at m ⊢; /-> l k j h : ℕ;  m : l ≤ top ∧ k ≤ l ∧ j ≤ k ∧ h ≤ l - k  ⊢ k ≤ N + j ∧ j ≤ N ∧ l ≤ N + h + k ∧ h ≤ N -/ omega
  · rintro ⟨l, k, j, h⟩ m - ⟨l', k', j', h'⟩ m' -; simp at m m' ⊢; /-> l k j h l' k' j' h' : ℕ;  m : l ≤ top ∧ k ≤ l ∧ j ≤ k ∧ h ≤ l - k;  m' : l' ≤ top ∧ k' ≤ l' ∧ j' ≤ k' ∧ h' ≤ l' - k'  ⊢ k - j = k' - j' → j = j' → l - k - h = l' - k' - h' → h = h' → l = l' ∧ k = k' ∧ j = j' ∧ h = h' -/ omega
  · rintro ⟨i, j, g, h⟩ - q; have := sW _ _ (right_ne_zero_of_mul (right_ne_zero_of_mul q))
    --> i j g h : ℕ
    --> q : A ⟨i, ⟨j, ⟨g, h⟩⟩⟩.fst ⟨i, ⟨j, ⟨g, h⟩⟩⟩.snd.fst * (B ⟨i, ⟨j, ⟨g, h⟩⟩⟩.snd.snd.fst ⟨i, ⟨j, ⟨g, h⟩⟩⟩.snd.snd.snd * W (⟨i, ⟨j, ⟨g, h⟩⟩⟩.fst + ⟨i, ⟨j, ⟨g, h⟩⟩⟩.snd.snd.fst) (⟨i, ⟨j, ⟨g, h⟩⟩⟩.snd.fst + ⟨i, ⟨j, ⟨g, h⟩⟩⟩.snd.snd.snd)) ≠ 0
    --> this : ⟨i, ⟨j, ⟨g, h⟩⟩⟩.fst + ⟨i, ⟨j, ⟨g, h⟩⟩⟩.snd.snd.fst + (⟨i, ⟨j, ⟨g, h⟩⟩⟩.snd.fst + ⟨i, ⟨j, ⟨g, h⟩⟩⟩.snd.snd.snd) ≤ top
    --> ⊢ (long)
    exact ⟨⟨g + h + (i + j), i + j, j, h⟩, by simp at this ⊢; omega, by simpa only [Nat.add_sub_cancel] using q, by simp⟩

lemma atNode_pm {n X} (h : Supp5 n X) (w : ℕ → ℕ → ℝ) {s} (hs : s < 2) (t1 t2 t3 i j) {A : ℕ → ℕ → ℕ → ℝ}
    (e : ∀ o < 2, A i j o = dot (w t3) fun c => if c % 2 = o then dot (w t2) fun b => dot (w t1) fun a => X i j a b c else 0) : pm s A i j = atNode w X s t1 t2 t3 i j := by
  rw [atNode, T3_congr (f' := w t1) (g' := w t2) (h' := sg s (w t3)) (A' := X i j)]
  --> ⊢ pm s A i j = T3 (w t1) (w t2) (sg s (w t3)) (X i j)
  · rw [pm, e 0 (by omega), e 1 (by omega), T3, dot, dot, dot, ← sum_add_distrib, ← sum_sub_distrib]
    interval_cases s <;> simp only [if_true, one_ne_zero, if_false, sg] <;> congr! 1 with c <;> rcases Nat.mod_two_eq_zero_or_one c with p | p <;> simp [p, neg_one_pow_eq_pow_mod_two (n := c)]
  --> ⊢ ∀ a ≤ N, ∀ b ≤ N, ∀ c ≤ N, sg s (w t1) a * sg s (w t2) b * sg s (w t3) c * X i j a b c = w t1 a * w t2 b * sg s (w t3) c * X i j a b c
  intro a _ b _ c _
  --> a : ℕ;  a✝² : a ≤ N;  b : ℕ;  a✝¹ : b ≤ N;  c : ℕ;  a✝ : c ≤ N
  by_cases p : X i j a b c = 0; /-> p : X i j a b c = 0 -/ simp [p]
  --> p : ¬X i j a b c = 0
  have : ((-1 : ℝ) ^ s) ^ a * ((-1) ^ s) ^ b = 1 := by rw [← pow_add, pow_right_comm, Even.neg_one_pow (Nat.even_iff.2 (by have := h p; omega)), one_pow]
  rw [sg, sg]; /-> ⊢ ((-1) ^ s) ^ a * w t1 a * (((-1) ^ s) ^ b * w t2 b) * sg s (w t3) c * X i j a b c = … -/ linear_combination w t1 a * w t2 b * sg s (w t3) c * X i j a b c * this

lemma cheb_ne {v m n} (h : cheb v m n ≠ 0) : n ≤ m := by rw [cheb] at h; by_contra! e; /-> h : (if m < n then 0 else if m = 0 then 1 else boxc v * cheb v (m - 1) n + boxh v / 2 * ((cheb v (m - 1) (n + 1) + if n = 0 then 0 else cheb v (m - 1) (n - 1)) + if n = 1 then cheb v (m - 1) 0 else 0)) ≠ 0;  e : m < n  ⊢ False -/ simp [e] at h
lemma cheb_pow (v : ℕ) (θ : ℝ) (m : ℕ) : ∀ B, m < B → ∑ n ∈ range B, Real.cos (n * θ) * cheb v m n = (boxc v + boxh v * Real.cos θ) ^ m := by
  induction m with
  --> ⊢ ∀ (B : ℕ), 0 < B → ∑ n ∈ range B, Real.cos (↑n * θ) * cheb v 0 n = (boxc v + boxh v * Real.cos θ) ^ 0
  | zero => intro B hB; rw [sum_eq_single_of_mem 0 (mem_range.2 hB) fun n _ h => by rw [cheb, if_pos (by omega), mul_zero], cheb]; /-> B : ℕ;  hB : 0 < B  ⊢ (Real.cos (↑0 * θ) * if 0 < 0 then 0 else if 0 = 0 then 1 else boxc v * cheb v (0 - 1) 0 + boxh v / 2 * ((cheb v (0 - 1) (0 + 1) + if 0 = 0 then 0 else cheb v (0 - 1) (0 - 1)) + if 0 = 1 then cheb v (0 - 1) 0 else 0)) = (boxc v + boxh v * Real.cos θ) ^ 0 -/ simp
  | succ m ih =>
    --> ih : ∀ (B : ℕ), m < B → ∑ n ∈ range B, Real.cos (↑n * θ) * cheb v m n = (boxc v + boxh v * Real.cos θ) ^ m
    --> ⊢ ∀ (B : ℕ), m + 1 < B → ∑ n ∈ range B, Real.cos (↑n * θ) * cheb v (m + 1) n = (boxc v + boxh v * Real.cos θ) ^ (m + 1)
    intro B hB
    --> B : ℕ;  hB : m + 1 < B
    have z : ∀ n, m < n → cheb v m n = 0 := fun n h => by by_contra e; have := cheb_ne e; /-> n : ℕ;  h : m < n;  e : ¬cheb v m n = 0;  this : n ≤ m  ⊢ False -/ omega
    have r : ∀ n, cheb v (m + 1) n = boxc v * cheb v m n + boxh v / 2 * (cheb v m (n + 1) + (if n = 0 then 0 else cheb v m (n - 1)) + if n = 1 then cheb v m 0 else 0) := fun n => by
      --> n : ℕ
      --> ⊢ cheb v (m + 1) n = boxc v * cheb v m n + boxh v / 2 * ((cheb v m (n + 1) + if n = 0 then 0 else cheb v m (n - 1)) + if n = 1 then cheb v m 0 else 0)
      rw [cheb]; by_cases h : m + 1 < n
      --> h : m + 1 < n
      --> ⊢ (if m + 1 < n then 0 else if m + 1 = 0 then 1 else boxc v * cheb v (m + 1 - 1) n + boxh v / 2 * ((cheb v (m + 1 - 1) (n + 1) + if n = 0 then 0 else cheb v (m + 1 - 1) (n - 1)) + if n = 1 then cheb v (m + 1 - 1) 0 else 0)) = …
      · rw [if_pos h, z n (by omega), z (n + 1) (by omega), z (n - 1) (by omega), if_neg (show n ≠ 1 by omega)]; /-> ⊢ 0 = boxc v * 0 + boxh v / 2 * ((0 + if n = 0 then 0 else 0) + 0) -/ simp
      --> h : ¬m + 1 < n
      --> ⊢ (if m + 1 < n then 0 else if m + 1 = 0 then 1 else boxc v * cheb v (m + 1 - 1) n + boxh v / 2 * ((cheb v (m + 1 - 1) (n + 1) + if n = 0 then 0 else cheb v (m + 1 - 1) (n - 1)) + if n = 1 then cheb v (m + 1 - 1) 0 else 0)) = …
      · rw [if_neg h, if_neg (by omega)]; /-> ⊢ boxc v * cheb v (m + 1 - 1) n + boxh v / 2 * ((cheb v (m + 1 - 1) (n + 1) + if n = 0 then 0 else cheb v (m + 1 - 1) (n - 1)) + if n = 1 then cheb v (m + 1 - 1) 0 else 0) = boxc v * cheb v m n + boxh v / 2 * ((cheb v m (n + 1) + if n = 0 then 0 else cheb v m (n - 1)) + if n = 1 then cheb v m 0 else 0) -/ rfl
    have k : ∀ K, ∑ n ∈ range (K + 2), Real.cos (n * θ) * cheb v (m + 1) n = (∑ n ∈ range (K + 2), Real.cos (n * θ) * cheb v m n) * (boxc v + boxh v * Real.cos θ)
        + boxh v / 2 * (Real.cos ((K + 1 : ℕ) * θ) * cheb v m (K + 2) - Real.cos ((K + 2 : ℕ) * θ) * cheb v m (K + 1)) := fun K => by
      --> K : ℕ
      --> ⊢ ∑ n ∈ range (K + 2), … = (∑ n ∈ range (K + 2), Real.cos (↑n * θ) * cheb v m n) * (boxc v + boxh v * Real.cos θ) + boxh v / 2 * (Real.cos (↑(K + 1) * θ) * cheb v m (K + 2) - Real.cos (↑(K + 2) * θ) * cheb v m (K + 1))
      induction K with
      --> ⊢ ∑ n ∈ range (0 + 2), … = (∑ n ∈ range (0 + 2), Real.cos (↑n * θ) * cheb v m n) * (boxc v + boxh v * Real.cos θ) + boxh v / 2 * (Real.cos (↑(0 + 1) * θ) * cheb v m (0 + 2) - Real.cos (↑(0 + 2) * θ) * cheb v m (0 + 1))
      | zero => simp [sum_range_succ, r, Real.cos_two_mul]; /-> ⊢ boxc v * cheb v m 0 + boxh v / 2 * cheb v m 1 + Real.cos θ * (boxc v * cheb v m 1 + boxh v / 2 * (cheb v m 2 + cheb v m 0 + cheb v m 0)) = (cheb v m 0 + Real.cos θ * cheb v m 1) * (boxc v + boxh v * Real.cos θ) + boxh v / 2 * (Real.cos θ * cheb v m 2 - (2 * Real.cos θ ^ 2 - 1) * cheb v m 1) -/ ring
      | succ K e =>
        --> e : ∑ n ∈ range (K + 2), Real.cos (↑n * θ) * cheb v (m + 1) n = (∑ n ∈ range (K + 2), Real.cos (↑n * θ) * cheb v m n) * (boxc v + boxh v * Real.cos θ) + boxh v / 2 * (Real.cos (↑(K + 1) * θ) * cheb v m (K + 2) - Real.cos (↑(K + 2) * θ) * cheb v m (K + 1))
        --> ⊢ ∑ n ∈ range (K + 1 + 2), … = (∑ n ∈ range (K + 1 + 2), Real.cos (↑n * θ) * cheb v m n) * (boxc v + boxh v * Real.cos θ) + boxh v / 2 * (Real.cos (↑(K + 1 + 1) * θ) * cheb v m (K + 1 + 2) - Real.cos (↑(K + 1 + 2) * θ) * cheb v m (K + 1 + 1))
        rw [sum_range_succ, e, sum_range_succ _ (K + 2), r, show ((K + 1 + 2 : ℕ) : ℝ) * θ = (K + 2 : ℕ) * θ + θ by push_cast; ring, show ((K + 1 : ℕ) : ℝ) * θ = (K + 2 : ℕ) * θ - θ by push_cast; /-> ⊢ (↑K + 1) * θ = (↑K + 2) * θ - θ -/ ring,
          Real.cos_add, Real.cos_sub, if_neg (by omega), if_neg (by omega), show K + 2 - 1 = K + 1 from rfl]; ring
    obtain ⟨K, rfl⟩ : ∃ K, B = K + 2 := ⟨B - 2, by omega⟩
    --> ⊢ ∑ n ∈ range (K + 2), Real.cos (↑n * θ) * cheb v (m + 1) n = (boxc v + boxh v * Real.cos θ) ^ (m + 1)
    rw [k, ih _ (by omega), z _ (by omega), z _ (by omega)]; /-> ⊢ (boxc v + boxh v * Real.cos θ) ^ m * (boxc v + boxh v * Real.cos θ) + boxh v / 2 * (Real.cos (↑(K + 1) * θ) * 0 - Real.cos (↑(K + 2) * θ) * 0) = … -/ ring
lemma cheb_dot {v} {x : ℝ} (h0 : 0 < boxh v) (h : |x - boxc v| ≤ boxh v) : ∃ T : ℕ → ℝ, (∀ n, |T n| ≤ 1) ∧ ∀ A : ℕ → ℝ, dot (x ^ ·) A = dot T fun n => dot (cheb v · n) A := by
  have b := abs_le.1 (show |(x - boxc v) / boxh v| ≤ 1 by rwa [abs_div, abs_of_pos h0, div_le_one h0])
  --> b : -1 ≤ (x - boxc v) / boxh v ∧ (x - boxc v) / boxh v ≤ 1
  refine ⟨fun n => Real.cos (n * Real.arccos ((x - boxc v) / boxh v)), fun _ => Real.abs_cos_le_one _, fun A => ?_⟩
  --> A : ℕ → ℝ
  --> ⊢ dot (fun x_1 => x ^ x_1) A = dot (fun n => Real.cos (↑n * Real.arccos ((x - boxc v) / boxh v))) …
  simp only [dot, mul_sum]; rw [sum_comm]; refine sum_congr rfl fun m hm => ?_
  --> m : ℕ;  hm : m ∈ range (N + 1)
  --> ⊢ x ^ m * A m = ∑ x_1 ∈ range (N + 1), Real.cos (↑x_1 * Real.arccos ((x - boxc v) / boxh v)) * (cheb v m x_1 * A m)
  simp only [← mul_assoc, ← sum_mul]; rw [cheb_pow _ _ _ _ (mem_range.1 hm), Real.cos_arccos b.1 b.2]; congr 2; field_simp; /-> ⊢ x = boxc v + (x - boxc v) -/ ring
lemma cheb_stage {v i cnt} {A G : ℕ → ℝ} (h1 : i + cnt ≤ N + 1 ∨ cnt = 0) (h2 : ∀ x < cnt, G x = A (i + x)) (h3 : ∀ k, i ≤ k → A k ≠ 0 → k < i + cnt) :
    ∑ x ∈ range cnt, cheb v (i + x) i * G x = dot (cheb v · i) A := by
  refine sum_of_injOn (i + ·) (fun x _ y _ h => by simpa using h) (fun x hx => by simp at hx ⊢; omega) (fun k _ hk => ?_) fun x hx => by rw [h2 x (mem_range.1 hx)]
  --> k : ℕ;  x✝ : k ∈ range (N + 1);  hk : k ∉ (fun x => i + x) '' ↑(range cnt)
  --> ⊢ (fun x => cheb v x i) k * A k = 0
  by_contra e
  --> e : ¬(fun x => cheb v x i) k * A k = 0  ⊢ False
  have p := cheb_ne (left_ne_zero_of_mul e); have := h3 k p (right_ne_zero_of_mul e)
  --> p : i ≤ k;  this : k < i + cnt
  exact hk ⟨k - i, by simp; omega, by simp only; /-> ⊢ i + (k - i) = k -/ omega⟩
lemma range_ne {n} {f : ℕ → ℝ} (h : ∑ x ∈ range n, f x ≠ 0) : 0 < n := by rcases n with _ | n <;> simp at h ⊢

variable (F : Facts)
include F
lemma un5_r5 (X : Arr) {i j a b c} (h : i + j + a + b + c ≤ N ∧ a % 2 = b % 2 ∧ b % 2 = c % 2) : un5 X (r5 i j a b c) = X i j a b c := by
  obtain ⟨e1, e2, e3, e4, e5, -⟩ := (((fact% F 14) a (by omega) b (by omega) c (by omega)).neg_resolve_left h.2 j (by omega)).2.2.2.2 i (by omega)
  --> e1 : I5 (r5 i j a b c) = i;  e2 : J5 (r5 i j a b c) = j;  e3 : A5 (r5 i j a b c) = a
  --> e4 : B5 (r5 i j a b c) = b;  e5 : C5 (r5 i j a b c) = c
  rw [un5, e1, e2, e3, e4, e5]
lemma PI_r2 {i j} (h : i + j ≤ N) : PI (r2 i j) = i := ((fact% F 12) i (by omega) j (by omega)).1
lemma PJ_r2 {i j} (h : i + j ≤ N) : PJ (r2 i j) = j := ((fact% F 12) i (by omega) j (by omega)).2
lemma QB_rq {i j} (h : i + j ≤ N ∧ i % 2 = j % 2) : QB (rq i j) = i := (((fact% F 13) i (by omega) j (by omega)).neg_resolve_left h.2).1
lemma QC_rq {i j} (h : i + j ≤ N ∧ i % 2 = j % 2) : QC (rq i j) = j := (((fact% F 13) i (by omega) j (by omega)).neg_resolve_left h.2).2
lemma new3_eq {i j a b c} (h : i + j + a + b + c ≤ N ∧ a % 2 = b % 2 ∧ b % 2 = c % 2) : new3T (mirror5 i j a b c) = newton Jn i j a b c := by
  wlog o : j ≤ i generalizing i j a b
  --> this : ∀ {i j a b : ℕ}, i + j + a + b + c ≤ N ∧ a % 2 = b % 2 ∧ b % 2 = c % 2 → j ≤ i → new3T (mirror5 i j a b c) = newton Jn i j a b c
  --> o : ¬j ≤ i
  · rw [show mirror5 i j a b c = mirror5 j i b a c by rw [mirror5, mirror5, if_neg o, if_pos (by omega)], this (by omega) (by omega), newton, T3_swap1]
    --> ⊢ (T3 (omd a) (omd b) (omd c) fun b a c => Jn j i a b c) = newton Jn i j a b c
    refine T3_congr fun x _ y _ z _ => ?_
    --> x : ℕ;  x✝² : x ≤ N;  y : ℕ;  x✝¹ : y ≤ N;  z : ℕ;  x✝ : z ≤ N
    --> ⊢ omd a x * omd b y * omd c z * Jn j i y x z = omd a x * omd b y * omd c z * Jn i j x y z
    rw [Jn, Jn, mirror, mirror, if_neg (by omega), if_pos (by omega), show j + i + y + x + z = i + j + x + y + z by omega, fac5, fac5]; /-> ⊢ omd a x * omd b y * omd c z * (fac j * fac i * fac y * fac x * fac z / fac (i + j + x + y + z + 2) * G100 (i + j + x + y + z) (r4 i y x z)) = omd a x * omd b y * omd c z * (fac i * fac j * fac x * fac y * fac z / fac (i + j + x + y + z + 2) * G100 (i + j + x + y + z) (r4 i y x z)) -/ ring
  --> o : j ≤ i
  have U : ∀ (X : Arr) {a b c}, i + j + a + b + c ≤ N ∧ a % 2 = b % 2 ∧ b % 2 = c % 2 → un5 (fun i j a b c => if j ≤ i then X i j a b c else 0) (r5 i j a b c) = X i j a b c :=
    fun X _ _ _ h => (un5_r5 F _ h).trans (if_pos o)
  rw [mirror5, if_pos o]
  --> ⊢ new3T (r5 i j a b c) = newton Jn i j a b c
  have P : ∀ {k} {G A : ℕ → ℝ}, k ≤ N → (∀ x < k / 2 + 1, G x = A (k % 2 + 2 * x)) → ∑ x ∈ range (k / 2 + 1), omd k (k % 2 + 2 * x) * G x = dot (omd k) A := fun {k G A} hk e => by
    --> k : ℕ;  G A : ℕ → ℝ;  hk : k ≤ N;  e : ∀ x < k / 2 + 1, G x = A (k % 2 + 2 * x)
    --> ⊢ ∑ x ∈ range (k / 2 + 1), omd k (k % 2 + 2 * x) * G x = dot (omd k) A
    rw [dot_congr (f' := omd k) (g' := fun x => if x ≤ N then A x else 0) fun x hx => by rw [if_pos hx]]
    --> ⊢ ∑ x ∈ range (k / 2 + 1), omd k (k % 2 + 2 * x) * G x = dot (omd k) fun x => if x ≤ N then A x else 0
    refine prog (by omega) (fun x hx => by rw [if_pos (by omega), e x hx]) fun x p q => ?_
    --> x : ℕ;  p : omd k x ≠ 0;  q : (if x ≤ N then A x else 0) ≠ 0
    --> ⊢ k % 2 ≤ x ∧ x % 2 = k % 2 % 2 ∧ x < k % 2 + 2 * (k / 2 + 1)
    have := ((fact% F 17) k (by omega) x (by have := (ite_ne_right_iff.1 q).1; omega)).2.2.2.2.1.resolve_right fun z => p (by simp [omd, z.1])
    --> this : x ≤ k ∧ x % 2 = k % 2
    omega
  refine (U new3 h).trans (P (by omega) fun z hz => (U new2 (by omega)).trans (P (by omega) fun y hy => (U new1 (by omega)).trans ?_))
  --> z : ℕ;  hz : z < c / 2 + 1;  y : ℕ;  hy : y < b / 2 + 1
  --> ⊢ new1 i j a (b % 2 + 2 * y) (c % 2 + 2 * z) = dot (omd a) fun a => Jn i j a (b % 2 + 2 * y) (c % 2 + 2 * z)
  rw [← P (k := a) (by omega) fun _ _ => rfl, new1, sum_mul]; congr! 1
  --> a✝ : x✝ ∈ range (a / 2 + 1)
  --> ⊢ omf a (a % 2 + 2 * x✝) (i + j + (a % 2 + 2 * x✝) + (b % 2 + 2 * y) + (c % 2 + 2 * z)) * G100 (i + j + (a % 2 + 2 * x✝) + (b % 2 + 2 * y) + (c % 2 + 2 * z)) (mirror i j (a % 2 + 2 * x✝) (b % 2 + 2 * y) (c % 2 + 2 * z)) * (fac i * fac j * fac (b % 2 + 2 * y) * fac (c % 2 + 2 * z)) = omd a (a % 2 + 2 * x✝) * Jn i j (a % 2 + 2 * x✝) (b % 2 + 2 * y) (c % 2 + 2 * z)
  simp only [omf, facs, Jn, fac5]; /-> ⊢ omd a (a % 2 + 2 * x✝) * (fac (a % 2 + 2 * x✝) / fac (… + (c % 2 + 2 * z) + 2)) * … * … = omd a (a % 2 + 2 * x✝) * (fac i * fac j * fac (a % 2 + 2 * x✝) * fac (b % 2 + 2 * y) * fac (c % 2 + 2 * z) / fac (i + j + (a % 2 + 2 * x✝) + (b % 2 + 2 * y) + (c % 2 + 2 * z) + 2) * G100 (i + j + (a % 2 + 2 * x✝) + (b % 2 + 2 * y) + (c % 2 + 2 * z)) (mirror i j (a % 2 + 2 * x✝) (b % 2 + 2 * y) (c % 2 + 2 * z))) -/ ring

theorem sCub_eq {n m other} {dg : ℕ → ℕ} (RT) (hm : m ≤ N) (hd : ∀ e, dg e ≤ N) (h0 : dg 0 = n) (ho : other ≤ 1) :
    sCub n m other dg RT = cub m (arrOf dg RT 0) (arrOf dg RT other) Jn := by
  have zY : ∀ {e s t1 t2 t3} i j, atNode pw (arrOf dg RT e) s t1 t2 t3 i j ≠ 0 → i + j ≤ dg e := fun i j h => by
    --> i j : ℕ;  h : atNode pw (arrOf dg RT e✝) s✝ t1✝ t2✝ t3✝ i j ≠ 0  ⊢ i + j ≤ dg e✝
    obtain ⟨a, b, c, -, -, -, h⟩ := T3_ne h; have := cut_supp _ _ h; /-> a b c : ℕ;  h : arrOf dg RT e✝ i j a b c ≠ 0;  this : i + j + a + b + c ≤ dg e✝ ∧ a % 2 = b % 2 ∧ b % 2 = c % 2 -/ omega
  have zW : ∀ {s t1 t2 t3 i j}, atNode cc (cut m (newton Jn)) s t1 t2 t3 i j ≠ 0 → i + j + 2 * (t1 + t2 + t3) ≤ m := fun h => by
    --> h : atNode cc (cut m (newton Jn)) s✝ t1✝ t2✝ t3✝ i✝ j✝ ≠ 0  ⊢ i✝ + j✝ + 2 * (t1✝ + t2✝ + t3✝) ≤ m
    obtain ⟨a, b, c, p, q, r, h⟩ := T3_ne h; have := cut_supp _ _ h; have := cc_ne (right_ne_zero_of_mul p); have := cc_ne (right_ne_zero_of_mul q); have := cc_ne (right_ne_zero_of_mul r); /-> a b c : ℕ;  p : sg s✝ (cc t1✝) a ≠ 0;  q : sg s✝ (cc t2✝) b ≠ 0;  r : sg s✝ (cc t3✝) c ≠ 0;  h : cut m (newton Jn) i✝ j✝ a b c ≠ 0;  this✝² : i✝ + j✝ + a + b + c ≤ m ∧ a % 2 = b % 2 ∧ b % 2 = c % 2;  this✝¹ : 2 * t1✝ ≤ a;  this✝ : 2 * t2✝ ≤ b;  this : 2 * t3✝ ≤ c -/ omega
  have eY : ∀ {e s t1 t2 t3}, s < 2 → ∀ i j, i + j ≤ m - 2 * (t1 + t2 + t3) → pm s (sY3 m dg RT t1 t2 t3 e) i j = atNode pw (arrOf dg RT e) s t1 t2 t3 i j := by
    intro e s t1 t2 t3 hs i j h
    --> e s t1 t2 t3 : ℕ;  hs : s < 2;  i j : ℕ;  h : i + j ≤ m - 2 * (t1 + t2 + t3)
    have := hd e
    --> this : dg e ≤ N
    refine atNode_pm (cut_supp _ _) _ hs _ _ _ _ _ fun o ho => ?_
    --> o : ℕ;  ho : o < 2
    --> ⊢ sY3 m dg RT t1 t2 t3 e i j o = dot (pw t3) fun c => if c % 2 = o then dot (pw t2) fun b => dot (pw t1) fun a => cut (dg e) (fun i j a b c => RT e (r5 i j a b c)) i j a b c else 0
    rw [sY3, if_pos h, PI_r2 F (by omega), PJ_r2 F (by omega)]
    --> ⊢ ∑ x ∈ range ((dg e + 2 - (i + j + o)) / 2), pw t3 (o + 2 * x) * sY2 dg RT t1 t2 e i j (o + 2 * x) = …
    refine prog (by omega) (fun z hz => ?_) fun c _ p => ?_
    --> z : ℕ;  hz : z < (dg e + 2 - (i + j + o)) / 2
    --> ⊢ sY2 dg RT t1 t2 e i j (o + 2 * z) = if (o + 2 * z) % 2 = o then dot (pw t2) fun b => dot (pw t1) fun a => cut (dg e) … i j a b (o + 2 * z) else 0
    · rw [if_pos (by omega), sY2, PI_r2 F (by omega), PJ_r2 F (by omega)]; generalize o + 2 * z = c
      --> c : ℕ
      --> ⊢ ∑ x ∈ range ((dg e + 2 - (i + j + c + c % 2)) / 2), pw t2 (c % 2 + 2 * x) * sY1 dg RT t1 e i j (QB (rq (c % 2 + 2 * x) c)) (QC (rq (c % 2 + 2 * x) c)) = dot (pw t2) fun b => dot (pw t1) fun a => cut (dg e) … i j a b c
      refine prog (by omega) (fun y hy => ?_) fun b _ p => by obtain ⟨a, -, p⟩ := dot_ne p; have := cut_supp _ _ p; /-> b : ℕ;  x✝ : pw t2 b ≠ 0;  p✝ : (dot (pw t1) fun a => cut (dg e) (fun i j a b c => RT e (r5 i j a b c)) i j a b c) ≠ 0;  a : ℕ;  p : cut (dg e) (fun i j a b c => RT e (r5 i j a b c)) i j a b c ≠ 0;  this : i + j + a + b + c ≤ dg e ∧ a % 2 = b % 2 ∧ b % 2 = c % 2  ⊢ c % 2 ≤ b ∧ b % 2 = c % 2 % 2 ∧ b < c % 2 + 2 * ((dg e + 2 - (i + j + c + c % 2)) / 2) -/ omega
      --> y : ℕ;  hy : y < (dg e + 2 - (i + j + c + c % 2)) / 2
      --> ⊢ sY1 dg RT t1 e i j (QB (rq (c % 2 + 2 * y) c)) (QC (rq (c % 2 + 2 * y) c)) = dot (pw t1) fun a => cut (dg e) … i j a (c % 2 + 2 * y) c
      rw [QB_rq F (by omega), QC_rq F (by omega)]
      --> ⊢ sY1 dg RT t1 e i j (c % 2 + 2 * y) c = …
      exact prog (by omega) (fun x hx => (if_pos (by omega)).symm) fun a _ p => by have := cut_supp _ _ p; /-> a : ℕ;  x✝ : pw t1 a ≠ 0;  p : cut (dg e) (fun i j a b c => RT e (r5 i j a b c)) i j a (c % 2 + 2 * y) c ≠ 0;  this : i + j + a + (c % 2 + 2 * y) + c ≤ dg e ∧ a % 2 = (c % 2 + 2 * y) % 2 ∧ (c % 2 + 2 * y) % 2 = c % 2  ⊢ (c % 2 + 2 * y) % 2 ≤ a ∧ a % 2 = (c % 2 + 2 * y) % 2 % 2 ∧ a < (c % 2 + 2 * y) % 2 + 2 * ((dg e + 2 - (i + j + (c % 2 + 2 * y) + c + (c % 2 + 2 * y) % 2)) / 2) -/ omega
    --> c : ℕ;  x✝ : pw t3 c ≠ 0
    --> p : (if c % 2 = o then dot (pw t2) fun b => dot (pw t1) fun a => cut (dg e) (fun i j a b c => RT e (r5 i j a b c)) i j a b c else 0) ≠ 0
    --> ⊢ o ≤ c ∧ c % 2 = o % 2 ∧ c < o + 2 * ((dg e + 2 - (i + j + o)) / 2)
    · obtain ⟨_, p⟩ := ite_ne_right_iff.1 p; obtain ⟨b, -, p⟩ := dot_ne p; obtain ⟨a, -, p⟩ := dot_ne p; have := cut_supp _ _ p; /-> left✝ : c % 2 = o;  p✝¹ : (dot (pw t2) fun b => dot (pw t1) fun a => cut (dg e) (fun i j a b c => RT e (r5 i j a b c)) i j a b c) ≠ 0;  b : ℕ;  p✝ : (dot (pw t1) fun a => cut (dg e) (fun i j a b c => RT e (r5 i j a b c)) i j a b c) ≠ 0;  a : ℕ;  p : cut (dg e) (fun i j a b c => RT e (r5 i j a b c)) i j a b c ≠ 0;  this : i + j + a + b + c ≤ dg e ∧ a % 2 = b % 2 ∧ b % 2 = c % 2 -/ omega
  have eW : ∀ {s t1 t2 t3}, s < 2 → t1 ≤ t2 ∧ t2 ≤ t3 ∧ 2 * (t1 + t2 + t3) ≤ m → ∀ i j, i + j ≤ m - 2 * (t1 + t2 + t3) → pm s (sW3 m t1 t2 t3) i j = atNode cc (cut m (newton Jn)) s t1 t2 t3 i j := by
    intro s t1 t2 t3 hs ht i j h
    --> s t1 t2 t3 : ℕ;  hs : s < 2;  ht : t1 ≤ t2 ∧ t2 ≤ t3 ∧ 2 * (t1 + t2 + t3) ≤ m;  i j : ℕ
    --> h : i + j ≤ m - 2 * (t1 + t2 + t3)
    refine atNode_pm (cut_supp _ _) _ hs _ _ _ _ _ fun o ho => ?_
    --> o : ℕ;  ho : o < 2
    --> ⊢ sW3 m t1 t2 t3 i j o = dot (cc t3) fun c => if c % 2 = o then dot (cc t2) fun b => dot (cc t1) fun a => cut m (newton Jn) i j a b c else 0
    rw [sW3, PI_r2 F (by omega), PJ_r2 F (by omega)]
    --> ⊢ ∑ x ∈ range ((m - 2 * (t1 + t2 + t3) + 2 - (i + j + o)) / 2), cc t3 (2 * t3 + o + 2 * x) * sW2 m t1 t2 i j (2 * t3 + o + 2 * x) = …
    refine prog (by omega) (fun z hz => ?_) fun c r p => ?_
    --> z : ℕ;  hz : z < (m - 2 * (t1 + t2 + t3) + 2 - (i + j + o)) / 2
    --> ⊢ sW2 m t1 t2 i j (2 * t3 + o + 2 * z) = if (2 * t3 + o + 2 * z) % 2 = o then dot (cc t2) fun b => dot (cc t1) fun a => cut m (newton Jn) i j a b (2 * t3 + o + 2 * z) else 0
    · rw [if_pos (by omega), sW2, if_pos (by omega), PI_r2 F (by omega), PJ_r2 F (by omega)]
      --> ⊢ ∑ x ∈ range ((m + 2 - (i + j + (2 * t3 + o + 2 * z) + 2 * t1 + 2 * t2 + (2 * t3 + o + 2 * z) % 2)) / 2), cc t2 (2 * t2 + (2 * t3 + o + 2 * z) % 2 + 2 * x) * sW1 m t1 i j (QB (rq (2 * t2 + (2 * t3 + o + 2 * z) % 2 + 2 * x) (2 * t3 + o + 2 * z))) (QC (rq (2 * t2 + (2 * t3 + o + 2 * z) % 2 + 2 * x) (2 * t3 + o + 2 * z))) = …
      have : 2 * t1 ≤ 2 * t3 + o + 2 * z := by omega
      generalize 2 * t3 + o + 2 * z = c at this ⊢; clear hz h
      --> c : ℕ;  this : 2 * t1 ≤ c
      --> ⊢ ∑ x ∈ range ((m + 2 - (i + j + c + 2 * t1 + 2 * t2 + c % 2)) / 2), cc t2 (2 * t2 + c % 2 + 2 * x) * sW1 m t1 i j (QB (rq (2 * t2 + c % 2 + 2 * x) c)) (QC (rq (2 * t2 + c % 2 + 2 * x) c)) = dot (cc t2) fun b => dot (cc t1) fun a => cut m (newton Jn) i j a b c
      refine prog (by omega) (fun y hy => ?_) fun b r p => by obtain ⟨a, q, p⟩ := dot_ne p; have := cut_supp _ _ p; have := cc_ne q; have := cc_ne r; /-> b : ℕ;  r : cc t2 b ≠ 0;  p✝ : (dot (cc t1) fun a => cut m (newton Jn) i j a b c) ≠ 0;  a : ℕ;  q : cc t1 a ≠ 0;  p : cut m (newton Jn) i j a b c ≠ 0;  this✝¹ : i + j + a + b + c ≤ m ∧ a % 2 = b % 2 ∧ b % 2 = c % 2;  this✝ : 2 * t1 ≤ a;  this : 2 * t2 ≤ b  ⊢ 2 * t2 + c % 2 ≤ b ∧ b % 2 = (2 * t2 + c % 2) % 2 ∧ b < 2 * t2 + c % 2 + 2 * … -/ omega
      --> y : ℕ;  hy : y < (m + 2 - (i + j + c + 2 * t1 + 2 * t2 + c % 2)) / 2
      --> ⊢ sW1 m t1 i j (QB (rq (2 * t2 + c % 2 + 2 * y) c)) (QC (rq (2 * t2 + c % 2 + 2 * y) c)) = dot (cc t1) fun a => cut m (newton Jn) i j a (2 * t2 + c % 2 + 2 * y) c
      rw [QB_rq F (by omega), QC_rq F (by omega), sW1, if_pos (by omega)]
      --> ⊢ ∑ x ∈ range ((m + 2 - (i + j + (2 * t2 + c % 2 + 2 * y) + c + 2 * t1 + (2 * t2 + c % 2 + 2 * y) % 2)) / 2), cc t1 (2 * t1 + (2 * t2 + c % 2 + 2 * y) % 2 + 2 * x) * new3T (mirror5 i j (2 * t1 + (2 * t2 + c % 2 + 2 * y) % 2 + 2 * x) (2 * t2 + c % 2 + 2 * y) c) = …
      exact prog (by omega) (fun x hx => (new3_eq F (by omega)).trans (if_pos (by omega)).symm) fun a q p => by have := cut_supp _ _ p; have := cc_ne q; /-> a : ℕ;  q : cc t1 a ≠ 0;  p : cut m (newton Jn) i j a (2 * t2 + c % 2 + 2 * y) c ≠ 0;  this✝ : i + j + a + (2 * t2 + c % 2 + 2 * y) + c ≤ m ∧ a % 2 = (2 * t2 + c % 2 + 2 * y) % 2 ∧ (2 * t2 + c % 2 + 2 * y) % 2 = c % 2;  this : 2 * t1 ≤ a  ⊢ … ≤ a ∧ a % 2 = (2 * t1 + (2 * t2 + c % 2 + 2 * y) % 2) % 2 ∧ a < … + 2 * ((m + 2 - (i + j + (2 * t2 + c % 2 + 2 * y) + c + 2 * t1 + (2 * t2 + c % 2 + 2 * y) % 2)) / 2) -/ omega
    --> c : ℕ;  r : cc t3 c ≠ 0
    --> p : (if c % 2 = o then dot (cc t2) fun b => dot (cc t1) fun a => cut m (newton Jn) i j a b c else 0) ≠ 0
    --> ⊢ 2 * t3 + o ≤ c ∧ c % 2 = (2 * t3 + o) % 2 ∧ c < 2 * t3 + o + 2 * …
    · obtain ⟨_, p⟩ := ite_ne_right_iff.1 p; obtain ⟨b, q, p⟩ := dot_ne p; obtain ⟨a, q', p⟩ := dot_ne p
      --> left✝ : c % 2 = o;  p✝¹ : (dot (cc t2) fun b => dot (cc t1) fun a => cut m (newton Jn) i j a b c) ≠ 0
      --> b : ℕ;  q : cc t2 b ≠ 0;  p✝ : (dot (cc t1) fun a => cut m (newton Jn) i j a b c) ≠ 0;  a : ℕ
      --> q' : cc t1 a ≠ 0;  p : cut m (newton Jn) i j a b c ≠ 0
      have := cut_supp _ _ p; have := cc_ne q; have := cc_ne q'; have := cc_ne r; /-> this✝² : i + j + a + b + c ≤ m ∧ a % 2 = b % 2 ∧ b % 2 = c % 2;  this✝¹ : 2 * t2 ≤ b;  this✝ : 2 * t1 ≤ a;  this : 2 * t3 ≤ c -/ omega
  simp only [sCub, cub, sum3, ite_sum_zero, ← ite_and]; congr! 3 with t1 _ t2 _ t3
  --> t1 : ℕ;  a✝² : t1 ∈ range (N + 1);  t2 : ℕ;  a✝¹ : t2 ∈ range (N + 1);  t3 : ℕ
  --> a✝ : t3 ∈ range (N + 1)
  --> ⊢ (if 6 * t1 ≤ m ∧ (t1 ≤ t2 ∧ 2 * t1 + 4 * t2 ≤ m) ∧ t2 ≤ t3 ∧ 2 * (t1 + t2 + t3) ≤ m then (mult t1 t2 t3 * ∑ s ∈ range 2, sLeaf n other (dg 0) (dg other) (m - 2 * (t1 + t2 + t3)) (pm s (sY3 m dg RT t1 t2 t3 0)) (pm s (sY3 m dg RT t1 t2 t3 other)) (pm s (sW3 m t1 t2 t3))) / 2 else 0) = sorted t1 t2 t3 * nodeTerm m (arrOf dg RT 0) (arrOf dg RT other) Jn t1 t2 t3
  by_cases p : t1 ≤ t2 ∧ t2 ≤ t3; swap; /-> p : ¬(t1 ≤ t2 ∧ t2 ≤ t3) -/ rw [if_neg (by omega), sorted, if_neg p, zero_mul]
  --> p : t1 ≤ t2 ∧ t2 ≤ t3
  rw [sorted, if_pos p, nodeTerm]; split_ifs with q
  --> q : 6 * t1 ≤ m ∧ (t1 ≤ t2 ∧ 2 * t1 + 4 * t2 ≤ m) ∧ t2 ≤ t3 ∧ 2 * (t1 + t2 + t3) ≤ m
  --> ⊢ … = mult t1 t2 t3 * ((∑ s ∈ range 2, hankel (atNode pw (arrOf dg RT 0) s t1 t2 t3) (atNode pw (arrOf dg RT other) s t1 t2 t3) (atNode cc (cut m (newton Jn)) s t1 t2 t3)) / 2)
  · rw [mul_div_assoc]; congr! 3 with s hs
    --> s : ℕ;  hs : s ∈ range 2
    --> ⊢ sLeaf n other (dg 0) (dg other) (m - 2 * (t1 + t2 + t3)) (pm s (sY3 m dg RT t1 t2 t3 0)) (pm s (sY3 m dg RT t1 t2 t3 other)) (pm s (sW3 m t1 t2 t3)) = hankel (atNode pw (arrOf dg RT 0) s t1 t2 t3) (atNode pw (arrOf dg RT other) s t1 t2 t3) (atNode cc (cut m (newton Jn)) s t1 t2 t3)
    have hs := mem_range.1 hs
    --> hs : s < 2
    rw [h0]; /-> ⊢ sLeaf n other n (dg other) (m - 2 * (t1 + t2 + t3)) (pm s (sY3 m dg RT t1 t2 t3 0)) (pm s (sY3 m dg RT t1 t2 t3 other)) (pm s (sW3 m t1 t2 t3)) = … -/ exact leaf_eq F (by omega) (by interval_cases other <;> simp) (eY hs) (eY hs) (eW hs (by omega)) (h0 ▸ zY) zY fun i j h => by have := zW h; /-> i j : ℕ;  h : atNode cc (cut m (newton Jn)) s t1 t2 t3 i j ≠ 0;  this : i + j + 2 * (t1 + t2 + t3) ≤ m  ⊢ i + j ≤ m - 2 * (t1 + t2 + t3) -/ omega
  --> q : ¬(6 * t1 ≤ m ∧ (t1 ≤ t2 ∧ 2 * t1 + 4 * t2 ≤ m) ∧ t2 ≤ t3 ∧ 2 * (t1 + t2 + t3) ≤ m)
  --> ⊢ 0 = mult t1 t2 t3 * ((∑ s ∈ range 2, hankel (atNode pw (arrOf dg RT 0) s t1 t2 t3) (atNode pw (arrOf dg RT other) s t1 t2 t3) (atNode cc (cut m (newton Jn)) s t1 t2 t3)) / 2)
  · have : ∀ s i j, atNode cc (cut m (newton Jn)) s t1 t2 t3 i j = 0 := fun s i j => by by_contra h; have := zW h; /-> s i j : ℕ;  h : ¬atNode cc (cut m (newton Jn)) s t1 t2 t3 i j = 0;  this : i + j + 2 * (t1 + t2 + t3) ≤ m  ⊢ False -/ omega
    simp [hankel, this]

theorem corner_le {n} {dg : ℕ → ℕ} (RT) (hn : n ≤ N) (h0 : dg 0 = n) {u v x y z : ℝ} (hu : |u - boxc 0| ≤ boxh 0) (hv : |v - boxc 0| ≤ boxh 0)
    (hx : |x - boxc 1| ≤ boxh 1) (hy : |y - boxc 1| ≤ boxh 1) (hz : |z - boxc 1| ≤ boxh 1) : |ev5 (arrOf dg RT 0) u v x y z| ≤ sCorner n RT := by
  have hp : ∀ v, 0 < boxh v := fun v => by have := (fact% F 8).2.2.2.2.1; unfold boxh; /-> hv : |v✝ - boxc 0| ≤ boxh 0;  v : ℕ;  this : 0 < eta  ⊢ 0 < if v = 0 then 2 * eta else 4 / 3 * eta -/ positivity
  obtain ⟨T1, b1, e1⟩ := cheb_dot (hp _) hu; obtain ⟨T2, b2, e2⟩ := cheb_dot (hp _) hv; obtain ⟨T3, b3, e3⟩ := cheb_dot (hp _) hx
  --> T1 : ℕ → ℝ;  b1 : ∀ (n : ℕ), |T1 n| ≤ 1
  --> e1 : ∀ (A : ℕ → ℝ), dot (fun x => u ^ x) A = dot T1 fun n => dot (fun x => cheb 0 x n) A;  T2 : ℕ → ℝ
  --> b2 : ∀ (n : ℕ), |T2 n| ≤ 1
  --> e2 : ∀ (A : ℕ → ℝ), dot (fun x => v ^ x) A = dot T2 fun n => dot (fun x => cheb 0 x n) A;  T3 : ℕ → ℝ
  --> b3 : ∀ (n : ℕ), |T3 n| ≤ 1
  --> e3 : ∀ (A : ℕ → ℝ), dot (fun x_1 => x ^ x_1) A = dot T3 fun n => dot (fun x => cheb 1 x n) A
  obtain ⟨T4, b4, e4⟩ := cheb_dot (hp _) hy; obtain ⟨T5, b5, e5⟩ := cheb_dot (hp _) hz
  --> T4 : ℕ → ℝ;  b4 : ∀ (n : ℕ), |T4 n| ≤ 1
  --> e4 : ∀ (A : ℕ → ℝ), dot (fun x => y ^ x) A = dot T4 fun n => dot (fun x => cheb 1 x n) A;  T5 : ℕ → ℝ
  --> b5 : ∀ (n : ℕ), |T5 n| ≤ 1
  --> e5 : ∀ (A : ℕ → ℝ), dot (fun x => z ^ x) A = dot T5 fun n => dot (fun x => cheb 1 x n) A
  have s1 : ∀ i j a b c, dot (cheb 0 · i) (fun i => arrOf dg RT 0 i j a b c) = cut n (sH1 n RT) i j a b c := fun i j a b c => by
    --> i j a b c : ℕ
    --> ⊢ (dot (fun x => cheb 0 x i) fun i => arrOf dg RT 0 i j a b c) = cut n (sH1 n RT) i j a b c
    rw [cut]; split_ifs with p
    --> p : i + j + a + b + c ≤ n ∧ a % 2 = b % 2 ∧ b % 2 = c % 2
    --> ⊢ (dot (fun x => cheb 0 x i) fun i => arrOf dg RT 0 i j a b c) = sH1 n RT i j a b c
    · exact (cheb_stage (by omega) (fun x hx => (if_pos (by omega)).symm) fun k _ q => by have := cut_supp _ _ q; omega).symm
    --> p : ¬(i + j + a + b + c ≤ n ∧ a % 2 = b % 2 ∧ b % 2 = c % 2)
    --> ⊢ (dot (fun x => cheb 0 x i) fun i => arrOf dg RT 0 i j a b c) = 0
    · by_contra h; obtain ⟨k, r, q⟩ := dot_ne h; have := cut_supp _ _ q; have := cheb_ne r; /-> h : ¬(dot (fun x => cheb 0 x i) fun i => arrOf dg RT 0 i j a b c) = 0;  k : ℕ;  r : cheb 0 k i ≠ 0;  q : arrOf dg RT 0 k j a b c ≠ 0;  this✝ : k + j + a + b + c ≤ dg 0 ∧ a % 2 = b % 2 ∧ b % 2 = c % 2;  this : i ≤ k  ⊢ False -/ omega
  have s2 : ∀ i j a b c, dot (cheb 0 · j) (fun j => cut n (sH1 n RT) i j a b c) = sH2 n RT i j a b c := fun i j a b c => by
    --> i j a b c : ℕ  ⊢ (dot (fun x => cheb 0 x j) fun j => cut n (sH1 n RT) i j a b c) = sH2 n RT i j a b c
    rw [sH2]; split_ifs with p
    --> p : a % 2 = b % 2 ∧ b % 2 = c % 2
    --> ⊢ … = ∑ x ∈ range (n + 1 - (i + j + a + b + c)), cheb 0 (j + x) j * un5 (sH1 n RT) (r5 i (j + x) a b c)
    · exact (cheb_stage (by omega) (fun x hx => (un5_r5 F _ (by omega)).trans (if_pos (by omega)).symm) fun k _ q => by have := cut_supp _ _ q; omega).symm
    --> p : ¬(a % 2 = b % 2 ∧ b % 2 = c % 2)
    --> ⊢ (dot (fun x => cheb 0 x j) fun j => cut n (sH1 n RT) i j a b c) = 0
    · simp [cut, p, dot]
  have s3 : ∀ i j a b c, dot (cheb 1 · a) (fun a => sH2 n RT i j a b c) = sH3 n RT i j a b c := fun i j a b c =>
    (cheb_stage (by omega) (fun _ _ => rfl) fun k _ q => by have := range_ne (ite_ne_right_iff.1 q).2; omega).symm
  have s4 : ∀ i j a b c, dot (cheb 1 · b) (fun b => sH3 n RT i j a b c) = sH4 n RT i j a b c := fun i j a b c =>
    (cheb_stage (by omega) (fun _ _ => rfl) fun k _ q => by have := range_ne q; omega).symm
  have s5 : ∀ i j a b c, dot (cheb 1 · c) (fun c => sH4 n RT i j a b c) = sH5 n RT i j a b c := fun i j a b c =>
    (cheb_stage (by omega) (fun _ _ => rfl) fun k _ q => by have := range_ne q; omega).symm
  have L : ∀ {T A G : ℕ → ℝ}, (∀ n, |T n| ≤ 1) → (∀ i, |A i| ≤ G i) → |dot T A| ≤ ∑ i ∈ range (N + 1), G i := fun h g => abs_sum_le_of fun i _ => (crude_mul (h i) (g i)).trans_eq (one_mul _)
  have C := fun v i (x : ℝ) => dot_comm (cheb v · i) (x ^ ·)
  --> C : ∀ (v i : ℕ) (x : ℝ) (A : ℕ → ℕ → ℝ), (dot (fun x => cheb v x i) fun a => dot (fun x_1 => x ^ x_1) fun b => A a b) = dot (fun x_1 => x ^ x_1) fun b => dot (fun x => cheb v x i) fun a => A a b
  have Z : ∀ {i j a b c}, |sH5 n RT i j a b c| ≠ 0 → i + j + a + b + c ≤ n := fun h => by have := range_ne (abs_ne_zero.1 h); /-> h : |sH5 n RT i✝ j✝ a✝ b✝ c✝| ≠ 0;  this : 0 < n + 1 - (i✝ + j✝ + a✝ + b✝ + c✝)  ⊢ i✝ + j✝ + a✝ + b✝ + c✝ ≤ n -/ omega
  rw [show sCorner n RT = ∑ i ∈ range (N + 1), ∑ j ∈ range (N + 1), sum3 fun a b c => |sH5 n RT i j a b c| from sum_congr rfl fun i _ => sum_congr rfl fun j _ =>
    sum_supp (by omega) (fun a _ => sum_supp (by omega) (fun b _ => sum_supp (by omega) (fun _ _ => rfl) fun c h => by have := Z h; /-> i : ℕ;  x✝³ : i ∈ range (N + 1);  j : ℕ;  x✝² : j ∈ range (N + 1);  a : ℕ;  x✝¹ : a < n + 1 - (i + j);  b : ℕ;  x✝ : b < n + 1 - (i + j + a);  c : ℕ;  h : (fun a b c => |sH5 n RT i j a b c|) a b c ≠ 0;  this : i + j + a + b + c ≤ n  ⊢ c < n + 1 - (i + j + a + b) -/ omega)
      fun b h => by obtain ⟨c, -, h⟩ := exists_ne_zero_of_sum_ne_zero h; have := Z h; /-> i : ℕ;  x✝² : i ∈ range (N + 1);  j : ℕ;  x✝¹ : j ∈ range (N + 1);  a : ℕ;  x✝ : a < n + 1 - (i + j);  b : ℕ;  h✝ : ∑ c ∈ range (N + 1), (fun a b c => |sH5 n RT i j a b c|) a b c ≠ 0;  c : ℕ;  h : (fun a b c => |sH5 n RT i j a b c|) a b c ≠ 0;  this : i + j + a + b + c ≤ n  ⊢ b < n + 1 - (i + j + a) -/ omega)
      fun a h => by obtain ⟨b, -, h⟩ := exists_ne_zero_of_sum_ne_zero h; obtain ⟨c, -, h⟩ := exists_ne_zero_of_sum_ne_zero h; have := Z h; /-> i : ℕ;  x✝¹ : i ∈ range (N + 1);  j : ℕ;  x✝ : j ∈ range (N + 1);  a : ℕ;  h✝¹ : ∑ b ∈ range (N + 1), ∑ c ∈ range (N + 1), (fun a b c => |sH5 n RT i j a b c|) a b c ≠ 0;  b : ℕ;  h✝ : ∑ c ∈ range (N + 1), (fun a b c => |sH5 n RT i j a b c|) a b c ≠ 0;  c : ℕ;  h : (fun a b c => |sH5 n RT i j a b c|) a b c ≠ 0;  this : i + j + a + b + c ≤ n  ⊢ a < n + 1 - (i + j) -/ omega]
  --> ⊢ |ev5 (arrOf dg RT 0) u v x y z| ≤ ∑ i ∈ range (N + 1), ∑ j ∈ range (N + 1), sum3 fun a b c => |sH5 n RT i j a b c|
  rw [ev5, e1]; refine L b1 fun i => ?_; simp only [ev3, Alpha.T3, C, s1]
  --> i : ℕ
  --> ⊢ |dot (fun x => v ^ x) fun b => dot (fun x => z ^ x) fun b_1 => dot (fun x => y ^ x) fun b_2 => dot (fun x_1 => x ^ x_1) fun b_3 => cut n (sH1 n RT) i b b_3 b_2 b_1| ≤ …
  rw [e2]; refine L b2 fun j => ?_; simp only [C, s2]
  --> j : ℕ
  --> ⊢ |dot (fun x => z ^ x) fun b => dot (fun x => y ^ x) fun b_1 => dot (fun x_1 => x ^ x_1) fun b_2 => sH2 n RT i j b_2 b_1 b| ≤ …
  simp only [dot_comm (y ^ ·) (x ^ ·)]; rw [dot_comm, e3]; refine L b3 fun a => ?_; simp only [C, s3]
  --> a : ℕ
  --> ⊢ |dot (fun x => z ^ x) fun b => dot (fun x => y ^ x) fun b_1 => sH3 n RT i j a b_1 b| ≤ ∑ x ∈ range (N + 1), ∑ x_1 ∈ range (N + 1), |sH5 n RT i j a x x_1|
  rw [dot_comm, e4]; refine L b4 fun b => ?_; simp only [C, s4]
  --> b : ℕ
  --> ⊢ |dot (fun x => z ^ x) fun b_1 => sH4 n RT i j a b b_1| ≤ ∑ x ∈ range (N + 1), |sH5 n RT i j a b x|
  rw [e5]; /-> ⊢ |dot T5 fun n_1 => dot (fun x => cheb 1 x n_1) fun b_1 => sH4 n RT i j a b b_1| ≤ … -/ exact L b5 fun c => by rw [s5]
end Stage
/-! The coefficient tables of `numerics.py`, as polynomials. -/
section Alg
open Numerics Finset MvPolynomial
abbrev Pol := MvPolynomial (Fin 6) ℝ
abbrev Arr6 := ℕ → Arr
def mk6 (i j k a b c : ℕ) : Fin 6 →₀ ℕ := Finsupp.equivFunOnFinite.symm ![i, j, k, a, b, c]
@[simp] lemma mk6_apply (i j k a b c n) : mk6 i j k a b c n = ![i, j, k, a, b, c] n := rfl
lemma mk6_surj (m) : ∃ i j k a b c, m = mk6 i j k a b c := ⟨m 0, m 1, m 2, m 3, m 4, m 5, by ext n; /-> n : Fin 6  ⊢ m n = (mk6 (m 0) (m 1) (m 2) (m 3) (m 4) (m 5)) n -/ fin_cases n <;> rfl⟩
def Supp6 (lo hi e1 e2 : ℕ) (f : Arr6) : Prop := ∀ {i j k a b c}, f i j k a b c ≠ 0 → lo ≤ i + j + k + a + b + c ∧ i + j + k + a + b + c ≤ hi ∧ (a + b) % 2 = e1 ∧ (b + c) % 2 = e2
structure Rep (lo hi e1 e2 : ℕ) (P : Pol) (f : Arr6) : Prop where
  co : ∀ i j k a b c, coeff (mk6 i j k a b c) P = f i j k a b c
  supp : Supp6 lo hi e1 e2 f
variable {lo hi e1 e2 : ℕ} {P Q : Pol} {f g : Arr6}
macro "rep_mul" h:ident : tactic => `(tactic| exact ⟨fun i j k a b c => by
  simp only [X_pow_eq_monomial, coeff_monomial_mul', Finsupp.single_le_iff, one_mul, ← Rep.co $h]
  exact if_congr Iff.rfl (congrArg (coeff · _) (by ext n; fin_cases n <;> simp)) rfl,
  fun e => by obtain ⟨_, e⟩ := ite_ne_right_iff.1 e; have := Rep.supp $h e; omega⟩)
macro "rep_diff" h:ident : tactic => `(tactic| exact ⟨fun i j k a b c => by
  simp only [coeff_pderiv, ← Rep.co $h]
  exact congrArg₂ _ (congrArg (coeff · _) (by ext n; fin_cases n <;> simp)) rfl,
  fun e => by have := Rep.supp $h (left_ne_zero_of_mul e); omega⟩)
lemma Rep.x0 (h : Rep lo hi e1 e2 P f) (n : ℕ := 1) : Rep (lo + n) (hi + n) e1 e2 (X 0 ^ n * P) fun i j k a b c => if n ≤ i then f (i - n) j k a b c else 0 := by rep_mul h
lemma Rep.d0 (h : Rep lo hi e1 e2 P f) : Rep 0 hi e1 e2 (pderiv 0 P) fun i j k a b c => f (i + 1) j k a b c * (i + 1) := by rep_diff h
lemma Rep.x1 (h : Rep lo hi e1 e2 P f) (n : ℕ := 1) : Rep (lo + n) (hi + n) e1 e2 (X 1 ^ n * P) fun i j k a b c => if n ≤ j then f i (j - n) k a b c else 0 := by rep_mul h
lemma Rep.d1 (h : Rep lo hi e1 e2 P f) : Rep 0 hi e1 e2 (pderiv 1 P) fun i j k a b c => f i (j + 1) k a b c * (j + 1) := by rep_diff h
lemma Rep.x2 (h : Rep lo hi e1 e2 P f) (n : ℕ := 1) : Rep (lo + n) (hi + n) e1 e2 (X 2 ^ n * P) fun i j k a b c => if n ≤ k then f i j (k - n) a b c else 0 := by rep_mul h
lemma Rep.d2 (h : Rep lo hi e1 e2 P f) : Rep 0 hi e1 e2 (pderiv 2 P) fun i j k a b c => f i j (k + 1) a b c * (k + 1) := by rep_diff h
lemma Rep.x3 (h : Rep lo hi e1 e2 P f) (n : ℕ := 1) : Rep (lo + n) (hi + n) ((e1 + n) % 2) e2 (X 3 ^ n * P) fun i j k a b c => if n ≤ a then f i j k (a - n) b c else 0 := by rep_mul h
lemma Rep.d3 (h : Rep lo hi e1 e2 P f) : Rep 0 hi (1 - e1) e2 (pderiv 3 P) fun i j k a b c => f i j k (a + 1) b c * (a + 1) := by rep_diff h
lemma Rep.x4 (h : Rep lo hi e1 e2 P f) (n : ℕ := 1) : Rep (lo + n) (hi + n) ((e1 + n) % 2) ((e2 + n) % 2) (X 4 ^ n * P) fun i j k a b c => if n ≤ b then f i j k a (b - n) c else 0 := by rep_mul h
lemma Rep.d4 (h : Rep lo hi e1 e2 P f) : Rep 0 hi (1 - e1) (1 - e2) (pderiv 4 P) fun i j k a b c => f i j k a (b + 1) c * (b + 1) := by rep_diff h
lemma Rep.x5 (h : Rep lo hi e1 e2 P f) (n : ℕ := 1) : Rep (lo + n) (hi + n) e1 ((e2 + n) % 2) (X 5 ^ n * P) fun i j k a b c => if n ≤ c then f i j k a b (c - n) else 0 := by rep_mul h
lemma Rep.d5 (h : Rep lo hi e1 e2 P f) : Rep 0 hi e1 (1 - e2) (pderiv 5 P) fun i j k a b c => f i j k a b (c + 1) * (c + 1) := by rep_diff h
lemma add_ne {a b : ℝ} (h : a + b ≠ 0) : a ≠ 0 ∨ b ≠ 0 := by by_contra! e; simp [e] at h
lemma Rep.add (h : Rep lo hi e1 e2 P f) (h' : Rep lo hi e1 e2 Q g) : Rep lo hi e1 e2 (P + Q) fun i j k a b c => f i j k a b c + g i j k a b c :=
  ⟨by simp [h.co, h'.co], fun e => (add_ne e).elim h.supp h'.supp⟩
lemma Rep.term {lo' hi' e1' e2'} (h : Rep lo hi e1 e2 P f) (r : ℝ) (o : lo' ≤ lo ∧ hi ≤ hi' ∧ e1 = e1' ∧ e2 = e2') : Rep lo' hi' e1' e2' (r • P) fun i j k a b c => r * f i j k a b c :=
  ⟨by simp [h.co], fun e => by have := h.supp (right_ne_zero_of_mul e); /-> this : lo ≤ i✝ + j✝ + k✝ + a✝ + b✝ + c✝ ∧ i✝ + j✝ + k✝ + a✝ + b✝ + c✝ ≤ hi ∧ (a✝ + b✝) % 2 = e1 ∧ (b✝ + c✝) % 2 = e2  ⊢ lo' ≤ i✝ + j✝ + k✝ + a✝ + b✝ + c✝ ∧ i✝ + j✝ + k✝ + a✝ + b✝ + c✝ ≤ hi' ∧ (a✝ + b✝) % 2 = e1' ∧ (b✝ + c✝) % 2 = e2' -/ omega⟩
lemma Rep.congr (h : Rep lo hi e1 e2 P f) (e : ∀ i j k a b c, g i j k a b c = f i j k a b c) : Rep lo hi e1 e2 P g := by convert h; ext; /-> ⊢ g x✝⁵ x✝⁴ x✝³ x✝² x✝¹ x✝ = f x✝⁵ x✝⁴ x✝³ x✝² x✝¹ x✝ -/ exact e ..
def un6 (f : Arr6) (x : ℕ) : ℝ := f (I6 x) (J6 x) (Numerics.K6 x) (A6 x) (B6 x) (C6 x)
def memo (n : ℕ) (f : Arr6) : Arr6 := fun i j k a b c => if i + j + k + a + b + c ≤ n ∧ a % 2 = b % 2 ∧ b % 2 = c % 2 then un6 f (r6 i j k a b c) else 0
def ev6 (f : Arr6) (u v w x y z : ℝ) : ℝ := ev3 (fun a b c => ev3 (fun i j k => f i j k a b c) u v w) x y z
def box6 : Finset (ℕ × ℕ × ℕ × ℕ × ℕ × ℕ) := range (N + 1) ×ˢ range (N + 1) ×ˢ range (N + 1) ×ˢ range (N + 1) ×ˢ range (N + 1) ×ˢ range (N + 1)
lemma ev6_flat (f u v w x y z) : ev6 f u v w x y z = ∑ ⟨c, b, a, k, j, i⟩ ∈ box6, f i j k a b c * (u ^ i * v ^ j * w ^ k * x ^ a * y ^ b * z ^ c) := by
  simp only [ev6, ev3, T3_eq, box6, sum_product, mul_sum]; congr! 6; /-> x✝⁵ : ℕ;  a✝⁵ : x✝⁵ ∈ range (N + 1);  x✝⁴ : ℕ;  a✝⁴ : x✝⁴ ∈ range (N + 1);  x✝³ : ℕ;  a✝³ : x✝³ ∈ range (N + 1);  x✝² : ℕ;  a✝² : x✝² ∈ range (N + 1);  x✝¹ : ℕ;  a✝¹ : x✝¹ ∈ range (N + 1);  x✝ : ℕ;  a✝ : x✝ ∈ range (N + 1)  ⊢ x ^ x✝³ * y ^ x✝⁴ * z ^ x✝⁵ * (u ^ x✝ * v ^ x✝¹ * w ^ x✝² * f x✝ x✝¹ x✝² x✝³ x✝⁴ x✝⁵) = f x✝ x✝¹ x✝² x✝³ x✝⁴ x✝⁵ * (u ^ x✝ * v ^ x✝¹ * w ^ x✝² * x ^ x✝³ * y ^ x✝⁴ * z ^ x✝⁵) -/ ring
lemma Rep.ev (h : Rep lo hi e1 e2 P f) (hN : hi ≤ N) (u v w x y z) : ev6 f u v w x y z = eval ![u, v, w, x, y, z] P := by
  rw [ev6_flat, eval_eq']
  --> ⊢ (∑ x_1 ∈ box6, match x_1 with | (c, b, a, k, j, i) => f i j k a b c * (u ^ i * v ^ j * w ^ k * x ^ a * y ^ b * z ^ c)) = ∑ d ∈ support P, coeff d P * ∏ i, ![u, v, w, x, y, z] i ^ d i
  refine sum_bij_ne_zero (fun ⟨c, b, a, k, j, i⟩ _ _ => mk6 i j k a b c) ?_ ?_ ?_ ?_
  --> ⊢ ∀ (a : ℕ × ℕ × ℕ × ℕ × ℕ × ℕ) (h₁ : a ∈ box6) (h₂ : (match a with | (c, b, a, k, j, i) => …) ≠ 0), (match a, h₁, h₂ with | (c, b, a, k, j, i), x_1, x => mk6 i j k a b c) ∈ support P
  · rintro ⟨c, b, a, k, j, i⟩ _ e; /-> c b a k j i : ℕ;  h₁✝ : (c, b, a, k, j, i) ∈ box6;  e : (match (c, b, a, k, j, i) with | (c, b, a, k, j, i) => f i j k a b c * (u ^ i * v ^ j * w ^ k * x ^ a * y ^ b * z ^ c)) ≠ 0  ⊢ (match (c, b, a, k, j, i), h₁✝, e with | (c, b, a, k, j, i), x_1, x => mk6 i j k a b c) ∈ support P -/ simpa [h.co] using left_ne_zero_of_mul e
  · rintro ⟨c, b, a, k, j, i⟩ _ _ ⟨c', b', a', k', j', i'⟩ _ _ e
    --> c b a k j i : ℕ;  h₁₁✝ : (c, b, a, k, j, i) ∈ box6
    --> h₁₂✝ : (match (c, b, a, k, j, i) with | (c, b, a, k, j, i) => f i j k a b c * (u ^ i * v ^ j * w ^ k * x ^ a * y ^ b * z ^ c)) ≠ 0
    --> c' b' a' k' j' i' : ℕ;  h₂₁✝ : (c', b', a', k', j', i') ∈ box6
    --> h₂₂✝ : (match (c', b', a', k', j', i') with | (c, b, a, k, j, i) => f i j k a b c * (u ^ i * v ^ j * w ^ k * x ^ a * y ^ b * z ^ c)) ≠ 0
    --> e : (match (c, b, a, k, j, i), h₁₁✝, h₁₂✝ with | (c, b, a, k, j, i), x_1, x => mk6 i j k a b c) = match (c', b', a', k', j', i'), h₂₁✝, h₂₂✝ with | (c, b, a, k, j, i), x_1, x => mk6 i j k a b c
    --> ⊢ (c, b, a, k, j, i) = (c', b', a', k', j', i')
    have := Finsupp.equivFunOnFinite.symm.injective e; simp at this; /-> this : i = i' ∧ j = j' ∧ k = k' ∧ a = a' ∧ b = b' ∧ c = c' -/ simp [this]
  --> ⊢ ∀ b ∈ support P, coeff b P * ∏ i, ![u, v, w, x, y, z] i ^ b i ≠ 0 → ∃ a, ∃ (h₁ : a ∈ box6) (h₂ : (match a with | (c, b, a, k, j, i) => …) ≠ 0), (match a, h₁, h₂ with | (c, b, a, k, j, i), x_1, x => mk6 i j k a b c) = b
  · intro m _ e; obtain ⟨i, j, k, a, b, c, rfl⟩ := mk6_surj m
    --> i j k a b c : ℕ;  a✝ : mk6 i j k a b c ∈ support P
    --> e : coeff (mk6 i j k a b c) P * ∏ i_1, ![u, v, w, x, y, z] i_1 ^ (mk6 i j k a b c) i_1 ≠ 0
    --> ⊢ ∃ a_1, ∃ (h₁ : a_1 ∈ box6) (h₂ : (match a_1 with | (c, b, a, k, j, i) => …) ≠ 0), (match a_1, h₁, h₂ with | (c, b, a, k, j, i), x_1, x => mk6 i j k a b c) = mk6 i j k a b c
    rw [h.co, Fin.prod_univ_six] at e
    --> e : f i j k a b c * (![u, v, w, x, y, z] 0 ^ (mk6 i j k a b c) 0 * ![u, v, w, x, y, z] 1 ^ (mk6 i j k a b c) 1 * ![u, v, w, x, y, z] 2 ^ (mk6 i j k a b c) 2 * ![u, v, w, x, y, z] 3 ^ (mk6 i j k a b c) 3 * ![u, v, w, x, y, z] 4 ^ (mk6 i j k a b c) 4 * ![u, v, w, x, y, z] 5 ^ (mk6 i j k a b c) 5) ≠ 0
    exact ⟨(c, b, a, k, j, i), by have := h.supp (left_ne_zero_of_mul e); simp [box6]; omega, e, rfl⟩
  --> ⊢ ∀ (a : ℕ × ℕ × ℕ × ℕ × ℕ × ℕ) (h₁ : a ∈ box6) (h₂ : (match a with | (c, b, a, k, j, i) => …) ≠ 0), (match a with | (c, b, a, k, j, i) => f i j k a b c * (u ^ i * v ^ j * w ^ k * x ^ a * y ^ b * z ^ c)) = coeff (match a, h₁, h₂ with | (c, b, a, k, j, i), x_1, x => mk6 i j k a b c) P * ∏ i, ![u, v, w, x, y, z] i ^ (match a, h₁, h₂ with | (c, b, a, k, j, i), x_1, x => mk6 i j k a b c) i
  · rintro ⟨c, b, a, k, j, i⟩ _ _; simp only [h.co, Fin.prod_univ_six]; rfl
lemma ev6_swap1 (f u v w x y z) : ev6 f v u w y x z = ev6 (fun i j k a b c => f j i k b a c) u v w x y z := by
  unfold ev6 ev3; rw [T3_swap1]; congr 1; funext a b c; /-> a b c : ℕ  ⊢ (T3 (fun x => v ^ x) (fun x => u ^ x) (fun x => w ^ x) fun i j k => f i j k b a c) = T3 (fun x => u ^ x) (fun x => v ^ x) (fun x => w ^ x) fun i j k => (fun i j k a b c => f j i k b a c) i j k a b c -/ exact T3_swap1 ..
lemma ev6_swap2 (f u v w x y z) : ev6 f u w v x z y = ev6 (fun i j k a b c => f i k j a c b) u v w x y z := by
  unfold ev6 ev3; rw [T3_swap2]; congr 1; funext a b c; /-> a b c : ℕ  ⊢ (T3 (fun x => u ^ x) (fun x => w ^ x) (fun x => v ^ x) fun i j k => f i j k a c b) = T3 (fun x => u ^ x) (fun x => v ^ x) (fun x => w ^ x) fun i j k => (fun i j k a b c => f i k j a c b) i j k a b c -/ exact T3_swap2 ..
def Sym6 (G : ℝ → ℝ → ℝ → ℝ → ℝ → ℝ → ℝ) : Prop := ∀ u v w x y z, G v u w y x z = G u v w x y z ∧ G u w v x z y = G u v w x y z
def SymC (f : Arr6) : Prop := ∀ i j k a b c, f j i k b a c = f i j k a b c ∧ f i k j a c b = f i j k a b c
lemma SymC.ev (h : SymC f) : Sym6 (ev6 f) := fun u v w x y z =>
  ⟨by rw [ev6_swap1]; congr 1; ext; exact (h ..).1, by rw [ev6_swap2]; congr 1; ext; /-> x✝⁵ x✝⁴ x✝³ x✝² x✝¹ x✝ : ℕ  ⊢ f x✝⁵ x✝³ x✝⁴ x✝² x✝ x✝¹ = f x✝⁵ x✝⁴ x✝³ x✝² x✝¹ x✝ -/ exact (h ..).2⟩
def sw12 : Equiv.Perm (Fin 6) := ⟨![1, 0, 2, 4, 3, 5], ![1, 0, 2, 4, 3, 5], by decide, by decide⟩
def sw23 : Equiv.Perm (Fin 6) := ⟨![0, 2, 1, 3, 5, 4], ![0, 2, 1, 3, 5, 4], by decide, by decide⟩
lemma Rep.rename (h : Rep lo hi e1 e2 P f) (s : SymC f) : rename sw12 P = P ∧ rename sw23 P = P := by
  constructor <;> ext m <;> obtain ⟨i, j, k, a, b, c, rfl⟩ := mk6_surj m
  --> i j k a b c : ℕ
  --> ⊢ coeff (mk6 i j k a b c) ((MvPolynomial.rename ⇑sw12) P) = coeff (mk6 i j k a b c) P
  · rw [h.co, ← (s ..).1, ← h.co, ← coeff_rename_mapDomain sw12 sw12.injective P]; congr 1; ext n; rw [Finsupp.mapDomain_equiv_apply]; /-> n : Fin 6  ⊢ (mk6 i j k a b c) n = (mk6 j i k b a c) ((Equiv.symm sw12) n) -/ fin_cases n <;> rfl
  --> i j k a b c : ℕ
  --> ⊢ coeff (mk6 i j k a b c) ((MvPolynomial.rename ⇑sw23) P) = coeff (mk6 i j k a b c) P
  · rw [h.co, ← (s ..).2, ← h.co, ← coeff_rename_mapDomain sw23 sw23.injective P]; congr 1; ext n; rw [Finsupp.mapDomain_equiv_apply]; /-> n : Fin 6  ⊢ (mk6 i j k a b c) n = (mk6 i k j a c b) ((Equiv.symm sw23) n) -/ fin_cases n <;> rfl
lemma pderiv_swap (v w : Fin 6) (P : Pol) : pderiv v (pderiv w P) = pderiv w (pderiv v P) := by
  by_cases h : v = w; /-> h : v = w -/ rw [h]
  --> h : ¬v = w
  ext m; simp [coeff_pderiv, h, Ne.symm h, add_right_comm m]; /-> m : Fin 6 →₀ ℕ  ⊢ coeff ((m + fun₀ | v => 1) + fun₀ | w => 1) P * (↑(m w) + 1) * (↑(m v) + 1) = coeff ((m + fun₀ | v => 1) + fun₀ | w => 1) P * (↑(m v) + 1) * (↑(m w) + 1) -/ ring
def Kin0 (α : ℝ) (P : Pol) : Pol := (1 : ℝ) • pderiv 1 P + (-α : ℝ) • P
def Kin1 (α : ℝ) (P : Pol) : Pol := (1 : ℝ) • pderiv 4 P
def Kin2 (α : ℝ) (P : Pol) : Pol := (1 : ℝ) • (X 1 ^ 1 * (Kin0 α P)) + (-1 : ℝ) • (X 4 ^ 1 * (Kin1 α P))
def Kin3 (α : ℝ) (P : Pol) : Pol := (1 : ℝ) • (X 1 ^ 1 * (Kin1 α P)) + (-1 : ℝ) • (X 4 ^ 1 * (Kin0 α P))
def Kin4 (α : ℝ) (P : Pol) : Pol := (1 : ℝ) • pderiv 0 (Kin2 α P) + (-α : ℝ) • (Kin2 α P)
def Kin5 (α : ℝ) (P : Pol) : Pol := (1 : ℝ) • pderiv 3 (Kin2 α P)
def Kin6 (α : ℝ) (P : Pol) : Pol := (1 : ℝ) • (X 0 ^ 1 * (Kin4 α P)) + (-1 : ℝ) • (X 3 ^ 1 * (Kin5 α P))
def Kin7 (α : ℝ) (P : Pol) : Pol := (1 : ℝ) • (X 0 ^ 1 * (Kin5 α P)) + (-1 : ℝ) • (X 3 ^ 1 * (Kin4 α P))
def Kin8 (α : ℝ) (P : Pol) : Pol := (1 : ℝ) • pderiv 0 (Kin3 α P) + (-α : ℝ) • (Kin3 α P)
def Kin9 (α : ℝ) (P : Pol) : Pol := (1 : ℝ) • pderiv 3 (Kin3 α P)
def Kin10 (α : ℝ) (P : Pol) : Pol := (1 : ℝ) • (X 0 ^ 1 * (Kin8 α P)) + (-1 : ℝ) • (X 3 ^ 1 * (Kin9 α P))
def Kin11 (α : ℝ) (P : Pol) : Pol := (1 : ℝ) • (X 0 ^ 1 * (Kin9 α P)) + (-1 : ℝ) • (X 3 ^ 1 * (Kin8 α P))
def Kin12 (α : ℝ) (P : Pol) : Pol := (1 : ℝ) • (X 0 ^ 1 * (Kin6 α P))
def Kin13 (α : ℝ) (P : Pol) : Pol := (1 : ℝ) • (X 1 ^ 1 * (Kin6 α P))
def Kin14 (α : ℝ) (P : Pol) : Pol := (1 : ℝ) • (X 2 ^ 1 * (Kin6 α P))
def Kin15 (α : ℝ) (P : Pol) : Pol := (1 : ℝ) • (X 3 ^ 1 * (Kin6 α P))
def Kin16 (α : ℝ) (P : Pol) : Pol := (1 : ℝ) • (X 4 ^ 1 * (Kin6 α P))
def Kin17 (α : ℝ) (P : Pol) : Pol := (1 : ℝ) • (X 5 ^ 1 * (Kin6 α P))
def Kin18 (α : ℝ) (P : Pol) : Pol := (1 : ℝ) • (X 3 ^ 1 * (Kin7 α P))
def Kin19 (α : ℝ) (P : Pol) : Pol := (1 : ℝ) • (X 4 ^ 1 * (Kin10 α P))
def Kin20 (α : ℝ) (P : Pol) : Pol := (1 : ℝ) • (X 5 ^ 1 * (Kin11 α P))
def Kin21 (α : ℝ) (P : Pol) : Pol := (1 : ℝ) • (X 0 ^ 1 * (Kin12 α P)) + (1 : ℝ) • (X 1 ^ 1 * (Kin13 α P)) + (-1 : ℝ) • (X 2 ^ 1 * (Kin14 α P)) + (1 : ℝ) • (X 3 ^ 1 * (Kin15 α P)) + (1 : ℝ) • (X 4 ^ 1 * (Kin16 α P)) + (-1 : ℝ) • (X 5 ^ 1 * (Kin17 α P)) + (2 : ℝ) • (X 0 ^ 1 * (Kin18 α P)) + (2 : ℝ) • (X 1 ^ 1 * (Kin19 α P)) + (2 : ℝ) • (X 2 ^ 1 * (Kin20 α P))
def Kin22 (α : ℝ) (P : Pol) : Pol := (1 : ℝ) • pderiv 2 P + (-α : ℝ) • P
def Kin23 (α : ℝ) (P : Pol) : Pol := (1 : ℝ) • pderiv 5 P
def Kin24 (α : ℝ) (P : Pol) : Pol := (1 : ℝ) • (X 2 ^ 1 * (Kin22 α P)) + (-1 : ℝ) • (X 5 ^ 1 * (Kin23 α P))
def Kin25 (α : ℝ) (P : Pol) : Pol := (1 : ℝ) • (X 2 ^ 1 * (Kin23 α P)) + (-1 : ℝ) • (X 5 ^ 1 * (Kin22 α P))
def Kin26 (α : ℝ) (P : Pol) : Pol := (1 : ℝ) • pderiv 2 (Kin22 α P) + (-α : ℝ) • (Kin22 α P)
def Kin27 (α : ℝ) (P : Pol) : Pol := (1 : ℝ) • pderiv 5 (Kin23 α P)
def Kin28 (α : ℝ) (P : Pol) : Pol := (1 : ℝ) • (Kin26 α P) + (1 : ℝ) • (Kin27 α P)
def Kin29 (α : ℝ) (P : Pol) : Pol := (1 : ℝ) • (X 2 ^ 1 * (Kin28 α P))
def Kin30 (α : ℝ) (P : Pol) : Pol := (1 : ℝ) • (X 5 ^ 1 * (Kin28 α P))
def Kin31 (α : ℝ) (P : Pol) : Pol := (1 : ℝ) • (X 2 ^ 1 * (Kin29 α P)) + (-1 : ℝ) • (X 5 ^ 1 * (Kin30 α P)) + (4 : ℝ) • (Kin24 α P)
def Kin32 (α : ℝ) (P : Pol) : Pol := (1 : ℝ) • (X 2 ^ 1 * (Kin21 α P))
def Kin33 (α : ℝ) (P : Pol) : Pol := (1 : ℝ) • (X 5 ^ 1 * (Kin21 α P))
def Kin34 (α : ℝ) (P : Pol) : Pol := (1 : ℝ) • (X 1 ^ 1 * (Kin31 α P))
def Kin35 (α : ℝ) (P : Pol) : Pol := (1 : ℝ) • (X 4 ^ 1 * (Kin31 α P))
def Kin36 (α : ℝ) (P : Pol) : Pol := (1 : ℝ) • (X 1 ^ 1 * (Kin34 α P)) + (-1 : ℝ) • (X 4 ^ 1 * (Kin35 α P))
def Kin37 (α : ℝ) (P : Pol) : Pol := (1 : ℝ) • (X 0 ^ 1 * (Kin36 α P))
def Kin38 (α : ℝ) (P : Pol) : Pol := (1 : ℝ) • (X 3 ^ 1 * (Kin36 α P))
def Kin39 (α : ℝ) (P : Pol) : Pol := (1 : ℝ) • (X 2 ^ 1 * (Kin32 α P)) + (-1 : ℝ) • (X 5 ^ 1 * (Kin33 α P)) + (1 : ℝ) • (X 0 ^ 1 * (Kin37 α P)) + (-1 : ℝ) • (X 3 ^ 1 * (Kin38 α P))
/-- One third of 16 times the product of the distances times the Laplacian, from the value and derivatives of the polynomial. -/
def lap3 (α : ℝ) (v : Fin 6 → ℝ) (f : ℝ) (g : Fin 6 → ℝ) (h : Fin 6 → Fin 6 → ℝ) : ℝ :=
  let pp := fun i j => h i j - α * g i - α * g j + α ^ 2 * f
  let pq := fun i j => h i j - α * g j
  let B := fun a b c d : ℝ => a * c * pp 0 1 + a * d * pq 0 4 + b * c * pq 1 3 + b * d * h 3 4
  (v 2 ^ 2 - v 5 ^ 2) * ((v 0 ^ 2 + v 3 ^ 2 + v 1 ^ 2 + v 4 ^ 2 - v 2 ^ 2 - v 5 ^ 2) * B (v 0) (-v 3) (v 1) (-v 4) + 2 * v 0 * v 3 * B (-v 3) (v 0) (v 1) (-v 4)
    + 2 * v 1 * v 4 * B (v 0) (-v 3) (-v 4) (v 1) + 2 * v 2 * v 5 * B (-v 3) (v 0) (-v 4) (v 1))
  + (v 0 ^ 2 - v 3 ^ 2) * (v 1 ^ 2 - v 4 ^ 2) * ((v 2 ^ 2 - v 5 ^ 2) * (pp 2 2 + h 5 5) + 4 * (v 2 * (g 2 - α * f) - v 5 * g 5))
def lapAt (P : Pol) (v : Fin 6 → ℝ) (σ : Fin 6 → Fin 6) : ℝ := lap3 alpha (v ∘ σ) (eval v P) (fun i => eval v (pderiv (σ i) P)) fun i j => eval v (pderiv (σ i) (pderiv (σ j) P))
lemma pderiv_sort {v w : Fin 6} (h : w < v) (P : Pol) : pderiv v (pderiv w P) = pderiv w (pderiv v P) := pderiv_swap ..
lemma K_eval (σ : Equiv.Perm (Fin 6)) (h : rename σ P = P) (v : Fin 6 → ℝ) : eval (v ∘ σ) (Kin39 alpha P) = lapAt P v σ := by
  conv_rhs => rw [← h]
  --> ⊢ (eval (v ∘ ⇑σ)) (Kin39 alpha P) = lapAt ((rename ⇑σ) P) v ⇑σ
  simp only [lapAt, pderiv_rename σ.injective, eval_rename]; generalize v ∘ σ = w
  --> w : Fin 6 → ℝ
  --> ⊢ (eval w) (Kin39 alpha P) = lap3 alpha w ((eval w) P) (fun i => (eval w) ((pderiv i) P)) fun i j => (eval w) ((pderiv i) ((pderiv j) P))
  simp [Kin0, Kin1, Kin2, Kin3, Kin4, Kin5, Kin6, Kin7, Kin8, Kin9, Kin10, Kin11, Kin12, Kin13, Kin14, Kin15, Kin16, Kin17, Kin18, Kin19, Kin20, Kin21, Kin22, Kin23, Kin24, Kin25, Kin26, Kin27, Kin28, Kin29, Kin30, Kin31, Kin32, Kin33, Kin34, Kin35, Kin36, Kin37, Kin38, Kin39, lap3, pderiv_X, pderiv_swap 3 1]; ring

def upoly (job l : ℕ) (r : ℝ) : ℝ := dot (r ^ ·) (uc job l)
lemma shear (la mu v w : ℝ) {A : ℕ → ℕ → ℝ} (h : ∀ {i k}, A i k ≠ 0 → i + k ≤ N) :
    dot (w ^ ·) (fun k => dot (v ^ ·) fun i => ∑ x ∈ range (k + 1), (i + x).choose x * la ^ i * mu ^ x * A (i + x) (k - x)) = dot (w ^ ·) fun k => dot ((mu * w + la * v) ^ ·) fun i => A i k := by
  simp only [dot, add_pow, mul_sum, sum_mul]; simp only [sum_sigma']
  have e : ∀ k i x : ℕ, x ≤ k → w ^ k * (v ^ i * ((i + x).choose x * la ^ i * mu ^ x * A (i + x) (k - x))) = w ^ (k - x) * ((mu * w) ^ x * (la * v) ^ (i + x - x) * (i + x).choose x * A (i + x) (k - x)) := by
    intro k i x p; obtain ⟨d, rfl⟩ := Nat.exists_eq_add_of_le' p; simp only [Nat.add_sub_cancel]; /-> i x d : ℕ;  p : x ≤ d + x  ⊢ w ^ (d + x) * (v ^ i * (… * A (i + x) d)) = w ^ d * ((mu * w) ^ x * (la * v) ^ i * ↑((i + x).choose x) * A (i + x) d) -/ ring
  refine sum_bij_ne_zero (fun p _ _ => ⟨p.1 - p.2.2, p.2.1 + p.2.2, p.2.2⟩) ?_ ?_ ?_ ?_
  --> ⊢ ∀ a ∈ (range (N + 1)).sigma fun a => (range (N + 1)).sigma fun a_1 => range (a + 1), w ^ a.fst * (v ^ a.snd.fst * (↑((a.snd.fst + a.snd.snd).choose a.snd.snd) * la ^ a.snd.fst * mu ^ a.snd.snd * A (a.snd.fst + a.snd.snd) (a.fst - a.snd.snd))) ≠ 0 → ⟨a.fst - a.snd.snd, ⟨a.snd.fst + a.snd.snd, a.snd.snd⟩⟩ ∈ (range (N + 1)).sigma fun a => (range (N + 1)).sigma fun a => range (a + 1)
  · rintro ⟨k, i, x⟩ m z; have := h (right_ne_zero_of_mul (right_ne_zero_of_mul (right_ne_zero_of_mul z))); simp at m this ⊢; /-> k i x : ℕ;  z : w ^ ⟨k, ⟨i, x⟩⟩.fst * (v ^ ⟨k, ⟨i, x⟩⟩.snd.fst * (↑((⟨k, ⟨i, x⟩⟩.snd.fst + ⟨k, ⟨i, x⟩⟩.snd.snd).choose ⟨k, ⟨i, x⟩⟩.snd.snd) * la ^ ⟨k, ⟨i, x⟩⟩.snd.fst * mu ^ ⟨k, ⟨i, x⟩⟩.snd.snd * A (⟨k, ⟨i, x⟩⟩.snd.fst + ⟨k, ⟨i, x⟩⟩.snd.snd) (⟨k, ⟨i, x⟩⟩.fst - ⟨k, ⟨i, x⟩⟩.snd.snd))) ≠ 0;  this : i + x + (k - x) ≤ N;  m : k ≤ N ∧ i ≤ N ∧ x ≤ k  ⊢ k ≤ N + x ∧ i + x ≤ N -/ omega
  · rintro ⟨k, i, x⟩ m _ ⟨k', i', x'⟩ m' _; simp at m m' ⊢; omega
  · rintro ⟨k, i, x⟩ m z; have := h (right_ne_zero_of_mul (right_ne_zero_of_mul z)); simp at m this
    --> k i x : ℕ
    --> z : w ^ ⟨k, ⟨i, x⟩⟩.fst * ((mu * w) ^ ⟨k, ⟨i, x⟩⟩.snd.snd * (la * v) ^ (⟨k, ⟨i, x⟩⟩.snd.fst - ⟨k, ⟨i, x⟩⟩.snd.snd) * ↑(⟨k, ⟨i, x⟩⟩.snd.fst.choose ⟨k, ⟨i, x⟩⟩.snd.snd) * A ⟨k, ⟨i, x⟩⟩.snd.fst ⟨k, ⟨i, x⟩⟩.fst) ≠ 0
    --> this : i + k ≤ N;  m : k ≤ N ∧ i ≤ N ∧ x ≤ i
    --> ⊢ ∃ a, ∃ (_ : a ∈ (range (N + 1)).sigma fun a => (range (N + 1)).sigma fun a_1 => range (a + 1)) (_ : w ^ a.fst * (v ^ a.snd.fst * (↑((a.snd.fst + a.snd.snd).choose a.snd.snd) * la ^ a.snd.fst * mu ^ a.snd.snd * A (a.snd.fst + a.snd.snd) (a.fst - a.snd.snd))) ≠ 0), ⟨a.fst - a.snd.snd, ⟨a.snd.fst + a.snd.snd, a.snd.snd⟩⟩ = ⟨k, ⟨i, x⟩⟩
    refine ⟨⟨k + x, i - x, x⟩, by simp; omega, ?_, by simp; /-> ⊢ i - x + x = i -/ omega⟩
    --> ⊢ w ^ ⟨k + x, ⟨i - x, x⟩⟩.fst * (v ^ ⟨k + x, ⟨i - x, x⟩⟩.snd.fst * (↑((⟨k + x, ⟨i - x, x⟩⟩.snd.fst + ⟨k + x, ⟨i - x, x⟩⟩.snd.snd).choose ⟨k + x, ⟨i - x, x⟩⟩.snd.snd) * la ^ ⟨k + x, ⟨i - x, x⟩⟩.snd.fst * mu ^ ⟨k + x, ⟨i - x, x⟩⟩.snd.snd * A (⟨k + x, ⟨i - x, x⟩⟩.snd.fst + ⟨k + x, ⟨i - x, x⟩⟩.snd.snd) (⟨k + x, ⟨i - x, x⟩⟩.fst - ⟨k + x, ⟨i - x, x⟩⟩.snd.snd))) ≠ 0
    dsimp only at z ⊢; /-> z : w ^ k * ((mu * w) ^ x * (la * v) ^ (i - x) * ↑(i.choose x) * A i k) ≠ 0  ⊢ w ^ (k + x) * (v ^ (i - x) * (↑((i - x + x).choose x) * la ^ (i - x) * mu ^ x * A (i - x + x) (k + x - x))) ≠ 0 -/ rwa [e _ _ _ (by omega), Nat.sub_add_cancel m.2.2, Nat.add_sub_cancel]
  · rintro ⟨k, i, x⟩ m _; simp at m; /-> k i x : ℕ;  h₂✝ : w ^ ⟨k, ⟨i, x⟩⟩.fst * (v ^ ⟨k, ⟨i, x⟩⟩.snd.fst * (↑((⟨k, ⟨i, x⟩⟩.snd.fst + ⟨k, ⟨i, x⟩⟩.snd.snd).choose ⟨k, ⟨i, x⟩⟩.snd.snd) * la ^ ⟨k, ⟨i, x⟩⟩.snd.fst * mu ^ ⟨k, ⟨i, x⟩⟩.snd.snd * A (⟨k, ⟨i, x⟩⟩.snd.fst + ⟨k, ⟨i, x⟩⟩.snd.snd) (⟨k, ⟨i, x⟩⟩.fst - ⟨k, ⟨i, x⟩⟩.snd.snd))) ≠ 0;  m : k ≤ N ∧ i ≤ N ∧ x ≤ k  ⊢ (long) -/ exact e _ _ _ m.2.2
def cv2 (f : Arr6) : Arr6 := fun i j k a b c => ∑ x ∈ range (k + 1), shA j x * ∑ y ∈ range (k - x + 1), shA i y * f (i + y) (j + x) (k - x - y) a b c
def cv4 (f : Arr6) : Arr6 := fun i j k a b c => third (i + j + k) * ∑ x ∈ range (j + 1), shB k x * ∑ y ∈ range (i + 1), shB (k + x) y * f (i - y) (j - x) (k + x + y) a b c
def half (f : Arr6) : Arr6 := fun i j k a b c => if b ≤ a then f i j k a b c else 0
def cvT (f : Arr6) : ℕ → ℝ := un6 (half fun i j k a b c => third (i + j + k) * ∑ x ∈ range (j + 1), shB k x * un6 (half fun i j k a b c => ∑ y ∈ range (i + 1), shB k y *
  un6 (half (cv2 fun i j k a b c => un6 f (r6 i j k a b c))) (r6 (i - y) j (k + y) a b c)) (r6 i (j - x) (k + x) a b c))
lemma Supp6.rep (h : Supp6 lo hi e1 e2 f) : ∃ P, Rep lo hi e1 e2 P f := ⟨∑ m ∈ Iic (mk6 hi hi hi hi hi hi), monomial m (f (m 0) (m 1) (m 2) (m 3) (m 4) (m 5)), fun i j k a b c => by
  --> ⊢ coeff (mk6 i j k a b c) (∑ m ≤ mk6 hi hi hi hi hi hi, (monomial m) (f (m 0) (m 1) (m 2) (m 3) (m 4) (m 5))) = f i j k a b c
  simp only [coeff_sum, coeff_monomial, sum_ite_eq']; split_ifs with p; /-> p : mk6 i j k a b c ∈ Iic (mk6 hi hi hi hi hi hi)  ⊢ f ((mk6 i j k a b c) 0) ((mk6 i j k a b c) 1) ((mk6 i j k a b c) 2) ((mk6 i j k a b c) 3) ((mk6 i j k a b c) 4) ((mk6 i j k a b c) 5) = f i j k a b c -/ rfl
  --> p : mk6 i j k a b c ∉ Iic (mk6 hi hi hi hi hi hi)  ⊢ 0 = f i j k a b c
  by_contra e; have := h (Ne.symm e); exact p (by simp [Finsupp.le_def, Fin.forall_fin_succ]; omega), h⟩
lemma Supp6.swap (h : Supp6 lo hi 0 0 f) (hN : hi ≤ N) (e : ∀ u v w x y z, ev6 f v u w y x z = ev6 f u v w x y z) (i j k a b c) : f j i k b a c = f i j k a b c := by
  obtain ⟨P, p⟩ := Supp6.rep h; obtain ⟨Q, q⟩ := Supp6.rep (show Supp6 lo hi 0 0 fun i j k a b c => f j i k b a c from fun z => by have := h z; /-> P : Pol;  p : Rep lo hi 0 0 P fun {i j k a b c} => f i j k a b c;  z : (fun i j k a b c => f j i k b a c) i✝ j✝ k✝ a✝ b✝ c✝ ≠ 0;  this : lo ≤ j✝ + i✝ + k✝ + b✝ + a✝ + c✝ ∧ j✝ + i✝ + k✝ + b✝ + a✝ + c✝ ≤ hi ∧ (b✝ + a✝) % 2 = 0 ∧ (a✝ + c✝) % 2 = 0  ⊢ lo ≤ i✝ + j✝ + k✝ + a✝ + b✝ + c✝ ∧ i✝ + j✝ + k✝ + a✝ + b✝ + c✝ ≤ hi ∧ (a✝ + b✝) % 2 = 0 ∧ (b✝ + c✝) % 2 = 0 -/ omega)
  --> P : Pol;  p : Rep lo hi 0 0 P fun {i j k a b c} => f i j k a b c;  Q : Pol
  --> q : Rep lo hi 0 0 Q fun {i j k a b c} => (fun i j k a b c => f j i k b a c) i j k a b c
  refine (q.co i j k a b c).symm.trans (Eq.trans ?_ (p.co i j k a b c)); congr 1; refine MvPolynomial.funext fun v => ?_
  --> v : Fin 6 → ℝ  ⊢ (eval v) Q = (eval v) P
  rw [show v = ![v 0, v 1, v 2, v 3, v 4, v 5] by funext n; fin_cases n <;> rfl, ← p.ev hN, ← q.ev hN, ← ev6_swap1, e]
lemma sum_mul_ne {n} {w A : ℕ → ℝ} (h : ∑ x ∈ range n, w x * A x ≠ 0) : ∃ x < n, A x ≠ 0 := by
  obtain ⟨x, m, h⟩ := exists_ne_zero_of_sum_ne_zero h; /-> x : ℕ;  m : x ∈ range n;  h : w x * A x ≠ 0 -/ exact ⟨x, mem_range.1 m, right_ne_zero_of_mul h⟩
lemma Supp6.cv2 (h : Supp6 lo hi e1 e2 f) : Supp6 lo hi e1 e2 (cv2 f) := fun e => by
  --> ⊢ lo ≤ i✝ + j✝ + k✝ + a✝ + b✝ + c✝ ∧ i✝ + j✝ + k✝ + a✝ + b✝ + c✝ ≤ hi ∧ (a✝ + b✝) % 2 = e1 ∧ (b✝ + c✝) % 2 = e2
  obtain ⟨x, _, e⟩ := sum_mul_ne e; obtain ⟨y, _, e⟩ := sum_mul_ne e; have := h e; /-> x : ℕ;  left✝¹ : x < k✝ + 1;  e✝ : ∑ y ∈ range (k✝ - x + 1), shA i✝ y * f (i✝ + y) (j✝ + x) (k✝ - x - y) a✝ b✝ c✝ ≠ 0;  y : ℕ;  left✝ : y < k✝ - x + 1;  e : f (i✝ + y) (j✝ + x) (k✝ - x - y) a✝ b✝ c✝ ≠ 0;  this : lo ≤ i✝ + y + (j✝ + x) + (k✝ - x - y) + a✝ + b✝ + c✝ ∧ i✝ + y + (j✝ + x) + (k✝ - x - y) + a✝ + b✝ + c✝ ≤ hi ∧ (a✝ + b✝) % 2 = e1 ∧ (b✝ + c✝) % 2 = e2 -/ omega
lemma Supp6.cv4 (h : Supp6 lo hi e1 e2 f) : Supp6 lo hi e1 e2 (cv4 f) := fun e => by
  --> ⊢ lo ≤ i✝ + j✝ + k✝ + a✝ + b✝ + c✝ ∧ i✝ + j✝ + k✝ + a✝ + b✝ + c✝ ≤ hi ∧ (a✝ + b✝) % 2 = e1 ∧ (b✝ + c✝) % 2 = e2
  obtain ⟨x, _, e⟩ := sum_mul_ne (right_ne_zero_of_mul e); obtain ⟨y, _, e⟩ := sum_mul_ne e; have := h e; /-> x : ℕ;  left✝¹ : x < j✝ + 1;  e✝ : ∑ y ∈ range (i✝ + 1), shB (k✝ + x) y * f (i✝ - y) (j✝ - x) (k✝ + x + y) a✝ b✝ c✝ ≠ 0;  y : ℕ;  left✝ : y < i✝ + 1;  e : f (i✝ - y) (j✝ - x) (k✝ + x + y) a✝ b✝ c✝ ≠ 0;  this : lo ≤ i✝ - y + (j✝ - x) + (k✝ + x + y) + a✝ + b✝ + c✝ ∧ i✝ - y + (j✝ - x) + (k✝ + x + y) + a✝ + b✝ + c✝ ≤ hi ∧ (a✝ + b✝) % 2 = e1 ∧ (b✝ + c✝) % 2 = e2 -/ omega
lemma ev6_cv (h : Supp6 lo hi e1 e2 f) (hN : hi ≤ N) (u v s x y z) : ev6 (cv4 (cv2 f)) u v s x y z = ev6 f ((s - u - v) / 3 + u) ((s - u - v) / 3 + v) ((s - u - v) / 3) x y z := by
  have S : ∀ (la mu u v w : ℝ) (A : ℕ → ℕ → ℕ → ℝ), (∀ {i k j}, A i k j ≠ 0 → i + k ≤ N) → ev3 (fun i k j => ∑ x ∈ range (k + 1), (i + x).choose x * la ^ i * mu ^ x * A (i + x) (k - x) j) u w v = ev3 A (mu * w + la * u) w v :=
    fun la mu u v w A h => congrArg (dot _) (funext fun j => shear la mu u w (A := fun i k => A i k j) h)
  have s1 : ∀ A u v w, ev3 A u v w = ev3 (fun j i k => A i j k) v u w := fun _ _ _ _ => T3_swap1 ..
  have s2 : ∀ A u v w, ev3 A u v w = ev3 (fun i k j => A i j k) u w v := fun _ _ _ _ => T3_swap2 ..
  unfold ev6; congr 1; funext a b c
  --> a b c : ℕ
  --> ⊢ ev3 (fun i j k => cv4 (cv2 f) i j k a b c) u v s = ev3 (fun i j k => f i j k a b c) ((s - u - v) / 3 + u) ((s - u - v) / 3 + v) ((s - u - v) / 3)
  have h2 : Supp6 lo hi e1 e2 (cv2 f) := Supp6.cv2 h
  calc _ = ev3 (fun i j k => ∑ x ∈ range (j + 1), shB k x * ∑ y ∈ range (i + 1), shB (k + x) y * cv2 f (i - y) (j - x) (k + x + y) a b c) (u / 3) (v / 3) (s / 3) :=
        T3_congr fun i _ j _ k _ => by simp only [cv4, third]; generalize (∑ x ∈ range (j + 1), _ : ℝ) = t; /-> i : ℕ;  x✝² : i ≤ N;  j : ℕ;  x✝¹ : j ≤ N;  k : ℕ;  x✝ : k ≤ N;  t : ℝ  ⊢ u ^ i * v ^ j * s ^ k * ((1 / 3) ^ (i + j + k) * t) = (u / 3) ^ i * (v / 3) ^ j * (s / 3) ^ k * t -/ ring
    _ = ev3 (fun k j i => ∑ y ∈ range (i + 1), shB k y * cv2 f (i - y) j (k + y) a b c) (-1 * (v / 3) + 1 * (s / 3)) (v / 3) (u / 3) := by
        rw [← S _ _ _ _ _ _ fun e => by obtain ⟨y, _, e⟩ := sum_mul_ne e; have := h2 e; omega, s1, s2, s1]; /-> ⊢ ev3 (fun j i k => ∑ x ∈ range (i + 1), shB j x * ∑ y ∈ range (k + 1), shB (j + x) y * cv2 f (k - y) (i - x) (j + x + y) a b c) (s / 3) (v / 3) (u / 3) = ev3 (fun i k j => ∑ x ∈ range (k + 1), ↑((i + x).choose x) * 1 ^ i * (-1) ^ x * ∑ y ∈ range (j + 1), shB (i + x) y * cv2 f (j - y) (k - x) (i + x + y) a b c) (s / 3) (v / 3) (u / 3) -/ rfl
    _ = ev3 (fun k i j => cv2 f i j k a b c) (-1 * (u / 3) + 1 * (-1 * (v / 3) + 1 * (s / 3))) (u / 3) (v / 3) := by
        rw [← S (w := u / 3) _ _ _ _ _ fun e => by have := h2 e; omega, s2]; /-> ⊢ ev3 (fun i k j => ∑ y ∈ range (k + 1), shB i y * cv2 f (k - y) j (i + y) a b c) (-1 * (v / 3) + 1 * (s / 3)) (u / 3) (v / 3) = ev3 (fun i k j => ∑ x ∈ range (k + 1), ↑((i + x).choose x) * 1 ^ i * (-1) ^ x * cv2 f (k - x) j (i + x) a b c) (-1 * (v / 3) + 1 * (s / 3)) (u / 3) (v / 3) -/ rfl
    _ = ev3 (fun k i j => cv2 f i j k a b c) ((s - u - v) / 3) (u / 3) (v / 3) := by congr 1; /-> ⊢ -1 * (u / 3) + 1 * (-1 * (v / 3) + 1 * (s / 3)) = (s - u - v) / 3 -/ ring
    _ = ev3 (fun j k i => ∑ y ∈ range (k + 1), shA i y * f (i + y) j (k - y) a b c) (1 * ((s - u - v) / 3) + 3 * (v / 3)) ((s - u - v) / 3) (u / 3) := by
        rw [← S _ _ _ _ _ _ fun e => by obtain ⟨y, _, e⟩ := sum_mul_ne e; have := h e; omega, s2, s1]; /-> ⊢ ev3 (fun j i k => cv2 f k j i a b c) (v / 3) ((s - u - v) / 3) (u / 3) = ev3 (fun i k j => ∑ x ∈ range (k + 1), ↑((i + x).choose x) * 3 ^ i * 1 ^ x * ∑ y ∈ range (k - x + 1), shA j y * f (j + y) (i + x) (k - x - y) a b c) (v / 3) ((s - u - v) / 3) (u / 3) -/ rfl
    _ = ev3 (fun i k j => f i j k a b c) (1 * ((s - u - v) / 3) + 3 * (u / 3)) ((s - u - v) / 3) (1 * ((s - u - v) / 3) + 3 * (v / 3)) := by
        rw [← S (u := u / 3) _ _ _ _ _ fun e => by have := h e; omega, s1, s2, s1]; /-> ⊢ ev3 (fun j i k => ∑ y ∈ range (i + 1), shA j y * f (j + y) k (i - y) a b c) (u / 3) ((s - u - v) / 3) … = ev3 (fun i k j => ∑ x ∈ range (k + 1), ↑((i + x).choose x) * 3 ^ i * 1 ^ x * f (i + x) j (k - x) a b c) (u / 3) ((s - u - v) / 3) … -/ rfl
    _ = _ := by rw [s2]; /-> ⊢ ev3 (fun i k j => f i k j a b c) … … ((s - u - v) / 3) = … -/ congr 1 <;> ring

def jZ1 (job : ℕ) : Arr6 := fun i j k a b c => (if 2 ≤ i then memo (deg job - 4) (ZF job) (i - 2) j k a b c else 0) - if 2 ≤ a then memo (deg job - 4) (ZF job) i j k (a - 2) b c else 0
def kf (job : ℕ) : ℝ := if job = 2 then 0 else 20.735
def jZ2 (job : ℕ) : Arr6 := fun i j k a b c => (if 2 ≤ j then jZ1 job i (j - 2) k a b c else 0) - (if 2 ≤ b then jZ1 job i j k a (b - 2) c else 0) - kf job * kin i j k a b c
def jX (job : ℕ) : Arr6 := fun i j k a b c => if job < 3 then jZ2 job i j k a b c + jZ2 job j k i b c a + jZ2 job k i j c a b else if job = 3 then psi i j k a b c else lev (job - 4) i j k a b c
lemma lev_supp (l) : Supp6 0 (ldeg l) 0 0 (lev l) := fun e => by have := (ite_ne_right_iff.1 e).1; /-> this : i✝ + j✝ + k✝ + a✝ + b✝ + c✝ ≤ ldeg l ∧ a✝ % 2 = b✝ % 2 ∧ b✝ % 2 = c✝ % 2  ⊢ 0 ≤ i✝ + j✝ + k✝ + a✝ + b✝ + c✝ ∧ i✝ + j✝ + k✝ + a✝ + b✝ + c✝ ≤ ldeg l ∧ (a✝ + b✝) % 2 = 0 ∧ (b✝ + c✝) % 2 = 0 -/ omega
def PL (l : ℕ) : Pol := ∑ m ∈ Iic (mk6 (ldeg l) (ldeg l) (ldeg l) (ldeg l) (ldeg l) (ldeg l)), monomial m (lev l (m 0) (m 1) (m 2) (m 3) (m 4) (m 5))
def PT : Pol := ∑ l ∈ range NL, PL l
lemma PL_rep (l) : Rep 0 (ldeg l) 0 0 (PL l) (lev l) := ⟨fun i j k a b c => by
  --> ⊢ coeff (mk6 i j k a b c) (PL l) = lev l i j k a b c
  simp only [PL, coeff_sum, coeff_monomial, sum_ite_eq']; split_ifs with h; /-> h : mk6 i j k a b c ∈ Iic (mk6 (ldeg l) (ldeg l) (ldeg l) (ldeg l) (ldeg l) (ldeg l))  ⊢ lev l ((mk6 i j k a b c) 0) ((mk6 i j k a b c) 1) ((mk6 i j k a b c) 2) ((mk6 i j k a b c) 3) ((mk6 i j k a b c) 4) ((mk6 i j k a b c) 5) = lev l i j k a b c -/ rfl
  --> h : mk6 i j k a b c ∉ Iic (mk6 (ldeg l) (ldeg l) (ldeg l) (ldeg l) (ldeg l) (ldeg l))
  --> ⊢ 0 = lev l i j k a b c
  by_contra e; have := lev_supp l (Ne.symm e); exact h (by simp [Finsupp.le_def, Fin.forall_fin_succ]; omega), lev_supp l⟩
def Upair (job l : ℕ) (p q : ℝ) : ℝ := (p - q) / 2 * upoly job l ((p + q) / 2) + (p + q) / 2 * upoly job l ((p - q) / 2)
def third6 (job : ℕ) (v : Fin 6 → ℝ) (σ : Fin 6 → Fin 6) : ℝ :=
  (v (σ 0) ^ 2 - v (σ 3) ^ 2) * (v (σ 1) ^ 2 - v (σ 4) ^ 2) * (∑ l ∈ range NL, Upair job l (v (σ 2)) (v (σ 5)) * eval v (PL l)) - kf job * lapAt PT v σ

variable (F : Facts)
include F
lemma degs : D + 6 ≤ NX ∧ NX ≤ N := ⟨(fact% F 6).2.2.1, (fact% F 6).2.1⟩
lemma ldeg_le {l} (h : l < NL) : ldeg l ≤ D := ((fact% F 6).2.2.2.1 l h).1
lemma un6_r6 (f : Arr6) {i j k a b c} (h : i + j + k + a + b + c ≤ NX ∧ a % 2 = b % 2 ∧ b % 2 = c % 2) : un6 f (r6 i j k a b c) = f i j k a b c := by
  have := degs F
  --> this : D + 6 ≤ NX ∧ NX ≤ N
  obtain ⟨e1, e2, e3, e4, e5, e6⟩ := ((((fact% F 14) a (by omega) b (by omega) c (by omega)).neg_resolve_left h.2 j (by omega)).2.2.2.2 i (by omega)).2.2.2.2.2 k (by omega)
  --> e1 : I6 (r6 i j k a b c) = i;  e2 : J6 (r6 i j k a b c) = j;  e3 : K6 (r6 i j k a b c) = k
  --> e4 : A6 (r6 i j k a b c) = a;  e5 : B6 (r6 i j k a b c) = b;  e6 : C6 (r6 i j k a b c) = c
  rw [un6, e1, e2, e3, e4, e5, e6]
lemma cvT_r6 (f : Arr6) {i j k a b c} (o : b ≤ a) (h : i + j + k + a + b + c ≤ NX ∧ a % 2 = b % 2 ∧ b % 2 = c % 2) : cvT f (r6 i j k a b c) = cv4 (cv2 f) i j k a b c := by
  rw [cvT, un6_r6 F _ h, half, if_pos o, cv4]; refine congrArg _ (sum_congr rfl fun x hx => congrArg _ ?_); simp at hx
  --> x : ℕ;  hx : x ≤ j
  --> ⊢ un6 (half fun i j k a b c => ∑ y ∈ range (i + 1), shB k y * un6 (half (cv2 fun i j k a b c => un6 f (r6 i j k a b c))) (r6 (i - y) j (k + y) a b c)) (r6 i (j - x) (k + x) a b c) = ∑ y ∈ range (i + 1), shB (k + x) y * cv2 f (i - y) (j - x) (k + x + y) a b c
  rw [un6_r6 F _ (by omega), half, if_pos o]; refine sum_congr rfl fun y hy => congrArg _ ?_; simp at hy
  --> y : ℕ;  hy : y ≤ i  ⊢ un6 … (r6 (i - y) (j - x) (k + x + y) a b c) = …
  rw [un6_r6 F _ (by omega), half, if_pos o, cv2, cv2]; congr! 4 with x hx y hy; simp at hx hy
  --> hx✝ : x✝ ≤ j;  hy✝ : y✝ ≤ i;  hx : x ≤ k + x✝ + y✝;  hy : y ≤ k + x✝ + y✝ - x
  --> ⊢ un6 f (r6 (i - y✝ + y) (j - x✝ + x) (k + x✝ + y✝ - x - y) a b c) = f (i - y✝ + y) (j - x✝ + x) (k + x✝ + y✝ - x - y) a b c
  exact un6_r6 F _ (by omega)
lemma Rep.memo (h : Rep lo hi 0 0 P f) (hN : hi ≤ NX) : Rep lo hi 0 0 P (memo hi f) := h.congr fun i j k a b c => by
  --> ⊢ Alpha.memo hi f i j k a b c = f i j k a b c
  rw [Alpha.memo]; split_ifs with p; /-> p : i + j + k + a + b + c ≤ hi ∧ a % 2 = b % 2 ∧ b % 2 = c % 2  ⊢ un6 f (r6 i j k a b c) = f i j k a b c -/ exact un6_r6 F _ (by omega)
  --> p : ¬(i + j + k + a + b + c ≤ hi ∧ a % 2 = b % 2 ∧ b % 2 = c % 2)  ⊢ 0 = f i j k a b c
  by_contra e; have := h.supp (Ne.symm e); /-> e : ¬0 = f i j k a b c;  this : lo ≤ i + j + k + a + b + c ∧ i + j + k + a + b + c ≤ hi ∧ (a + b) % 2 = 0 ∧ (b + c) % 2 = 0  ⊢ False -/ omega
lemma PT_rep : Rep 0 D 0 0 PT psi := Rep.memo F (f := psiF) ⟨by simp [PT, coeff_sum, (PL_rep _).co, psiF], fun e => by
  --> ⊢ 0 ≤ i✝ + j✝ + k✝ + a✝ + b✝ + c✝ ∧ i✝ + j✝ + k✝ + a✝ + b✝ + c✝ ≤ D ∧ (a✝ + b✝) % 2 = 0 ∧ (b✝ + c✝) % 2 = 0
  obtain ⟨l, m, e⟩ := exists_ne_zero_of_sum_ne_zero e; have := lev_supp l e; have := ldeg_le F (mem_range.1 m); omega⟩ (by have := degs F; /-> this : D + 6 ≤ NX ∧ NX ≤ N  ⊢ D ≤ NX -/ omega)
lemma lev_sym {l} (h : l < NL) : SymC (lev l) := by
  have := ldeg_le F h
  --> this : ldeg l ≤ D
  have k : ∀ i j k a b c, lev l i j k a b c = lev l j i k b a c ∧ lev l i j k a b c = lev l j k i b c a := fun i j k a b c => by
    --> i j k a b c : ℕ  ⊢ lev l i j k a b c = lev l j i k b a c ∧ lev l i j k a b c = lev l j k i b c a
    by_cases p : i + j + k + a + b + c ≤ D
    --> p : i + j + k + a + b + c ≤ D
    · exact (fact% F 18) i (by omega) j (by omega) k (by omega) a (by omega) b (by omega) c (by omega) l h
    --> p : ¬i + j + k + a + b + c ≤ D
    · unfold lev; rw [if_neg (by omega), if_neg (by omega), if_neg (by omega)]; /-> ⊢ 0 = 0 ∧ 0 = 0 -/ simp
  exact fun i j _ a b c => ⟨(k ..).1, (k ..).2.trans ((k ..).2.trans (k ..).1)⟩
lemma PT_sym : rename sw12 PT = PT ∧ rename sw23 PT = PT := by
  simp only [PT, map_sum]
  --> ⊢ ∑ x ∈ range NL, (rename ⇑sw12) (PL x) = ∑ l ∈ range NL, PL l ∧ ∑ x ∈ range NL, (rename ⇑sw23) (PL x) = ∑ l ∈ range NL, PL l
  exact ⟨sum_congr rfl fun l h => ((PL_rep l).rename (lev_sym F (mem_range.1 h))).1, sum_congr rfl fun l h => ((PL_rep l).rename (lev_sym F (mem_range.1 h))).2⟩
lemma kin_rep (psi : Rep 0 D 0 0 P psi) : Rep 4 (D + 6) 0 0 (Kin39 alpha P) kin := by
  have k0 : Rep 0 (D + 0) 0 0 (Kin0 alpha P) Numerics.k0 := (Rep.add (Rep.term psi.d1 _ (by omega)) (Rep.term psi _ (by omega)))
  have k1 : Rep 0 (D + 0) 1 1 (Kin1 alpha P) Numerics.k1 := (Rep.term psi.d4 _ (by omega))
  have k2 : Rep 1 (D + 1) 0 0 (Kin2 alpha P) Numerics.k2 := (Rep.add (Rep.term k0.x1 _ (by omega)) (Rep.term k1.x4 _ (by omega)))
  have k3 : Rep 1 (D + 1) 1 1 (Kin3 alpha P) Numerics.k3 := (Rep.add (Rep.term k1.x1 _ (by omega)) (Rep.term k0.x4 _ (by omega)))
  have k4 : Rep 0 (D + 1) 0 0 (Kin4 alpha P) Numerics.k4 := (Rep.add (Rep.term k2.d0 _ (by omega)) (Rep.term k2 _ (by omega)))
  have k5 : Rep 0 (D + 1) 1 0 (Kin5 alpha P) Numerics.k5 := (Rep.term k2.d3 _ (by omega))
  have k6 : Rep 1 (D + 2) 0 0 (Kin6 alpha P) Numerics.k6 := (Rep.add (Rep.term k4.x0 _ (by omega)) (Rep.term k5.x3 _ (by omega)))
  have k7 : Rep 1 (D + 2) 1 0 (Kin7 alpha P) Numerics.k7 := (Rep.add (Rep.term k5.x0 _ (by omega)) (Rep.term k4.x3 _ (by omega)))
  have k8 : Rep 0 (D + 1) 1 1 (Kin8 alpha P) Numerics.k8 := (Rep.add (Rep.term k3.d0 _ (by omega)) (Rep.term k3 _ (by omega)))
  have k9 : Rep 0 (D + 1) 0 1 (Kin9 alpha P) Numerics.k9 := (Rep.term k3.d3 _ (by omega))
  have k10 : Rep 1 (D + 2) 1 1 (Kin10 alpha P) Numerics.k10 := (Rep.add (Rep.term k8.x0 _ (by omega)) (Rep.term k9.x3 _ (by omega)))
  have k11 : Rep 1 (D + 2) 0 1 (Kin11 alpha P) Numerics.k11 := (Rep.add (Rep.term k9.x0 _ (by omega)) (Rep.term k8.x3 _ (by omega)))
  have k12 : Rep 2 (D + 3) 0 0 (Kin12 alpha P) Numerics.k12 := (Rep.term k6.x0 _ (by omega))
  have k13 : Rep 2 (D + 3) 0 0 (Kin13 alpha P) Numerics.k13 := (Rep.term k6.x1 _ (by omega))
  have k14 : Rep 2 (D + 3) 0 0 (Kin14 alpha P) Numerics.k14 := (Rep.term k6.x2 _ (by omega))
  have k15 : Rep 2 (D + 3) 1 0 (Kin15 alpha P) Numerics.k15 := (Rep.term k6.x3 _ (by omega))
  have k16 : Rep 2 (D + 3) 1 1 (Kin16 alpha P) Numerics.k16 := (Rep.term k6.x4 _ (by omega))
  have k17 : Rep 2 (D + 3) 0 1 (Kin17 alpha P) Numerics.k17 := (Rep.term k6.x5 _ (by omega))
  have k18 : Rep 2 (D + 3) 0 0 (Kin18 alpha P) Numerics.k18 := (Rep.term k7.x3 _ (by omega))
  have k19 : Rep 2 (D + 3) 0 0 (Kin19 alpha P) Numerics.k19 := (Rep.term k10.x4 _ (by omega))
  have k20 : Rep 2 (D + 3) 0 0 (Kin20 alpha P) Numerics.k20 := (Rep.term k11.x5 _ (by omega))
  have k21 : Rep 3 (D + 4) 0 0 (Kin21 alpha P) Numerics.k21 := (Rep.add (Rep.add (Rep.add (Rep.add (Rep.add (Rep.add (Rep.add (Rep.add (Rep.term k12.x0 _ (by omega)) (Rep.term k13.x1 _ (by omega))) (Rep.term k14.x2 _ (by omega))) (Rep.term k15.x3 _ (by omega))) (Rep.term k16.x4 _ (by omega))) (Rep.term k17.x5 _ (by omega))) (Rep.term k18.x0 _ (by omega))) (Rep.term k19.x1 _ (by omega))) (Rep.term k20.x2 _ (by omega)))
  have k22 : Rep 0 (D + 0) 0 0 (Kin22 alpha P) Numerics.k22 := (Rep.add (Rep.term psi.d2 _ (by omega)) (Rep.term psi _ (by omega)))
  have k23 : Rep 0 (D + 0) 0 1 (Kin23 alpha P) Numerics.k23 := (Rep.term psi.d5 _ (by omega))
  have k24 : Rep 1 (D + 1) 0 0 (Kin24 alpha P) Numerics.k24 := (Rep.add (Rep.term k22.x2 _ (by omega)) (Rep.term k23.x5 _ (by omega)))
  have k25 : Rep 1 (D + 1) 0 1 (Kin25 alpha P) Numerics.k25 := (Rep.add (Rep.term k23.x2 _ (by omega)) (Rep.term k22.x5 _ (by omega)))
  have k26 : Rep 0 (D + 0) 0 0 (Kin26 alpha P) Numerics.k26 := (Rep.add (Rep.term k22.d2 _ (by omega)) (Rep.term k22 _ (by omega)))
  have k27 : Rep 0 (D + 0) 0 0 (Kin27 alpha P) Numerics.k27 := (Rep.term k23.d5 _ (by omega))
  have k28 : Rep 0 (D + 0) 0 0 (Kin28 alpha P) Numerics.k28 := (Rep.add (Rep.term k26 _ (by omega)) (Rep.term k27 _ (by omega)))
  have k29 : Rep 1 (D + 1) 0 0 (Kin29 alpha P) Numerics.k29 := (Rep.term k28.x2 _ (by omega))
  have k30 : Rep 1 (D + 1) 0 1 (Kin30 alpha P) Numerics.k30 := (Rep.term k28.x5 _ (by omega))
  have k31 : Rep 1 (D + 2) 0 0 (Kin31 alpha P) Numerics.k31 := (Rep.add (Rep.add (Rep.term k29.x2 _ (by omega)) (Rep.term k30.x5 _ (by omega))) (Rep.term k24 _ (by omega)))
  have k32 : Rep 4 (D + 5) 0 0 (Kin32 alpha P) Numerics.k32 := (Rep.term k21.x2 _ (by omega))
  have k33 : Rep 4 (D + 5) 0 1 (Kin33 alpha P) Numerics.k33 := (Rep.term k21.x5 _ (by omega))
  have k34 : Rep 2 (D + 3) 0 0 (Kin34 alpha P) Numerics.k34 := (Rep.term k31.x1 _ (by omega))
  have k35 : Rep 2 (D + 3) 1 1 (Kin35 alpha P) Numerics.k35 := (Rep.term k31.x4 _ (by omega))
  have k36 : Rep 3 (D + 4) 0 0 (Kin36 alpha P) Numerics.k36 := (Rep.add (Rep.term k34.x1 _ (by omega)) (Rep.term k35.x4 _ (by omega)))
  have k37 : Rep 4 (D + 5) 0 0 (Kin37 alpha P) Numerics.k37 := (Rep.term k36.x0 _ (by omega))
  have k38 : Rep 4 (D + 5) 1 0 (Kin38 alpha P) Numerics.k38 := (Rep.term k36.x3 _ (by omega))
  have k39 : Rep 5 (D + 6) 0 0 (Kin39 alpha P) Numerics.kinF := (Rep.add (Rep.add (Rep.add (Rep.term k32.x2 _ (by omega)) (Rep.term k33.x5 _ (by omega))) (Rep.term k37.x0 _ (by omega))) (Rep.term k38.x3 _ (by omega)))
  exact Rep.memo F ⟨k39.co, fun e => by have := k39.supp e; omega⟩ (degs F).1

lemma uc_ne {job l n} (hj : job < 3) (hl : l < NL) (h : uc job l n ≠ 0) : n + ldeg l + 5 ≤ deg job ∧ deg job ≤ N := by
  have := ldeg_le F hl; have := (fact% F 7) job (by omega); have := degs F
  --> this✝¹ : ldeg l ≤ D;  this✝ : deg job ≤ NX ∧ (3 ≤ job ∨ D + 6 ≤ deg job) ∧ deg job + deg2 job ≤ N
  --> this : D + 6 ≤ NX ∧ NX ≤ N
  unfold uc udeg at h; /-> h : (if job = 2 then if n = 1 then 1 / 6 else 0 else if n ≤ deg job - 5 - ldeg l then ∑ w ∈ range 4, udata job l n w else 0) ≠ 0 -/ split_ifs at h <;> first | omega | simp at h
lemma UU_ne {job l x y} (hj : job < 3) (hl : l < NL) (h : UU job l x y ≠ 0) : x + 2 * y + ldeg l + 4 ≤ deg job ∧ deg job ≤ N := by
  rw [UU, sub_eq_add_neg] at h
  --> h : ((if x = 0 then 0 else uw job l (x - 1) (2 * y)) + -if y = 0 then 0 else uw job l x (2 * y - 1)) ≠ 0
  rcases add_ne h with h | h <;> [skip; rw [neg_ne_zero] at h] <;> obtain ⟨_, h⟩ := ite_ne_left_iff.1 h <;>
    have := uc_ne F hj hl (left_ne_zero_of_mul (div_ne_zero_iff.1 h.symm).1) <;> omega
lemma UU_sum {job l} (hj : job < 3) (hl : l < NL) (p q : ℝ) : ∑ x ∈ range (N + 1), ∑ y ∈ range (N + 1), UU job l x y * (p ^ x * q ^ (2 * y)) = Upair job l p q := by
  have z : ∀ x y, N ≤ x + y → uw job l x y = 0 := fun x y h => by by_contra e; have := uc_ne F hj hl (left_ne_zero_of_mul (div_ne_zero_iff.1 e).1); /-> x y : ℕ;  h : N ≤ x + y;  e : ¬uw job l x y = 0;  this : x + y + ldeg l + 5 ≤ deg job ∧ deg job ≤ N  ⊢ False -/ omega
  let w : ℕ → ℝ := fun y => dot (p ^ ·) (uw job l · y)
  have wz : ∀ y, N ≤ y → w y = 0 := fun y h => sum_eq_zero fun x _ => by simp only [z x y (by omega), mul_zero]
  have e : ∀ q : ℝ, upoly job l ((p + q) / 2) = ∑ y ∈ range (N + 1), (q ^ (2 * y) * w (2 * y) + q ^ (2 * y + 1) * w (2 * y + 1)) := fun q => by
    --> ⊢ upoly job l ((p + q) / 2) = ∑ y ∈ range (N + 1), (q ^ (2 * y) * w (2 * y) + q ^ (2 * y + 1) * w (2 * y + 1))
    have h := shear 2⁻¹ 2⁻¹ p q (A := fun i k => if k = 0 then uc job l i else 0) fun e => by obtain ⟨_, e⟩ := ite_ne_right_iff.1 e; have := uc_ne F hj hl e; /-> e✝ : (if k✝ = 0 then uc job l i✝ else 0) ≠ 0;  left✝ : k✝ = 0;  e : uc job l i✝ ≠ 0;  this : i✝ + ldeg l + 5 ≤ deg job ∧ deg job ≤ N  ⊢ i✝ + k✝ ≤ N -/ omega
    --> h : (dot (fun x => q ^ x) fun k => dot (fun x => p ^ x) fun i => ∑ x ∈ range (k + 1), ↑((i + x).choose x) * 2⁻¹ ^ i * 2⁻¹ ^ x * if k - x = 0 then uc job l (i + x) else 0) = dot (fun x => q ^ x) fun k => dot (fun x => (2⁻¹ * q + 2⁻¹ * p) ^ x) fun i => if k = 0 then uc job l i else 0
    have sp : ∀ (f : ℕ → ℝ) n, ∑ y ∈ range n, (f (2 * y) + f (2 * y + 1)) = ∑ y ∈ range (2 * n), f y := fun f n => by induction n <;> simp [mul_add, sum_range_succ, add_assoc, *]
    rw [sp fun y => q ^ y * w y]
    --> ⊢ upoly job l ((p + q) / 2) = ∑ y ∈ range (2 * (N + 1)), q ^ y * w y
    refine Eq.trans (by simp [dot, upoly]; congr! 3; ring) (h.symm.trans (sum_supp (by omega) (fun y _ => ?_) fun y h => by by_contra; /-> y : ℕ;  h : q ^ y * w y ≠ 0;  this : ¬y < N + 1  ⊢ False -/ exact right_ne_zero_of_mul h (wz _ (by omega))))
    --> y : ℕ;  x✝ : y < N + 1
    --> ⊢ (fun x => q ^ x) y * (fun k => dot (fun x => p ^ x) fun i => ∑ x ∈ range (k + 1), ↑((i + x).choose x) * 2⁻¹ ^ i * 2⁻¹ ^ x * if k - x = 0 then uc job l (i + x) else 0) y = q ^ y * w y
    simp only [w]; congr 2; funext i
    --> i : ℕ  ⊢ (∑ x ∈ range (y + 1), … * if y - x = 0 then uc job l (i + x) else 0) = uw job l i y
    rw [sum_eq_single_of_mem y (by simp) fun x m _ => by rw [if_neg (by simp at m; omega), mul_zero], if_pos (by omega), uw]; simp only [inv_pow]; /-> ⊢ ↑((i + y).choose y) * (2 ^ i)⁻¹ * (2 ^ y)⁻¹ * uc job l (i + y) = uc job l (i + y) * ↑((i + y).choose y) / 2 ^ (i + y) -/ ring
  have a : ∀ y, ∑ x ∈ range (N + 1), (if x = 0 then 0 else uw job l (x - 1) (2 * y)) * (p ^ x * q ^ (2 * y)) = p * q ^ (2 * y) * w (2 * y) := fun y => by
    --> y : ℕ
    --> ⊢ ∑ x ∈ range (N + 1), (if x = 0 then 0 else uw job l (x - 1) (2 * y)) * (p ^ x * q ^ (2 * y)) = p * q ^ (2 * y) * w (2 * y)
    simp only [w, dot]; rw [sum_range_succ', sum_range_succ, z N _ (by omega)]; simp [mul_sum]; congr! 1; /-> a✝ : x✝ ∈ range N  ⊢ uw job l x✝ (2 * y) * (p ^ (x✝ + 1) * q ^ (2 * y)) = p * q ^ (2 * y) * (p ^ x✝ * uw job l x✝ (2 * y)) -/ ring
  have b : ∑ y ∈ range (N + 1), ∑ x ∈ range (N + 1), (if y = 0 then 0 else uw job l x (2 * y - 1)) * (p ^ x * q ^ (2 * y)) = ∑ y ∈ range (N + 1), q ^ (2 * y + 2) * w (2 * y + 1) := by
    rw [sum_range_succ', sum_range_succ fun y => q ^ (2 * y + 2) * _, wz _ (by omega)]; simp [w, dot, mul_sum, mul_add]; congr! 2; /-> a✝¹ : x✝¹ ∈ range N;  a✝ : x✝ ∈ range (N + 1)  ⊢ uw job l x✝ (2 * x✝¹ + 1) * (p ^ x✝ * q ^ (2 * x✝¹ + 2)) = q ^ (2 * x✝¹ + 2) * (p ^ x✝ * uw job l x✝ (2 * x✝¹ + 1)) -/ ring
  rw [sum_comm]; simp only [UU, sub_mul, sum_sub_distrib, a, b]
  --> ⊢ ∑ x ∈ range (N + 1), p * q ^ (2 * x) * w (2 * x) - ∑ y ∈ range (N + 1), q ^ (2 * y + 2) * w (2 * y + 1) = Upair job l p q
  rw [Upair, sub_eq_add_neg p q, e, e]; simp only [mul_sum, ← sum_add_distrib, ← sum_sub_distrib, pow_succ (-q), (even_two_mul _).neg_pow]; congr! 1; /-> a✝ : x✝ ∈ range (N + 1)  ⊢ p * q ^ (2 * x✝) * w (2 * x✝) - q ^ (2 * x✝ + 2) * w (2 * x✝ + 1) = (p + -q) / 2 * (q ^ (2 * x✝) * w (2 * x✝) + q ^ (2 * x✝ + 1) * w (2 * x✝ + 1)) + (p + q) / 2 * (q ^ (2 * x✝) * w (2 * x✝) + q ^ (2 * x✝) * -q * w (2 * x✝ + 1)) -/ ring
lemma Z_rep {job} (hj : job < 3) : Rep 0 (deg job - 4) 0 0 (∑ l ∈ range NL, ∑ x ∈ range (N + 1), ∑ y ∈ range (N + 1), UU job l x y • (X 2 ^ x * (X 5 ^ (2 * y) * PL l))) (ZF job) := by
  constructor
  --> ⊢ ∀ (i j k a b c : ℕ), coeff (mk6 i j k a b c) … = ZF job i j k a b c
  · intro i j k a b c
    --> i j k a b c : ℕ
    have S : ∀ {n n' : ℕ} {f g : ℕ → ℝ}, (∀ x < n', f x = g x) → (∀ x, f x ≠ 0 → x < n ∧ x < n') → ∑ x ∈ range n, f x = ∑ x ∈ range n', g x := fun {n n' f g} h z =>
      (sum_supp (le_max_left n n') (fun _ _ => rfl) fun x e => (z x e).1).trans (sum_supp (le_max_right n n') (fun x p => (h x p).symm) fun x e => (z x e).2).symm
    simp only [coeff_sum, coeff_smul, (((PL_rep _).x5 _).x2 _).co, ZF, smul_eq_mul]
    --> ⊢ (∑ x ∈ range NL, ∑ x_1 ∈ range (N + 1), ∑ x_2 ∈ range (N + 1), UU job x x_1 x_2 * if x_1 ≤ k then if 2 * x_2 ≤ c then lev x i j (k - x_1) a b (c - 2 * x_2) else 0 else 0) = ∑ l ∈ range NL, if i + j + a + b ≤ ldeg l then ∑ x ∈ range (k + 1), ∑ y ∈ range (c / 2 + 1), UU job l x y * lev l i j (k - x) a b (c - 2 * y) else 0
    refine sum_congr rfl fun l hl => ?_
    --> l : ℕ;  hl : l ∈ range NL
    --> ⊢ (∑ x ∈ range (N + 1), ∑ x_1 ∈ range (N + 1), UU job l x x_1 * if x ≤ k then if 2 * x_1 ≤ c then lev l i j (k - x) a b (c - 2 * x_1) else 0 else 0) = …
    have z : ∀ {x y}, UU job l x y * (if x ≤ k then if 2 * y ≤ c then lev l i j (k - x) a b (c - 2 * y) else 0 else 0) ≠ 0 → x + y ≤ N ∧ x ≤ k ∧ 2 * y ≤ c ∧ i + j + a + b ≤ ldeg l := fun e => by
      --> e : (UU job l x✝ y✝ * if x✝ ≤ k then if 2 * y✝ ≤ c then lev l i j (k - x✝) a b (c - 2 * y✝) else 0 else 0) ≠ 0
      --> ⊢ x✝ + y✝ ≤ N ∧ x✝ ≤ k ∧ 2 * y✝ ≤ c ∧ i + j + a + b ≤ ldeg l
      have := UU_ne F hj (mem_range.1 hl) (left_ne_zero_of_mul e)
      --> this : x✝ + 2 * y✝ + ldeg l + 4 ≤ deg job ∧ deg job ≤ N
      obtain ⟨_, e⟩ := ite_ne_right_iff.1 (right_ne_zero_of_mul e); obtain ⟨_, e⟩ := ite_ne_right_iff.1 e; have := lev_supp l e; /-> left✝¹ : x✝ ≤ k;  e✝ : (if 2 * y✝ ≤ c then lev l i j (k - x✝) a b (c - 2 * y✝) else 0) ≠ 0;  left✝ : 2 * y✝ ≤ c;  e : lev l i j (k - x✝) a b (c - 2 * y✝) ≠ 0;  this : 0 ≤ i + j + (k - x✝) + a + b + (c - 2 * y✝) ∧ i + j + (k - x✝) + a + b + (c - 2 * y✝) ≤ ldeg l ∧ (a + b) % 2 = 0 ∧ (b + (c - 2 * y✝)) % 2 = 0 -/ omega
    split_ifs
    --> h✝ : i + j + a + b ≤ ldeg l
    --> ⊢ (∑ x ∈ range (N + 1), ∑ x_1 ∈ range (N + 1), UU job l x x_1 * if x ≤ k then if 2 * x_1 ≤ c then lev l i j (k - x) a b (c - 2 * x_1) else 0 else 0) = ∑ x ∈ range (k + 1), ∑ y ∈ range (c / 2 + 1), UU job l x y * lev l i j (k - x) a b (c - 2 * y)
    · exact S (fun x _ => S (fun y _ => by rw [if_pos (by omega), if_pos (by omega)]) fun y e => by have := z e; omega) fun x e => by
        --> x : ℕ
        --> e : (∑ x_1 ∈ range (N + 1), UU job l x x_1 * if x ≤ k then if 2 * x_1 ≤ c then lev l i j (k - x) a b (c - 2 * x_1) else 0 else 0) ≠ 0
        --> ⊢ x < N + 1 ∧ x < k + 1
        obtain ⟨y, -, e⟩ := exists_ne_zero_of_sum_ne_zero e; have := z e; /-> y : ℕ;  e : (UU job l x y * if x ≤ k then if 2 * y ≤ c then lev l i j (k - x) a b (c - 2 * y) else 0 else 0) ≠ 0;  this : x + y ≤ N ∧ x ≤ k ∧ 2 * y ≤ c ∧ i + j + a + b ≤ ldeg l -/ omega
    --> h✝ : ¬i + j + a + b ≤ ldeg l
    --> ⊢ (∑ x ∈ range (N + 1), ∑ x_1 ∈ range (N + 1), UU job l x x_1 * if x ≤ k then if 2 * x_1 ≤ c then lev l i j (k - x) a b (c - 2 * x_1) else 0 else 0) = 0
    · exact sum_eq_zero fun x _ => sum_eq_zero fun y _ => by by_contra e; have := z e; /-> x : ℕ;  x✝¹ : x ∈ range (N + 1);  y : ℕ;  x✝ : y ∈ range (N + 1);  e : ¬(UU job l x y * if x ≤ k then if 2 * y ≤ c then lev l i j (k - x) a b (c - 2 * y) else 0 else 0) = 0;  this : x + y ≤ N ∧ x ≤ k ∧ 2 * y ≤ c ∧ i + j + a + b ≤ ldeg l  ⊢ False -/ omega
  --> ⊢ Supp6 0 (deg job - 4) 0 0 (ZF job)
  · intro i j k a b c e
    --> i j k a b c : ℕ;  e : ZF job i j k a b c ≠ 0
    --> ⊢ 0 ≤ i + j + k + a + b + c ∧ i + j + k + a + b + c ≤ deg job - 4 ∧ (a + b) % 2 = 0 ∧ (b + c) % 2 = 0
    obtain ⟨l, hl, e⟩ := exists_ne_zero_of_sum_ne_zero e; obtain ⟨x, hx, e⟩ := exists_ne_zero_of_sum_ne_zero (ite_ne_right_iff.1 e).2; obtain ⟨y, hy, e⟩ := exists_ne_zero_of_sum_ne_zero e
    --> l : ℕ;  hl : l ∈ range NL
    --> e✝¹ : (if i + j + a + b ≤ ldeg l then ∑ x ∈ range (k + 1), ∑ y ∈ range (c / 2 + 1), UU job l x y * lev l i j (k - x) a b (c - 2 * y) else 0) ≠ 0
    --> x : ℕ;  hx : x ∈ range (k + 1)
    --> e✝ : ∑ y ∈ range (c / 2 + 1), UU job l x y * lev l i j (k - x) a b (c - 2 * y) ≠ 0;  y : ℕ
    --> hy : y ∈ range (c / 2 + 1);  e : UU job l x y * lev l i j (k - x) a b (c - 2 * y) ≠ 0
    simp at hl hx hy; have := UU_ne F hj hl (left_ne_zero_of_mul e); have := lev_supp l (right_ne_zero_of_mul e); /-> hl : l < NL;  hx : x ≤ k;  hy : y ≤ c / 2;  this✝ : x + 2 * y + ldeg l + 4 ≤ deg job ∧ deg job ≤ N;  this : 0 ≤ i + j + (k - x) + a + b + (c - 2 * y) ∧ i + j + (k - x) + a + b + (c - 2 * y) ≤ ldeg l ∧ (a + b) % 2 = 0 ∧ (b + (c - 2 * y)) % 2 = 0 -/ omega
lemma Z2_ev {job} (hj : job < 3) : Supp6 4 (deg job) 0 0 (jZ2 job) ∧ ∀ σ : Equiv.Perm (Fin 6), (∀ l < NL, rename σ (PL l) = PL l) → ∀ v : Fin 6 → ℝ,
    ev6 (jZ2 job) (v (σ 0)) (v (σ 1)) (v (σ 2)) (v (σ 3)) (v (σ 4)) (v (σ 5)) = third6 job v σ := by
  have := (fact% F 7) job (by omega); have := degs F
  --> this✝ : deg job ≤ NX ∧ (3 ≤ job ∨ D + 6 ≤ deg job) ∧ deg job + deg2 job ≤ N
  --> this : D + 6 ≤ NX ∧ NX ≤ N
  have z := (Z_rep F hj).memo F (by omega)
  --> z : Rep 0 (deg job - 4) 0 0 (∑ l ∈ range NL, ∑ x ∈ range (N + 1), ∑ y ∈ range (N + 1), UU job l x y • (X 2 ^ x * (X 5 ^ (2 * y) * PL l))) (memo (deg job - 4) (ZF job))
  have z1 : Rep 2 (deg job - 2) 0 0 _ (jZ1 job) := (((z.x0 2).term 1 (by omega)).add ((z.x3 2).term (-1) (by omega))).congr (by intros; rw [jZ1]; /-> ⊢ ((if 2 ≤ i✝ then memo (deg job - 4) (ZF job) (i✝ - 2) j✝ k✝ a✝ b✝ c✝ else 0) - if 2 ≤ a✝ then memo (deg job - 4) (ZF job) i✝ j✝ k✝ (a✝ - 2) b✝ c✝ else 0) = (1 * if 2 ≤ i✝ then memo (deg job - 4) (ZF job) (i✝ - 2) j✝ k✝ a✝ b✝ c✝ else 0) + -1 * if 2 ≤ a✝ then memo (deg job - 4) (ZF job) i✝ j✝ k✝ (a✝ - 2) b✝ c✝ else 0 -/ ring)
  --> z1 : Rep 2 (deg job - 2) 0 0 (1 • (X 0 ^ 2 * ∑ l ∈ range NL, ∑ x ∈ range (N + 1), ∑ y ∈ range (N + 1), UU job l x y • (X 2 ^ x * (X 5 ^ (2 * y) * PL l))) + -1 • (X 3 ^ 2 * ∑ l ∈ range NL, ∑ x ∈ range (N + 1), ∑ y ∈ range (N + 1), UU job l x y • (X 2 ^ x * (X 5 ^ (2 * y) * PL l)))) (jZ1 job)
  have z2 : Rep 4 (deg job) 0 0 _ (jZ2 job) := ((((z1.x1 2).term 1 (by omega)).add ((z1.x4 2).term (-1) (by omega))).add ((kin_rep F (PT_rep F)).term (-kf job) (by omega))).congr (by intros; rw [jZ2]; /-> ⊢ ((if 2 ≤ j✝ then jZ1 job i✝ (j✝ - 2) k✝ a✝ b✝ c✝ else 0) - if 2 ≤ b✝ then jZ1 job i✝ j✝ k✝ a✝ (b✝ - 2) c✝ else 0) - kf job * kin i✝ j✝ k✝ a✝ b✝ c✝ = ((1 * if 2 ≤ j✝ then jZ1 job i✝ (j✝ - 2) k✝ a✝ b✝ c✝ else 0) + -1 * if 2 ≤ b✝ then jZ1 job i✝ j✝ k✝ a✝ (b✝ - 2) c✝ else 0) + -kf job * kin i✝ j✝ k✝ a✝ b✝ c✝ -/ ring)
  refine ⟨z2.supp, fun σ h v => ?_⟩
  --> σ : Equiv.Perm (Fin 6);  h : ∀ l < NL, (rename ⇑σ) (PL l) = PL l;  v : Fin 6 → ℝ
  rw [z2.ev (by omega), show ![v (σ 0), v (σ 1), v (σ 2), v (σ 3), v (σ 4), v (σ 5)] = v ∘ σ by funext n; /-> n : Fin (Nat.succ 0).succ.succ.succ.succ.succ  ⊢ ![v (σ 0), v (σ 1), v (σ 2), v (σ 3), v (σ 4), v (σ 5)] n = (v ∘ ⇑σ) n -/ fin_cases n <;> rfl]
  generalize e : (∑ l ∈ range NL, _ : Pol) = Z
  --> Z : Pol
  --> e : ∑ l ∈ range NL, ∑ x ∈ range (N + 1), ∑ y ∈ range (N + 1), UU job l x y • (X 2 ^ x * (X 5 ^ (2 * y) * PL l)) = Z
  --> ⊢ (eval (v ∘ ⇑σ)) (1 • (X 1 ^ 2 * (1 • (X 0 ^ 2 * Z) + -1 • (X 3 ^ 2 * Z))) + -1 • (X 4 ^ 2 * (1 • (X 0 ^ 2 * Z) + -1 • (X 3 ^ 2 * Z))) + -kf job • Kin39 alpha PT) = third6 job v ⇑σ
  have : eval (v ∘ σ) Z = ∑ l ∈ range NL, Upair job l (v (σ 2)) (v (σ 5)) * eval v (PL l) := by
    rw [← e, map_sum]; refine sum_congr rfl fun l hl => ?_
    --> l : ℕ;  hl : l ∈ range NL
    --> ⊢ (eval (v ∘ ⇑σ)) (∑ x ∈ range (N + 1), ∑ y ∈ range (N + 1), UU job l x y • (X 2 ^ x * (X 5 ^ (2 * y) * PL l))) = …
    simp only [← UU_sum F hj (mem_range.1 hl), map_sum, smul_eval, map_mul, map_pow, eval_X, sum_mul, mul_assoc, ← eval_rename σ v (PL l), h l (mem_range.1 hl), Function.comp_apply]
  simp only [map_add, smul_eval, map_mul, map_pow, eval_X, this, third6, Function.comp_apply, K_eval σ (P := PT) (by rw [PT, map_sum]; exact sum_congr rfl fun l hl => h l (mem_range.1 hl))]; ring
lemma jX_ev {job} (hj : job < 3) (u v w x y z) : ev6 (jX job) u v w x y z = third6 job ![u, v, w, x, y, z] id + third6 job ![u, v, w, x, y, z] ![1, 2, 0, 4, 5, 3] + third6 job ![u, v, w, x, y, z] ![2, 0, 1, 5, 3, 4] := by
  have s := fun l h => (PL_rep l).rename (lev_sym F h)
  --> s : ∀ l < NL, (rename ⇑sw12) (PL l) = PL l ∧ (rename ⇑sw23) (PL l) = PL l
  have a := (Z2_ev F hj).2 1 (by simp) ![u, v, w, x, y, z]
  --> a : ev6 (jZ2 job) (![u, v, w, x, y, z] (1 0)) (![u, v, w, x, y, z] (1 1)) (![u, v, w, x, y, z] (1 2)) (![u, v, w, x, y, z] (1 3)) (![u, v, w, x, y, z] (1 4)) (![u, v, w, x, y, z] (1 5)) = third6 job ![u, v, w, x, y, z] ⇑1
  have b := (Z2_ev F hj).2 (sw12 * sw23) (fun l h => by rw [Equiv.Perm.coe_mul, ← rename_rename, (s l h).2, (s l h).1]) ![u, v, w, x, y, z]
  --> b : ev6 (jZ2 job) (![u, v, w, x, y, z] ((sw12 * sw23) 0)) (![u, v, w, x, y, z] ((sw12 * sw23) 1)) (![u, v, w, x, y, z] ((sw12 * sw23) 2)) (![u, v, w, x, y, z] ((sw12 * sw23) 3)) (![u, v, w, x, y, z] ((sw12 * sw23) 4)) (![u, v, w, x, y, z] ((sw12 * sw23) 5)) = third6 job ![u, v, w, x, y, z] ⇑(sw12 * sw23)
  have c := (Z2_ev F hj).2 (sw23 * sw12) (fun l h => by rw [Equiv.Perm.coe_mul, ← rename_rename, (s l h).1, (s l h).2]) ![u, v, w, x, y, z]
  --> c : ev6 (jZ2 job) (![u, v, w, x, y, z] ((sw23 * sw12) 0)) (![u, v, w, x, y, z] ((sw23 * sw12) 1)) (![u, v, w, x, y, z] ((sw23 * sw12) 2)) (![u, v, w, x, y, z] ((sw23 * sw12) 3)) (![u, v, w, x, y, z] ((sw23 * sw12) 4)) (![u, v, w, x, y, z] ((sw23 * sw12) 5)) = third6 job ![u, v, w, x, y, z] ⇑(sw23 * sw12)
  rw [show ⇑(sw12 * sw23) = ![1, 2, 0, 4, 5, 3] by decide] at b; rw [show ⇑(sw23 * sw12) = ![2, 0, 1, 5, 3, 4] by decide] at c
  --> b : ev6 (jZ2 job) (![u, v, w, x, y, z] (![1, 2, 0, 4, 5, 3] 0)) (![u, v, w, x, y, z] (![1, 2, 0, 4, 5, 3] 1)) (![u, v, w, x, y, z] (![1, 2, 0, 4, 5, 3] 2)) (![u, v, w, x, y, z] (![1, 2, 0, 4, 5, 3] 3)) (![u, v, w, x, y, z] (![1, 2, 0, 4, 5, 3] 4)) (![u, v, w, x, y, z] (![1, 2, 0, 4, 5, 3] 5)) = third6 job ![u, v, w, x, y, z] ![1, 2, 0, 4, 5, 3]
  --> c : ev6 (jZ2 job) (![u, v, w, x, y, z] (![2, 0, 1, 5, 3, 4] 0)) (![u, v, w, x, y, z] (![2, 0, 1, 5, 3, 4] 1)) (![u, v, w, x, y, z] (![2, 0, 1, 5, 3, 4] 2)) (![u, v, w, x, y, z] (![2, 0, 1, 5, 3, 4] 3)) (![u, v, w, x, y, z] (![2, 0, 1, 5, 3, 4] 4)) (![u, v, w, x, y, z] (![2, 0, 1, 5, 3, 4] 5)) = third6 job ![u, v, w, x, y, z] ![2, 0, 1, 5, 3, 4]
  rw [Equiv.Perm.coe_one] at a; rw [← a, ← b, ← c]
  --> a : ev6 (jZ2 job) (![u, v, w, x, y, z] (id 0)) (![u, v, w, x, y, z] (id 1)) (![u, v, w, x, y, z] (id 2)) (![u, v, w, x, y, z] (id 3)) (![u, v, w, x, y, z] (id 4)) (![u, v, w, x, y, z] (id 5)) = third6 job ![u, v, w, x, y, z] id
  --> ⊢ (long)
  change _ = ev6 _ u v w x y z + ev6 _ v w u y z x + ev6 _ w u v z x y
  --> ⊢ ev6 (jX job) u v w x y z = ev6 (jZ2 job) u v w x y z + ev6 (jZ2 job) v w u y z x + ev6 (jZ2 job) w u v z x y
  rw [ev6_swap2 _ v u w, ev6_swap1 _ u v w, ev6_swap1 _ u w v, ev6_swap2 _ u v w]
  --> ⊢ ev6 (jX job) u v w x y z = ev6 (jZ2 job) u v w x y z + ev6 (fun i j k a b c => jZ2 job j k i b c a) u v w x y z + ev6 (fun i j k a b c => jZ2 job k i j c a b) u v w x y z
  simp only [ev6_flat, jX, if_pos hj, add_mul, sum_add_distrib]
lemma psi_sym : Sym6 (ev6 psi) := fun u v w x y z => by
  --> ⊢ ev6 psi v u w y x z = ev6 psi u v w x y z ∧ ev6 psi u w v x z y = ev6 psi u v w x y z
  simp only [(PT_rep F).ev (by have := degs F; /-> this : D + 6 ≤ NX ∧ NX ≤ N  ⊢ D ≤ N -/ omega)]
  --> ⊢ (eval ![v, u, w, y, x, z]) PT = (eval ![u, v, w, x, y, z]) PT ∧ (eval ![u, w, v, x, z, y]) PT = (eval ![u, v, w, x, y, z]) PT
  constructor <;> [(conv_rhs => rw [← (PT_sym F).1]); (conv_rhs => rw [← (PT_sym F).2])] <;> rw [eval_rename] <;> congr 2 <;> funext n <;> fin_cases n <;> rfl
lemma jX_good {job} (hj : job < 4 + NL) : Supp6 (if job = 0 then 4 else 0) (deg job) 0 0 (jX job) ∧ Sym6 (ev6 (jX job)) := by
  by_cases h : job < 3
  --> h : job < 3
  · refine ⟨fun e => ?_, fun u v w x y z => ?_⟩
    --> e : jX job i✝ j✝ k✝ a✝ b✝ c✝ ≠ 0
    --> ⊢ (if job = 0 then 4 else 0) ≤ i✝ + j✝ + k✝ + a✝ + b✝ + c✝ ∧ i✝ + j✝ + k✝ + a✝ + b✝ + c✝ ≤ deg job ∧ (a✝ + b✝) % 2 = 0 ∧ (b✝ + c✝) % 2 = 0
    · simp only [jX, if_pos h] at e
      --> e : jZ2 job i✝ j✝ k✝ a✝ b✝ c✝ + jZ2 job j✝ k✝ i✝ b✝ c✝ a✝ + jZ2 job k✝ i✝ j✝ c✝ a✝ b✝ ≠ 0
      rcases add_ne e with e | e; rcases add_ne e with e | e
      --> e✝ : jZ2 job i✝ j✝ k✝ a✝ b✝ c✝ + jZ2 job j✝ k✝ i✝ b✝ c✝ a✝ ≠ 0;  e : jZ2 job i✝ j✝ k✝ a✝ b✝ c✝ ≠ 0
      all_goals have := (Z2_ev F h).1 e; split_ifs <;> omega
    --> u v w x y z : ℝ
    --> ⊢ ev6 (jX job) v u w y x z = ev6 (jX job) u v w x y z ∧ ev6 (jX job) u w v x z y = ev6 (jX job) u v w x y z
    have T : ∀ σ : Equiv.Perm (Fin 6), (∀ l < NL, rename σ (PL l) = PL l) → ∀ v τ, third6 job (v ∘ σ) τ = third6 job v (σ ∘ τ) := fun σ h v τ => by
      --> σ : Equiv.Perm (Fin 6);  h : ∀ l < NL, (rename ⇑σ) (PL l) = PL l;  v : Fin 6 → ℝ;  τ : Fin 6 → Fin 6
      --> ⊢ third6 job (v ∘ ⇑σ) τ = third6 job v (⇑σ ∘ τ)
      have p : rename σ PT = PT := by rw [PT, map_sum]; /-> ⊢ ∑ x ∈ range NL, (rename ⇑σ) (PL x) = ∑ l ∈ range NL, PL l -/ exact sum_congr rfl fun l hl => h l (mem_range.1 hl)
      simp only [third6, lapAt, ← eval_rename, ← pderiv_rename σ.injective, p]
      exact congrArg (_ * · - _) (sum_congr rfl fun l hl => by rw [h l (mem_range.1 hl)]; /-> l : ℕ;  hl : l ∈ range NL  ⊢ Upair job l ((v ∘ ⇑σ) (τ 2)) ((v ∘ ⇑σ) (τ 5)) * (eval v) (PL l) = Upair job l (v ((⇑σ ∘ τ) 2)) (v ((⇑σ ∘ τ) 5)) * (eval v) (PL l) -/ rfl)
    have s := fun l h => (PL_rep l).rename (lev_sym F h)
    --> s : ∀ l < NL, (rename ⇑sw12) (PL l) = PL l ∧ (rename ⇑sw23) (PL l) = PL l
    simp only [jX_ev F h]
    rw [show ![v, u, w, y, x, z] = ![u, v, w, x, y, z] ∘ sw12 by funext n; fin_cases n <;> rfl, show ![u, w, v, x, z, y] = ![u, v, w, x, y, z] ∘ sw23 by funext n; /-> n : Fin (Nat.succ 0).succ.succ.succ.succ.succ  ⊢ ![u, w, v, x, z, y] n = (![u, v, w, x, y, z] ∘ ⇑sw23) n -/ fin_cases n <;> rfl]
    generalize ![u, v, w, x, y, z] = V
    --> V : Fin (Nat.succ 0).succ.succ.succ.succ.succ → ℝ
    --> ⊢ third6 job (V ∘ ⇑sw12) id + third6 job (V ∘ ⇑sw12) ![1, 2, 0, 4, 5, 3] + third6 job (V ∘ ⇑sw12) ![2, 0, 1, 5, 3, 4] = third6 job V id + third6 job V ![1, 2, 0, 4, 5, 3] + third6 job V ![2, 0, 1, 5, 3, 4] ∧ third6 job (V ∘ ⇑sw23) id + third6 job (V ∘ ⇑sw23) ![1, 2, 0, 4, 5, 3] + third6 job (V ∘ ⇑sw23) ![2, 0, 1, 5, 3, 4] = third6 job V id + third6 job V ![1, 2, 0, 4, 5, 3] + third6 job V ![2, 0, 1, 5, 3, 4]
    simp only [T _ fun l h => (s l h).1, T _ fun l h => (s l h).2]
    --> ⊢ third6 job V (⇑sw12 ∘ id) + third6 job V (⇑sw12 ∘ ![1, 2, 0, 4, 5, 3]) + third6 job V (⇑sw12 ∘ ![2, 0, 1, 5, 3, 4]) = … ∧ third6 job V (⇑sw23 ∘ id) + third6 job V (⇑sw23 ∘ ![1, 2, 0, 4, 5, 3]) + third6 job V (⇑sw23 ∘ ![2, 0, 1, 5, 3, 4]) = …
    simp (disch := decide) only [third6, lapAt, lap3, sw12, sw23, Equiv.coe_fn_mk, Function.comp_apply, id, Matrix.cons_val, pderiv_sort]
    constructor <;> ring
  --> h : ¬job < 3
  rw [if_neg (by omega)]
  --> ⊢ Supp6 0 (deg job) 0 0 (jX job) ∧ Sym6 (ev6 (jX job))
  by_cases g : job = 3
  --> g : job = 3
  · subst g; rw [(fact% F 6).2.2.2.2]; /-> hj : 3 < 4 + NL;  h : ¬3 < 3  ⊢ Supp6 0 D 0 0 (jX 3) ∧ Sym6 (ev6 (jX 3)) -/ exact ⟨(PT_rep F).supp, psi_sym F⟩
  --> g : ¬job = 3
  obtain ⟨l, rfl⟩ : ∃ l, job = 4 + l := ⟨job - 4, by omega⟩
  --> ⊢ Supp6 0 (deg (4 + l)) 0 0 (jX (4 + l)) ∧ Sym6 (ev6 (jX (4 + l)))
  rw [((fact% F 6).2.2.2.1 l (by omega)).2, show jX (4 + l) = lev l by ext; /-> ⊢ jX (4 + l) x✝⁵ x✝⁴ x✝³ x✝² x✝¹ x✝ = lev l x✝⁵ x✝⁴ x✝³ x✝² x✝¹ x✝ -/ simp only [jX, if_neg h, if_neg g, Nat.add_sub_cancel_left]]
  --> ⊢ Supp6 0 (ldeg l) 0 0 (lev l) ∧ Sym6 (ev6 (lev l))
  exact ⟨lev_supp l, (lev_sym F (by omega)).ev⟩
end Alg
/-! What `integral` bounds. -/
section Job
open Numerics Finset
def at6' (f : Arr6) (y : Om) : ℝ := ev6 f (dd 0 1 y + dd 2 3 y) (dd 0 2 y + dd 1 3 y) (dd 0 3 y + dd 1 2 y) (q1 y) (q2 y) (q3 y)
@[fun_prop] lemma at6_cont (f) : Continuous (at6' f) := by unfold at6' ev6 ev3 T3 dot q1 q2 q3; fun_prop
@[fun_prop] lemma at6_meas (f) : Measurable (at6' f) := (at6_cont f).measurable
@[fun_prop] lemma at5_cont (f) : Continuous (at5 f) := by unfold at5 ev5 ev3 T3 dot u1 u2 q1 q2 q3; fun_prop
def radl (φ : ℕ → ℝ) (f : Arr6) : Arr := fun i j a b c => dot (fun k => φ (i + j + k + a + b + c)) fun k => f i j k a b c
def deg6 (p : ℕ × ℕ × ℕ × ℕ × ℕ × ℕ) : ℕ := p.2.2.2.2.2 + p.2.2.2.2.1 + p.2.2.2.1 + p.2.2.1 + p.2.1 + p.1
def term6 (f : Arr6) (u v x y z : ℝ) : ℕ × ℕ × ℕ × ℕ × ℕ × ℕ → ℝ := fun ⟨c, b, a, k, j, i⟩ => f i j k a b c * (u ^ i * v ^ j * x ^ a * y ^ b * z ^ c)
lemma ev5_radl (φ f u v x y z) : ev5 (radl φ f) u v x y z = ∑ p ∈ box6, term6 f u v x y z p * φ (deg6 p) := by
  simp only [ev5, ev3, T3]; rw [dot_comm]
  --> ⊢ (dot (fun x => v ^ x) fun b => dot (fun x => u ^ x) fun a => dot (fun x => z ^ x) fun c => dot (fun x => y ^ x) fun b_1 => dot (fun x_1 => x ^ x_1) fun a_1 => radl φ f a b a_1 b_1 c) = …
  simp only [dot_comm (u ^ ·) (z ^ ·), dot_comm (u ^ ·) (y ^ ·), dot_comm (u ^ ·) (x ^ ·), dot_comm (v ^ ·) (z ^ ·), dot_comm (v ^ ·) (y ^ ·), dot_comm (v ^ ·) (x ^ ·)]
  --> ⊢ (dot (fun x => z ^ x) fun b => dot (fun x => y ^ x) fun b_1 => dot (fun x_1 => x ^ x_1) fun b_2 => dot (fun x => v ^ x) fun a => dot (fun x => u ^ x) fun a_1 => radl φ f a_1 a b_2 b_1 b) = …
  simp only [radl, dot, box6, sum_product, mul_sum, term6, deg6]
  iterate 3 refine sum_congr rfl fun _ _ => ?_
  --> x✝⁵ : ℕ;  x✝⁴ : x✝⁵ ∈ range (N + 1);  x✝³ : ℕ;  x✝² : x✝³ ∈ range (N + 1);  x✝¹ : ℕ
  --> x✝ : x✝¹ ∈ range (N + 1)
  --> ⊢ ∑ x_1 ∈ range (N + 1), ∑ x_2 ∈ range (N + 1), ∑ i ∈ range (N + 1), z ^ x✝⁵ * (y ^ x✝³ * (x ^ x✝¹ * (v ^ x_1 * (u ^ x_2 * (φ (x_2 + x_1 + i + x✝¹ + x✝³ + x✝⁵) * f x_2 x_1 i x✝¹ x✝³ x✝⁵))))) = ∑ x_1 ∈ range (N + 1), ∑ x_2 ∈ range (N + 1), ∑ x_3 ∈ range (N + 1), f x_3 x_2 x_1 x✝¹ x✝³ x✝⁵ * (u ^ x_3 * v ^ x_2 * x ^ x✝¹ * y ^ x✝³ * z ^ x✝⁵) * φ (x_3 + x_2 + x_1 + x✝¹ + x✝³ + x✝⁵)
  symm; rw [sum_comm]; refine sum_congr rfl fun _ _ => ?_
  --> x✝⁶ : x✝⁷ ∈ range (N + 1)
  --> ⊢ ∑ x_1 ∈ range (N + 1), ∑ x_2 ∈ range (N + 1), f x_2 x✝¹ x_1 x✝³ x✝⁵ x✝⁷ * (u ^ x_2 * v ^ x✝¹ * x ^ x✝³ * y ^ x✝⁵ * z ^ x✝⁷) * φ (x_2 + x✝¹ + x_1 + x✝³ + x✝⁵ + x✝⁷) = ∑ x_1 ∈ range (N + 1), ∑ i ∈ range (N + 1), z ^ x✝⁷ * (y ^ x✝⁵ * (x ^ x✝³ * (v ^ x✝¹ * (u ^ x_1 * (φ (x_1 + x✝¹ + i + x✝³ + x✝⁵ + x✝⁷) * f x_1 x✝¹ i x✝³ x✝⁵ x✝⁷)))))
  rw [sum_comm]; congr! 2; /-> x✝⁸ : x✝⁹ ∈ range (N + 1);  a✝ : x✝ ∈ range (N + 1)  ⊢ f x✝¹ x✝³ x✝ x✝⁵ x✝⁷ x✝⁹ * (u ^ x✝¹ * v ^ x✝³ * x ^ x✝⁵ * y ^ x✝⁷ * z ^ x✝⁹) * φ (x✝¹ + x✝³ + x✝ + x✝⁵ + x✝⁷ + x✝⁹) = z ^ x✝⁹ * (y ^ x✝⁷ * (x ^ x✝⁵ * (v ^ x✝³ * (u ^ x✝¹ * (φ (x✝¹ + x✝³ + x✝ + x✝⁵ + x✝⁷ + x✝⁹) * f x✝¹ x✝³ x✝ x✝⁵ x✝⁷ x✝⁹))))) -/ ring
lemma ev6_scale (f t u v x y z) : ∑ p ∈ box6, term6 f u v x y z p * t ^ deg6 p = ev6 f (t * u) (t * v) t (t * x) (t * y) (t * z) := by
  rw [ev6_flat]; refine sum_congr rfl fun _ _ => ?_; simp only [term6, deg6]; /-> x✝¹ : ℕ × ℕ × ℕ × ℕ × ℕ × ℕ;  x✝ : x✝¹ ∈ box6  ⊢ (long) -/ ring
section
variable {lo hi : ℕ} {f : Arr6} (h : Supp6 lo hi 0 0 f) (hN : hi ≤ N)
include h hN
lemma radl_sym (s : Sym6 (ev6 f)) (φ) : Sym5 (ev5 (radl φ (cv4 (cv2 f)))) := fun u v x y z => by
  --> ⊢ ev5 (radl φ (cv4 (cv2 f))) v u y x z = ev5 (radl φ (cv4 (cv2 f))) u v x y z ∧ ev5 (radl φ (cv4 (cv2 f))) (u - v) (-v) x z y = ev5 (radl φ (cv4 (cv2 f))) u v x y z
  simp only [ev5_radl]
  --> ⊢ ∑ p ∈ box6, term6 (cv4 (cv2 f)) v u y x z p * φ (deg6 p) = ∑ p ∈ box6, term6 (cv4 (cv2 f)) u v x y z p * φ (deg6 p) ∧ ∑ p ∈ box6, term6 (cv4 (cv2 f)) (u - v) (-v) x z y p * φ (deg6 p) = ∑ p ∈ box6, term6 (cv4 (cv2 f)) u v x y z p * φ (deg6 p)
  constructor <;> refine umbral _ _ _ _ (fun t => ?_) φ <;> simp only [ev6_scale, ev6_cv h hN]
  --> t : ℝ
  --> ⊢ ev6 (fun {i j k a b c} => f i j k a b c) ((t - t * v - t * u) / 3 + t * v) ((t - t * v - t * u) / 3 + t * u) ((t - t * v - t * u) / 3) (t * y) (t * x) (t * z) = ev6 (fun {i j k a b c} => f i j k a b c) ((t - t * u - t * v) / 3 + t * u) ((t - t * u - t * v) / 3 + t * v) ((t - t * u - t * v) / 3) (t * x) (t * y) (t * z)
  · rw [← (s ..).1]; /-> ⊢ ev6 f ((t - t * v - t * u) / 3 + t * u) ((t - t * v - t * u) / 3 + t * v) ((t - t * v - t * u) / 3) (t * x) (t * y) (t * z) = … -/ congr 1 <;> ring
  --> t : ℝ
  --> ⊢ ev6 (fun {i j k a b c} => f i j k a b c) ((t - t * (u - v) - t * -v) / 3 + t * (u - v)) ((t - t * (u - v) - t * -v) / 3 + t * -v) ((t - t * (u - v) - t * -v) / 3) (t * x) (t * z) (t * y) = ev6 (fun {i j k a b c} => f i j k a b c) ((t - t * u - t * v) / 3 + t * u) ((t - t * u - t * v) / 3 + t * v) ((t - t * u - t * v) / 3) (t * x) (t * y) (t * z)
  · rw [← (s ..).2]; /-> ⊢ ev6 f … ((t - t * (u - v) - t * -v) / 3) … (t * x) (t * y) (t * z) = … -/ congr 1 <;> ring
/-- The homogeneous parts of a polynomial. -/
lemma homog : ∃ H : ℕ → Om → ℝ, (∀ k, Continuous (H k)) ∧ (∀ k n, H k n ≠ 0 → lo ≤ k ∧ k ≤ hi) ∧ (∀ φ n, at5 (radl φ (cv4 (cv2 f))) n = dot φ (H · n)) ∧
    ∀ n, ss n = 1 → ∀ t : ℝ, 0 < t → at6' f (t • n) = dot (t ^ ·) (H · n) := by
  have z : ∀ {u v x y z p}, term6 (cv4 (cv2 f)) u v x y z p ≠ 0 → lo ≤ deg6 p ∧ deg6 p ≤ hi := fun e => by
    --> u✝ v✝ x✝ y✝ z✝ : ℝ;  p✝ : ℕ × ℕ × ℕ × ℕ × ℕ × ℕ;  e : term6 (cv4 (cv2 f)) u✝ v✝ x✝ y✝ z✝ p✝ ≠ 0
    --> ⊢ lo ≤ deg6 p✝ ∧ deg6 p✝ ≤ hi
    have := Supp6.cv4 (Supp6.cv2 h) (left_ne_zero_of_mul e); /-> this : lo ≤ p✝.2.2.2.2.2 + p✝.2.2.2.2.1 + p✝.2.2.2.1 + p✝.2.2.1 + p✝.2.1 + p✝.1 ∧ p✝.2.2.2.2.2 + p✝.2.2.2.2.1 + p✝.2.2.2.1 + p✝.2.2.1 + p✝.2.1 + p✝.1 ≤ hi ∧ (p✝.2.2.1 + p✝.2.1) % 2 = 0 ∧ (p✝.2.1 + p✝.1) % 2 = 0 -/ exact ⟨this.1, this.2.1⟩
  have e : ∀ φ n, at5 (radl φ (cv4 (cv2 f))) n = dot φ fun k => at5 (radl (fun d => if d = k then 1 else 0) (cv4 (cv2 f))) n := fun φ n => by
    --> φ : ℕ → ℝ;  n : Om
    --> ⊢ at5 (radl φ (cv4 (cv2 f))) n = dot φ fun k => at5 (radl (fun d => if d = k then 1 else 0) (cv4 (cv2 f))) n
    simp only [at5, ev5_radl, dot, mul_sum]; rw [sum_comm]; refine sum_congr rfl fun p _ => ?_
    --> p : ℕ × ℕ × ℕ × ℕ × ℕ × ℕ;  x✝ : p ∈ box6
    --> ⊢ term6 (cv4 (cv2 f)) (u1 n) (u2 n) (q1 n) (q2 n) (q3 n) p * φ (deg6 p) = ∑ x ∈ range (N + 1), φ x * (term6 (cv4 (cv2 f)) (u1 n) (u2 n) (q1 n) (q2 n) (q3 n) p * if deg6 p = x then 1 else 0)
    by_cases q : term6 (cv4 (cv2 f)) (u1 n) (u2 n) (q1 n) (q2 n) (q3 n) p = 0; /-> q : term6 (cv4 (cv2 f)) (u1 n) (u2 n) (q1 n) (q2 n) (q3 n) p = 0 -/ simp [q]
    --> q : ¬term6 (cv4 (cv2 f)) (u1 n) (u2 n) (q1 n) (q2 n) (q3 n) p = 0
    simp [(z q).2.trans hN, mul_comm]
  refine ⟨fun k => at5 (radl (fun d => if d = k then 1 else 0) (cv4 (cv2 f))), fun _ => at5_cont _, fun k n q => ?_, e, fun n hn t ht => ?_⟩
  --> k : ℕ;  n : Om;  q : (fun k => at5 (radl (fun d => if d = k then 1 else 0) (cv4 (cv2 f)))) k n ≠ 0
  --> ⊢ lo ≤ k ∧ k ≤ hi
  · simp only [at5, ev5_radl] at q; obtain ⟨p, -, q⟩ := exists_ne_zero_of_sum_ne_zero q
    --> q✝ : (∑ p ∈ box6, term6 (cv4 (cv2 f)) (u1 n) (u2 n) (q1 n) (q2 n) (q3 n) p * if deg6 p = k then 1 else 0) ≠ 0
    --> p : ℕ × ℕ × ℕ × ℕ × ℕ × ℕ
    --> q : (term6 (cv4 (cv2 f)) (u1 n) (u2 n) (q1 n) (q2 n) (q3 n) p * if deg6 p = k then 1 else 0) ≠ 0
    exact (ite_ne_right_iff.1 (right_ne_zero_of_mul q)).1 ▸ z (left_ne_zero_of_mul q)
  --> n : Om;  hn : ss n = 1;  t : ℝ;  ht : 0 < t
  --> ⊢ at6' f (t • n) = dot (fun x => t ^ x) fun x => (fun k => at5 (radl (fun d => if d = k then 1 else 0) (cv4 (cv2 f)))) x n
  · rw [← e, at5, ev5_radl, ev6_scale, ev6_cv h hN, at6']; simp only [q1, q2, q3, u1, u2, dd_smul, abs_of_pos ht]; unfold ss at hn
    --> hn : dd 0 1 n + dd 0 2 n + dd 0 3 n + dd 2 3 n + dd 1 3 n + dd 1 2 n = 1  ⊢ (long)
    congr 1 <;> first | ring1 | linear_combination t / 3 * hn
end

lemma schur_ne {job r k m} (h : schur job r k m ≠ 0) : k + r ≤ deg job ∧ m + r ≤ deg2 job := by rw [schur] at h; have := (ite_ne_left_iff.1 h).1; /-> h : (if deg job < k + r ∨ deg2 job < m + r then 0 else if r = 0 then gram job k m else schur job (r - 1) k m - schur job (r - 1) k (deg2 job + 1 - r) * schur job (r - 1) (deg job + 1 - r) m / schur job (r - 1) (deg job + 1 - r) (deg2 job + 1 - r)) ≠ 0;  this : ¬(deg job < k + r ∨ deg2 job < m + r) -/ omega
lemma schur_comm {job} (h : deg2 job = deg job) (r) : ∀ k m, schur job r k m = schur job r m k := by
  induction r with
  --> ⊢ ∀ (k m : ℕ), schur job 0 k m = schur job 0 m k
  | zero => intro k m; rw [schur, schur.eq_1 _ 0 m]; /-> k m : ℕ  ⊢ (long) -/ simp only [h, gram, or_comm, add_comm, eq_comm, if_true]
  --> ih : ∀ (k m : ℕ), schur job r k m = schur job r m k
  --> ⊢ ∀ (k m : ℕ), schur job (r + 1) k m = schur job (r + 1) m k
  | succ r ih => intro k m; rw [schur, schur.eq_1 _ (r + 1) m]; simp only [h, or_comm, Nat.add_one_ne_zero, if_false, Nat.add_sub_cancel, ih k, ih _ m, mul_comm]
def wgt (job : ℕ) (t : ℝ) : ℝ := if job = 0 then (w0 + w3 * t ^ 3) / t ^ 6 else if job < 3 then 1 else gpoly job t * t ^ 5
@[fun_prop] lemma wgt_meas (job) : Measurable (wgt job) := by unfold wgt gpoly; /-> ⊢ Measurable fun t => if job = 0 then (w0 + w3 * t ^ 3) / t ^ 6 else if job < 3 then 1 else (∑ n ∈ range (gtop job + 1), gc job n * t ^ n) * t ^ 5 -/ split_ifs <;> fun_prop
section
variable {Y : Type} [MeasurableSpace Y] {μ : Measure Y} {f g : Y → ℝ} {u v : ℝ}
def Has (μ : Measure Y) (f : Y → ℝ) (v : ℝ) : Prop := Integrable f μ ∧ ∫ y, f y ∂μ = v
lemma Has.add (h : Has μ f u) (k : Has μ g v) : Has μ (fun y => f y + g y) (u + v) := ⟨h.1.add k.1, by rw [integral_add h.1 k.1, h.2, k.2]⟩
lemma Has.mul (h : Has μ f u) (c : ℝ) : Has μ (fun y => c * f y) (c * u) := ⟨h.1.const_mul c, by rw [integral_const_mul, h.2]⟩
lemma Has.sum {ι : Type} {s : Finset ι} {f : ι → Y → ℝ} {v : ι → ℝ} (h : ∀ i ∈ s, Has μ (f i) (v i)) : Has μ (fun y => ∑ i ∈ s, f i y) (∑ i ∈ s, v i) :=
  ⟨integrable_finsetSum _ fun i m => (h i m).1, (integral_finsetSum _ fun i m => (h i m).1).trans (sum_congr rfl fun i m => (h i m).2)⟩
lemma Has.congr (h : Has μ f u) (e : ∀ᵐ y ∂μ, f y = g y) : Has μ g u := ⟨h.1.congr e, (integral_congr_ae e).symm.trans h.2⟩
end
lemma rho2_pos : ∀ᵐ t ∂rho2, 0 < t := (withDensity_absolutelyContinuous _ _).ae_le (ae_restrict_mem measurableSet_Ioi)
lemma rad_has (ha : 0 < alpha) (job n) (h : job = 0 → 8 ≤ n) : Has rho2 (fun t => Real.exp (-(2 * alpha * t)) * wgt job t * t ^ n) (rad job n) := by
  have G : ∀ n, Has rho2 (fun t => Real.exp (-(2 * alpha * t)) * t ^ n / t ^ 2) (gam n) := fun n => by
    --> h : job = 0 → 8 ≤ n✝  ⊢ Has rho2 (fun t => Real.exp (-(2 * alpha * t)) * t ^ n / t ^ 2) (gam n)
    rw [Has, rho2, dens_iff _ (by fun_prop) sq_nonneg, dens_int _ (by fun_prop) sq_nonneg]
    --> ⊢ Integrable (fun x => x ^ 2 * (Real.exp (-(2 * alpha * x)) * x ^ n / x ^ 2)) (volume.restrict (Set.Ioi 0)) ∧ ∫ (x : ℝ) in Set.Ioi 0, x ^ 2 * (Real.exp (-(2 * alpha * x)) * x ^ n / x ^ 2) ∂volume = gam n
    exact Has.congr (gamma_int n (mul_pos two_pos ha)) ((ae_restrict_mem measurableSet_Ioi).mono fun t (ht : 0 < t) => by field_simp)
  unfold rad wgt gpoly; split_ifs with p
  --> p : job = 0
  --> ⊢ Has rho2 (fun t => Real.exp (-(2 * alpha * t)) * ((w0 + w3 * t ^ 3) / t ^ 6) * t ^ n) (w0 * gam (n - 4) + w3 * gam (n - 1))
  · obtain ⟨n, rfl⟩ := Nat.exists_eq_add_of_le' (h p)
    --> h : job = 0 → 8 ≤ n + 8
    --> ⊢ Has rho2 (fun t => … * t ^ (n + 8)) (w0 * gam (n + 8 - 4) + w3 * gam (n + 8 - 1))
    exact (((G (n + 4)).mul _).add ((G (n + 7)).mul _)).congr (rho2_pos.mono fun t ht => by field_simp; /-> t : ℝ;  ht : 0 < t  ⊢ t ^ 4 * (w0 * t ^ (n + 4) + w3 * t ^ (n + 7)) = (w0 + t ^ 3 * w3) * t ^ (n + 8) -/ ring)
  --> p : ¬job = 0;  h✝ : job < 3
  --> ⊢ Has rho2 (fun t => Real.exp (-(2 * alpha * t)) * 1 * t ^ n) (gam (n + 2))
  · exact (G _).congr (rho2_pos.mono fun t ht => by field_simp; /-> t : ℝ;  ht : 0 < t  ⊢ t ^ (n + 2) = t ^ 2 * t ^ n -/ ring)
  --> p : ¬job = 0;  h✝ : ¬job < 3
  --> ⊢ Has rho2 (fun t => Real.exp (-(2 * alpha * t)) * ((∑ n ∈ range (gtop job + 1), gc job n * t ^ n) * t ^ 5) * t ^ n) (∑ m ∈ range (gtop job + 1), gc job m * gam (n + m + 7))
  · exact (Has.sum fun m _ => (G _).mul _).congr (rho2_pos.mono fun t ht => by simp only [sum_mul, mul_sum]; congr! 1; field_simp; /-> t : ℝ;  ht : 0 < t;  a✝ : x✝ ∈ range (gtop job + 1)  ⊢ gc job x✝ * t ^ (n + x✝ + 7) = gc job x✝ * t ^ 7 * t ^ x✝ * t ^ n -/ ring)

def jdg (job r e : ℕ) : ℕ := if e = 0 then deg job - r else deg2 job - r
def jRT (job r e : ℕ) : ℕ → ℝ := un5 fun i j a b c => ∑ k ∈ range (jdg job r e + 1 - (i + j + a + b + c)),
  lower job r e (i + j + k + a + b + c) * if e = 0 then cvT (half (jX job)) (mirror6 i j k a b c) else cvT psiF (mirror6 i j k a b c)
def jBig (job : ℕ) : ℝ := (∑ x ∈ range (c6 (deg job + 1)), |cvT (half (jX job)) x|) + ∑ x ∈ range (c6 (D + 1)), |cvT psiF x|
lemma integral_eq (job) : Numerics.integral job = |(∑ r ∈ range (deg2 job + 1), pivot job r * (sCub (deg job - r) (deg job - r + jdg job r (sides job - 1)) (sides job - 1) (jdg job r) (jRT job r)
    + if job = 0 then 3000 * eta ^ 2 / (kap2 * cap2) * sCorner (deg job - r) (jRT job r) ^ 2 else 0)) - centre job| + jBig job ^ 2 / huge ^ 3 := rfl
def side (job e : ℕ) : Arr6 := if e = 0 then jX job else psiF
def jobF (job : ℕ) (y : Om) : ℝ := Real.exp (-(2 * alpha * ss y)) * wgt job (ss y) * (at6' (jX job) y * at6' (side job (sides job - 1)) y)
def InBox (n : Om) : Prop := |u1 n - boxc 0| ≤ boxh 0 ∧ |u2 n - boxc 0| ≤ boxh 0 ∧ |q1 n - boxc 1| ≤ boxh 1 ∧ |q2 n - boxc 1| ≤ boxh 1 ∧ |q3 n - boxc 1| ≤ boxh 1

variable (F : Facts)
include F
lemma alpha_pos : 0 < alpha := (fact% F 29)
lemma lu_sum {job} (hj : job < 4 + NL) {k m} (hk : k ≤ deg job) (hm : m ≤ deg2 job) :
    gram job k m = ∑ r ∈ range (deg2 job + 1), pivot job r * (lower job r 0 k * lower job r (sides job - 1) m) := by
  have d : deg2 job ≤ deg job := by have := (fact% F 7) job hj; unfold deg2; /-> this : deg job ≤ NX ∧ (3 ≤ job ∨ D + 6 ≤ deg job) ∧ deg job + deg2 job ≤ N  ⊢ (if job = 1 ∨ job = 2 then D else deg job) ≤ deg job -/ split_ifs <;> omega
  have z : ∀ r k m, ¬(k + r ≤ deg job ∧ m + r ≤ deg2 job) → schur job r k m = 0 := fun r k m h => by by_contra e; /-> hk : k✝ ≤ deg job;  hm : m✝ ≤ deg2 job;  r : ℕ;  h : ¬(k + r ≤ deg job ∧ m + r ≤ deg2 job);  e : ¬schur job r k m = 0  ⊢ False -/ exact h (schur_ne e)
  rw [sum_congr rfl (g := fun r => schur job r k m - schur job (r + 1) k m), sum_range_sub', z (_ + 1) _ _ (by omega), schur, if_neg (by omega)]; /-> ⊢ gram job k m = (if 0 = 0 then gram job k m else schur job (0 - 1) k m - schur job (0 - 1) k (deg2 job + 1 - 0) * schur job (0 - 1) (deg job + 1 - 0) m / schur job (0 - 1) (deg job + 1 - 0) (deg2 job + 1 - 0)) - 0 -/ simp
  --> ⊢ ∀ x ∈ range (deg2 job + 1), pivot job x * (Numerics.lower job x 0 k * Numerics.lower job x (sides job - 1) m) = schur job x k m - schur job (x + 1) k m
  intro r hr; have p := ((fact% F 22) job hj r (mem_range.1 hr)).1.ne'; replace hr := mem_range.1 hr
  --> r : ℕ;  p : pivot job r ≠ 0;  hr : r < deg2 job + 1
  --> ⊢ pivot job r * (Numerics.lower job r 0 k * Numerics.lower job r (sides job - 1) m) = schur job r k m - schur job (r + 1) k m
  have l0 : lower job r 0 k = schur job r k (deg2 job - r) / pivot job r := by
    simp only [Numerics.lower, if_true]; split_ifs; rw [z _ _ _ (by omega), zero_div]; /-> h✝ : ¬(deg2 job < r ∨ deg job < k + r)  ⊢ schur job r k (deg2 job - r) / pivot job r = schur job r k (deg2 job - r) / pivot job r -/ rfl
  have l1 : lower job r 1 m = schur job r (deg job - r) m / pivot job r := by
    simp only [Numerics.lower, one_ne_zero, if_false]; split_ifs; rw [z _ _ _ (by omega), zero_div]; /-> h✝ : ¬(deg2 job < r ∨ deg2 job < m + r)  ⊢ schur job r (deg job - r) m / pivot job r = schur job r (deg job - r) m / pivot job r -/ rfl
  have l2 : lower job r (sides job - 1) m = lower job r 1 m := by
    unfold sides; split_ifs with q; /-> q : job = 1 ∨ job = 2  ⊢ Numerics.lower job r (2 - 1) m = Numerics.lower job r 1 m -/ rfl
    --> q : ¬(job = 1 ∨ job = 2)  ⊢ Numerics.lower job r (1 - 1) m = Numerics.lower job r 1 m
    have : deg2 job = deg job := if_neg q
    simp [Numerics.lower, this, schur_comm this r m]
  rw [l2, l0, l1, schur.eq_1 _ (r + 1)]; simp only [Nat.add_sub_add_right, Nat.add_one_ne_zero, if_false, Nat.add_sub_cancel]; unfold pivot at *
  --> p : schur job r (deg job - r) (deg2 job - r) ≠ 0
  --> l0 : Numerics.lower job r 0 k = schur job r k (deg2 job - r) / schur job r (deg job - r) (deg2 job - r)
  --> l1 : Numerics.lower job r 1 m = schur job r (deg job - r) m / schur job r (deg job - r) (deg2 job - r)
  --> ⊢ schur job r (deg job - r) (deg2 job - r) * (schur job r k (deg2 job - r) / schur job r (deg job - r) (deg2 job - r) * (schur job r (deg job - r) m / schur job r (deg job - r) (deg2 job - r))) = schur job r k m - if deg job < k + (r + 1) ∨ deg2 job < m + (r + 1) then 0 else schur job r k m - schur job r k (deg2 job - r) * schur job r (deg job - r) m / schur job r (deg job - r) (deg2 job - r)
  split_ifs with q; swap; field_simp; /-> q : ¬(deg job < k + (r + 1) ∨ deg2 job < m + (r + 1))  ⊢ … = … * schur job r k m - (schur job r (deg job - r) (deg2 job - r) * schur job r k m - schur job r k (deg2 job - r) * schur job r (deg job - r) m) -/ ring
  --> q : deg job < k + (r + 1) ∨ deg2 job < m + (r + 1)  ⊢ … = schur job r k m - 0
  obtain rfl | rfl | q | q : k = deg job - r ∨ m = deg2 job - r ∨ deg job < k + r ∨ deg2 job < m + r := by omega
  --> ⊢ … * (… / … * (schur job r (deg job - r) m / schur job r (deg job - r) (deg2 job - r))) = schur job r (deg job - r) m - 0
  · field_simp; /-> ⊢ schur job r (deg job - r) m = schur job r (deg job - r) m - 0 -/ ring
  --> ⊢ … * (… * (… / schur job r (deg job - r) (deg2 job - r))) = schur job r k (deg2 job - r) - 0
  · field_simp; /-> ⊢ schur job r k (deg2 job - r) = schur job r k (deg2 job - r) - 0 -/ ring
  · rw [z r k _ (by omega), z r k _ (by omega)]; /-> ⊢ … * (0 / … * …) = 0 - 0 -/ simp
  · rw [z r _ m (by omega), z r _ m (by omega)]; /-> ⊢ … * (… * (0 / …)) = 0 - 0 -/ simp

theorem job_bound {job} (hj : job < 4 + NL) : ∃ V C, Has mu (jobF job) V ∧ 0 ≤ C ∧ |V + (if job = 0 then 3000 * eta ^ 2 / (kap2 * cap2) * C else 0) - centre job| ≤ radius job ∧
    (job = 0 → ∀ n, ss n = 1 → InBox n → ∃ v ≤ C, Has rho2 (fun t => jobF job (t • n)) v) := by
  have dj := (fact% F 7) job hj; have dg := degs F; have H := huge_ge F
  --> dj : deg job ≤ NX ∧ (3 ≤ job ∨ D + 6 ≤ deg job) ∧ deg job + deg2 job ≤ N;  dg : D + 6 ≤ NX ∧ NX ≤ N
  --> H : 128 ≤ huge
  obtain ⟨o, ho⟩ : ∃ o, sides job - 1 = o := ⟨_, rfl⟩
  have oo : (o = 0 ∧ deg2 job = deg job) ∨ (o = 1 ∧ deg2 job = D ∧ job ≠ 0 ∧ job < 3) := by unfold sides at ho; unfold deg2; /-> ho : (if job = 1 ∨ job = 2 then 2 else 1) - 1 = o  ⊢ o = 0 ∧ (if job = 1 ∨ job = 2 then D else deg job) = deg job ∨ o = 1 ∧ (if job = 1 ∨ job = 2 then D else deg job) = D ∧ job ≠ 0 ∧ job < 3 -/ split_ifs at ho ⊢ <;> omega
  have sp : Supp6 0 D 0 0 psiF := fun e => by
    --> e : psiF i✝ j✝ k✝ a✝ b✝ c✝ ≠ 0
    --> ⊢ 0 ≤ i✝ + j✝ + k✝ + a✝ + b✝ + c✝ ∧ i✝ + j✝ + k✝ + a✝ + b✝ + c✝ ≤ D ∧ (a✝ + b✝) % 2 = 0 ∧ (b✝ + c✝) % 2 = 0
    obtain ⟨l, m, e⟩ := exists_ne_zero_of_sum_ne_zero e; have := lev_supp l e; have := ldeg_le F (mem_range.1 m); /-> l : ℕ;  m : l ∈ range NL;  e : lev l i✝ j✝ k✝ a✝ b✝ c✝ ≠ 0;  this✝ : 0 ≤ i✝ + j✝ + k✝ + a✝ + b✝ + c✝ ∧ i✝ + j✝ + k✝ + a✝ + b✝ + c✝ ≤ ldeg l ∧ (a✝ + b✝) % 2 = 0 ∧ (b✝ + c✝) % 2 = 0;  this : ldeg l ≤ D -/ omega
  have good : ∀ e ≤ o, Supp6 (if job = 0 then 4 else 0) (jdg job 0 e) 0 0 (side job e) ∧ Sym6 (ev6 (side job e)) := fun e he => by
    --> e : ℕ;  he : e ≤ o
    --> ⊢ Supp6 (if job = 0 then 4 else 0) (jdg job 0 e) 0 0 (side job e) ∧ Sym6 (ev6 (side job e))
    by_cases q : e = 0; subst q; /-> he : 0 ≤ o  ⊢ Supp6 (if job = 0 then 4 else 0) (jdg job 0 0) 0 0 (side job 0) ∧ Sym6 (ev6 (side job 0)) -/ exact jX_good F hj
    --> q : ¬e = 0
    rw [side, jdg, if_neg q, if_neg q, if_neg (by omega), show deg2 job - 0 = D by omega]
    --> ⊢ Supp6 0 D 0 0 psiF ∧ Sym6 (ev6 psiF)
    exact ⟨sp, SymC.ev fun i j k a b c => ⟨sum_congr rfl fun l h => (lev_sym F (mem_range.1 h) ..).1, sum_congr rfl fun l h => (lev_sym F (mem_range.1 h) ..).2⟩⟩
  have dN : ∀ r e, jdg job r e ≤ NX := fun r e => by unfold jdg; /-> r e : ℕ  ⊢ (if e = 0 then deg job - r else deg2 job - r) ≤ NX -/ split_ifs <;> omega
  have lz : ∀ {r e k}, lower job r e k ≠ 0 → k ≤ jdg job r e := fun h => by have := (ite_ne_left_iff.1 h).1; unfold jdg; /-> h : Numerics.lower job r✝ e✝ k✝ ≠ 0;  this : ¬(deg2 job < r✝ ∨ (if e✝ = 0 then deg job else deg2 job) < k✝ + r✝)  ⊢ k✝ ≤ if e✝ = 0 then deg job - r✝ else deg2 job - r✝ -/ split_ifs at this ⊢ <;> omega
  have look : ∀ e ≤ o, ∀ {i j k a b c}, i + j + k + a + b + c ≤ NX ∧ a % 2 = b % 2 ∧ b % 2 = c % 2 →
      (if e = 0 then cvT (half (jX job)) (mirror6 i j k a b c) else cvT psiF (mirror6 i j k a b c)) = cv4 (cv2 (side job e)) i j k a b c := fun e he i j k a b c h => by
    --> e : ℕ;  he : e ≤ o;  i j k a b c : ℕ;  h : i + j + k + a + b + c ≤ NX ∧ a % 2 = b % 2 ∧ b % 2 = c % 2
    --> ⊢ (if e = 0 then cvT (half (jX job)) (mirror6 i j k a b c) else cvT psiF (mirror6 i j k a b c)) = cv4 (cv2 (side job e)) i j k a b c
    have K : ∀ {i j k a b c}, b ≤ a → i + j + k + a + b + c ≤ NX ∧ a % 2 = b % 2 ∧ b % 2 = c % 2 →
        (if e = 0 then cvT (half (jX job)) (r6 i j k a b c) else cvT psiF (r6 i j k a b c)) = cv4 (cv2 (side job e)) i j k a b c := fun p h => by
      --> p : b✝ ≤ a✝;  h : i✝ + j✝ + k✝ + a✝ + b✝ + c✝ ≤ NX ∧ a✝ % 2 = b✝ % 2 ∧ b✝ % 2 = c✝ % 2
      --> ⊢ (if e = 0 then cvT (half (jX job)) (r6 i✝ j✝ k✝ a✝ b✝ c✝) else cvT psiF (r6 i✝ j✝ k✝ a✝ b✝ c✝)) = cv4 (cv2 (side job e)) i✝ j✝ k✝ a✝ b✝ c✝
      rw [cvT_r6 F _ p h, cvT_r6 F _ p h, side]; /-> ⊢ (if e = 0 then cv4 (cv2 (half (jX job))) i✝ j✝ k✝ a✝ b✝ c✝ else cv4 (cv2 psiF) i✝ j✝ k✝ a✝ b✝ c✝) = cv4 (cv2 (if e = 0 then jX job else psiF)) i✝ j✝ k✝ a✝ b✝ c✝ -/ split_ifs <;> simp only [cv4, cv2, half, if_pos p]
    have n := (dN 0 e).trans dg.2
    --> n : jdg job 0 e ≤ N
    rw [mirror6]; by_cases p : b ≤ a; /-> p : b ≤ a  ⊢ (if e = 0 then cvT (half (jX job)) (if b ≤ a then r6 i j k a b c else r6 j i k b a c) else cvT psiF (if b ≤ a then r6 i j k a b c else r6 j i k b a c)) = cv4 (cv2 (side job e)) i j k a b c -/ rw [if_pos p, K p h]
    --> p : ¬b ≤ a
    --> ⊢ (if e = 0 then cvT (half (jX job)) (if b ≤ a then r6 i j k a b c else r6 j i k b a c) else cvT psiF (if b ≤ a then r6 i j k a b c else r6 j i k b a c)) = cv4 (cv2 (side job e)) i j k a b c
    rw [if_neg p, K (by omega) (by omega)]
    --> ⊢ cv4 (cv2 (side job e)) j i k b a c = cv4 (cv2 (side job e)) i j k a b c
    exact Supp6.swap (Supp6.cv4 (Supp6.cv2 (good e he).1)) n (fun u v w x y z => by rw [ev6_cv (good e he).1 n, ev6_cv (good e he).1 n, sub_right_comm, ((good e he).2 ..).1]) ..
  have arr : ∀ r, ∀ e ≤ o, arrOf (jdg job r) (jRT job r) e = radl (lower job r e) (cv4 (cv2 (side job e))) := fun r e he => by
    --> r e : ℕ;  he : e ≤ o
    --> ⊢ arrOf (jdg job r) (jRT job r) e = radl (Numerics.lower job r e) (cv4 (cv2 (side job e)))
    have := dN r e
    --> this : jdg job r e ≤ NX
    ext i j a b c; rw [arrOf, cut]; split_ifs with p
    --> i j a b c : ℕ;  p : i + j + a + b + c ≤ jdg job r e ∧ a % 2 = b % 2 ∧ b % 2 = c % 2
    --> ⊢ jRT job r e (r5 i j a b c) = radl (Numerics.lower job r e) (cv4 (cv2 (side job e))) i j a b c
    · rw [jRT, un5_r5 F _ (by omega)]
      --> ⊢ (∑ k ∈ range (jdg job r e + 1 - (i + j + a + b + c)), Numerics.lower job r e (i + j + k + a + b + c) * if e = 0 then cvT (half (jX job)) (mirror6 i j k a b c) else cvT psiF (mirror6 i j k a b c)) = …
      exact sum_supp (by omega) (fun k hk => by rw [look e he (by omega)]) fun k h => by have := lz (left_ne_zero_of_mul h); /-> k : ℕ;  h : (fun k => Numerics.lower job r e (i + j + k + a + b + c)) k * (fun k => cv4 (cv2 (side job e)) i j k a b c) k ≠ 0;  this : i + j + k + a + b + c ≤ jdg job r e  ⊢ k < jdg job r e + 1 - (i + j + a + b + c) -/ omega
    --> i j a b c : ℕ;  p : ¬(i + j + a + b + c ≤ jdg job r e ∧ a % 2 = b % 2 ∧ b % 2 = c % 2)
    --> ⊢ 0 = radl (Numerics.lower job r e) (cv4 (cv2 (side job e))) i j a b c
    · by_contra q; obtain ⟨k, x, y⟩ := dot_ne (Ne.symm q); have := lz x; have := Supp6.cv4 (Supp6.cv2 (good e he).1) y; /-> q : ¬0 = radl (Numerics.lower job r e) (cv4 (cv2 (side job e))) i j a b c;  k : ℕ;  x : Numerics.lower job r e (i + j + k + a + b + c) ≠ 0;  y : cv4 (cv2 (side job e)) i j k a b c ≠ 0;  this✝ : i + j + k + a + b + c ≤ jdg job r e;  this : (if job = 0 then 4 else 0) ≤ i + j + k + a + b + c ∧ i + j + k + a + b + c ≤ jdg job 0 e ∧ (a + b) % 2 = 0 ∧ (b + c) % 2 = 0  ⊢ False -/ omega
  have b0 : 0 ≤ jBig job := by unfold jBig; /-> ⊢ 0 ≤ ∑ x ∈ range (c6 (deg job + 1)), |cvT (half (jX job)) x| + ∑ x ∈ range (c6 (D + 1)), |cvT psiF x| -/ positivity
  have big : ∀ r < deg2 job + 1, ∀ e ≤ o, ∀ i j a b c, |arrOf (jdg job r) (jRT job r) e i j a b c| ≤ huge * (huge * jBig job) := fun r hr e he i j a b c => by
    --> r : ℕ;  hr : r < deg2 job + 1;  e : ℕ;  he : e ≤ o;  i j a b c : ℕ
    --> ⊢ |arrOf (jdg job r) (jRT job r) e i j a b c| ≤ huge * (huge * jBig job)
    rw [arr r e he]; refine crude_box F fun k _ => ?_
    --> k : ℕ;  x✝ : k < N + 1
    --> ⊢ |(fun k => Numerics.lower job r e (i + j + k + a + b + c)) k * (fun k => cv4 (cv2 (side job e)) i j k a b c) k| ≤ huge * jBig job
    by_cases q : cv4 (cv2 (side job e)) i j k a b c = 0; simp only [q, mul_zero, abs_zero]; /-> q : cv4 (cv2 (side job e)) i j k a b c = 0  ⊢ 0 ≤ huge * jBig job -/ positivity
    --> q : ¬cv4 (cv2 (side job e)) i j k a b c = 0
    have s := Supp6.cv4 (Supp6.cv2 (good e he).1) q; have := dN 0 e
    --> s : (if job = 0 then 4 else 0) ≤ i + j + k + a + b + c ∧ i + j + k + a + b + c ≤ jdg job 0 e ∧ (a + b) % 2 = 0 ∧ (b + c) % 2 = 0
    --> this : jdg job 0 e ≤ NX
    refine crude_mul (((fact% F 22) job hj r hr).2.2 e (by omega) _ (by omega)) ?_
    --> ⊢ |(fun k => cv4 (cv2 (side job e)) i j k a b c) k| ≤ jBig job
    have lt : ∀ {i j k a b c}, i + j + k + a + b + c ≤ jdg job 0 e ∧ a % 2 = b % 2 ∧ b % 2 = c % 2 → r6 i j k a b c < c6 (jdg job 0 e + 1) := fun {i j k a b c} h => lt_of_lt_of_le
      (((fact% F 23) i (by omega) j (by omega) k (by omega) a (by omega) b (by omega) c (by omega)).neg_resolve_left (by omega)) ((fact% F 24) (jdg job 0 e + 1) (by omega) _ (by omega))
    have m := single_le_sum (f := fun x => |if e = 0 then cvT (half (jX job)) x else cvT psiF x|) (fun _ _ => abs_nonneg _)
      (mem_range.2 (show mirror6 i j k a b c < c6 (jdg job 0 e + 1) by unfold mirror6; /-> ⊢ (if b ≤ a then r6 i j k a b c else r6 j i k b a c) < c6 (jdg job 0 e + 1) -/ split_ifs <;> exact lt (by omega)))
    --> m : |if e = 0 then cvT (half (jX job)) (mirror6 i j k a b c) else cvT psiF (mirror6 i j k a b c)| ≤ ∑ x ∈ range (c6 (jdg job 0 e + 1)), |if e = 0 then cvT (half (jX job)) x else cvT psiF x|
    simp only [look e he (show i + j + k + a + b + c ≤ NX ∧ _ by omega)] at m
    --> m : |cv4 (cv2 (side job e)) i j k a b c| ≤ …
    refine m.trans ?_; unfold jdg; split_ifs
    --> h✝ : e = 0  ⊢ ∑ x ∈ range (c6 (deg job - 0 + 1)), |cvT (half (jX job)) x| ≤ jBig job
    · exact le_add_of_nonneg_right (by positivity)
    --> h✝ : ¬e = 0  ⊢ ∑ x ∈ range (c6 (deg2 job - 0 + 1)), |cvT psiF x| ≤ jBig job
    · rw [show deg2 job - 0 = D by omega]; /-> ⊢ ∑ x ∈ range (c6 (D + 1)), |cvT psiF x| ≤ jBig job -/ exact le_add_of_nonneg_left (by positivity)
  obtain ⟨A, cA, zA, eA, tA⟩ := homog (good 0 (by omega)).1 ((dN _ _).trans dg.2)
  --> A : ℕ → Om → ℝ;  cA : ∀ (k : ℕ), Continuous (A k)
  --> zA : ∀ (k : ℕ) (n : Om), A k n ≠ 0 → (if job = 0 then 4 else 0) ≤ k ∧ k ≤ jdg job 0 0
  --> eA : ∀ (φ : ℕ → ℝ) (n : Om), at5 (radl φ (cv4 (cv2 fun {i j k a b c} => side job 0 i j k a b c))) n = dot φ fun x => A x n
  --> tA : ∀ (n : Om), ss n = 1 → ∀ (t : ℝ), 0 < t → at6' (fun {i j k a b c} => side job 0 i j k a b c) (t • n) = dot (fun x => t ^ x) fun x => A x n
  obtain ⟨B, cB, zB, eB, tB⟩ := homog (good o le_rfl).1 ((dN _ _).trans dg.2)
  --> B : ℕ → Om → ℝ;  cB : ∀ (k : ℕ), Continuous (B k)
  --> zB : ∀ (k : ℕ) (n : Om), B k n ≠ 0 → (if job = 0 then 4 else 0) ≤ k ∧ k ≤ jdg job 0 o
  --> eB : ∀ (φ : ℕ → ℝ) (n : Om), at5 (radl φ (cv4 (cv2 fun {i j k a b c} => side job o i j k a b c))) n = dot φ fun x => B x n
  --> tB : ∀ (n : Om), ss n = 1 → ∀ (t : ℝ), 0 < t → at6' (fun {i j k a b c} => side job o i j k a b c) (t • n) = dot (fun x => t ^ x) fun x => B x n
  let G : Om → ℝ := fun n => ∑ r ∈ range (deg2 job + 1), pivot job r * (at5 (arrOf (jdg job r) (jRT job r) 0) n * at5 (arrOf (jdg job r) (jRT job r) o) n)
  have ex : ∀ n, ss n = 1 → ∀ t : ℝ, 0 < t → ∑ k ∈ range (N + 1), ∑ m ∈ range (N + 1), A k n * B m n * (Real.exp (-(2 * alpha * t)) * wgt job t * t ^ (k + m)) = jobF job (t • n) := fun n hn t ht => by
    --> n : Om;  hn : ss n = 1;  t : ℝ;  ht : 0 < t
    --> ⊢ ∑ k ∈ range (N + 1), ∑ m ∈ range (N + 1), A k n * B m n * (Real.exp (-(2 * alpha * t)) * wgt job t * t ^ (k + m)) = jobF job (t • n)
    rw [jobF, ho, show jX job = side job 0 from rfl, tA n hn t ht, tB n hn t ht, ss_smul, hn, abs_of_pos ht, mul_one, dot, dot, sum_mul_sum]; simp only [mul_sum]; congr! 2; /-> a✝¹ : x✝¹ ∈ range (N + 1);  a✝ : x✝ ∈ range (N + 1)  ⊢ A x✝¹ n * B x✝ n * (… * t ^ (x✝¹ + x✝)) = Real.exp (-(2 * alpha * t)) * wgt job t * (t ^ x✝¹ * A x✝¹ n * (t ^ x✝ * B x✝ n)) -/ ring
  have cs : ∀ k m, (∀ n, A k n * B m n = 0) ∨ (k ≤ deg job ∧ m ≤ deg2 job ∧ (job = 0 → 4 ≤ k ∧ 4 ≤ m)) := fun k m => or_iff_not_imp_left.2 fun h => by
    --> k m : ℕ;  h : ¬∀ (n : Om), A k n * B m n = 0
    --> ⊢ k ≤ deg job ∧ m ≤ deg2 job ∧ (job = 0 → 4 ≤ k ∧ 4 ≤ m)
    obtain ⟨n, h⟩ := not_forall.1 h; have a := zA _ _ (left_ne_zero_of_mul h); have b := zB _ _ (right_ne_zero_of_mul h); unfold jdg at a b; /-> n : Om;  h : ¬A k n * B m n = 0;  a : (if job = 0 then 4 else 0) ≤ k ∧ k ≤ if 0 = 0 then deg job - 0 else deg2 job - 0;  b : (if job = 0 then 4 else 0) ≤ m ∧ m ≤ if o = 0 then deg job - 0 else deg2 job - 0 -/ split_ifs at a b <;> omega
  have ray : ∀ n, ss n = 1 → Has rho2 (fun t => jobF job (t • n)) (G n) := fun n hn => by
    --> n : Om;  hn : ss n = 1  ⊢ Has rho2 (fun t => jobF job (t • n)) (G n)
    rw [show G n = ∑ k ∈ range (N + 1), ∑ m ∈ range (N + 1), A k n * B m n * ∑ r ∈ range (deg2 job + 1), pivot job r * (lower job r 0 k * lower job r (sides job - 1) m) by
      simp only [G, arr _ 0 (by omega), arr _ o le_rfl, eA, eB, ho, dot, sum_mul_sum]; simp only [mul_sum]; rw [sum_comm]; refine sum_congr rfl fun _ _ => ?_; rw [sum_comm]; congr! 2; /-> x✝² : x✝³ ∈ range (N + 1);  a✝¹ : x✝¹ ∈ range (N + 1);  a✝ : x✝ ∈ range (deg2 job + 1)  ⊢ pivot job x✝ * (Numerics.lower job x✝ 0 x✝³ * A x✝³ n * (Numerics.lower job x✝ o x✝¹ * B x✝¹ n)) = A x✝³ n * B x✝¹ n * (pivot job x✝ * (Numerics.lower job x✝ 0 x✝³ * Numerics.lower job x✝ o x✝¹)) -/ ring]
    --> ⊢ Has rho2 (fun t => jobF job (t • n)) (∑ k ∈ range (N + 1), ∑ m ∈ range (N + 1), A k n * B m n * ∑ r ∈ range (deg2 job + 1), pivot job r * (Numerics.lower job r 0 k * Numerics.lower job r (sides job - 1) m))
    refine (Has.sum fun k _ => Has.sum fun m _ => ?_).congr (rho2_pos.mono (ex n hn))
    --> k : ℕ;  x✝¹ : k ∈ range (N + 1);  m : ℕ;  x✝ : m ∈ range (N + 1)
    --> ⊢ Has rho2 (fun x => A k n * B m n * (Real.exp (-(2 * alpha * x)) * wgt job x * x ^ (k + m))) (A k n * B m n * …)
    rcases cs k m with h | h; /-> h : ∀ (n : Om), A k n * B m n = 0 -/ simp [h, Has]
    --> h : k ≤ deg job ∧ m ≤ deg2 job ∧ (job = 0 → 4 ≤ k ∧ 4 ≤ m)
    rw [← lu_sum F hj h.1 h.2.1, gram, if_neg (by omega)]; /-> ⊢ Has rho2 … (A k n * B m n * rad job (k + m)) -/ exact (rad_has (alpha_pos F) _ _ (by omega)).mul _
  have I : Integrable (jobF job) mu := by
    refine (polar9.mp.integrable_comp (Measurable.aestronglyMeasurable (by unfold jobF; fun_prop))).1 (Integrable.congr ?_
      (((Measure.quasiMeasurePreserving_fst.ae shape_ss).and (Measure.quasiMeasurePreserving_snd.ae rho2_pos)).mono fun p h => ex p.1 h.1 p.2 h.2))
    --> ⊢ Integrable (fun p => ∑ k ∈ range (N + 1), ∑ m ∈ range (N + 1), A k p.1 * B m p.1 * (Real.exp (-(2 * alpha * p.2)) * wgt job p.2 * p.2 ^ (k + m))) (shape.prod rho2)
    refine integrable_finsetSum _ fun k _ => integrable_finsetSum _ fun m _ => ?_
    --> k : ℕ;  x✝¹ : k ∈ range (N + 1);  m : ℕ;  x✝ : m ∈ range (N + 1)
    --> ⊢ Integrable (fun p => …) (shape.prod rho2)
    rcases cs k m with h | h; simp [h]
    --> h : k ≤ deg job ∧ m ≤ deg2 job ∧ (job = 0 → 4 ≤ k ∧ 4 ≤ m)
    exact (shape_ible ((cA k).mul (cB m))).mul_prod (rad_has (alpha_pos F) job (k + m) (by omega)).1
  have V : Has shape G (∑ r ∈ range (deg2 job + 1), pivot job r * cub (deg job - r + jdg job r o) (arrOf (jdg job r) (jRT job r) 0) (arrOf (jdg job r) (jRT job r) o) mom) := by
    have s : ∀ r, ∀ e ≤ o, Sym5 (ev5 (arrOf (jdg job r) (jRT job r) e)) := fun r e he => arr r e he ▸ radl_sym (good e he).1 ((dN _ _).trans dg.2) (good e he).2 _
    exact Has.sum fun r _ => Has.mul ⟨shape_ible (by fun_prop), (cub_exact F (n := jdg job r 0) (cut_supp _ _) (cut_supp _ _) (s r 0 (by omega)) (s r o le_rfl) (by unfold jdg; split_ifs <;> omega)).symm⟩ _
  have pv := fun r (h : r ∈ range (deg2 job + 1)) => ((fact% F 22) job hj r (mem_range.1 h)).1.le
  --> pv : ∀ r ∈ range (deg2 job + 1), 0 ≤ pivot job r
  refine ⟨_, ∑ r ∈ range (deg2 job + 1), pivot job r * sCorner (deg job - r) (jRT job r) ^ 2, ⟨I, (polar9.int I).2.2.trans (Eq.trans (integral_congr_ae
    (shape_ss.mono fun n hn => (dens_int _ (by fun_prop) sq_nonneg _).symm.trans (ray n hn).2)) V.2)⟩, sum_nonneg fun r h => mul_nonneg (pv r h) (sq_nonneg _), ?_, fun j0 n hn b => ⟨_, ?_, ray n hn⟩⟩
  --> ⊢ |(∑ r ∈ range (deg2 job + 1), pivot job r * cub (deg job - r + jdg job r o) (arrOf (jdg job r) (jRT job r) 0) (arrOf (jdg job r) (jRT job r) o) mom + if job = 0 then 3000 * eta ^ 2 / (kap2 * cap2) * ∑ r ∈ range (deg2 job + 1), pivot job r * sCorner (deg job - r) (jRT job r) ^ 2 else 0) - centre job| ≤ radius job
  · have R := ((fact% F 25).2 (job / 7) (by have := (fact% F 25).1; omega) (job % 7) (by omega)).resolve_left (by omega)
    --> R : Numerics.integral (7 * (job / 7) + job % 7) ≤ radius (7 * (job / 7) + job % 7)
    rw [Nat.div_add_mod, integral_eq, ho] at R
    --> R : |∑ r ∈ range (deg2 job + 1), pivot job r * (sCub (deg job - r) (deg job - r + jdg job r o) o (jdg job r) (jRT job r) + if job = 0 then 3000 * eta ^ 2 / (kap2 * cap2) * sCorner (deg job - r) (jRT job r) ^ 2 else 0) - centre job| + jBig job ^ 2 / huge ^ 3 ≤ radius job
    have mN : ∀ r, deg job - r + jdg job r o ≤ N := fun r => by unfold jdg; /-> r : ℕ  ⊢ (deg job - r + if o = 0 then deg job - r else deg2 job - r) ≤ N -/ split_ifs <;> omega
    have E := crude_sum F (n := deg2 job + 1) (by omega) (by positivity) fun r hr => crude_mul ((abs_of_nonneg (pv r (mem_range.2 hr))).trans_le ((fact% F 22) job hj r hr).2.1)
      (cub_err F (mN r) (big r hr 0 (by omega)) (big r hr o le_rfl))
    --> E : |∑ a ∈ range (deg2 job + 1), pivot job a * (cub (deg job - a + jdg job a o) (arrOf (jdg job a) (jRT job a) 0) (arrOf (jdg job a) (jRT job a) o) Jn - cub (deg job - a + jdg job a o) (arrOf (jdg job a) (jRT job a) 0) (arrOf (jdg job a) (jRT job a) o) mom)| ≤ huge * (huge ^ 4 * ((huge * (huge * jBig job)) ^ 2 / huge ^ 12))
    rw [show huge * (huge ^ 4 * ((huge * (huge * jBig job)) ^ 2 / huge ^ 12)) = jBig job ^ 2 / huge ^ 3 by field_simp] at E
    --> E : … ≤ jBig job ^ 2 / huge ^ 3
    simp only [fun r => sCub_eq F (n := deg job - r) (other := o) (jRT job r) (mN r) (fun e => (dN r e).trans dg.2) rfl (by omega), mul_add, sum_add_distrib] at R
    --> R : |(∑ x ∈ range (deg2 job + 1), pivot job x * cub (deg job - x + jdg job x o) (arrOf (jdg job x) (jRT job x) 0) (arrOf (jdg job x) (jRT job x) o) Jn + ∑ x ∈ range (deg2 job + 1), pivot job x * if job = 0 then 3000 * eta ^ 2 / (kap2 * cap2) * sCorner (deg job - x) (jRT job x) ^ 2 else 0) - centre job| + jBig job ^ 2 / huge ^ 3 ≤ radius job
    simp only [mul_sub, sum_sub_distrib] at E
    --> E : |∑ x ∈ range (deg2 job + 1), pivot job x * cub (deg job - x + jdg job x o) (arrOf (jdg job x) (jRT job x) 0) (arrOf (jdg job x) (jRT job x) o) Jn - ∑ x ∈ range (deg2 job + 1), pivot job x * cub (deg job - x + jdg job x o) (arrOf (jdg job x) (jRT job x) 0) (arrOf (jdg job x) (jRT job x) o) mom| ≤ jBig job ^ 2 / huge ^ 3
    rw [show (if job = 0 then 3000 * eta ^ 2 / (kap2 * cap2) * ∑ r ∈ range (deg2 job + 1), pivot job r * sCorner (deg job - r) (jRT job r) ^ 2 else 0)
      = ∑ r ∈ range (deg2 job + 1), pivot job r * if job = 0 then 3000 * eta ^ 2 / (kap2 * cap2) * sCorner (deg job - r) (jRT job r) ^ 2 else 0 by split_ifs <;> simp [mul_sum, mul_left_comm]]
    --> ⊢ |(… + ∑ r ∈ range (deg2 job + 1), pivot job r * if job = 0 then 3000 * eta ^ 2 / (kap2 * cap2) * … else 0) - centre job| ≤ radius job
    exact (fun {a b c d e r : ℝ} (p : |a + c - d| + e ≤ r) (q : |a - b| ≤ e) => (by grind : |b + c - d| ≤ r)) R E
  --> j0 : job = 0;  n : Om;  hn : ss n = 1;  b : InBox n
  --> ⊢ G n ≤ ∑ r ∈ range (deg2 job + 1), pivot job r * sCorner (deg job - r) (jRT job r) ^ 2
  · obtain rfl : o = 0 := by omega
    refine sum_le_sum fun r h => mul_le_mul_of_nonneg_left ?_ (pv r h)
    --> r : ℕ;  h : r ∈ range (deg2 job + 1)
    --> ⊢ at5 (arrOf (jdg job r) (jRT job r) 0) n * at5 (arrOf (jdg job r) (jRT job r) 0) n ≤ …
    rw [← sq, ← sq_abs]; /-> ⊢ |at5 (arrOf (jdg job r) (jRT job r) 0) n| ^ 2 ≤ sCorner (deg job - r) (jRT job r) ^ 2 -/ exact pow_le_pow_left₀ (abs_nonneg _) (corner_le F _ ((dN r 0).trans dg.2) rfl b.1 b.2.1 b.2.2.1 b.2.2.2.1 b.2.2.2.2) 2
end Job
/-! Mehler's kernel, and Poincare's inequality for even functions on the sphere. -/
section Gauss
open Set Real
open scoped RealInnerProductSpace
def gau : Measure Space := ProbabilityTheory.stdGaussian Space
instance : IsProbabilityMeasure gau := by unfold gau; /-> ⊢ IsProbabilityMeasure (ProbabilityTheory.stdGaussian Space) -/ infer_instance
def gden (x : Space) : ℝ := √(2 / π) / area * exp (-‖x‖ ^ 2 / 2)
lemma gden_pos (x) : 0 < gden x := by have := area_pos; unfold gden; /-> this : 0 < area  ⊢ 0 < √(2 / π) / area * rexp (-‖x‖ ^ 2 / 2) -/ positivity
@[fun_prop] lemma gden_meas : Measurable gden := by unfold gden; /-> ⊢ Measurable fun x => √(2 / π) / area * rexp (-‖x‖ ^ 2 / 2) -/ fun_prop
lemma gau_eq : gau = volume.withDensity fun x => ENNReal.ofReal (gden x) := by
  have k : ∀ t, ∫ x, gden x • Complex.exp (⟪x, t⟫ * Complex.I) = Complex.exp (-‖t‖ ^ 2 / 2) := fun t : Space => by
    --> t : Space  ⊢ ∫ (x : Space), gden x • Complex.exp (↑⟪x, t⟫ * Complex.I) = Complex.exp (-↑‖t‖ ^ 2 / 2)
    have h := GaussianFourier.integral_cexp_neg_mul_sq_norm_add (b := 1 / 2) (by norm_num) Complex.I t
    --> h : ∫ (v : Space), Complex.exp (-(1 / 2) * ↑‖v‖ ^ 2 + Complex.I * ↑⟪t, v⟫) = (↑π / (1 / 2)) ^ (↑(Module.finrank ℝ Space) / 2) * Complex.exp (Complex.I ^ 2 * ↑‖t‖ ^ 2 / (4 * (1 / 2)))
    have c : √(2 / π) / area * (2 * π) ^ (3 / 2 : ℝ) = 1 := by
      rw [show (3 / 2 : ℝ) = 1 + 1 / 2 by norm_num, rpow_add (by positivity), ← sqrt_eq_rpow, area_eq]; simp; field_simp; /-> ⊢ √2 ^ 2 * 2 = 4 -/ norm_num
    rw [show ((π : ℂ) / (1 / 2)) ^ ((Module.finrank ℝ Space : ℂ) / 2) = ((2 * π) ^ (3 / 2 : ℝ) : ℝ) by rw [Complex.ofReal_cpow (by positivity)]; simp [mul_comm]] at h
    --> h : … = ↑((2 * π) ^ (3 / 2)) * …
    replace h := congrArg (((√(2 / π) / area : ℝ) : ℂ) * ·) h
    --> h : ↑(√(2 / π) / area) * … = ↑(√(2 / π) / area) * (↑((2 * π) ^ (3 / 2)) * …)
    simp only [← mul_assoc, ← Complex.ofReal_mul, c, ← integral_const_mul] at h
    --> h : ∫ (a : Space), ↑(√(2 / π) / area) * Complex.exp (-(1 / 2) * ↑‖a‖ ^ 2 + Complex.I * ↑⟪t, a⟫) = ↑1 * …
    convert h using 1
    --> ⊢ … = ∫ (a : Space), ↑(√(2 / π) / area) * Complex.exp (-(1 / 2) * ↑‖a‖ ^ 2 + Complex.I * ↑⟪t, a⟫)
    · congr 1; funext x; simp only [gden, Complex.real_smul, Complex.ofReal_mul, Complex.ofReal_exp, mul_assoc, ← Complex.exp_add, real_inner_comm x]; push_cast; congr 2; /-> x : Space  ⊢ -↑‖x‖ ^ 2 / 2 + ↑⟪x, t⟫ * Complex.I = -(1 / 2) * ↑‖x‖ ^ 2 + Complex.I * ↑⟪x, t⟫ -/ ring
    --> ⊢ Complex.exp (-↑‖t‖ ^ 2 / 2) = ↑1 * Complex.exp (Complex.I ^ 2 * ↑‖t‖ ^ 2 / (4 * (1 / 2)))
    · norm_num
  have : IsFiniteMeasure (volume.withDensity fun x => ENNReal.ofReal (gden x)) := isFiniteMeasure_withDensity_ofReal
    (Integrable.of_integral_ne_zero fun h => by simpa [integral_complex_ofReal, h] using k 0).2
  refine Measure.ext_of_charFun (funext fun t => ?_)
  --> t : Space  ⊢ charFun gau t = charFun (volume.withDensity fun x => ENNReal.ofReal (gden x)) t
  rw [gau, ProbabilityTheory.charFun_stdGaussian, charFun_apply, integral_withDensity_eq_integral_toReal_smul (by fun_prop) (by simp), ← k]
  --> ⊢ ∫ (x : Space), gden x • Complex.exp (↑⟪x, t⟫ * Complex.I) = ∫ (x : Space), (ENNReal.ofReal (gden x)).toReal • Complex.exp (↑⟪x, t⟫ * Complex.I) ∂volume
  simp only [ENNReal.toReal_ofReal (gden_pos _).le]
lemma gau_int (f : Space → ℝ) : ∫ x, f x ∂gau = ∫ x, gden x * f x := by rw [gau_eq, dens_int _ gden_meas fun x => (gden_pos x).le]
lemma gau_iff (f : Space → ℝ) : Integrable f gau ↔ Integrable fun x => gden x * f x := by rw [gau_eq, dens_iff _ gden_meas fun x => (gden_pos x).le]
def Sl (f : Space → ℝ) : Prop := Slow (fun x => ‖x‖) f
lemma Sl.const (c : ℝ) : Sl fun _ => c := Slow.const norm_nonneg c
lemma Sl.add {f g} (h : Sl f) (k : Sl g) : Sl fun x => f x + g x := Slow.add h k
lemma Sl.mul {f g} (h : Sl f) (k : Sl g) : Sl fun x => f x * g x := Slow.mul h k
lemma Sl.sub {f g} (h : Sl f) (k : Sl g) : Sl fun x => f x - g x := by simpa [sub_eq_add_neg] using h.add (k.mul (.const (-1)))
lemma Sl.pow {f} (h : Sl f) (n : ℕ) : Sl fun x => f x ^ n := Slow.pow norm_nonneg h n
lemma Sl.norm : Sl fun x => ‖x‖ := Slow.lin norm_nonneg 0 (by simp)
lemma Sl.bdd {f} (C : ℝ) (h : ∀ x, |f x| ≤ C) (hf : Measurable f := by fun_prop) : Sl f := Slow.lin norm_nonneg C (fun x => by linarith [h x, norm_nonneg x]) hf
lemma Sl.coord (k) : Sl fun x => x k := Slow.lin norm_nonneg 0 fun x => by simpa using PiLp.norm_apply_le x k
lemma Sl.inner (v : Space) : Sl fun x => ⟪v, x⟫ := by
  simpa [PiLp.inner_apply, Fin.sum_univ_three] using (((Sl.coord 0).mul (.const (v 0))).add ((Sl.coord 1).mul (.const (v 1)))).add ((Sl.coord 2).mul (.const (v 2)))
lemma Sl.bell {f} (h : Sl f) {c : ℝ} (hc : 0 < c) : Integrable fun x => exp (-‖x‖ ^ 2 / c) * f x := by
  refine (((dom_root (n := 0) (by simp)).mul h (by fun_prop) 1 one_pos).mul_bdd (g := fun x => exp (‖x‖ + -‖x‖ ^ 2 / c)) (c := exp c) (by fun_prop) (ae_of_all _ fun x => ?_)).congr (ae_of_all _ fun x => ?_)
  --> x : Space  ⊢ ‖rexp (‖x‖ + -‖x‖ ^ 2 / c)‖ ≤ rexp c
  · simp; field_simp; /-> ⊢ ‖x‖ * (c + -‖x‖) ≤ c ^ 2 -/ nlinarith [sq_nonneg (‖x‖ - c), norm_nonneg x]
  --> x : Space
  --> ⊢ (fun x => (fun y => (√‖y‖)⁻¹ ^ 0 * f y) x * rexp (-(1 * ‖x‖)) * rexp (‖x‖ + -‖x‖ ^ 2 / c)) x = … x
  · simp only [exp_add, exp_neg, one_mul]; /-> ⊢ (√‖x‖)⁻¹ ^ 0 * f x * (rexp ‖x‖)⁻¹ * (rexp ‖x‖ * rexp (-‖x‖ ^ 2 / c)) = rexp (-‖x‖ ^ 2 / c) * f x -/ field_simp
lemma Sl.ible {f} (h : Sl f) : Integrable f gau := (gau_iff f).2 (by simpa only [gden, mul_assoc] using (h.bell two_pos).const_mul _)
lemma Sl.lp {f} (h : Sl f) : MemLp f 2 gau := (memLp_two_iff_integrable_sq h.ible.1).2 (h.pow 2).ible
lemma stein {f g : Space → ℝ} (v : Space) (hf : Sl f) (hg : Sl g) (h : ∀ x, HasDerivAt (fun s : ℝ => f (x + s • v)) (g x) 0) : ∫ x, ⟪v, x⟫ * f x ∂gau = ∫ x, g x ∂gau := by
  have s := hg.sub ((Sl.inner v).mul hf)
  --> s : Sl fun x => g x - ⟪v, x⟫ * f x
  rw [eq_comm, ← sub_eq_zero, ← integral_sub hg.ible ((Sl.inner v).mul hf).ible, gau_int]
  --> ⊢ ∫ (x : Space), gden x * (g x - ⟪v, x⟫ * f x) = 0
  refine ibp_line _ v ((gau_iff _).1 hf.ible) ((gau_iff _).1 s.ible) (gden_meas.mul s.1) (ae_of_all _ fun y t => ?_)
  --> y : Space;  t : ℝ
  --> ⊢ HasDerivAt (fun s => gden (y + t • v + s • v) * f (y + t • v + s • v)) (gden (y + t • v) * (g (y + t • v) - ⟪v, y + t • v⟫ * f (y + t • v))) 0
  generalize y + t • v = x
  --> x : Space  ⊢ HasDerivAt (fun s => gden (x + s • v) * f (x + s • v)) (gden x * (g x - ⟪v, x⟫ * f x)) 0
  exact ((((((hasDerivAt_id' (0:ℝ)).smul_const v).const_add x).norm_sq.fun_neg.div_const 2).exp.const_mul _).fun_mul (h x)).congr_deriv (by simp [gden, real_inner_comm x]; /-> ⊢ √2 / √π / area * (rexp (-‖x‖ ^ 2 / 2) * (-(2 * ⟪x, v⟫) / 2)) * f x + √2 / √π / area * rexp (-‖x‖ ^ 2 / 2) * g x = √2 / √π / area * rexp (-‖x‖ ^ 2 / 2) * (g x - ⟪x, v⟫ * f x) -/ ring)
lemma inner_line (t x v : Space) : HasDerivAt (fun s : ℝ => ⟪t, x + s • v⟫) ⟪t, v⟫ 0 := by
  simpa [inner_add_right, inner_smul_right] using (hasDerivAt_id' (0:ℝ)).mul_const ⟪t, v⟫
def wave (a b : ℝ) (t x : Space) : ℝ := a * cos ⟪t, x⟫ + b * sin ⟪t, x⟫
lemma wave_sl (a b t) : Sl (wave a b t) := ((Sl.const a).mul (.bdd 1 fun _ => abs_cos_le_one _)).add ((Sl.const b).mul (.bdd 1 fun _ => abs_sin_le_one _))
lemma wave_int (a b t) : ∫ x, wave a b t x ∂gau = a * exp (-‖t‖ ^ 2 / 2) := by
  have h := ProbabilityTheory.charFun_stdGaussian t
  --> h : charFun (ProbabilityTheory.stdGaussian Space) t = Complex.exp (-↑‖t‖ ^ 2 / 2)
  have e := integral_re (μ := gau) (f := fun x => (a - b * Complex.I) * Complex.exp (⟪x, t⟫ * Complex.I)) (.const_mul (.of_bound (by fun_prop) 1 (by simp)) _)
  --> e : ∫ (x : Space), RCLike.re ((↑a - ↑b * Complex.I) * Complex.exp (↑⟪x, t⟫ * Complex.I)) ∂gau = RCLike.re (∫ (x : Space), (↑a - ↑b * Complex.I) * Complex.exp (↑⟪x, t⟫ * Complex.I) ∂gau)
  rw [integral_const_mul, ← charFun_apply, gau, h] at e
  --> e : ∫ (x : Space), … ∂ProbabilityTheory.stdGaussian Space = RCLike.re ((↑a - ↑b * Complex.I) * Complex.exp (-↑‖t‖ ^ 2 / 2))
  simpa [wave, gau, real_inner_comm t, Complex.exp_re, Complex.exp_im, pow_two] using e
lemma wave_line (a b t x v) : HasDerivAt (fun s : ℝ => wave a b t (x + s • v)) (wave (b * ⟪t, v⟫) (-a * ⟪t, v⟫) t x) 0 :=
  (((inner_line t x v).cos.const_mul a).fun_add ((inner_line t x v).sin.const_mul b)).congr_deriv (by simp [wave]; /-> ⊢ -(a * (sin ⟪t, x⟫ * ⟪t, v⟫)) + b * (cos ⟪t, x⟫ * ⟪t, v⟫) = b * ⟪t, v⟫ * cos ⟪t, x⟫ + -(a * ⟪t, v⟫ * sin ⟪t, x⟫) -/ ring)
def cas (t : Space) : Space → ℝ := wave (exp (‖t‖ ^ 2 / 2)) (exp (‖t‖ ^ 2 / 2)) t
lemma cas_sl (t) : Sl (cas t) := wave_sl ..
lemma cas_mul (t s) : ∫ x, cas t x * cas s x ∂gau = exp ⟪t, s⟫ := by
  have : ∀ x, cas t x * cas s x = wave (exp (‖t‖ ^ 2 / 2) * exp (‖s‖ ^ 2 / 2)) 0 (t - s) x + wave 0 (exp (‖t‖ ^ 2 / 2) * exp (‖s‖ ^ 2 / 2)) (t + s) x := fun x => by
    --> x : Space
    --> ⊢ cas t x * cas s x = wave (rexp (‖t‖ ^ 2 / 2) * rexp (‖s‖ ^ 2 / 2)) 0 (t - s) x + wave 0 (rexp (‖t‖ ^ 2 / 2) * rexp (‖s‖ ^ 2 / 2)) (t + s) x
    simp only [cas, wave, inner_add_left, inner_sub_left, cos_sub, sin_add]; /-> ⊢ (rexp (‖t‖ ^ 2 / 2) * cos ⟪t, x⟫ + rexp (‖t‖ ^ 2 / 2) * sin ⟪t, x⟫) * (rexp (‖s‖ ^ 2 / 2) * cos ⟪s, x⟫ + rexp (‖s‖ ^ 2 / 2) * sin ⟪s, x⟫) = rexp (‖t‖ ^ 2 / 2) * rexp (‖s‖ ^ 2 / 2) * (cos ⟪t, x⟫ * cos ⟪s, x⟫ + sin ⟪t, x⟫ * sin ⟪s, x⟫) + 0 * sin (⟪t, x⟫ - ⟪s, x⟫) + (0 * cos (⟪t, x⟫ + ⟪s, x⟫) + rexp (‖t‖ ^ 2 / 2) * rexp (‖s‖ ^ 2 / 2) * (sin ⟪t, x⟫ * cos ⟪s, x⟫ + cos ⟪t, x⟫ * sin ⟪s, x⟫)) -/ ring
  simp only [this, integral_add (wave_sl ..).ible (wave_sl ..).ible, wave_int, zero_mul, add_zero, ← exp_add, norm_sub_sq_real]; congr 1; /-> ⊢ ‖t‖ ^ 2 / 2 + ‖s‖ ^ 2 / 2 + -(‖t‖ ^ 2 - 2 * ⟪t, s⟫ + ‖s‖ ^ 2) / 2 = ⟪t, s⟫ -/ ring
def ek (k : Fin 3) : Space := EuclideanSpace.single k 1
@[simp] lemma inner_ek (k x) : ⟪ek k, x⟫ = x k := by simp [ek, EuclideanSpace.inner_single_left]
@[simp] lemma inner_ek' (k x) : ⟪x, ek k⟫ = x k := by rw [real_inner_comm, inner_ek]
def herm (k l : Fin 3) (x : Space) : ℝ := x k * x l - ek k l
lemma herm_sl (k l) : Sl (herm k l) := ((Sl.coord k).mul (.coord l)).sub (.const _)
lemma cas_herm (k l t) : ∫ x, herm k l x * cas t x ∂gau = -(t k * t l) := by
  have a := stein (ek k) ((Sl.inner (ek l)).mul (cas_sl t)) (((Sl.const ⟪ek l, ek k⟫).mul (cas_sl t)).add ((Sl.inner (ek l)).mul (wave_sl (exp (‖t‖ ^ 2 / 2) * ⟪t, ek k⟫) (-exp (‖t‖ ^ 2 / 2) * ⟪t, ek k⟫) t)))
    fun x => ((inner_line _ x _).fun_mul (wave_line _ _ t x _)).congr_deriv (by simp only [zero_smul, add_zero, cas])
  --> a : ∫ (x : Space), ⟪ek k, x⟫ * (⟪ek l, x⟫ * cas t x) ∂gau = ∫ (x : Space), ⟪ek l, ek k⟫ * cas t x + ⟪ek l, x⟫ * wave (rexp (‖t‖ ^ 2 / 2) * ⟪t, ek k⟫) (-rexp (‖t‖ ^ 2 / 2) * ⟪t, ek k⟫) t x ∂gau
  rw [integral_add ((cas_sl t).ible.const_mul _) ((Sl.inner _).mul (wave_sl ..)).ible, stein _ (wave_sl ..) (wave_sl ..) fun x => wave_line _ _ t x (ek l)] at a
  --> a : … = ∫ (a : Space), ⟪ek l, ek k⟫ * cas t a ∂gau + ∫ (x : Space), wave (-rexp (‖t‖ ^ 2 / 2) * ⟪t, ek k⟫ * ⟪t, ek l⟫) (-(rexp (‖t‖ ^ 2 / 2) * ⟪t, ek k⟫) * ⟪t, ek l⟫) t x ∂gau
  simp only [inner_ek] at a; simp only [herm, sub_mul, mul_assoc]
  --> a : ∫ (x : Space), x.ofLp k * (x.ofLp l * cas t x) ∂gau = ∫ (a : Space), (ek k).ofLp l * cas t a ∂gau + …
  --> ⊢ ∫ (x : Space), x.ofLp k * (x.ofLp l * cas t x) - (ek k).ofLp l * cas t x ∂gau = -(t.ofLp k * t.ofLp l)
  rw [integral_sub ((Sl.coord k).mul ((Sl.coord l).mul (cas_sl t))).ible ((cas_sl t).ible.const_mul _), a, wave_int]; simp [neg_div, exp_neg]; /-> ⊢ rexp (‖t‖ ^ 2 / 2) * t.ofLp k * t.ofLp l * (rexp (‖t‖ ^ 2 / 2))⁻¹ = t.ofLp k * t.ofLp l -/ field_simp

def rot (θ : ℝ) (p : Space × Space) : Space × Space := (cos θ • p.1 + sin θ • p.2, -sin θ • p.1 + cos θ • p.2)
lemma rot_mp (θ) : MeasurePreserving (rot θ) (gau.prod gau) (gau.prod gau) :=
  ⟨by unfold rot; fun_prop, ProbabilityTheory.IsGaussian.map_rotation_eq_self (μ := ProbabilityTheory.stdGaussian Space) ProbabilityTheory.integral_id_stdGaussian θ⟩
lemma mp_int {X Y : Type} [MeasurableSpace X] [MeasurableSpace Y] {μ : Measure X} {ν : Measure Y} {T} (h : MeasurePreserving T μ ν) {f : Y → ℝ} (hf : AEStronglyMeasurable f ν) :
    ∫ x, f (T x) ∂μ = ∫ y, f y ∂ν := by rw [← integral_map h.aemeasurable (h.map_eq.symm ▸ hf), h.map_eq]
lemma inner_toLp {X : Type} [MeasurableSpace X] {μ : Measure X} {f g : X → ℝ} (hf : MemLp f 2 μ) (hg : MemLp g 2 μ) : ⟪hf.toLp, hg.toLp⟫ = ∫ x, f x * g x ∂μ := by
  rw [L2.inner_def]; refine integral_congr_ae ?_; filter_upwards [hf.coeFn_toLp, hg.coeFn_toLp] with x a b; simp [a, b, mul_comm]
def pull {X Y : Type} [MeasurableSpace X] [MeasurableSpace Y] {μ : Measure X} {ν : Measure Y} {T} (h : MeasurePreserving T μ ν) : Lp ℝ 2 ν →ₗᵢ[ℝ] Lp ℝ 2 μ := Lp.compMeasurePreservingₗᵢ ℝ T h
lemma pull_toLp {X Y : Type} [MeasurableSpace X] [MeasurableSpace Y] {μ : Measure X} {ν : Measure Y} {T} (h : MeasurePreserving T μ ν) {f : Y → ℝ} (hf : MemLp f 2 ν) :
    pull h hf.toLp = (hf.comp_measurePreserving h).toLp := rfl
def casL (t : Space) : Lp ℝ 2 gau := (cas_sl t).lp.toLp
lemma cas_dense : Dense (Submodule.span ℝ (range casL) : Set (Lp ℝ 2 gau)) := by
  rw [Submodule.dense_iff_topologicalClosure_eq_top, Submodule.topologicalClosure_eq_top_iff, Submodule.eq_bot_iff]
  --> ⊢ ∀ x ∈ (Submodule.span ℝ (range casL))ᗮ, x = 0
  intro h o
  --> h : ↥(Lp ℝ 2 gau);  o : h ∈ (Submodule.span ℝ (range casL))ᗮ  ⊢ h = 0
  have I := (Lp.memLp h).integrable one_le_two
  --> I : Integrable (↑↑h) gau
  have z : ∀ t, ∫ x, cas t x * h x ∂gau = 0 := fun t => by rw [← inner_toLp (cas_sl t).lp (Lp.memLp h), Lp.toLp_coeFn]; /-> t : Space  ⊢ ⟪MemLp.toLp (cas t) ⋯, h⟫ = 0 -/ exact o _ (Submodule.subset_span ⟨t, rfl⟩)
  have := isFiniteMeasure_withDensity_ofReal I.2; have := isFiniteMeasure_withDensity_ofReal I.fun_neg.2
  --> this✝ : IsFiniteMeasure (gau.withDensity fun x => ENNReal.ofReal (↑↑h x))
  --> this : IsFiniteMeasure (gau.withDensity fun x => ENNReal.ofReal (-↑↑h x))
  have e : gau.withDensity (fun x => ENNReal.ofReal (h x)) = gau.withDensity fun x => ENNReal.ofReal (-h x) := Measure.ext_of_charFun (funext fun t => by
    --> t : Space
    --> ⊢ charFun (gau.withDensity fun x => ENNReal.ofReal (↑↑h x)) t = charFun (gau.withDensity fun x => ENNReal.ofReal (-↑↑h x)) t
    have B : ∀ {f : Space → ℝ}, Integrable f gau → Integrable (fun x => max (f x) 0 • Complex.exp (⟪x, t⟫ * Complex.I)) gau := fun i => i.pos_part.smul_bdd 1 (by fun_prop) (by simp)
    have J := fun t => (cas_sl t).lp.integrable_mul (Lp.memLp h)
    --> J : ∀ (t : Space), Integrable (cas t * ↑↑h) gau
    rw [charFun_apply, charFun_apply, integral_withDensity_eq_integral_toReal_smul₀ (by fun_prop) (by simp), integral_withDensity_eq_integral_toReal_smul₀ (by fun_prop) (by simp)]
    --> ⊢ ∫ (x : Space), (ENNReal.ofReal (↑↑h x)).toReal • Complex.exp (↑⟪x, t⟫ * Complex.I) ∂gau = ∫ (x : Space), (ENNReal.ofReal (-↑↑h x)).toReal • Complex.exp (↑⟪x, t⟫ * Complex.I) ∂gau
    simp only [ENNReal.toReal_ofReal']
    --> ⊢ ∫ (x : Space), max (↑↑h x) 0 • Complex.exp (↑⟪x, t⟫ * Complex.I) ∂gau = ∫ (x : Space), max (-↑↑h x) 0 • Complex.exp (↑⟪x, t⟫ * Complex.I) ∂gau
    rw [← sub_eq_zero, ← integral_sub (B I) (B I.fun_neg), integral_congr_ae (g := fun x => (cas t x * h x) • ((2 * exp (‖t‖ ^ 2 / 2))⁻¹ • (1 + Complex.I)) + (cas (-t) x * h x) • ((2 * exp (‖t‖ ^ 2 / 2))⁻¹ • (1 - Complex.I))),
      integral_add (by exact (J t).smul_const _) (by exact (J (-t)).smul_const _), integral_smul_const, integral_smul_const, z, z]
    --> ⊢ 0 • (2 * rexp (‖t‖ ^ 2 / 2))⁻¹ • (1 + Complex.I) + 0 • (2 * rexp (‖t‖ ^ 2 / 2))⁻¹ • (1 - Complex.I) = 0
    · simp
    --> ⊢ (fun a => max (↑↑h a) 0 • Complex.exp (↑⟪a, t⟫ * Complex.I) - max (-↑↑h a) 0 • Complex.exp (↑⟪a, t⟫ * Complex.I)) =ᵐ[gau] fun x => (cas t x * ↑↑h x) • (2 * rexp (‖t‖ ^ 2 / 2))⁻¹ • (1 + Complex.I) + (cas (-t) x * ↑↑h x) • (2 * rexp (‖t‖ ^ 2 / 2))⁻¹ • (1 - Complex.I)
    refine ae_of_all _ fun x => ?_
    --> x : Space  ⊢ … x = (fun x => …) x
    simp only [← sub_smul, max_zero_sub_max_neg_zero_eq_self, cas, wave, norm_neg]
    --> ⊢ ↑↑h x • Complex.exp (↑⟪x, t⟫ * Complex.I) = ((rexp (‖t‖ ^ 2 / 2) * cos ⟪t, x⟫ + rexp (‖t‖ ^ 2 / 2) * sin ⟪t, x⟫) * ↑↑h x) • … + ((rexp (‖t‖ ^ 2 / 2) * cos ⟪-t, x⟫ + rexp (‖t‖ ^ 2 / 2) * sin ⟪-t, x⟫) * ↑↑h x) • …
    have := exp_pos (‖t‖ ^ 2 / 2); generalize exp (‖t‖ ^ 2 / 2) = c at *
    --> c : ℝ;  this : 0 < c
    --> ⊢ … = ((c * cos ⟪t, x⟫ + c * sin ⟪t, x⟫) * ↑↑h x) • (2 * c)⁻¹ • (1 + Complex.I) + ((c * cos ⟪-t, x⟫ + c * sin ⟪-t, x⟫) * ↑↑h x) • (2 * c)⁻¹ • (1 - Complex.I)
    rw [inner_neg_left, real_inner_comm x]; /-> ⊢ … = ((c * cos ⟪x, t⟫ + c * sin ⟪x, t⟫) * ↑↑h x) • (2 * c)⁻¹ • (1 + Complex.I) + ((c * cos (-⟪x, t⟫) + c * sin (-⟪x, t⟫)) * ↑↑h x) • (2 * c)⁻¹ • (1 - Complex.I) -/ apply Complex.ext <;> simp [Complex.cos_ofReal_re, Complex.sin_ofReal_re] <;> field_simp <;> ring)
  refine Lp.eq_zero_iff_ae_eq_zero.2 (((withDensity_eq_iff_of_sigmaFinite (by fun_prop) (by fun_prop)).1 e).mono fun x e => ?_)
  --> x : Space;  e : (fun x => ENNReal.ofReal (↑↑h x)) x = (fun x => ENNReal.ofReal (-↑↑h x)) x
  --> ⊢ ↑↑h x = 0 x
  have := congrArg ENNReal.toReal e; simp only [ENNReal.toReal_ofReal'] at this
  --> this : max (↑↑h x) 0 = max (-↑↑h x) 0
  rw [← max_zero_sub_max_neg_zero_eq_self (h x), this]; /-> ⊢ max (-↑↑h x) 0 - max (-↑↑h x) 0 = 0 x -/ simp

lemma exists_adj {V W : Type} [NormedAddCommGroup V] [InnerProductSpace ℝ V] [NormedAddCommGroup W] [InnerProductSpace ℝ W] [CompleteSpace V] [CompleteSpace W] (A B : V →ₗᵢ[ℝ] W) :
    ∃ U : V →L[ℝ] V, ∀ x y, ⟪U x, y⟫ = ⟪A x, B y⟫ := ⟨B.toContinuousLinearMap.adjoint ∘L A.toContinuousLinearMap, fun x y => by simp [ContinuousLinearMap.adjoint_inner_left]⟩
lemma mehler_form {V : Type} [NormedAddCommGroup V] [InnerProductSpace ℝ V] (a b : ℝ) (o : V) (H : Fin 3 → Fin 3 → V) (R : V →ₗᵢ[ℝ] V) (U : V →L[ℝ] V) :
    ∃ L : V →ₗ[ℝ] V →ₗ[ℝ] ℝ, (Continuous fun x => L x x) ∧ ∀ x y, L x y = a * ⟪x, y⟫ + ⟪o, x⟫ * ⟪o, y⟫ + b * ∑ k, ∑ l, ⟪H k l, x⟫ * ⟪H k l, y⟫ + (⟪x, y⟫ - ⟪R x, y⟫) - ⟪U x, U y⟫ := by
  refine ⟨.mk₂ ℝ (fun x y => a * ⟪x, y⟫ + ⟪o, x⟫ * ⟪o, y⟫ + b * ∑ k, ∑ l, ⟪H k l, x⟫ * ⟪H k l, y⟫ + (⟪x, y⟫ - ⟪R x, y⟫) - ⟪U x, U y⟫) ?_ ?_ ?_ ?_, ?_, fun _ _ => rfl⟩
  rotate_right; /-> ⊢ … fun x => ((LinearMap.mk₂ ℝ (fun x y => …) ?refine_1 ?refine_2 ?refine_3 ?refine_4) x) x -/ exact (by fun_prop : Continuous fun x : V => a * ⟪x, x⟫ + ⟪o, x⟫ * ⟪o, x⟫ + b * ∑ k, ∑ l, ⟪H k l, x⟫ * ⟪H k l, x⟫ + (⟪x, x⟫ - ⟪R x, x⟫) - ⟪U x, U x⟫)
  --> ⊢ ∀ (m₁ m₂ n : V), a * ⟪m₁ + m₂, n⟫ + ⟪o, m₁ + m₂⟫ * ⟪o, n⟫ + b * ∑ k, ∑ l, ⟪H k l, m₁ + m₂⟫ * ⟪H k l, n⟫ + (⟪m₁ + m₂, n⟫ - ⟪R (m₁ + m₂), n⟫) - ⟪U (m₁ + m₂), U n⟫ = a * ⟪m₁, n⟫ + ⟪o, m₁⟫ * ⟪o, n⟫ + b * ∑ k, ∑ l, ⟪H k l, m₁⟫ * ⟪H k l, n⟫ + (⟪m₁, n⟫ - ⟪R m₁, n⟫) - ⟪U m₁, U n⟫ + (a * ⟪m₂, n⟫ + ⟪o, m₂⟫ * ⟪o, n⟫ + b * ∑ k, ∑ l, ⟪H k l, m₂⟫ * ⟪H k l, n⟫ + (⟪m₂, n⟫ - ⟪R m₂, n⟫) - ⟪U m₂, U n⟫)
  all_goals intros <;>
    simp only [map_add, map_smul, inner_add_left, inner_add_right, real_inner_smul_left, inner_smul_right, Fin.sum_univ_three, smul_eq_mul] <;> ring
theorem mehler {h v : Space → ℝ} (hh : Sl h) (hv : Sl v) (ev : ∀ x, h (-x) = h x) (h0 : ∫ x, h x ∂gau = 0) {a b : ℝ} (ha : 1 / 16 ≤ a) (hb : 1 / 4 ≤ a + 2 * b) :
    2 * ∫ p, h (rot (π / 4) p).1 * v p.1 ∂gau.prod gau ≤ ∫ x, v x * v x ∂gau + a * ∫ x, h x * h x ∂gau + b * ∑ k, ∑ l, (∫ x, herm k l x * h x ∂gau) ^ 2 := by
  have ng : MeasurePreserving (fun x : Space => -x) gau gau := ⟨by fun_prop, ProbabilityTheory.stdGaussian_map (.neg ℝ)⟩
  have m1 : MeasurePreserving Prod.fst (gau.prod gau) gau := measurePreserving_fst
  obtain ⟨U, hU⟩ : ∃ U : Lp ℝ 2 gau →L[ℝ] Lp ℝ 2 gau, ∀ x y, ⟪U x, y⟫ = ⟪pull (m1.comp (rot_mp (π / 4))) x, pull m1 y⟫ :=
    exists_adj _ _
  have eU : ∀ t, U (casL t) = casL ((√2 / 2) • t) := fun t => ext_inner_right ℝ fun y => by
    --> t : Space;  y : ↥(Lp ℝ 2 gau)  ⊢ ⟪U (casL t), y⟫ = ⟪casL ((√2 / 2) • t), y⟫
    rw [hU, ← Lp.toLp_coeFn y (Lp.memLp y)]; simp only [casL, pull_toLp, inner_toLp]
    --> ⊢ ∫ (x : Space × Space), (cas t ∘ Prod.fst ∘ rot (π / 4)) x * (↑↑y ∘ Prod.fst) x ∂gau.prod gau = ∫ (x : Space), cas ((√2 / 2) • t) x * ↑↑y x ∂gau
    rw [integral_prod _ (by exact ((cas_sl t).lp.comp_measurePreserving (m1.comp (rot_mp _))).integrable_mul ((Lp.memLp y).comp_measurePreserving m1))]
    --> ⊢ ∫ (x : Space), ∫ (y_1 : Space), (cas t ∘ Prod.fst ∘ rot (π / 4)) (x, y_1) * (↑↑y ∘ Prod.fst) (x, y_1) ∂gau ∂gau = …
    congr 1; funext x; simp only [Function.comp, integral_mul_const]; congr 1
    --> x : Space  ⊢ ∫ (a : Space), cas t (rot (π / 4) (x, a)).1 ∂gau = cas ((√2 / 2) • t) x
    rw [integral_congr_ae (g := wave (exp (‖t‖ ^ 2 / 2) * wave 1 1 ((√2 / 2) • t) x) (exp (‖t‖ ^ 2 / 2) * wave 1 (-1) ((√2 / 2) • t) x) ((√2 / 2) • t))
      (ae_of_all _ fun z => by simp [cas, wave, rot, inner_add_right, inner_smul_left, inner_smul_right, cos_add, sin_add]; ring), wave_int, mul_right_comm, ← exp_add,
      show ‖t‖ ^ 2 / 2 + -‖(√2 / 2) • t‖ ^ 2 / 2 = ‖(√2 / 2) • t‖ ^ 2 / 2 by simp [norm_smul, mul_pow, div_pow]; /-> ⊢ ‖t‖ ^ 2 / 2 + -(2 / 2 ^ 2 * ‖t‖ ^ 2) / 2 = 2 / 2 ^ 2 * ‖t‖ ^ 2 / 2 -/ ring]
    --> ⊢ rexp (‖(√2 / 2) • t‖ ^ 2 / 2) * wave 1 1 ((√2 / 2) • t) x = cas ((√2 / 2) • t) x
    simp only [cas, wave]; /-> ⊢ rexp (‖(√2 / 2) • t‖ ^ 2 / 2) * (1 * cos ⟪(√2 / 2) • t, x⟫ + 1 * sin ⟪(√2 / 2) • t, x⟫) = rexp (‖(√2 / 2) • t‖ ^ 2 / 2) * cos ⟪(√2 / 2) • t, x⟫ + rexp (‖(√2 / 2) • t‖ ^ 2 / 2) * sin ⟪(√2 / 2) • t, x⟫ -/ ring
  have eR : ∀ t, pull ng (casL t) = casL (-t) := fun t => by rw [casL, casL, pull_toLp]; /-> t : Space  ⊢ MemLp.toLp (cas t ∘ fun x => -x) ⋯ = MemLp.toLp (cas (-t)) ⋯ -/ exact MemLp.toLp_congr _ _ (ae_of_all _ fun x => by simp [cas, wave])
  have ee : ∀ t s, ⟪casL t, casL s⟫ = exp ⟪t, s⟫ := fun t s => by rw [casL, casL, inner_toLp, cas_mul]
  have eH : ∀ k l t, ⟪(herm_sl k l).lp.toLp, casL t⟫ = -(t k * t l) := fun k l t => by rw [casL, inner_toLp, cas_herm]
  obtain ⟨L, cL, hL⟩ := mehler_form a b (casL 0) (fun k l => (herm_sl k l).lp.toLp) (pull ng) U
  --> L : ↥(Lp ℝ 2 gau) →ₗ[ℝ] ↥(Lp ℝ 2 gau) →ₗ[ℝ] ℝ;  cL : Continuous fun x => (L x) x
  --> hL : ∀ (x y : ↥(Lp ℝ 2 gau)), (L x) y = a * ⟪x, y⟫ + ⟪casL 0, x⟫ * ⟪casL 0, y⟫ + b * ∑ k, ∑ l, ⟪MemLp.toLp (herm k l) ⋯, x⟫ * ⟪MemLp.toLp (herm k l) ⋯, y⟫ + (⟪x, y⟫ - ⟪(pull ng) x, y⟫) - ⟪U x, U y⟫
  have key : ∀ x, 0 ≤ L x x := by
    refine cas_dense.induction (fun x hx => ?_) (isClosed_le continuous_const cL)
    --> x : ↥(Lp ℝ 2 gau);  hx : x ∈ ↑(Submodule.span ℝ (range casL))
    obtain ⟨c, rfl⟩ := Finsupp.mem_span_range_iff_exists_finsupp.1 hx
    --> c : Space →₀ ℝ;  hx : (c.sum fun i a => a • casL i) ∈ ↑(Submodule.span ℝ (range casL))
    --> ⊢ 0 ≤ (L (c.sum fun i a => a • casL i)) (c.sum fun i a => a • casL i)
    have S : ∀ t s, HasSum (fun n : ℕ => (a + (if n = 0 then 1 else 0) + (if n = 2 then 2 * b else 0) + (1 - (-1) ^ n) - (1 / 2) ^ n) / n.factorial * ⟪t, s⟫ ^ n) (L (casL t) (casL s)) := fun t s => by
      --> t s : Space
      --> ⊢ HasSum (fun n => (((a + if n = 0 then 1 else 0) + if n = 2 then 2 * b else 0) + (1 - (-1) ^ n) - (1 / 2) ^ n) / ↑n.factorial * ⟪t, s⟫ ^ n) ((L (casL t)) (casL s))
      have E : ∀ u : ℝ, HasSum (fun n : ℕ => u ^ n / n.factorial) (exp u) := fun u => exp_eq_exp_ℝ ▸ NormedSpace.expSeries_div_hasSum_exp u
      rw [show L (casL t) (casL s) = a * exp ⟪t, s⟫ + 1 + b * ⟪t, s⟫ ^ 2 + (exp ⟪t, s⟫ - exp (-1 * ⟪t, s⟫)) - exp (1 / 2 * ⟪t, s⟫) by
        simp only [hL, eU, eR, ee, eH, inner_zero_left, exp_zero, inner_neg_left, real_inner_smul_left, inner_smul_right]
        --> ⊢ a * rexp ⟪t, s⟫ + 1 * 1 + b * ∑ x, ∑ x_1, -(t.ofLp x * t.ofLp x_1) * -(s.ofLp x * s.ofLp x_1) + (rexp ⟪t, s⟫ - rexp (-⟪t, s⟫)) - rexp (√2 / 2 * (√2 / 2 * ⟪t, s⟫)) = …
        simp [PiLp.inner_apply, Fin.sum_univ_three]; ring_nf; simp; /-> ⊢ s.ofLp 0 * t.ofLp 0 * 2 * 4⁻¹ + s.ofLp 1 * t.ofLp 1 * 2 * 4⁻¹ + s.ofLp 2 * t.ofLp 2 * 2 * 4⁻¹ = s.ofLp 0 * t.ofLp 0 * 2⁻¹ + s.ofLp 1 * t.ofLp 1 * 2⁻¹ + s.ofLp 2 * t.ofLp 2 * 2⁻¹ -/ ring_nf]
      --> ⊢ HasSum … (a * rexp ⟪t, s⟫ + 1 + b * ⟪t, s⟫ ^ 2 + (rexp ⟪t, s⟫ - rexp (-1 * ⟪t, s⟫)) - rexp (1 / 2 * ⟪t, s⟫))
      refine ((((((E _).mul_left a).add (hasSum_ite_eq 0 1)).add (hasSum_ite_eq 2 _)).add ((E _).sub (E _))).sub (E _)).congr_fun fun n => ?_
      --> n : ℕ
      --> ⊢ … = ((a * (⟪t, s⟫ ^ n / ↑n.factorial) + if n = 0 then 1 else 0) + if n = 2 then b * ⟪t, s⟫ ^ 2 else 0) + (⟪t, s⟫ ^ n / ↑n.factorial - (-1 * ⟪t, s⟫) ^ n / ↑n.factorial) - (1 / 2 * ⟪t, s⟫) ^ n / ↑n.factorial
      simp only [mul_pow]; /-> ⊢ … = … + (⟪t, s⟫ ^ n / ↑n.factorial - (-1) ^ n * ⟪t, s⟫ ^ n / ↑n.factorial) - (1 / 2) ^ n * ⟪t, s⟫ ^ n / ↑n.factorial -/ split_ifs <;> subst_vars <;> first | omega | ring1 | (norm_num; ring1)
    have sch : ∀ (n : ℕ) (d : Space → ℝ), 0 ≤ ∑ s ∈ c.support, ∑ t ∈ c.support, d s * (d t * ⟪t, s⟫ ^ n) := fun n => by
      --> n : ℕ  ⊢ ∀ (d : Space → ℝ), 0 ≤ ∑ s ∈ c.support, ∑ t ∈ c.support, d s * (d t * ⟪t, s⟫ ^ n)
      induction n with
      --> ⊢ ∀ (d : Space → ℝ), 0 ≤ ∑ s ∈ c.support, ∑ t ∈ c.support, d s * (d t * ⟪t, s⟫ ^ 0)
      | zero => intro d; simp only [pow_zero, mul_one, ← Finset.sum_mul_sum]; /-> d : Space → ℝ  ⊢ 0 ≤ (∑ i ∈ c.support, d i) * ∑ i ∈ c.support, d i -/ exact mul_self_nonneg _
      | succ n ih =>
        --> ih : ∀ (d : Space → ℝ), 0 ≤ ∑ s ∈ c.support, ∑ t ∈ c.support, d s * (d t * ⟪t, s⟫ ^ n)
        --> ⊢ ∀ (d : Space → ℝ), 0 ≤ ∑ s ∈ c.support, ∑ t ∈ c.support, d s * (d t * ⟪t, s⟫ ^ (n + 1))
        intro d
        --> d : Space → ℝ
        refine (add_nonneg (add_nonneg (ih fun t => d t * t 0) (ih fun t => d t * t 1)) (ih fun t => d t * t 2)).trans_eq ?_
        --> ⊢ ∑ s ∈ c.support, ∑ t ∈ c.support, d s * s.ofLp 0 * (d t * t.ofLp 0 * ⟪t, s⟫ ^ n) + ∑ s ∈ c.support, ∑ t ∈ c.support, d s * s.ofLp 1 * (d t * t.ofLp 1 * ⟪t, s⟫ ^ n) + ∑ s ∈ c.support, ∑ t ∈ c.support, d s * s.ofLp 2 * (d t * t.ofLp 2 * ⟪t, s⟫ ^ n) = …
        simp only [← Finset.sum_add_distrib]; congr! 2; simp [pow_succ, PiLp.inner_apply, Fin.sum_univ_three]; /-> x✝¹ : Space;  a✝¹ : x✝¹ ∈ c.support;  x✝ : Space;  a✝ : x✝ ∈ c.support  ⊢ (long) -/ ring
    simp only [Finsupp.sum, map_sum, map_smul, LinearMap.sum_apply, LinearMap.smul_apply, smul_eq_mul, Finset.mul_sum]
    --> ⊢ 0 ≤ ∑ x ∈ c.support, ∑ i ∈ c.support, c x * (c i * (L (casL i)) (casL x))
    refine (hasSum_sum fun s _ => hasSum_sum fun t _ => ((S t s).mul_left (c t)).mul_left (c s)).nonneg fun n => ?_
    --> n : ℕ
    --> ⊢ 0 ≤ ∑ i ∈ c.support, ∑ i_1 ∈ c.support, c i * (c i_1 * ((((a + if n = 0 then 1 else 0) + if n = 2 then 2 * b else 0) + (1 - (-1) ^ n) - (1 / 2) ^ n) / ↑n.factorial * ⟪i_1, i⟫ ^ n))
    simp only [mul_left_comm (c _) (_ / _), ← Finset.mul_sum _ _ (_ / _ : ℝ)]
    --> ⊢ 0 ≤ … * ∑ i ∈ c.support, ∑ i_1 ∈ c.support, c i * (c i_1 * ⟪i_1, i⟫ ^ n)
    refine mul_nonneg (div_nonneg ?_ (by positivity)) (sch n c)
    --> ⊢ 0 ≤ ((a + if n = 0 then 1 else 0) + if n = 2 then 2 * b else 0) + (1 - (-1) ^ n) - (1 / 2) ^ n
    rcases n with _ | _ | _ | _ | n
    --> ⊢ 0 ≤ ((a + if 0 = 0 then 1 else 0) + if 0 = 2 then 2 * b else 0) + (1 - (-1) ^ 0) - (1 / 2) ^ 0
    iterate 4 (norm_num; linarith)
    --> ⊢ 0 ≤ ((a + if n + 1 + 1 + 1 + 1 = 0 then 1 else 0) + if n + 1 + 1 + 1 + 1 = 2 then 2 * b else 0) + (1 - (-1) ^ (n + 1 + 1 + 1 + 1)) - (1 / 2) ^ (n + 1 + 1 + 1 + 1)
    rw [if_neg (by omega), if_neg (by omega)]
    --> ⊢ 0 ≤ a + 0 + 0 + (1 - (-1) ^ (n + 1 + 1 + 1 + 1)) - (1 / 2) ^ (n + 1 + 1 + 1 + 1)
    have : (1 / 2 : ℝ) ^ (n + 1 + 1 + 1 + 1) ≤ (1 / 2) ^ 4 := pow_le_pow_of_le_one (by norm_num) (by norm_num) (by omega)
    rcases neg_one_pow_eq_or ℝ (n + 1 + 1 + 1 + 1) with e | e <;> rw [e] <;> linarith
  have k := key hh.lp.toLp
  --> k : 0 ≤ (L (MemLp.toLp h ⋯)) (MemLp.toLp h ⋯)
  have e0 : ⟪casL 0, hh.lp.toLp⟫ = 0 := by rw [casL, inner_toLp]; /-> ⊢ ∫ (x : Space), cas 0 x * h x ∂gau = 0 -/ simpa [cas, wave]
  have e1 : pull ng hh.lp.toLp = hh.lp.toLp := by rw [pull_toLp]; /-> ⊢ MemLp.toLp (h ∘ fun x => -x) ⋯ = MemLp.toLp h ⋯ -/ exact MemLp.toLp_congr _ _ (ae_of_all _ ev)
  have e2 := real_inner_self_nonneg (x := U hh.lp.toLp - hv.lp.toLp)
  --> e2 : 0 ≤ ⟪U (MemLp.toLp h ⋯) - MemLp.toLp v ⋯, U (MemLp.toLp h ⋯) - MemLp.toLp v ⋯⟫
  rw [real_inner_sub_sub_self, hU _ hv.lp.toLp] at e2
  --> e2 : 0 ≤ ⟪U (MemLp.toLp h ⋯), U (MemLp.toLp h ⋯)⟫ - 2 * ⟪(pull ⋯) (MemLp.toLp h ⋯), (pull m1) (MemLp.toLp v ⋯)⟫ + ⟪MemLp.toLp v ⋯, MemLp.toLp v ⋯⟫
  simp only [hL, e0, e1, inner_toLp, ← sq (∫ _, _ ∂gau : ℝ)] at k; simp only [pull_toLp, inner_toLp, Function.comp] at e2; /-> k : 0 ≤ a * ∫ (x : Space), h x * h x ∂gau + 0 * 0 + b * ∑ x, ∑ x_1, (∫ (x_2 : Space), herm x x_1 x_2 * h x_2 ∂gau) ^ 2 + (∫ (x : Space), h x * h x ∂gau - ∫ (x : Space), h x * h x ∂gau) - ⟪U (MemLp.toLp h ⋯), U (MemLp.toLp h ⋯)⟫;  e2 : 0 ≤ … - 2 * ∫ (x : Space × Space), h (rot (π / 4) x).1 * v x.1 ∂gau.prod gau + ∫ (x : Space), v x * v x ∂gau -/ linarith

lemma gauss_poincare {f : Space → ℝ} {G : Space → Space} (hf : Sl f) (mG : Measurable G) (hG : Sl fun x => ‖G x‖ ^ 2) (d : ∀ x, HasFDerivAt f (innerSL ℝ (G x)) x)
    (ev : ∀ x, f (-x) = f x) (h0 : ∫ x, f x ∂gau = 0) : ∫ x, f x * f x ∂gau ≤ 5 / 8 * ∫ x, ‖G x‖ ^ 2 ∂gau := by
  let Q : Space × Space → ℝ := fun p => ⟪G p.1, p.2⟫ ^ 2
  have iQ : Integrable Q (gau.prod gau) := (hG.ible.mul_prod (Sl.norm.pow 2).ible).mono' (Measurable.aestronglyMeasurable (by fun_prop)) (ae_of_all _ fun p => by
    --> p : Space × Space  ⊢ ‖Q p‖ ≤ ‖G p.1‖ ^ 2 * ‖p.2‖ ^ 2
    simp only [Q, norm_pow, ← mul_pow]; gcongr; /-> ⊢ ‖⟪G p.1, p.2⟫‖ ≤ ‖G p.1‖ * ‖p.2‖ -/ exact norm_inner_le_norm ..)
  have vQ : ∫ p, Q p ∂gau.prod gau = ∫ x, ‖G x‖ ^ 2 ∂gau := by
    rw [integral_prod _ iQ]; congr 1; funext x; simp only [Q, sq ⟪_, _⟫]; rw [stein _ (.inner _) (.const _) fun y => inner_line _ y _]; /-> x : Space  ⊢ ∫ (x_1 : Space), ⟪G x, G x⟫ ∂gau = ‖G x‖ ^ 2 -/ simp
  have I : Integrable (fun p : ℝ × Space × Space => Q (rot p.1 p.2)) ((volume.restrict (Ioc 0 (π / 4))).prod (gau.prod gau)) := by
    rw [integrable_prod_iff (Measurable.aestronglyMeasurable (by simp only [Q, rot]; /-> ⊢ Measurable fun p => ⟪G (cos p.1 • p.2.1 + sin p.1 • p.2.2), -sin p.1 • p.2.1 + cos p.1 • p.2.2⟫ ^ 2 -/ fun_prop))]
    --> ⊢ (∀ᵐ (x : ℝ) ∂volume.restrict (Ioc 0 (π / 4)), Integrable (fun y => Q (rot (x, y).1 (x, y).2)) (gau.prod gau)) ∧ Integrable (fun x => ∫ (y : Space × Space), ‖Q (rot (x, y).1 (x, y).2)‖ ∂gau.prod gau) (volume.restrict (Ioc 0 (π / 4)))
    refine ⟨ae_of_all _ fun t => (rot_mp t).integrable_comp_of_integrable iQ, ?_⟩
    --> ⊢ Integrable (fun x => ∫ (y : Space × Space), ‖Q (rot (x, y).1 (x, y).2)‖ ∂gau.prod gau) (volume.restrict (Ioc 0 (π / 4)))
    simp only [mp_int (rot_mp _) iQ.1.norm]; /-> ⊢ Integrable (fun x => ∫ (y : Space × Space), ‖Q y‖ ∂gau.prod gau) (volume.restrict (Ioc 0 (π / 4))) -/ exact integrable_const _
  have S := integral_integral_swap (f := fun t p => Q (rot t p)) I
  --> S : ∫ (x : ℝ) in Ioc 0 (π / 4), ∫ (y : Space × Space), Q (rot x y) ∂gau.prod gau ∂volume = ∫ (y : Space × Space), ∫ (x : ℝ) in Ioc 0 (π / 4), Q (rot x y) ∂volume ∂gau.prod gau
  simp only [mp_int (rot_mp _) iQ.1, vQ] at S
  --> S : ∫ (x : ℝ) in Ioc 0 (π / 4), ∫ (x : Space), ‖G x‖ ^ 2 ∂gau ∂volume = …
  have m1 : MeasurePreserving Prod.fst (gau.prod gau) gau := measurePreserving_fst
  have m2 := m1.comp (rot_mp (π / 4))
  --> m2 : MeasurePreserving (Prod.fst ∘ rot (π / 4)) (gau.prod gau) gau
  have p4 : 0 < π / 4 := by positivity
  have le : ∫ p, (f (rot (π / 4) p).1 - f p.1) * (f (rot (π / 4) p).1 - f p.1) ∂gau.prod gau ≤ ∫ p, π / 4 * (∫ t in Ioc 0 (π / 4), Q (rot t p)) ∂gau.prod gau := by
    refine integral_mono_of_nonneg (ae_of_all _ fun _ => mul_self_nonneg _) (I.integral_prod_right.const_mul _) (I.prod_left_ae.mono fun p i => ?_)
    --> p : Space × Space
    --> i : Integrable (fun x => Q (rot (x, p).1 (x, p).2)) (volume.restrict (Ioc 0 (π / 4)))
    --> ⊢ (fun p => …) p ≤ (fun p => …) p
    obtain ⟨c, hc⟩ : ∃ c, f (rot (π / 4) p).1 = f p.1 + π / 4 * c := ⟨(f (rot (π / 4) p).1 - f p.1) / (π / 4), by field_simp; /-> ⊢ f (rot (π / 4) p).1 = f p.1 + (f (rot (π / 4) p).1 - f p.1) -/ ring⟩
    have D : ∀ t, HasDerivAt (fun t => 2 * c * f (rot t p).1 - c ^ 2 * t) (2 * c * ⟪G (rot t p).1, (rot t p).2⟫ - c ^ 2 * 1) t := fun t =>
      (((d _).comp_hasDerivAt t (((hasDerivAt_cos t).smul_const p.1).add ((hasDerivAt_sin t).smul_const p.2))).const_mul _).sub ((hasDerivAt_id t).const_mul _)
    have := intervalIntegral.sub_le_integral_of_hasDeriv_right_of_le p4.le (fun t _ => (D t).continuousAt.continuousWithinAt) (fun t _ => (D t).hasDerivWithinAt)
      ((integrableOn_Icc_iff_integrableOn_Ioc).2 i) fun t _ => by simp only [Q]; /-> t : ℝ;  x✝ : t ∈ Ioo 0 (π / 4)  ⊢ 2 * c * ⟪G (rot t p).1, (rot t p).2⟫ - c ^ 2 * 1 ≤ ⟪G (rot t p).1, (rot t p).2⟫ ^ 2 -/ nlinarith [sq_nonneg (⟪G (rot t p).1, (rot t p).2⟫ - c)]
    --> this : 2 * c * f (rot (π / 4) p).1 - c ^ 2 * (π / 4) - (2 * c * f (rot 0 p).1 - c ^ 2 * 0) ≤ ∫ (y : ℝ) in 0..π / 4, Q (rot (y, p).1 (y, p).2)
    rw [intervalIntegral.integral_of_le p4.le, show rot 0 p = p by simp [rot]] at this
    --> this : … - (2 * c * f p.1 - c ^ 2 * 0) ≤ ∫ (x : ℝ) in Ioc 0 (π / 4), Q (rot (x, p).1 (x, p).2) ∂volume
    simp only [hc] at this ⊢; /-> this : 2 * c * (f p.1 + π / 4 * c) - c ^ 2 * (π / 4) - (2 * c * f p.1 - c ^ 2 * 0) ≤ ∫ (x : ℝ) in Ioc 0 (π / 4), Q (rot x p) ∂volume  ⊢ (f p.1 + π / 4 * c - f p.1) * (f p.1 + π / 4 * c - f p.1) ≤ π / 4 * ∫ (t : ℝ) in Ioc 0 (π / 4), Q (rot t p) -/ nlinarith
  rw [integral_const_mul, ← S] at le
  --> le : … ≤ π / 4 * ∫ (x : ℝ) in Ioc 0 (π / 4), ∫ (x : Space), ‖G x‖ ^ 2 ∂gau ∂volume
  have e := real_inner_sub_sub_self (pull m2 hf.lp.toLp) (pull m1 hf.lp.toLp)
  --> e : ⟪(pull m2) (MemLp.toLp f ⋯) - (pull m1) (MemLp.toLp f ⋯), (pull m2) (MemLp.toLp f ⋯) - (pull m1) (MemLp.toLp f ⋯)⟫ = ⟪(pull m2) (MemLp.toLp f ⋯), (pull m2) (MemLp.toLp f ⋯)⟫ - 2 * ⟪(pull m2) (MemLp.toLp f ⋯), (pull m1) (MemLp.toLp f ⋯)⟫ + ⟪(pull m1) (MemLp.toLp f ⋯), (pull m1) (MemLp.toLp f ⋯)⟫
  rw [LinearIsometry.inner_map_map, LinearIsometry.inner_map_map] at e; simp only [pull_toLp, ← MemLp.toLp_sub, inner_toLp, Pi.sub_apply, Function.comp] at e
  --> e : ∫ (x : Space × Space), (f (rot (π / 4) x).1 - f x.1) * (f (rot (π / 4) x).1 - f x.1) ∂gau.prod gau = ∫ (x : Space), f x * f x ∂gau - 2 * ∫ (x : Space × Space), f (rot (π / 4) x).1 * f x.1 ∂gau.prod gau + ∫ (x : Space), f x * f x ∂gau
  have M := mehler hf (hf.mul (.const (1 / 2))) ev h0 (a := 1 / 4) (b := 0) (by norm_num) (by norm_num)
  --> M : 2 * ∫ (p : Space × Space), f (rot (π / 4) p).1 * (f p.1 * (1 / 2)) ∂gau.prod gau ≤ ∫ (x : Space), f x * (1 / 2) * (f x * (1 / 2)) ∂gau + 1 / 4 * ∫ (x : Space), f x * f x ∂gau + 0 * ∑ k, ∑ l, (∫ (x : Space), herm k l x * f x ∂gau) ^ 2
  simp only [mul_mul_mul_comm (f _) (1 / 2 : ℝ)] at M; simp only [← mul_assoc, integral_mul_const] at M
  --> M : (2 * ∫ (a : Space × Space), f (rot (π / 4) a).1 * f a.1 ∂gau.prod gau) * (1 / 2) ≤ (∫ (a : Space), f a * f a ∂gau) * (1 / 2) * (1 / 2) + … + …
  have : 0 ≤ ∫ x, ‖G x‖ ^ 2 ∂gau := by positivity
  have : π ^ 2 ≤ 10 := by nlinarith [pi_lt_d2]
  simp [p4.le] at le; /-> le : … ≤ π / 4 * (π / 4 * ∫ (x : Space), ‖G x‖ ^ 2 ∂gau) -/ nlinarith

def gmom (n : ℕ) : ℝ := ∫ t in Ioi (0:ℝ), t ^ 2 * (exp (-t ^ 2 / 2) * t ^ n)
lemma gmom_ible (n : ℕ) {c : ℝ} (hc : 0 < c) : IntegrableOn (fun t : ℝ => t ^ 2 * (exp (-t ^ 2 / c) * t ^ n)) (Ioi 0) :=
  (radial3_iff fun t => exp (-t ^ 2 / c) * t ^ n).1 ((Sl.norm.pow n).bell hc)
lemma gau_polar (n : ℕ) {g : Space → ℝ} (h : Sl fun x => g (‖x‖⁻¹ • x)) : ∫ x, ‖x‖ ^ n * g (‖x‖⁻¹ • x) ∂gau = √(2 / π) * gmom n / area * ∫ x, g x ∂sph := by
  rw [gau_int, (polar3.int ((gau_iff _).1 ((Sl.norm.pow n).mul h).ible)).2.2, ← integral_const_mul]
  --> ⊢ ∫ (n_1 : Space), ∫ (t : ℝ) in Ioi 0, t ^ 2 * (gden (t • n_1) * (‖t • n_1‖ ^ n * g (‖t • n_1‖⁻¹ • t • n_1))) ∂sph = ∫ (a : Space), √(2 / π) * gmom n / area * g a ∂sph
  refine integral_congr_ae (sph_norm.mono fun x hx => ?_)
  --> x : Space;  hx : ‖x‖ = 1  ⊢ (fun n_1 => …) x = (fun a => √(2 / π) * gmom n / area * g a) x
  simp only [gmom, ← integral_const_mul, ← integral_div, ← integral_mul_const]
  --> ⊢ ∫ (t : ℝ) in Ioi 0, t ^ 2 * (gden (t • x) * (‖t • x‖ ^ n * g (‖t • x‖⁻¹ • t • x))) = ∫ (a : ℝ) in Ioi 0, √(2 / π) * (a ^ 2 * (rexp (-a ^ 2 / 2) * a ^ n)) / area * g x
  exact setIntegral_congr_fun measurableSet_Ioi fun t (ht : 0 < t) => by simp [gden, norm_smul, hx, abs_of_pos ht, ht.ne']; /-> t : ℝ;  ht : 0 < t  ⊢ t ^ 2 * (√2 / √π / area * rexp (-t ^ 2 / 2) * (t ^ n * g x)) = √2 / √π * (t ^ 2 * (rexp (-t ^ 2 / 2) * t ^ n)) / area * g x -/ ring
lemma gmom_vals : √(2 / π) * gmom 0 = 1 ∧ √(2 / π) * gmom 2 = 3 ∧ √(2 / π) * gmom 4 = 15 := by
  have h := gau_polar 0 (g := fun _ => 1) (.const 1)
  --> h : ∫ (x : Space), ‖x‖ ^ 0 * 1 ∂gau = √(2 / π) * gmom 0 / area * ∫ (x : Space), 1 ∂sph
  simp only [pow_zero, integral_const, smul_eq_mul, mul_one, probReal_univ] at h; rw [← area, div_mul_cancel₀ _ area_pos.ne'] at h
  --> h : 1 = √(2 / π) * gmom 0
  have r : ∀ n : ℕ, (n + 3) * gmom n - gmom (n + 2) = 0 := fun n => by
    --> n : ℕ  ⊢ (↑n + 3) * gmom n - gmom (n + 2) = 0
    have D : ∀ t : ℝ, HasDerivAt (fun t => t ^ 2 * (exp (-t ^ 2 / 2) * t ^ (n + 1))) ((n + 3) * (t ^ 2 * (exp (-t ^ 2 / 2) * t ^ n)) - t ^ 2 * (exp (-t ^ 2 / 2) * t ^ (n + 2))) t := fun t =>
      ((hasDerivAt_pow 2 t).fun_mul (((hasDerivAt_pow 2 t).fun_neg.div_const 2).exp.fun_mul (hasDerivAt_pow _ t))).congr_deriv (by simp; /-> t : ℝ  ⊢ 2 * t * (rexp (-t ^ 2 / 2) * t ^ (n + 1)) + t ^ 2 * (rexp (-t ^ 2 / 2) * (-(2 * t) / 2) * t ^ (n + 1) + rexp (-t ^ 2 / 2) * ((↑n + 1) * t ^ n)) = (↑n + 3) * (t ^ 2 * (rexp (-t ^ 2 / 2) * t ^ n)) - t ^ 2 * (rexp (-t ^ 2 / 2) * t ^ (n + 2)) -/ ring)
    have I := ((gmom_ible n two_pos).const_mul (n + 3)).sub (gmom_ible (n + 2) two_pos)
    --> I : Integrable ((fun x => (↑n + 3) * (x ^ 2 * (rexp (-x ^ 2 / 2) * x ^ n))) - fun t => t ^ 2 * (rexp (-t ^ 2 / 2) * t ^ (n + 2))) (volume.restrict (Ioi 0))
    rw [gmom, gmom, ← integral_const_mul, ← integral_sub ((gmom_ible n two_pos).const_mul _) (gmom_ible _ two_pos),
      integral_Ioi_of_hasDerivAt_of_tendsto' (fun t _ => D t) I (tendsto_zero_of_hasDerivAt_of_integrableOn_Ioi (fun t _ => D t) I (gmom_ible _ two_pos))]; /-> ⊢ 0 - 0 ^ 2 * (rexp (-0 ^ 2 / 2) * 0 ^ (n + 1)) = 0 -/ simp
  have a := r 0; have b := r 2; generalize √(2 / π) = c at *; norm_num at a b
  --> c : ℝ;  h : 1 = c * gmom 0;  a : 3 * gmom 0 - gmom 2 = 0;  b : 5 * gmom 2 - gmom 4 = 0
  --> ⊢ c * gmom 0 = 1 ∧ c * gmom 2 = 3 ∧ c * gmom 4 = 15
  exact ⟨h.symm, by linear_combination -3 * h - c * a, by linear_combination -15 * h - 5 * c * a - c * b⟩
lemma sph_ible {f : Space → ℝ} (hf : Continuous f) : Integrable f sph := by
  obtain ⟨C, h⟩ := (isCompact_closedBall (0 : Space) 1).exists_bound_of_continuousOn hf.continuousOn
  --> C : ℝ;  h : ∀ x ∈ Metric.closedBall 0 1, ‖f x‖ ≤ C
  exact .of_bound hf.aestronglyMeasurable C (sph_norm.mono fun y e => h y (by simp [e]))
theorem sphere_poincare {g : Space → ℝ} {G : Space → Space} (cG : Continuous G) (d : ∀ x, HasFDerivAt g (innerSL ℝ (G x)) x) (ev : ∀ x, g (-x) = g x) (h0 : ∫ n, g n ∂sph = 0) :
    4 * ∫ n, g n ^ 2 ∂sph ≤ ∫ n, (‖G n‖ ^ 2 - ⟪G n, n⟫ ^ 2) ∂sph := by
  have cg : Continuous g := continuous_iff_continuousAt.2 fun x => (d x).continuousAt
  have B : ∀ {f : Space → ℝ}, Continuous f → ∃ C, ∀ x : Space, |f (‖x‖⁻¹ • x)| ≤ C := fun hf => by
    --> hf : Continuous f✝  ⊢ ∃ C, ∀ (x : Space), |f✝ (‖x‖⁻¹ • x)| ≤ C
    obtain ⟨C, h⟩ := (isCompact_closedBall (0 : Space) 1).exists_bound_of_continuousOn hf.continuousOn
    --> C : ℝ;  h : ∀ x ∈ Metric.closedBall 0 1, ‖f✝ x‖ ≤ C
    exact ⟨C, fun x => h _ (by simp [norm_smul, inv_mul_le_one])⟩
  have S : ∀ (f : Space → ℝ), Continuous f → Sl fun x => f (‖x‖⁻¹ • x) := fun f hf => (B hf).elim fun C h => .bdd C h (hf.measurable.comp (by fun_prop))
  let V : Space → Space := fun n => (2 * g n - ⟪G n, n⟫) • n + G n
  have sV := S (fun n => ‖V n‖ ^ 2) (by fun_prop)
  --> sV : Sl fun x => ‖V (‖x‖⁻¹ • x)‖ ^ 2
  have P := gauss_poincare (G := fun x => ‖x‖ • V (‖x‖⁻¹ • x)) ((Sl.norm.pow 2).mul (S g cg)) (measurable_norm.smul ((by fun_prop : Continuous V).measurable.comp (by fun_prop)))
    (by simpa only [norm_smul _ (V _), norm_norm, mul_pow] using (Sl.norm.pow 2).mul sV) (fun x => ?_) (by simp [ev]) (by rw [gau_polar 2 (S g cg), h0, mul_zero])
  --> P : ∫ (x : Space), ‖x‖ ^ 2 * g (‖x‖⁻¹ • x) * (‖x‖ ^ 2 * g (‖x‖⁻¹ • x)) ∂gau ≤ 5 / 8 * ∫ (x : Space), ‖‖x‖ • V (‖x‖⁻¹ • x)‖ ^ 2 ∂gau
  · simp only [norm_smul _ (V _), norm_norm, mul_pow, ← sq, ← pow_mul, show 2 ^ 2 = 4 from rfl] at P
    --> P : ∫ (x : Space), ‖x‖ ^ 4 * g (‖x‖⁻¹ • x) ^ 2 ∂gau ≤ 5 / 8 * ∫ (x : Space), ‖x‖ ^ 2 * ‖V (‖x‖⁻¹ • x)‖ ^ 2 ∂gau
    rw [gau_polar 4 (g := fun n => g n ^ 2) (S _ (cg.pow 2)), gau_polar 2 (g := fun n => ‖V n‖ ^ 2) sV, gmom_vals.2.1, gmom_vals.2.2,
      integral_congr_ae (f := fun n => ‖V n‖ ^ 2) (g := fun n => 4 * g n ^ 2 + (‖G n‖ ^ 2 - ⟪G n, n⟫ ^ 2)) (sph_norm.mono fun n h => by simp [V, norm_add_sq_real, norm_smul, h, inner_smul_left, real_inner_comm n]; /-> P : 15 / area * ∫ (x : Space), g x ^ 2 ∂sph ≤ 5 / 8 * (3 / area * ∫ (x : Space), ‖V x‖ ^ 2 ∂sph);  n : Space;  h : ‖n‖ = 1  ⊢ (2 * g n - ⟪n, G n⟫) ^ 2 + 2 * ((2 * g n - ⟪n, G n⟫) * ⟪n, G n⟫) + ‖G n‖ ^ 2 = 4 * g n ^ 2 + (‖G n‖ ^ 2 - ⟪n, G n⟫ ^ 2) -/ ring),
      integral_add (sph_ible (by fun_prop)) (sph_ible (by fun_prop)), integral_const_mul] at P
    --> P : 15 / area * ∫ (x : Space), g x ^ 2 ∂sph ≤ 5 / 8 * (3 / area * (4 * ∫ (a : Space), g a ^ 2 ∂sph + ∫ (a : Space), ‖G a‖ ^ 2 - ⟪G a, a⟫ ^ 2 ∂sph))
    exact le_of_mul_le_mul_left (a := 15 / 8 / area) (by linear_combination P) (div_pos (by norm_num) area_pos)
  --> x : Space  ⊢ HasFDerivAt (fun x => ‖x‖ ^ 2 * g (‖x‖⁻¹ • x)) ((innerSL ℝ) (‖x‖ • V (‖x‖⁻¹ • x))) x
  by_cases z : x = 0
  --> z : x = 0
  · obtain ⟨C, h⟩ := B cg
    --> C : ℝ;  h : ∀ (x : Space), |g (‖x‖⁻¹ • x)| ≤ C
    subst z; simp only [norm_zero, zero_smul, map_zero]
    --> ⊢ HasFDerivAt (fun x => ‖x‖ ^ 2 * g (‖x‖⁻¹ • x)) 0 0
    exact Asymptotics.IsBigO.hasFDerivAt (n := 2) (.of_bound C (.of_forall fun x => by simp; nlinarith [h x, sq_nonneg ‖x‖])) (by norm_num)
  --> z : ¬x = 0
  have n0 := norm_ne_zero_iff.2 z
  --> n0 : ‖x‖ ≠ 0
  have d1 := (hasStrictFDerivAt_norm_sq x).hasFDerivAt
  --> d1 : HasFDerivAt (fun x => ‖x‖ ^ 2) (2 • (innerSL ℝ) x) x
  have d2 := d1.sqrt (by simpa); simp only [sqrt_sq (norm_nonneg _)] at d2
  --> d2 : HasFDerivAt (fun y => ‖y‖) ((1 / (2 * ‖x‖)) • 2 • (innerSL ℝ) x) x
  refine (d1.fun_mul ((d _).comp x (((hasDerivAt_inv n0).comp_hasFDerivAt x d2).fun_smul (hasFDerivAt_id x)))).congr_fderiv ?_
  --> ⊢ ‖x‖ ^ 2 • (innerSL ℝ) (G (((fun y => y⁻¹) ∘ Norm.norm) x • id x)) ∘SL (((fun y => y⁻¹) ∘ Norm.norm) x • ContinuousLinearMap.id ℝ Space + (-(‖x‖ ^ 2)⁻¹ • (1 / (2 * ‖x‖)) • 2 • (innerSL ℝ) x).smulRight (id x)) + (g ∘ fun i => ((fun y => y⁻¹) ∘ Norm.norm) i • id i) x • 2 • (innerSL ℝ) x = (innerSL ℝ) (‖x‖ • V (‖x‖⁻¹ • x))
  ext v; simp [V, inner_smul_right, inner_add_right]; field_simp; /-> v : Space  ⊢ ‖x‖ ^ 2 * ⟪G ((1 / ‖x‖) • x), v⟫ + -(⟪x, v⟫ * ⟪G ((1 / ‖x‖) • x), x⟫) + ‖x‖ * 2 * ⟪x, v⟫ * g ((1 / ‖x‖) • x) = ⟪x, v⟫ * (‖x‖ * 2 * g ((1 / ‖x‖) • x) - ⟪G ((1 / ‖x‖) • x), x⟫) + ‖x‖ ^ 2 * ⟪G ((1 / ‖x‖) • x), v⟫ -/ ring
end Gauss
/-! The Riccati certificate gives an inequality for a pair along one ray. -/
section Ray
open Set Real Numerics
def WW (r : ℝ) : ℝ := if r ≤ capr then cap1 / r + cap2 / r ^ 2 else max 0 (cap3 / r ^ 3 - delta0 / 3)
def UT (r : ℝ) : ℝ := force r - WW r + shift
def ckin : ℝ := Numerics.kinetic / 1000 / ell ^ 2
@[fun_prop] lemma WW_meas : Measurable WW := Measurable.ite measurableSet_Iic (by fun_prop) (by fun_prop)
@[fun_prop] lemma force_meas : Measurable force := by unfold force; /-> ⊢ Measurable fun r => (repulsion * rexp (-3.11 * r) - attraction * rexp (-1.55 * r)) / r -/ fun_prop
@[fun_prop] lemma UT_meas : Measurable UT := by unfold UT; /-> ⊢ Measurable fun r => force r - WW r + shift -/ fun_prop
lemma force_eq (r) : force r = (rep * exp (-3.11 * r) - att * exp (-1.55 * r)) / r := by
  rw [force, show repulsion = rep by norm_num [repulsion, rep], show attraction = att by norm_num [attraction, att]]
lemma between {f : ℝ → ℝ} {a b x : ℝ} (h : a ≤ x ∧ x ≤ b) (e : ∀ x, f x = f 0 + x * (f 1 - f 0)) (ha : 0 ≤ f a) (hb : 0 ≤ f b) : 0 ≤ f x := by
  rw [e] at ha hb ⊢; /-> ha : 0 ≤ f 0 + a * (f 1 - f 0);  hb : 0 ≤ f 0 + b * (f 1 - f 0)  ⊢ 0 ≤ f 0 + x * (f 1 - f 0) -/ rcases le_total 0 (f 1 - f 0) with p | p <;> nlinarith [h.1, h.2]
def qform (fl : ℝ) (t s : ℕ → ℝ) (z g h y f I J : ℝ) : ℝ := ckin * y ^ 2 + fl * f ^ 2 - ((t 0 + z * s 0) * f ^ 2 + 2 * (t 1 + z * s 1) * f * I + 2 * (t 2 + z * s 2) * f * J
  + 2 * y * (t 0 * f + t 1 * I + t 2 * J) + 2 * z * f ^ 2 * (t 1 * g + t 2 * h) + s 3 * I ^ 2 + 2 * s 4 * I * J + s 5 * J ^ 2 + 2 * f * (I * (t 3 * g + t 4 * h) + J * (t 4 * g + t 5 * h)))
variable (F : Facts)
include F
lemma WW_nn {r} (h : 0 ≤ r) : 0 ≤ WW r := by obtain ⟨_, _, _, _, _, _, _, _, _, _, _, _⟩ := F.1; unfold WW; /-> left✝¹⁰ : 0 < ell;  left✝⁹ : 0 ≤ attract;  left✝⁸ : 0 ≤ repel;  left✝⁷ : 0 < shift;  left✝⁶ : 0 ≤ delta0;  left✝⁵ : 0 ≤ cap1;  left✝⁴ : 0 ≤ cap2;  left✝³ : 0 ≤ cap3;  left✝² : 0 < capr;  left✝¹ : 0 < far;  left✝ : 0 ≤ rep;  right✝ : 0 ≤ att  ⊢ 0 ≤ if r ≤ capr then cap1 / r + cap2 / r ^ 2 else max 0 (cap3 / r ^ 3 - delta0 / 3) -/ split_ifs <;> positivity
lemma pots_le : ∃ C, ∀ r, 0 ≤ r → |force r| ≤ C * (1 + r⁻¹ ^ 2) ∧ |WW r| ≤ C * (1 + r⁻¹ ^ 2) := by
  obtain ⟨_, _, _, _, _, _, _, _, _, _, _, _⟩ := F.1
  --> left✝¹⁰ : 0 < ell;  left✝⁹ : 0 ≤ attract;  left✝⁸ : 0 ≤ repel;  left✝⁷ : 0 < shift
  --> left✝⁶ : 0 ≤ delta0;  left✝⁵ : 0 ≤ cap1;  left✝⁴ : 0 ≤ cap2;  left✝³ : 0 ≤ cap3;  left✝² : 0 < capr
  --> left✝¹ : 0 < far;  left✝ : 0 ≤ rep;  right✝ : 0 ≤ att
  refine ⟨rep + att + (cap1 + cap2 + cap3 / capr ^ 3), fun r h => ?_⟩
  --> r : ℝ;  h : 0 ≤ r
  --> ⊢ |force r| ≤ (rep + att + (cap1 + cap2 + cap3 / capr ^ 3)) * (1 + r⁻¹ ^ 2) ∧ |WW r| ≤ (rep + att + (cap1 + cap2 + cap3 / capr ^ 3)) * (1 + r⁻¹ ^ 2)
  have i : r⁻¹ ≤ 1 + r⁻¹ ^ 2 := by nlinarith [sq_nonneg (r⁻¹ - 1)]
  constructor
  --> ⊢ |force r| ≤ (rep + att + (cap1 + cap2 + cap3 / capr ^ 3)) * (1 + r⁻¹ ^ 2)
  · rw [force_eq, abs_div, abs_of_nonneg h, div_eq_mul_inv]; gcongr
    --> ⊢ |rep * rexp (-3.11 * r) - att * rexp (-1.55 * r)| ≤ rep + att + (cap1 + cap2 + cap3 / capr ^ 3)
    refine (abs_sub _ _).trans (le_add_of_le_of_nonneg (add_le_add ?_ ?_) (by positivity)) <;> rw [abs_of_nonneg (by positivity)] <;>
      exact mul_le_of_le_one_right ‹_› (exp_le_one_iff.2 (by linarith))
  --> ⊢ |WW r| ≤ (rep + att + (cap1 + cap2 + cap3 / capr ^ 3)) * (1 + r⁻¹ ^ 2)
  · rw [abs_of_nonneg (WW_nn F h), WW, add_mul]; refine le_add_of_nonneg_of_le (by positivity) ?_; simp only [add_mul]; split_ifs with p
    --> p : r ≤ capr
    --> ⊢ cap1 / r + cap2 / r ^ 2 ≤ cap1 * (1 + r⁻¹ ^ 2) + cap2 * (1 + r⁻¹ ^ 2) + cap3 / capr ^ 3 * (1 + r⁻¹ ^ 2)
    · refine le_add_of_le_of_nonneg ?_ (by positivity); simp only [div_eq_mul_inv]; /-> ⊢ cap1 * r⁻¹ + cap2 * (r ^ 2)⁻¹ ≤ cap1 * (1 + r⁻¹ ^ 2) + cap2 * (1 + r⁻¹ ^ 2) -/ refine add_le_add (by gcongr) (mul_le_mul_of_nonneg_left (by simp) ‹_›)
    --> p : ¬r ≤ capr
    --> ⊢ max 0 (cap3 / r ^ 3 - delta0 / 3) ≤ cap1 * (1 + r⁻¹ ^ 2) + cap2 * (1 + r⁻¹ ^ 2) + cap3 / capr ^ 3 * (1 + r⁻¹ ^ 2)
    · refine max_le (by positivity) (le_add_of_nonneg_of_le (by positivity) ((sub_le_self _ (by positivity)).trans (le_trans ?_ (le_mul_of_one_le_right (by positivity) (le_add_of_nonneg_right (sq_nonneg _))))))
      --> ⊢ cap3 / r ^ 3 ≤ cap3 / capr ^ 3
      gcongr; /-> ⊢ capr ≤ r -/ linarith
lemma grid_nn {k} (h : k ≤ NC) : 0 ≤ grid k := by
  induction k with
  --> h : 0 ≤ NC  ⊢ 0 ≤ grid 0
  | zero => exact F.2.1.1.ge
  --> ih : k ≤ NC → 0 ≤ grid k;  h : k + 1 ≤ NC  ⊢ 0 ≤ grid (k + 1)
  | succ k ih => exact (ih (by omega)).trans (F.2.1.2 k h).le
lemma floor_le {k} (hk : k < NC) {z} (h : z ∈ Ioo (grid k) (grid (k + 1))) : Numerics.floor k ≤ z ^ 2 * UT (ell * z) := by
  obtain ⟨_, _, _, _, _, _, _, _, _, _, _, _⟩ := F.1
  --> left✝¹⁰ : 0 < ell;  left✝⁹ : 0 ≤ attract;  left✝⁸ : 0 ≤ repel;  left✝⁷ : 0 < shift
  --> left✝⁶ : 0 ≤ delta0;  left✝⁵ : 0 ≤ cap1;  left✝⁴ : 0 ≤ cap2;  left✝³ : 0 ≤ cap3;  left✝² : 0 < capr
  --> left✝¹ : 0 < far;  left✝ : 0 ≤ rep;  right✝ : 0 ≤ att
  have := grid_nn F hk.le
  --> this : 0 ≤ grid k
  have a : ell * grid k < ell * z := by gcongr; /-> ⊢ grid k < z -/ exact h.1
  have b : ell * z < ell * grid (k + 1) := by gcongr; /-> ⊢ z < grid (k + 1) -/ exact h.2
  have c : 0 ≤ ell * grid k := by positivity
  simp only [Numerics.floor]; rw [div_le_iff₀ (by positivity), show z ^ 2 * UT (ell * z) * ell ^ 2 = (ell * z) ^ 2 * UT (ell * z) by ring]
  --> ⊢ ell * grid k * rep * rexp (-3.11 * (ell * grid (k + 1))) - ell * grid (k + 1) * att * rexp (-1.55 * (ell * grid k)) + shift * (ell * grid k) ^ 2 - max (if ell * grid k ≤ capr then cap1 * (ell * grid (k + 1)) + cap2 else 0) (if capr < ell * grid (k + 1) then cap3 / max (ell * grid k) capr - delta0 / 3 * (ell * grid k) ^ 2 else 0) ≤ (ell * z) ^ 2 * UT (ell * z)
  generalize ell * z = r at *; generalize ell * grid k = lo at *; generalize ell * grid (k + 1) = hi at *
  --> r lo : ℝ;  c : 0 ≤ lo;  a : lo < r;  hi : ℝ;  b : r < hi
  --> ⊢ lo * rep * rexp (-3.11 * hi) - hi * att * rexp (-1.55 * lo) + shift * lo ^ 2 - max (if lo ≤ capr then cap1 * hi + cap2 else 0) (if capr < hi then cap3 / max lo capr - delta0 / 3 * lo ^ 2 else 0) ≤ r ^ 2 * UT r
  have r0 : 0 < r := by linarith
  have : 0 < hi := by linarith
  rw [show r ^ 2 * UT r = r * rep * exp (-3.11 * r) - r * att * exp (-1.55 * r) + shift * r ^ 2 - r ^ 2 * WW r by rw [UT, force_eq]; field_simp; /-> ⊢ rep * rexp (-(r * 3.11)) - att * rexp (-(r * 1.55)) - r * WW r + r * shift = rep * rexp (-(r * 3.11)) - att * rexp (-(r * 1.55)) + r * shift - r * WW r -/ ring]
  --> ⊢ … ≤ r * rep * rexp (-3.11 * r) - r * att * rexp (-1.55 * r) + shift * r ^ 2 - r ^ 2 * WW r
  refine sub_le_sub (add_le_add (sub_le_sub ?_ ?_) (by gcongr)) ?_
  --> ⊢ lo * rep * rexp (-3.11 * hi) ≤ r * rep * rexp (-3.11 * r)
  iterate 2 (gcongr ?_ * _ * exp ?_; linarith)
  --> ⊢ r ^ 2 * WW r ≤ …
  unfold WW; by_cases p : r ≤ capr
  --> p : r ≤ capr
  --> ⊢ (r ^ 2 * if r ≤ capr then cap1 / r + cap2 / r ^ 2 else max 0 (cap3 / r ^ 3 - delta0 / 3)) ≤ …
  · rw [if_pos p, if_pos (by linarith)]; refine le_max_of_le_left ?_; field_simp; /-> ⊢ r * cap1 + cap2 ≤ cap1 * hi + cap2 -/ nlinarith
  --> p : ¬r ≤ capr
  --> ⊢ (r ^ 2 * if r ≤ capr then cap1 / r + cap2 / r ^ 2 else max 0 (cap3 / r ^ 3 - delta0 / 3)) ≤ …
  rw [if_neg p, if_pos (show capr < hi by linarith), mul_max_of_nonneg _ _ (sq_nonneg r), mul_zero, show r ^ 2 * (cap3 / r ^ 3 - delta0 / 3) = cap3 / r - delta0 / 3 * r ^ 2 by field_simp]
  --> ⊢ max 0 (cap3 / r - delta0 / 3 * r ^ 2) ≤ max … (cap3 / max lo capr - delta0 / 3 * lo ^ 2)
  gcongr; split_ifs <;> positivity; /-> ⊢ max lo capr ≤ r -/ exact max_le a.le (by linarith)

theorem ray_ineq {f f' : ℝ → ℝ} (d : ∀ z, HasDerivAt f (f' z) z) (i : IntegrableOn (fun z => z ^ 2 * (ckin * f' z ^ 2 + UT (ell * z) * f z ^ 2)) (Ioi 0))
    (i0 : IntegrableOn (fun z => z ^ 2 * (exp (-z ^ 2 / 4) * z ^ 0 * f z)) (Ioi 0)) (i2 : IntegrableOn (fun z => z ^ 2 * (exp (-z ^ 2 / 4) * z ^ 2 * f z)) (Ioi 0)) :
    nu * repel / 6 * ((∫ z in Ioi 0, z ^ 2 * (exp (-z ^ 2 / 4) * z ^ 2 * f z)) - 3 * ∫ z in Ioi 0, z ^ 2 * (exp (-z ^ 2 / 4) * z ^ 0 * f z)) ^ 2
      - nu * attract * (∫ z in Ioi 0, z ^ 2 * (exp (-z ^ 2 / 4) * z ^ 0 * f z)) ^ 2 ≤ ∫ z in Ioi 0, z ^ 2 * (ckin * f' z ^ 2 + UT (ell * z) * f z ^ 2) := by
  obtain ⟨_, _, _, _, _, _, _, _, _, _, _, _⟩ := F.1
  --> left✝¹⁰ : 0 < ell;  left✝⁹ : 0 ≤ attract;  left✝⁸ : 0 ≤ repel;  left✝⁷ : 0 < shift
  --> left✝⁶ : 0 ≤ delta0;  left✝⁵ : 0 ≤ cap1;  left✝⁴ : 0 ≤ cap2;  left✝³ : 0 ≤ cap3;  left✝² : 0 < capr
  --> left✝¹ : 0 < far;  left✝ : 0 ≤ rep;  right✝ : 0 ≤ att
  have cf : Continuous f := continuous_iff_continuousAt.2 fun x => (d x).continuousAt
  have P : ∀ {g : ℝ → ℝ}, IntegrableOn g (Ioi 0) → Continuous g → ∃ I : ℝ → ℝ, I 0 = 0 ∧ (∀ z, HasDerivAt I (g z) z) ∧ Tendsto I atTop (𝓝 (∫ z in Ioi 0, g z)) := fun {g} i c =>
    ⟨fun z => ∫ t in 0..z, g t, by simp, fun z => (c.integral_hasStrictDerivAt 0 z).hasDerivAt, intervalIntegral_tendsto_integral_Ioi 0 i tendsto_id⟩
  obtain ⟨I, I0, dI, tI⟩ := P i0 (by fun_prop); obtain ⟨J, J0, dJ, tJ⟩ := P i2 (by fun_prop)
  --> I : ℝ → ℝ;  I0 : I 0 = 0;  dI : ∀ (z : ℝ), HasDerivAt I (z ^ 2 * (rexp (-z ^ 2 / 4) * z ^ 0 * f z)) z
  --> tI : Tendsto I atTop (𝓝 (∫ (z : ℝ) in Ioi 0, z ^ 2 * (rexp (-z ^ 2 / 4) * z ^ 0 * f z)));  J : ℝ → ℝ
  --> J0 : J 0 = 0;  dJ : ∀ (z : ℝ), HasDerivAt J (z ^ 2 * (rexp (-z ^ 2 / 4) * z ^ 2 * f z)) z
  --> tJ : Tendsto J atTop (𝓝 (∫ (z : ℝ) in Ioi 0, z ^ 2 * (rexp (-z ^ 2 / 4) * z ^ 2 * f z)))
  set E := fun z => z ^ 2 * (ckin * f' z ^ 2 + UT (ell * z) * f z ^ 2)
  --> ⊢ … ≤ MeasureTheory.integral (volume.restrict (Ioi 0)) E
  have step : ∀ {S S' : ℝ → ℝ} {a b}, 0 ≤ a → a ≤ b → (∀ z ∈ Icc a b, HasDerivAt S (S' z) z) → (∀ z ∈ Ioo a b, S' z ≤ E z) → S b - S a ≤ (∫ z in 0..b, E z) - ∫ z in 0..a, E z := fun {S S' a b} ha hab D L => by
    --> S S' : ℝ → ℝ;  a b : ℝ;  ha : 0 ≤ a;  hab : a ≤ b;  D : ∀ z ∈ Icc a b, HasDerivAt S (S' z) z
    --> L : ∀ z ∈ Ioo a b, S' z ≤ E z  ⊢ S b - S a ≤ (∫ (z : ℝ) in 0..b, E z) - ∫ (z : ℝ) in 0..a, E z
    have j : ∀ {a} b, 0 ≤ a → IntegrableOn E (Icc a b) := fun b h => ((integrableOn_Ici_iff_integrableOn_Ioi).2 i).mono_set fun x m => h.trans m.1
    rw [intervalIntegral.integral_interval_sub_left ((intervalIntegrable_iff_integrableOn_Icc_of_le (ha.trans hab)).2 (j _ le_rfl)) ((intervalIntegrable_iff_integrableOn_Icc_of_le ha).2 (j _ le_rfl))]
    --> ⊢ S b - S a ≤ ∫ (x : ℝ) in a..b, E x
    exact intervalIntegral.sub_le_integral_of_hasDeriv_right_of_le hab (fun z m => (D z m).continuousAt.continuousWithinAt) (fun z m => (D z (Ioo_subset_Icc_self m)).hasDerivWithinAt) (j _ ha) L
  let S : (ℕ → ℝ) → ℝ → ℝ := fun t z => z * (t 0 * (f z * f z) + 2 * t 1 * (f z * I z) + 2 * t 2 * (f z * J z)) + (t 3 * (I z * I z) + 2 * t 4 * (I z * J z) + t 5 * (J z * J z))
  have dS : ∀ {t : ℕ → ℝ → ℝ} {s : ℕ → ℝ} {z}, (∀ e, HasDerivAt (t e) (s e) z) → HasDerivAt (fun z => S (t · z) z)
      (ckin * (z * f' z) ^ 2 - qform 0 (t · z) s z (z ^ 2 * exp (-z ^ 2 / 4)) (z ^ 4 * exp (-z ^ 2 / 4)) (z * f' z) (f z) (I z) (J z)) z := fun {t s z} h =>
    (((hasDerivAt_id' z).fun_mul ((((h 0).fun_mul ((d z).fun_mul (d z))).fun_add (((h 1).const_mul 2).fun_mul ((d z).fun_mul (dI z)))).fun_add (((h 2).const_mul 2).fun_mul ((d z).fun_mul (dJ z))))).fun_add
      ((((h 3).fun_mul ((dI z).fun_mul (dI z))).fun_add (((h 4).const_mul 2).fun_mul ((dI z).fun_mul (dJ z)))).fun_add ((h 5).fun_mul ((dJ z).fun_mul (dJ z))))).congr_deriv (by simp only [qform]; /-> t : ℕ → ℝ → ℝ;  s : ℕ → ℝ;  z : ℝ;  h : ∀ (e : ℕ), HasDerivAt (t e) (s e) z  ⊢ (long) -/ ring)
  have cells : ∀ k ≤ NC, S (T k) (grid k) ≤ ∫ z in 0..grid k, E z := fun k => by
    --> k : ℕ  ⊢ k ≤ NC → S (T k) (grid k) ≤ ∫ (z : ℝ) in 0..grid k, E z
    induction k with
    --> ⊢ 0 ≤ NC → S (T 0) (grid 0) ≤ ∫ (z : ℝ) in 0..grid 0, E z
    | zero => simp [S, F.2.1.1, I0, J0]
    | succ k ih =>
      --> ih : k ≤ NC → S (T k) (grid k) ≤ ∫ (z : ℝ) in 0..grid k, E z
      --> ⊢ k + 1 ≤ NC → S (T (k + 1)) (grid (k + 1)) ≤ ∫ (z : ℝ) in 0..grid (k + 1), E z
      intro hk
      --> hk : k + 1 ≤ NC
      have g0 := grid_nn F (k := k) (by omega); have lt := F.2.1.2 k hk
      --> g0 : 0 ≤ grid k;  lt : grid k < grid (k + 1)
      have e : ∀ e, T k e + (grid (k + 1) - grid k) * Numerics.slope k e = T (k + 1) e := fun e => by have := sub_pos.2 lt; rw [Numerics.slope]; field_simp; /-> e : ℕ;  this : 0 < grid (k + 1) - grid k  ⊢ T k e + (T (k + 1) e - T k e) = T (k + 1) e -/ ring
      have H := step g0 lt.le (fun z _ => dS fun e => (((hasDerivAt_id' z).sub_const (grid k)).mul_const (Numerics.slope k e)).const_add (T k e)) fun z m => ?_
      --> H : S (fun x => T k x + (grid (k + 1) - grid k) * Numerics.slope k x) (grid (k + 1)) - S (fun x => T k x + (grid k - grid k) * Numerics.slope k x) (grid k) ≤ (∫ (z : ℝ) in 0..grid (k + 1), E z) - ∫ (z : ℝ) in 0..grid k, E z
      · simp only [e, sub_self, zero_mul, add_zero] at H; /-> H : S (fun x => T (k + 1) x) (grid (k + 1)) - S (fun x => T k x) (grid k) ≤ … -/ linarith [ih (by omega)]
      --> z : ℝ;  m : z ∈ Ioo (grid k) (grid (k + 1))
      --> ⊢ ckin * (z * f' z) ^ 2 - qform 0 (fun x => T k x + (z - grid k) * Numerics.slope k x) (fun e => 1 * Numerics.slope k e) z (z ^ 2 * rexp (-z ^ 2 / 4)) (z ^ 4 * rexp (-z ^ 2 / 4)) (z * f' z) (f z) (I z) (J z) ≤ E z
      have z0 := g0.trans m.1.le; have m1 := m.1.le; have m2 := m.2.le
      --> z0 : 0 ≤ z;  m1 : grid k ≤ z;  m2 : z ≤ grid (k + 1)
      have bx : ∀ n : ℕ, grid (k + 0) ^ n * bell (k + 1 - 0) ≤ z ^ n * exp (-z ^ 2 / 4) ∧ z ^ n * exp (-z ^ 2 / 4) ≤ grid (k + 1) ^ n * bell (k + 1 - 1) := fun n => by
        --> n : ℕ
        --> ⊢ grid (k + 0) ^ n * bell (k + 1 - 0) ≤ z ^ n * rexp (-z ^ 2 / 4) ∧ z ^ n * rexp (-z ^ 2 / 4) ≤ grid (k + 1) ^ n * bell (k + 1 - 1)
        have := z0.trans m2; simp only [bell, add_zero, Nat.sub_zero, Nat.add_sub_cancel]; /-> this : 0 ≤ grid (k + 1)  ⊢ grid k ^ n * rexp (-grid (k + 1) ^ 2 / 4) ≤ z ^ n * rexp (-z ^ 2 / 4) ∧ z ^ n * rexp (-z ^ 2 / 4) ≤ grid (k + 1) ^ n * rexp (-grid k ^ 2 / 4) -/ constructor <;> gcongr
      suffices 0 ≤ qform (Numerics.floor k) (fun e => T k e + (z - grid k) * Numerics.slope k e) (Numerics.slope k) z (z ^ 2 * exp (-z ^ 2 / 4)) (z ^ 4 * exp (-z ^ 2 / 4)) (z * f' z) (f z) (I z) (J z) by
        --> this : 0 ≤ qform (floor k) (fun e => T k e + (z - grid k) * Numerics.slope k e) (Numerics.slope k) z (z ^ 2 * rexp (-z ^ 2 / 4)) (z ^ 4 * rexp (-z ^ 2 / 4)) (z * f' z) (f z) (I z) (J z)
        have fl := mul_le_mul_of_nonneg_right (floor_le F hk m) (sq_nonneg (f z)); simp only [qform, E] at this ⊢; /-> fl : floor k * f z ^ 2 ≤ z ^ 2 * UT (ell * z) * f z ^ 2  ⊢ (long) -/ linear_combination this + fl
      have B : ∀ (f : ℝ → ℝ) (p : ℕ → ℝ) {x}, p 0 ≤ x ∧ x ≤ p 1 → (∀ x, f x = f 0 + x * (f 1 - f 0)) → (∀ n < 2, 0 ≤ f (p n)) → 0 ≤ f x := fun f p x h e c => between h e (c 0 (by simp)) (c 1 (by simp))
      let Q := fun t w g h => qform (Numerics.floor k) (fun e => T k e + (t - grid k) * Numerics.slope k e) (Numerics.slope k) w g h (z * f' z) (f z) (I z) (J z)
      refine B (fun t => Q t z (z ^ 2 * exp (-z ^ 2 / 4)) (z ^ 4 * exp (-z ^ 2 / 4))) (fun n => grid (k + n)) ⟨m1, m2⟩ (fun _ => by simp only [Q, qform]; ring) fun t ht => ?_
      --> t : ℕ;  ht : t < 2  ⊢ 0 ≤ Q (grid (k + t)) z (z ^ 2 * rexp (-z ^ 2 / 4)) (z ^ 4 * rexp (-z ^ 2 / 4))
      refine B (fun w => Q (grid (k + t)) w (z ^ 2 * exp (-z ^ 2 / 4)) (z ^ 4 * exp (-z ^ 2 / 4))) (fun n => grid (k + n)) ⟨m1, m2⟩ (fun _ => by simp only [Q, qform]; ring) fun w hw => ?_
      --> w : ℕ;  hw : w < 2
      --> ⊢ 0 ≤ Q (grid (k + t)) (grid (k + w)) (z ^ 2 * rexp (-z ^ 2 / 4)) (z ^ 4 * rexp (-z ^ 2 / 4))
      refine B (fun g => Q (grid (k + t)) (grid (k + w)) g (z ^ 4 * exp (-z ^ 2 / 4))) (fun n => grid (k + n) ^ 2 * bell (k + 1 - n)) (bx 2) (fun _ => by simp only [Q, qform]; ring) fun g hg => ?_
      --> g : ℕ;  hg : g < 2
      --> ⊢ 0 ≤ Q (grid (k + t)) (grid (k + w)) (grid (k + g) ^ 2 * bell (k + 1 - g)) (z ^ 4 * rexp (-z ^ 2 / 4))
      refine B (Q _ _ _) (fun n => grid (k + n) ^ 4 * bell (k + 1 - n)) (bx 4) (fun _ => by simp only [Q, qform]; ring) fun h hh => ?_
      --> h : ℕ;  hh : h < 2  ⊢ 0 ≤ Q (grid (k + t)) (grid (k + w)) … (grid (k + h) ^ 4 * bell (k + 1 - h))
      have et : ∀ e, T k e + (grid (k + t) - grid k) * Numerics.slope k e = T (k + t) e := by interval_cases t <;> simp [e]
      refine (F.2.2.1 k hk t ht w hw g hg h hh fun n => [z * f' z, f z, I z, J z].getD n 0).trans_eq ?_
      --> ⊢ ∑ i ∈ Finset.range 4, ∑ j ∈ Finset.range 4, [z * f' z, f z, I z, J z].getD i 0 * (fun i j => form k (k + t) (grid (k + w)) … … (4 * i + j)) i j * [z * f' z, f z, I z, J z].getD j 0 = Q (grid (k + t)) (grid (k + w)) (grid (k + g) ^ 2 * bell (k + 1 - g)) (grid (k + h) ^ 4 * bell (k + 1 - h))
      simp [Q, et, Finset.sum_range_succ, form, qform, ckin]; ring
  obtain ⟨Z1, Zr, Zs⟩ := F.2.2.2.1
  --> Z1 : 1 ≤ grid NC;  Zr : capr < last
  --> Zs : att * rexp (-1.55 * last) / last + cap3 / last ^ 3 + 2 * ((|final 3| + |final 4| + |final 5| + far) * 2949120 / grid NC ^ 8) ^ 2 / far ≤ shift
  have tail : ∀ b ≥ grid NC, nu * repel / 6 * (J b - 3 * I b) ^ 2 - nu * attract * I b ^ 2 ≤ ∫ z in 0..b, E z := fun b hb => by
    --> b : ℝ;  hb : b ≥ grid NC
    --> ⊢ nu * repel / 6 * (J b - 3 * I b) ^ 2 - nu * attract * I b ^ 2 ≤ ∫ (z : ℝ) in 0..b, E z
    have H := step (grid_nn F le_rfl) hb (fun z m => dS fun e => ((hasDerivAt_inv (x := z) (by linarith [m.1])).const_mul (if e = 3 ∨ e = 5 then far else 0)).const_add (final e)) fun z m => ?_
    --> H : S (fun x => final x + (if x = 3 ∨ x = 5 then far else 0) * b⁻¹) b - S (fun x => final x + (if x = 3 ∨ x = 5 then far else 0) * (grid NC)⁻¹) (grid NC) ≤ (∫ (z : ℝ) in 0..b, E z) - ∫ (z : ℝ) in 0..grid NC, E z
    · have c := cells NC le_rfl; have b0 : 0 < b := by linarith
      --> c : S (T NC) (grid NC) ≤ ∫ (z : ℝ) in 0..grid NC, E z
      have : 0 ≤ far * b⁻¹ * (I b ^ 2 + J b ^ 2) := by positivity
      simp [S, T, final] at H c; linear_combination H + c + this
    --> z : ℝ;  m : z ∈ Ioo (grid NC) b
    --> ⊢ ckin * (z * f' z) ^ 2 - qform 0 (fun x => final x + (if x = 3 ∨ x = 5 then far else 0) * z⁻¹) (fun e => (if e = 3 ∨ e = 5 then far else 0) * -(z ^ 2)⁻¹) z (z ^ 2 * rexp (-z ^ 2 / 4)) (z ^ 4 * rexp (-z ^ 2 / 4)) (z * f' z) (f z) (I z) (J z) ≤ E z
    have m1 := m.1.le; have z1 : 1 ≤ z := by linarith
    --> m1 : grid NC ≤ z
    have l0 : 0 < last := by linarith
    have lz : last ≤ ell * z := by unfold last; /-> ⊢ ell * grid NC ≤ ell * z -/ gcongr
    have g4 : z ^ 4 * exp (-z ^ 2 / 4) ≤ 2949120 / grid NC ^ 8 := by
      refine le_trans (b := 2949120 / z ^ 8) ?_ (by gcongr)
      --> ⊢ z ^ 4 * rexp (-z ^ 2 / 4) ≤ 2949120 / z ^ 8
      have := pow_div_factorial_le_exp (z ^ 2 / 4) (by positivity) 6
      --> this : (z ^ 2 / 4) ^ 6 / ↑(Nat.factorial 6) ≤ rexp (z ^ 2 / 4)
      rw [neg_div, exp_neg]; field_simp; norm_num [Nat.factorial] at this; /-> this : (z ^ 2 / 4) ^ 6 / 720 ≤ rexp (z ^ 2 / 4)  ⊢ z ^ 12 ≤ rexp (z ^ 2 / 4) * 2949120 -/ linarith
    have g2 : z ^ 2 * exp (-z ^ 2 / 4) ≤ 2949120 / grid NC ^ 8 := le_trans (by gcongr; norm_num) g4
    obtain ⟨M, hM⟩ : ∃ M, M = (|final 3| + |final 4| + |final 5| + far) * 2949120 / grid NC ^ 8 := ⟨_, rfl⟩
    have u : 2 * M ^ 2 / far ≤ UT (ell * z) := by
      have a : att * exp (-1.55 * (ell * z)) / (ell * z) ≤ att * exp (-1.55 * last) / last := by gcongr _ * exp ?_ / ?_; /-> ⊢ -1.55 * (ell * z) ≤ -1.55 * last -/ linarith
      have b : WW (ell * z) ≤ cap3 / last ^ 3 := by rw [WW, if_neg (by linarith)]; /-> ⊢ max 0 (cap3 / (ell * z) ^ 3 - delta0 / 3) ≤ cap3 / last ^ 3 -/ exact max_le (by positivity) ((sub_le_self _ (by positivity)).trans (by gcongr))
      have c : 0 ≤ rep * exp (-3.11 * (ell * z)) / (ell * z) := by positivity
      rw [UT, force_eq, sub_div, hM]; /-> ⊢ 2 * ((|final 3| + |final 4| + |final 5| + far) * 2949120 / grid NC ^ 8) ^ 2 / far ≤ rep * rexp (-3.11 * (ell * z)) / (ell * z) - att * rexp (-1.55 * (ell * z)) / (ell * z) - WW (ell * z) + shift -/ linarith
    have K : ∀ a b X : ℝ, |a| + |b| ≤ |final 3| + |final 4| + |final 5| + far →
        2 * f z * X * (a * (z ^ 2 * exp (-z ^ 2 / 4)) + b * (z ^ 4 * exp (-z ^ 2 / 4))) ≤ far * (z ^ 2)⁻¹ * X ^ 2 + z ^ 2 * f z ^ 2 * (M ^ 2 / far) := fun a b X h => by
      --> hb : b✝ ≥ grid NC;  m : z ∈ Ioo (grid NC) b✝;  a X : ℝ
      --> h : |a| + |b| ≤ |final 3| + |final 4| + |final 5| + far
      --> ⊢ 2 * f z * X * (a * (z ^ 2 * rexp (-z ^ 2 / 4)) + b * (z ^ 4 * rexp (-z ^ 2 / 4))) ≤ far * (z ^ 2)⁻¹ * X ^ 2 + z ^ 2 * f z ^ 2 * (M ^ 2 / far)
      have : |a * (z ^ 2 * exp (-z ^ 2 / 4)) + b * (z ^ 4 * exp (-z ^ 2 / 4))| ≤ M := by
        rw [hM, mul_div_assoc]; refine (abs_add_le _ _).trans (le_trans ?_ (mul_le_mul_of_nonneg_right h (by positivity)))
        --> ⊢ |a * (z ^ 2 * rexp (-z ^ 2 / 4))| + |b * (z ^ 4 * rexp (-z ^ 2 / 4))| ≤ (|a| + |b|) * (2949120 / grid NC ^ 8)
        rw [abs_mul a, abs_mul b, add_mul]; /-> ⊢ |a| * |z ^ 2 * rexp (-z ^ 2 / 4)| + |b| * |z ^ 4 * rexp (-z ^ 2 / 4)| ≤ |a| * (2949120 / grid NC ^ 8) + |b| * (2949120 / grid NC ^ 8) -/ gcongr <;> rwa [abs_of_nonneg (by positivity)]
      generalize a * _ + b * _ = v at this ⊢
      --> v : ℝ;  this : |v| ≤ M  ⊢ 2 * f z * X * v ≤ far * (z ^ 2)⁻¹ * X ^ 2 + z ^ 2 * f z ^ 2 * (M ^ 2 / far)
      refine le_trans (b := far * (z ^ 2)⁻¹ * X ^ 2 + z ^ 2 * f z ^ 2 * (|v| ^ 2 / far)) ?_ (by gcongr)
      --> ⊢ 2 * f z * X * v ≤ far * (z ^ 2)⁻¹ * X ^ 2 + z ^ 2 * f z ^ 2 * (|v| ^ 2 / far)
      rw [sq_abs]; field_simp; /-> ⊢ 2 * f z * X * v * far * z ^ 2 ≤ X ^ 2 * far ^ 2 + f z ^ 2 * v ^ 2 * z ^ 4 -/ linarith [sq_nonneg (far * X - z ^ 2 * f z * v)]
    have fz : |far * z⁻¹| ≤ far := by rw [abs_of_pos (by positivity)]; /-> ⊢ far * z⁻¹ ≤ far -/ exact div_le_self (by positivity) z1
    have k1 := K (final 3 + far * z⁻¹) (final 4) (I z) (by linarith [abs_add_le (final 3) (far * z⁻¹), abs_nonneg (final 5)])
    --> k1 : 2 * f z * I z * ((final 3 + far * z⁻¹) * (z ^ 2 * rexp (-z ^ 2 / 4)) + final 4 * (z ^ 4 * rexp (-z ^ 2 / 4))) ≤ far * (z ^ 2)⁻¹ * I z ^ 2 + z ^ 2 * f z ^ 2 * (M ^ 2 / far)
    have k2 := K (final 4) (final 5 + far * z⁻¹) (J z) (by linarith [abs_add_le (final 5) (far * z⁻¹), abs_nonneg (final 3)])
    --> k2 : 2 * f z * J z * (final 4 * (z ^ 2 * rexp (-z ^ 2 / 4)) + (final 5 + far * z⁻¹) * (z ^ 4 * rexp (-z ^ 2 / 4))) ≤ far * (z ^ 2)⁻¹ * J z ^ 2 + z ^ 2 * f z ^ 2 * (M ^ 2 / far)
    have k3 : 0 ≤ ckin * (z * f' z) ^ 2 := by unfold ckin; /-> ⊢ 0 ≤ ↑Numerics.kinetic / 1000 / ell ^ 2 * (z * f' z) ^ 2 -/ positivity
    have k4 := mul_le_mul_of_nonneg_left u (by positivity : 0 ≤ z ^ 2 * f z ^ 2)
    --> k4 : z ^ 2 * f z ^ 2 * (2 * M ^ 2 / far) ≤ z ^ 2 * f z ^ 2 * UT (ell * z)
    simp only [E, qform, show final 0 = 0 from rfl, show final 1 = 0 from rfl, show final 2 = 0 from rfl, Nat.reduceEqDiff, or_false, false_or, if_true, if_false]
    linear_combination k1 + k2 + k3 + k4
  exact le_of_tendsto_of_tendsto ((((tJ.sub (tI.const_mul 3)).pow 2).const_mul _).sub ((tI.pow 2).const_mul _)) (intervalIntegral_tendsto_integral_Ioi 0 i tendsto_id) (eventually_atTop.2 ⟨_, tail⟩)
end Ray
/-! The inequality for a pair in three dimensions. -/
section Pair
open Set Real Numerics
open scoped RealInnerProductSpace
lemma Dom.compact {X : Type} [NormedAddCommGroup X] [MeasureSpace X] [BorelSpace X] {s w f : X → ℝ} (h : Dom s w) (hs : Continuous s) (cf : Continuous f) (kf : HasCompactSupport f) :
    Integrable fun x => w x * f x := by
  have c : Continuous fun x => f x * exp (s x) := by fun_prop
  obtain ⟨C, b⟩ := c.bounded_above_of_compact_support kf.mul_right
  --> C : ℝ;  b : ∀ (x : X), ‖f x * rexp (s x)‖ ≤ C
  exact ((h 1 one_pos).mul_bdd c.aestronglyMeasurable (ae_of_all _ b)).congr (ae_of_all _ fun x => by simp only [one_mul, exp_neg]; /-> x : X  ⊢ w x * (rexp (s x))⁻¹ * (f x * rexp (s x)) = w x * f x -/ field_simp)
lemma sq_compact {X : Type} [TopologicalSpace X] {f : X → ℝ} (h : HasCompactSupport f) : HasCompactSupport fun x => f x ^ 2 := h.comp_left (g := (· ^ 2)) (by simp)
lemma sph_var {f : Space → ℝ} (h : Continuous f) : ∫ n, (f n - (∫ n, f n ∂sph) / area) ∂sph = 0 ∧ ∫ n, (f n - (∫ n, f n ∂sph) / area) ^ 2 ∂sph = ∫ n, f n ^ 2 ∂sph - (∫ n, f n ∂sph) ^ 2 / area := by
  have := area_pos
  --> this : 0 < area
  simp (disch := exact sph_ible (by fun_prop)) only [sub_sq, integral_add, integral_sub, integral_const, integral_mul_const, integral_const_mul, smul_eq_mul]
  --> ⊢ ∫ (a : Space), f a ∂sph - sph.real univ * ((∫ (a : Space), f a ∂sph) / area) = 0 ∧ ∫ (a : Space), f a ^ 2 ∂sph - (2 * ∫ (a : Space), f a ∂sph) * ((∫ (a : Space), f a ∂sph) / area) + sph.real univ * ((∫ (a : Space), f a ∂sph) / area) ^ 2 = ∫ (n : Space), f n ^ 2 ∂sph - (∫ (a : Space), f a ∂sph) ^ 2 / area
  rw [← area]; /-> ⊢ ∫ (a : Space), f a ∂sph - area * ((∫ (a : Space), f a ∂sph) / area) = 0 ∧ … + area * … = … -/ constructor <;> field_simp <;> ring
variable (F : Facts)
include F
lemma UT_le : ∃ C, ∀ r, 0 ≤ r → |UT r| ≤ C * (1 + r⁻¹ ^ 2) := by
  obtain ⟨C, h⟩ := pots_le F
  --> C : ℝ;  h : ∀ (r : ℝ), 0 ≤ r → |force r| ≤ C * (1 + r⁻¹ ^ 2) ∧ |WW r| ≤ C * (1 + r⁻¹ ^ 2)
  refine ⟨2 * C + |shift|, fun r p => ?_⟩
  --> r : ℝ;  p : 0 ≤ r  ⊢ |UT r| ≤ (2 * C + |shift|) * (1 + r⁻¹ ^ 2)
  have : 0 ≤ |shift| * r⁻¹ ^ 2 := by positivity
  unfold UT; /-> ⊢ |force r - WW r + shift| ≤ (2 * C + |shift|) * (1 + r⁻¹ ^ 2) -/ linarith [h r p, abs_add_le (force r - WW r) shift, abs_sub (force r) (WW r)]
lemma UT_dom : Dom (fun x : Space => ‖x‖) fun x => UT (ell * ‖x‖) := by
  obtain ⟨C, h⟩ := UT_le F
  --> C : ℝ;  h : ∀ (r : ℝ), 0 ≤ r → |UT r| ≤ C * (1 + r⁻¹ ^ 2)
  refine (((dom_root (n := 0) (by simp)).add ((dom_root (n := 2 * 2) (by simp)).smul (ell⁻¹ ^ 2))).smul C).mono (ae_of_all _ fun x => (h _ (mul_nonneg F.1.1.le (norm_nonneg _))).trans_eq ?_)
  --> x : Space  ⊢ C * (1 + (ell * ‖x‖)⁻¹ ^ 2) = C * ((√‖x‖)⁻¹ ^ 0 + ell⁻¹ ^ 2 * (√‖x‖)⁻¹ ^ (2 * 2))
  rw [pow_mul, inv_pow (√_) 2, sq_sqrt (norm_nonneg _)]; /-> ⊢ C * (1 + (ell * ‖x‖)⁻¹ ^ 2) = C * ((√‖x‖)⁻¹ ^ 0 + ell⁻¹ ^ 2 * ‖x‖⁻¹ ^ 2) -/ ring
theorem pair_ineq {f : Space → ℝ} {G : Space → Space} (cG : Continuous G) (d : ∀ x, HasFDerivAt f (innerSL ℝ (G x)) x) (kf : HasCompactSupport f) (kG : HasCompactSupport G)
    (ev : attract = 0 ∨ ∀ x, f (-x) = f x) :
    nu / area * (repel / 6 * (∫ x, exp (-‖x‖ ^ 2 / 4) * (‖x‖ ^ 2 - 3) * f x) ^ 2 - attract * (∫ x, exp (-‖x‖ ^ 2 / 4) * f x) ^ 2) ≤ ∫ x, (ckin * ‖G x‖ ^ 2 + UT (ell * ‖x‖) * f x ^ 2) := by
  obtain ⟨_, _, _, _, _, _, _, _, _, _, _, _⟩ := F.1
  --> left✝¹⁰ : 0 < ell;  left✝⁹ : 0 ≤ attract;  left✝⁸ : 0 ≤ repel;  left✝⁷ : 0 < shift
  --> left✝⁶ : 0 ≤ delta0;  left✝⁵ : 0 ≤ cap1;  left✝⁴ : 0 ≤ cap2;  left✝³ : 0 ≤ cap3;  left✝² : 0 < capr
  --> left✝¹ : 0 < far;  left✝ : 0 ≤ rep;  right✝ : 0 ≤ att
  have cf : Continuous f := continuous_iff_continuousAt.2 fun x => (d x).continuousAt
  obtain ⟨C, bC⟩ := cf.bounded_above_of_compact_support kf
  --> C : ℝ;  bC : ∀ (x : Space), ‖f x‖ ≤ C
  have iG : Integrable fun x => ‖G x‖ ^ 2 := Continuous.integrable_of_hasCompactSupport (by fun_prop) (sq_compact kG.norm)
  have le : ∀ x, (⟪G x, x⟫ / ‖x‖) ^ 2 ≤ ‖G x‖ ^ 2 := fun x => by rw [← sq_abs, abs_div, abs_norm]; gcongr; /-> x : Space  ⊢ |⟪G x, x⟫| / ‖x‖ ≤ ‖G x‖ -/ exact div_le_of_le_mul₀ (by simp) (by simp) (abs_real_inner_le_norm ..)
  have iR : Integrable fun x => (⟪G x, x⟫ / ‖x‖) ^ 2 := iG.mono' (Measurable.aestronglyMeasurable (by fun_prop)) (ae_of_all _ fun x => (abs_sq _).trans_le (le x))
  have iE := (iR.const_mul ckin).fun_add ((UT_dom F).compact (by fun_prop) (by fun_prop) (sq_compact kf))
  --> iE : Integrable (fun i => ckin * (⟪G i, i⟫ / ‖i‖) ^ 2 + UT (ell * ‖i‖) * f i ^ 2) volume
  have iT := iG.sub' iR
  --> iT : Integrable (fun a => ‖G a‖ ^ 2 - (⟪G a, a⟫ / ‖a‖) ^ 2) volume
  have iM : ∀ k : ℕ, Integrable fun x => exp (-‖x‖ ^ 2 / 4) * ‖x‖ ^ k * f x := fun k => Continuous.integrable_of_hasCompactSupport (by fun_prop) kf.mul_left
  have nt : ∀ {n : Space} {t : ℝ}, ‖n‖ = 1 → t ∈ Ioi 0 → ‖t • n‖ = t := fun h t => by simp [norm_smul, h, le_of_lt (mem_Ioi.1 t)]
  let I : ℕ → Space → ℝ := fun k n => ∫ z in Ioi (0:ℝ), z ^ 2 * (exp (-z ^ 2 / 4) * z ^ k * f (z • n))
  have cI : ∀ k, Continuous (I k) := fun k => continuous_of_dominated (fun _ => by fun_prop) (fun n => ae_of_all _ fun z => by rw [← mul_assoc, norm_mul]; /-> k : ℕ;  n : Space;  z : ℝ  ⊢ ‖z ^ 2 * (rexp (-z ^ 2 / 4) * z ^ k)‖ * ‖f (z • n)‖ ≤ ‖z ^ 2 * (rexp (-z ^ 2 / 4) * z ^ k)‖ * C -/ exact mul_le_mul_of_nonneg_left (bC _) (norm_nonneg _))
    ((gmom_ible k four_pos).norm.mul_const C) (ae_of_all _ fun _ => by fun_prop)
  have eI : ∀ k : ℕ, ∫ x, exp (-‖x‖ ^ 2 / 4) * ‖x‖ ^ k * f x = ∫ n, I k n ∂sph := fun k => (polar3.int (iM k)).2.2.trans
    (integral_congr_ae (sph_norm.mono fun n h => setIntegral_congr_fun measurableSet_Ioi fun t m => by simp only [nt h m]))
  have c0 := cI 0; have c2 := cI 2
  --> c0 : Continuous (I 0);  c2 : Continuous (I 2)
  have rays : ∫ n, (nu * repel / 6 * (I 2 n - 3 * I 0 n) ^ 2 - nu * attract * I 0 n ^ 2) ∂sph ≤ ∫ x, (ckin * (⟪G x, x⟫ / ‖x‖) ^ 2 + UT (ell * ‖x‖) * f x ^ 2) := by
    rw [(polar3.int iE).2.2]; refine integral_mono_ae (sph_ible (by clear_value I; fun_prop)) (polar3.int iE).2.1 ?_
    --> ⊢ (fun n => …) ≤ᵐ[sph] fun n => ∫ (t : ℝ) in Ioi 0, t ^ 2 * (ckin * (⟪G (t • n), t • n⟫ / ‖t • n‖) ^ 2 + UT (ell * ‖t • n‖) * f (t • n) ^ 2)
    filter_upwards [sph_norm, (polar3.int iE).1, (polar3.int (iM 0)).1, (polar3.int (iM 2)).1] with n h i i0 i2
    --> n : Space;  h : ‖n‖ = 1
    --> i : IntegrableOn (fun t => t ^ 2 * (ckin * (⟪G (t • n), t • n⟫ / ‖t • n‖) ^ 2 + UT (ell * ‖t • n‖) * f (t • n) ^ 2)) (Ioi 0) volume
    --> i0 : IntegrableOn (fun t => t ^ 2 * (rexp (-‖t • n‖ ^ 2 / 4) * ‖t • n‖ ^ 0 * f (t • n))) (Ioi 0) volume
    --> i2 : IntegrableOn (fun t => t ^ 2 * (rexp (-‖t • n‖ ^ 2 / 4) * ‖t • n‖ ^ 2 * f (t • n))) (Ioi 0) volume
    --> ⊢ nu * repel / 6 * (I 2 n - 3 * I 0 n) ^ 2 - nu * attract * I 0 n ^ 2 ≤ ∫ (t : ℝ) in Ioi 0, t ^ 2 * (ckin * (⟪G (t • n), t • n⟫ / ‖t • n‖) ^ 2 + UT (ell * ‖t • n‖) * f (t • n) ^ 2)
    have e : ∀ t ∈ Ioi (0:ℝ), t ^ 2 * (ckin * (⟪G (t • n), t • n⟫ / ‖t • n‖) ^ 2 + UT (ell * ‖t • n‖) * f (t • n) ^ 2) = t ^ 2 * (ckin * ⟪G (t • n), n⟫ ^ 2 + UT (ell * t) * f (t • n) ^ 2) := fun t m => by
      --> t : ℝ;  m : t ∈ Ioi 0  ⊢ … = t ^ 2 * (ckin * ⟪G (t • n), n⟫ ^ 2 + UT (ell * t) * f (t • n) ^ 2)
      rw [nt h m, inner_smul_right, mul_div_cancel_left₀ _ (ne_of_gt m)]
    rw [setIntegral_congr_fun measurableSet_Ioi e]
    --> ⊢ … ≤ ∫ (x : ℝ) in Ioi 0, x ^ 2 * (ckin * ⟪G (x • n), n⟫ ^ 2 + UT (ell * x) * f (x • n) ^ 2) ∂volume
    exact ray_ineq F (f := fun z => f (z • n)) (fun z => ((d _).comp_hasDerivAt z ((hasDerivAt_id' z).smul_const n)).congr_deriv (by simp)) (i.congr_fun e measurableSet_Ioi)
      (i0.congr_fun (fun t m => by simp only [nt h m]) measurableSet_Ioi) (i2.congr_fun (fun t m => by simp only [nt h m]) measurableSet_Ioi)
  have T0 : 0 ≤ ∫ x, (‖G x‖ ^ 2 - (⟪G x, x⟫ / ‖x‖) ^ 2) := integral_nonneg fun x => sub_nonneg.2 (le x)
  have ang : nu * attract * (∫ n, I 0 n ^ 2 ∂sph - (∫ n, I 0 n ∂sph) ^ 2 / area) ≤ ckin * ∫ x, (‖G x‖ ^ 2 - (⟪G x, x⟫ / ‖x‖) ^ 2) := by
    rcases ev with ev | ev; rw [ev, mul_zero, zero_mul, ckin]; /-> ev : attract = 0  ⊢ 0 ≤ ↑Numerics.kinetic / 1000 / ell ^ 2 * ∫ (x : Space), ‖G x‖ ^ 2 - (⟪G x, x⟫ / ‖x‖) ^ 2 -/ positivity
    --> ev : ∀ (x : Space), f (-x) = f x
    obtain ⟨k0, k2⟩ := sph_var c0
    --> k0 : ∫ (n : Space), I 0 n - (∫ (n : Space), I 0 n ∂sph) / area ∂sph = 0
    --> k2 : ∫ (n : Space), (I 0 n - (∫ (n : Space), I 0 n ∂sph) / area) ^ 2 ∂sph = ∫ (n : Space), I 0 n ^ 2 ∂sph - (∫ (n : Space), I 0 n ∂sph) ^ 2 / area
    rw [← k2]; generalize (∫ n, I 0 n ∂sph) / area = m at k0 ⊢
    --> m : ℝ;  k0 : ∫ (n : Space), I 0 n - m ∂sph = 0
    --> ⊢ nu * attract * ∫ (n : Space), (I 0 n - m) ^ 2 ∂sph ≤ ckin * ∫ (x : Space), ‖G x‖ ^ 2 - (⟪G x, x⟫ / ‖x‖) ^ 2
    have r : ∀ g : ℝ → ℝ, ∫ t, g t ∂rho2 = ∫ t in Ioi (0:ℝ), t ^ 2 * g t := dens_int _ (by fun_prop) sq_nonneg
    have j1 := (sph_ible (f := fun n => (I 0 n - m) ^ 2) ((c0.sub continuous_const).pow 2)).mul_prod (ν := rho2) ((dens_iff _ (by fun_prop) sq_nonneg _).2 (gmom_ible 2 two_pos))
    --> j1 : Integrable (fun z => (I 0 z.1 - m) ^ 2 * (rexp (-z.2 ^ 2 / 2) * z.2 ^ 2)) (sph.prod rho2)
    have j2 := ((sph_ible (f := fun n => I 0 n - m) (c0.sub continuous_const)).mul_prod (ν := rho2) ((dens_iff _ (by fun_prop) sq_nonneg _).2 (gmom_ible 0 four_pos))).mul_bdd (g := fun p => f (p.2 • p.1))
      (Continuous.aestronglyMeasurable (by fun_prop)) (ae_of_all _ fun _ => bC _)
    --> j2 : Integrable (fun x => (I 0 x.1 - m) * (rexp (-x.2 ^ 2 / 4) * x.2 ^ 0) * f (x.2 • x.1)) (sph.prod rho2)
    have zp : ∀ᵐ z ∂rho2, 0 < z := (withDensity_absolutelyContinuous _ _).ae_le (ae_restrict_mem measurableSet_Ioi)
    have j3 := polar3.mp.integrable_comp_of_integrable iT
    --> j3 : Integrable ((fun a => ‖G a‖ ^ 2 - (⟪G a, a⟫ / ‖a‖) ^ 2) ∘ fun p => p.2 • p.1) (sph.prod rho2)
    have j := ((j1.const_mul (nu ^ 2 / 9)).sub' (j2.const_mul (2 * nu / 3))).fun_add (j3.const_mul (1 / 4))
    --> j : Integrable (fun i => nu ^ 2 / 9 * ((I 0 i.1 - m) ^ 2 * (rexp (-i.2 ^ 2 / 2) * i.2 ^ 2)) - 2 * nu / 3 * ((I 0 i.1 - m) * (rexp (-i.2 ^ 2 / 4) * i.2 ^ 0) * f (i.2 • i.1)) + 1 / 4 * ((fun a => ‖G a‖ ^ 2 - (⟪G a, a⟫ / ‖a‖) ^ 2) ∘ fun p => p.2 • p.1) i) (sph.prod rho2)
    have H := (integral_prod_symm _ j).trans_ge (integral_nonneg_of_ae (zp.mono fun z hz => ?_))
    --> H : 0 ≤ ∫ (z : Space × ℝ), nu ^ 2 / 9 * ((I 0 z.1 - m) ^ 2 * (rexp (-z.2 ^ 2 / 2) * z.2 ^ 2)) - 2 * nu / 3 * ((I 0 z.1 - m) * (rexp (-z.2 ^ 2 / 4) * z.2 ^ 0) * f (z.2 • z.1)) + 1 / 4 * ((fun a => ‖G a‖ ^ 2 - (⟪G a, a⟫ / ‖a‖) ^ 2) ∘ fun p => p.2 • p.1) z ∂sph.prod rho2
    · rw [integral_add ((j1.const_mul _).sub' (j2.const_mul _)) (j3.const_mul _), integral_sub (j1.const_mul _) (j2.const_mul _)] at H
      --> H : 0 ≤ ∫ (a : Space × ℝ), nu ^ 2 / 9 * ((I 0 a.1 - m) ^ 2 * (rexp (-a.2 ^ 2 / 2) * a.2 ^ 2)) ∂sph.prod rho2 - ∫ (a : Space × ℝ), 2 * nu / 3 * ((I 0 a.1 - m) * (rexp (-a.2 ^ 2 / 4) * a.2 ^ 0) * f (a.2 • a.1)) ∂sph.prod rho2 + ∫ (a : Space × ℝ), 1 / 4 * … a ∂sph.prod rho2
      simp only [integral_const_mul] at H; rw [integral_prod _ j1, integral_prod _ j2, Function.comp_def, mp_int polar3.mp iT.1] at H
      --> H : 0 ≤ nu ^ 2 / 9 * ∫ (x : Space), ∫ (y : ℝ), (I 0 (x, y).1 - m) ^ 2 * (rexp (-(x, y).2 ^ 2 / 2) * (x, y).2 ^ 2) ∂rho2 ∂sph - 2 * nu / 3 * ∫ (x : Space), ∫ (y : ℝ), (I 0 (x, y).1 - m) * (rexp (-(x, y).2 ^ 2 / 4) * (x, y).2 ^ 0) * f ((x, y).2 • (x, y).1) ∂rho2 ∂sph + 1 / 4 * ∫ (y : Space), ‖G y‖ ^ 2 - (⟪G y, y⟫ / ‖y‖) ^ 2 ∂volume
      simp only [mul_assoc (I 0 _ - m), integral_const_mul, integral_mul_const] at H; simp only [r] at H
      --> H : 0 ≤ nu ^ 2 / 9 * ((∫ (a : Space), (I 0 a - m) ^ 2 ∂sph) * ∫ (t : ℝ) in Ioi 0, t ^ 2 * (rexp (-t ^ 2 / 2) * t ^ 2)) - 2 * nu / 3 * ∫ (x : Space), (I 0 x - m) * ∫ (t : ℝ) in Ioi 0, t ^ 2 * (rexp (-t ^ 2 / 4) * t ^ 0 * f (t • x)) ∂sph + …
      rw [← gmom, integral_congr_ae (f := fun n => (I 0 n - m) * I 0 n) (g := fun n => (I 0 n - m) ^ 2 + m * (I 0 n - m)) (ae_of_all _ fun n => by ring),
        integral_add (sph_ible (by clear_value I; fun_prop)) (sph_ible (by clear_value I; fun_prop)), integral_const_mul, k0] at H
      --> H : 0 ≤ nu ^ 2 / 9 * (… * gmom 2) - 2 * nu / 3 * (∫ (a : Space), (I 0 a - m) ^ 2 ∂sph + m * 0) + …
      have g : nu * gmom 2 = 3 := gmom_vals.2.1
      have a := mul_le_mul_of_nonneg_right (show 3 * attract ≤ 4 * ckin from F.2.2.2.2.1) T0
      --> a : 3 * attract * ∫ (x : Space), ‖G x‖ ^ 2 - (⟪G x, x⟫ / ‖x‖) ^ 2 ≤ 4 * ckin * ∫ (x : Space), ‖G x‖ ^ 2 - (⟪G x, x⟫ / ‖x‖) ^ 2
      have b := mul_nonneg ‹0 ≤ attract› H
      --> b : 0 ≤ attract * (nu ^ 2 / 9 * ((∫ (a : Space), (I 0 a - m) ^ 2 ∂sph) * gmom 2) - 2 * nu / 3 * (∫ (a : Space), (I 0 a - m) ^ 2 ∂sph + m * 0) + 1 / 4 * ∫ (y : Space), ‖G y‖ ^ 2 - (⟪G y, y⟫ / ‖y‖) ^ 2 ∂volume)
      linear_combination a / 4 + 3 * b + attract * nu / 3 * (∫ n, (I 0 n - m) ^ 2 ∂sph) * g
    --> z : ℝ;  hz : 0 < z
    --> ⊢ 0 z ≤ (fun y => ∫ (x : Space), nu ^ 2 / 9 * ((I 0 (x, y).1 - m) ^ 2 * (rexp (-(x, y).2 ^ 2 / 2) * (x, y).2 ^ 2)) - 2 * nu / 3 * ((I 0 (x, y).1 - m) * (rexp (-(x, y).2 ^ 2 / 4) * (x, y).2 ^ 0) * f ((x, y).2 • (x, y).1)) + 1 / 4 * ((fun a => ‖G a‖ ^ 2 - (⟪G a, a⟫ / ‖a‖) ^ 2) ∘ fun p => p.2 • p.1) (x, y) ∂sph) z
    have cz : Continuous fun n : Space => f (z • n) := by fun_prop
    have P := sphere_poincare (G := fun n => z • G (z • n)) (by fun_prop) (fun x => (((d _).comp x ((hasFDerivAt_id x).fun_const_smul z)).sub_const _).congr_fderiv (by ext; simp)) (by simp [ev]) (sph_var cz).1
    --> P : 4 * ∫ (n : Space), ((f ∘ fun i => z • id i) n - (∫ (n : Space), f (z • n) ∂sph) / area) ^ 2 ∂sph ≤ ∫ (n : Space), ‖z • G (z • n)‖ ^ 2 - ⟪z • G (z • n), n⟫ ^ 2 ∂sph
    generalize (∫ n, f (z • n) ∂sph) / area = μ at P
    --> μ : ℝ;  P : 4 * ∫ (n : Space), ((f ∘ fun i => z • id i) n - μ) ^ 2 ∂sph ≤ …
    clear j j1 j2 rays eI cI k2; clear_value I
    have S : 0 ≤ ∫ n, (nu / 3 * z * exp (-z ^ 2 / 4) * (I 0 n - m) - (f (z • n) - μ) / z) ^ 2 ∂sph := by positivity
    simp only [Pi.zero_apply, Function.comp, id] at P ⊢
    --> P : 4 * ∫ (n : Space), (f (z • n) - μ) ^ 2 ∂sph ≤ ∫ (n : Space), ‖z • G (z • n)‖ ^ 2 - ⟪z • G (z • n), n⟫ ^ 2 ∂sph
    --> ⊢ 0 ≤ ∫ (x : Space), nu ^ 2 / 9 * ((I 0 x - m) ^ 2 * (rexp (-z ^ 2 / 2) * z ^ 2)) - 2 * nu / 3 * ((I 0 x - m) * (rexp (-z ^ 2 / 4) * z ^ 0) * f (z • x)) + 1 / 4 * (‖G (z • x)‖ ^ 2 - (⟪G (z • x), z • x⟫ / ‖z • x‖) ^ 2) ∂sph
    rw [integral_congr_ae (g := fun n => (nu / 3 * z * exp (-z ^ 2 / 4) * (I 0 n - m) - (f (z • n) - μ) / z) ^ 2 + (-(z ^ 2)⁻¹) * (f (z • n) - μ) ^ 2 + (-2 * nu / 3 * exp (-z ^ 2 / 4) * μ) * (I 0 n - m) + (z ^ 2)⁻¹ / 4 * (‖z • G (z • n)‖ ^ 2 - ⟪z • G (z • n), n⟫ ^ 2))]
    --> ⊢ 0 ≤ ∫ (a : Space), (nu / 3 * z * rexp (-z ^ 2 / 4) * (I 0 a - m) - (f (z • a) - μ) / z) ^ 2 + -(z ^ 2)⁻¹ * (f (z • a) - μ) ^ 2 + -2 * nu / 3 * rexp (-z ^ 2 / 4) * μ * (I 0 a - m) + (z ^ 2)⁻¹ / 4 * (‖z • G (z • a)‖ ^ 2 - ⟪z • G (z • a), a⟫ ^ 2) ∂sph
    · simp (disch := exact sph_ible (by fun_prop)) only [integral_add, integral_const_mul, k0]; /-> ⊢ 0 ≤ ∫ (a : Space), … ∂sph + -(z ^ 2)⁻¹ * ∫ (a : Space), (f (z • a) - μ) ^ 2 ∂sph + -2 * nu / 3 * rexp (-z ^ 2 / 4) * μ * 0 + (z ^ 2)⁻¹ / 4 * ∫ (a : Space), ‖z • G (z • a)‖ ^ 2 - ⟪z • G (z • a), a⟫ ^ 2 ∂sph -/ linarith [mul_le_mul_of_nonneg_left P (inv_nonneg.2 (sq_nonneg z))]
    --> ⊢ (fun x => …) =ᵐ[sph] fun n => (nu / 3 * z * rexp (-z ^ 2 / 4) * (I 0 n - m) - (f (z • n) - μ) / z) ^ 2 + -(z ^ 2)⁻¹ * (f (z • n) - μ) ^ 2 + -2 * nu / 3 * rexp (-z ^ 2 / 4) * μ * (I 0 n - m) + (z ^ 2)⁻¹ / 4 * (‖z • G (z • n)‖ ^ 2 - ⟪z • G (z • n), n⟫ ^ 2)
    filter_upwards [sph_norm] with n h
    --> n : Space;  h : ‖n‖ = 1
    --> ⊢ nu ^ 2 / 9 * ((I 0 n - m) ^ 2 * (rexp (-z ^ 2 / 2) * z ^ 2)) - 2 * nu / 3 * ((I 0 n - m) * (rexp (-z ^ 2 / 4) * z ^ 0) * f (z • n)) + 1 / 4 * (‖G (z • n)‖ ^ 2 - (⟪G (z • n), z • n⟫ / ‖z • n‖) ^ 2) = …
    rw [nt h hz, norm_smul, inner_smul_right, real_inner_smul_left, norm_of_nonneg hz.le, show -z ^ 2 / 2 = -z ^ 2 / 4 + -z ^ 2 / 4 by ring, exp_add]; field_simp; ring
  have jen := (sph_var (f := fun n => I 2 n - 3 * I 0 n) (c2.sub (c0.const_mul 3))).2.symm.trans_ge (integral_nonneg fun _ => sq_nonneg _)
  --> jen : 0 ≤ ∫ (n : Space), (I 2 n - 3 * I 0 n) ^ 2 ∂sph - (∫ (n : Space), I 2 n - 3 * I 0 n ∂sph) ^ 2 / area
  rw [integral_sub (sph_ible c2) ((sph_ible c0).const_mul 3), integral_const_mul] at jen
  --> jen : 0 ≤ … - (∫ (a : Space), I 2 a ∂sph - 3 * ∫ (a : Space), I 0 a ∂sph) ^ 2 / area
  have e0 := eI 0; simp only [pow_zero, mul_one] at e0
  --> e0 : ∫ (x : Space), rexp (-‖x‖ ^ 2 / 4) * f x = ∫ (n : Space), I 0 n ∂sph
  rw [e0, integral_congr_ae (g := fun x => exp (-‖x‖ ^ 2 / 4) * ‖x‖ ^ 2 * f x - 3 * (exp (-‖x‖ ^ 2 / 4) * ‖x‖ ^ 0 * f x)) (ae_of_all _ fun _ => by ring), integral_sub (iM 2) ((iM 0).const_mul 3), integral_const_mul, eI, eI,
    integral_congr_ae (f := fun x => ckin * ‖G x‖ ^ 2 + UT (ell * ‖x‖) * f x ^ 2) (g := fun x => (ckin * (⟪G x, x⟫ / ‖x‖) ^ 2 + UT (ell * ‖x‖) * f x ^ 2) + ckin * (‖G x‖ ^ 2 - (⟪G x, x⟫ / ‖x‖) ^ 2)) (ae_of_all _ fun _ => by ring),
    integral_add iE (iT.const_mul _), integral_const_mul]
  --> ⊢ nu / area * (repel / 6 * (∫ (n : Space), I 2 n ∂sph - 3 * ∫ (n : Space), I 0 n ∂sph) ^ 2 - attract * (∫ (n : Space), I 0 n ∂sph) ^ 2) ≤ (∫ (a : Space), ckin * (⟪G a, a⟫ / ‖a‖) ^ 2 + UT (ell * ‖a‖) * f a ^ 2) + ckin * ∫ (a : Space), ‖G a‖ ^ 2 - (⟪G a, a⟫ / ‖a‖) ^ 2
  clear_value I
  rw [integral_sub (sph_ible (by fun_prop)) (sph_ible (by fun_prop)), integral_const_mul, integral_const_mul] at rays
  --> rays : nu * repel / 6 * ∫ (a : Space), (I 2 a - 3 * I 0 a) ^ 2 ∂sph - nu * attract * ∫ (a : Space), I 0 a ^ 2 ∂sph ≤ …
  have := mul_nonneg (by unfold nu; positivity : 0 ≤ nu * repel / 6) jen
  --> this : 0 ≤ nu * repel / 6 * (∫ (n : Space), (I 2 n - 3 * I 0 n) ^ 2 ∂sph - (∫ (a : Space), I 2 a ∂sph - 3 * ∫ (a : Space), I 0 a ∂sph) ^ 2 / area)
  linear_combination rays + ang + this
end Pair
/-! Three independent Gaussian vectors: how much of a symmetric function can lie in the ground state of one pair. -/
section Four
open Real
open scoped RealInnerProductSpace BoundedContinuousFunction
abbrev gau3 : Measure Om := gau.prod (gau.prod gau)
section
variable {X : Type} [NormedAddCommGroup X]
def marg (u : X → Space → Om) (hu : Continuous fun p : X × Space => u p.1 p.2) (f : Om →ᵇ ℝ) : X →ᵇ ℝ :=
  .ofNormedAddCommGroup (fun x => ∫ w, f (u x w) ∂gau) (continuous_of_dominated (fun x => (f.continuous.comp (hu.comp (.prodMk_right x))).aestronglyMeasurable)
    (fun _ => ae_of_all _ fun _ => f.norm_coe_le_norm _) (integrable_const _) (ae_of_all _ fun w => f.continuous.comp (hu.comp (.prodMk_left w)))) _
    fun _ => norm_integral_le_of_norm_le_const (ae_of_all _ fun _ => f.norm_coe_le_norm _)
lemma bc_ible [MeasurableSpace X] [BorelSpace X] {μ : Measure X} [IsFiniteMeasure μ] (f : Om →ᵇ ℝ) (u : X → Om) (hu : Continuous u := by fun_prop) : Integrable (fun x => f (u x)) μ :=
  (f.compContinuous ⟨u, hu⟩).integrable μ
end
def put : Fin 3 → Om → Space → Om := ![fun y w => (w, y.2), fun y w => (y.1, w, y.2.2), fun y w => (y.1, y.2.1, w)]
lemma put_cont (i) : Continuous fun p : Om × Space => put i p.1 p.2 := by fin_cases i <;> simp only [put, Fin.reduceFinMk, Fin.zero_eta, Fin.mk_one, Matrix.cons_val] <;> fun_prop
def av (i : Fin 3) (f : Om →ᵇ ℝ) : Om →ᵇ ℝ := marg (put i) (put_cont i) f
lemma av_apply (i f y) : av i f y = ∫ w, f (put i y w) ∂gau := rfl
lemma av0 (f x y z) : av 0 f (x, y, z) = ∫ w, f (w, y, z) ∂gau := rfl
lemma av1 (f x y z) : av 1 f (x, y, z) = ∫ w, f (x, w, z) ∂gau := rfl
lemma av2 (f x y z) : av 2 f (x, y, z) = ∫ w, f (x, y, w) ∂gau := rfl
lemma mp23 : MeasurePreserving (fun y : Om => (y.1, y.2.2, y.2.1)) gau3 gau3 := (MeasurePreserving.id gau).prod Measure.measurePreserving_swap
lemma mp12 : MeasurePreserving (fun y : Om => (y.2.1, y.1, y.2.2)) gau3 gau3 := mp23.comp ((measurePreserving_prodAssoc gau gau gau).comp Measure.measurePreserving_swap)
lemma put_mp (i) : MeasurePreserving (fun p : Om × Space => put i p.1 p.2) (gau3.prod gau) gau3 := by
  have a : MeasurePreserving (fun p : Om × Space => (p.2, p.1.2)) (gau3.prod gau) gau3 := Measure.measurePreserving_swap.comp (measurePreserving_snd.prod (.id gau))
  have b := mp12.comp (a.comp (mp12.prod (.id gau)))
  --> b : MeasurePreserving ((fun y => (y.2.1, y.1, y.2.2)) ∘ (fun p => (p.2, p.1.2)) ∘ Prod.map (fun y => (y.2.1, y.1, y.2.2)) id) (gau3.prod gau) gau3
  fin_cases i; /-> ⊢ MeasurePreserving (fun p => put ((fun i => i) ⟨0, ⋯⟩) p.1 p.2) (gau3.prod gau) gau3 -/ exacts [a, b, mp23.comp (b.comp (mp23.prod (.id gau)))]
lemma av_mul (i) (f : Om →ᵇ ℝ) {k : Om → ℝ} (hk : Integrable k gau3) (e : ∀ y w, k (put i y w) = k y) : ∫ y, av i f y * k y ∂gau3 = ∫ y, f y * k y ∂gau3 := by
  have I := hk.bdd_mul f.continuous.aestronglyMeasurable (ae_of_all _ f.norm_coe_le_norm)
  --> I : Integrable (fun x => f x * k x) gau3
  rw [← mp_int (put_mp i) I.1, integral_prod (μ := gau3) _ (by exact (put_mp i).integrable_comp_of_integrable I)]; /-> ⊢ ∫ (y : Om), (av i f) y * k y ∂gau3 = ∫ (x : Om), ∫ (y : Space), f (put i (x, y).1 (x, y).2) * k (put i (x, y).1 (x, y).2) ∂gau ∂gau3 -/ simp only [e, integral_mul_const, av_apply]
def nsq (f : Om →ᵇ ℝ) : ℝ := ∫ y, f y * f y ∂gau3
lemma nsq_nn (f) : 0 ≤ nsq f := integral_nonneg fun _ => mul_self_nonneg _
lemma pyth (i f) : nsq (f - av i f) = nsq f - nsq (av i f) := by
  have h := av_mul i f ((av i f).integrable _) fun y w => by fin_cases i <;> rfl
  --> h : ∫ (y : Om), (av i f) y * (av i f) y ∂gau3 = ∫ (y : Om), f y * (av i f) y ∂gau3
  have I : ∀ a b : Om →ᵇ ℝ, Integrable (fun y => a y * b y) gau3 := fun a b => (a * b).integrable _
  rw [nsq, integral_congr_ae (g := fun y => f y * f y + av i f y * av i f y - 2 * (f y * av i f y)) (ae_of_all _ fun y => by simp; /-> y : Om  ⊢ (f y - (av i f) y) * (f y - (av i f) y) = f y * f y + (av i f) y * (av i f) y - 2 * (f y * (av i f) y) -/ ring),
    integral_sub ((I _ _).fun_add (I _ _)) ((I _ _).const_mul _), integral_add (I _ _) (I _ _), integral_const_mul, nsq, nsq]; /-> ⊢ ∫ (a : Om), f a * f a ∂gau3 + ∫ (a : Om), (av i f) a * (av i f) a ∂gau3 - 2 * ∫ (a : Om), f a * (av i f) a ∂gau3 = ∫ (y : Om), f y * f y ∂gau3 - ∫ (y : Om), (av i f) y * (av i f) y ∂gau3 -/ linarith
lemma av_sub (i f g) : av i (f - g) = av i f - av i g := by
  ext1 y; /-> y : Om  ⊢ (av i (f - g)) y = (av i f - av i g) y -/ exact integral_sub (bc_ible f _ ((put_cont i).comp (.prodMk_right y))) (bc_ible g _ ((put_cont i).comp (.prodMk_right y)))
lemma av_comm (f) : av 1 (av 0 f) = av 0 (av 1 f) ∧ av 2 (av 0 f) = av 0 (av 2 f) ∧ av 2 (av 1 f) = av 1 (av 2 f) := by
  refine ⟨?_, ?_, ?_⟩ <;> ext1 ⟨x, y, z⟩ <;> simp only [av0, av1, av2] <;> exact integral_integral_swap (bc_ible f _)
lemma hoeffding (f) : nsq (av 0 f) + nsq (av 1 f) + nsq (av 2 f) ≤ nsq f + nsq (av 0 (av 1 f)) + nsq (av 0 (av 2 f)) + nsq (av 1 (av 2 f)) := by
  have h := nsq_nn ((f - av 0 f) - av 1 (f - av 0 f) - av 2 ((f - av 0 f) - av 1 (f - av 0 f)))
  --> h : 0 ≤ nsq (f - av 0 f - av 1 (f - av 0 f) - av 2 (f - av 0 f - av 1 (f - av 0 f)))
  rw [pyth, pyth, av_sub 2, (av_comm _).2.2, pyth, pyth] at h; simp only [av_sub, av_comm, pyth] at h
  --> h : 0 ≤ nsq f - nsq (av 0 f) - (nsq (av 1 f) - nsq (av 0 (av 1 f))) - (nsq (av 2 f) - nsq (av 0 (av 2 f)) - (nsq (av 1 (av 2 f)) - nsq (av 0 (av 1 (av 2 f)))))
  linarith [nsq_nn (av 0 (av 1 (av 2 f)))]
lemma nsq_mp {T} (h : MeasurePreserving T gau3 gau3) {f g : Om →ᵇ ℝ} (e : ∀ x y z, f (x, y, z) = g (T (x, y, z))) : nsq f = nsq g := by
  rw [nsq, nsq, ← mp_int h (f := fun y => g y * g y) (by fun_prop)]; /-> ⊢ ∫ (y : Om), f y * f y ∂gau3 = ∫ (x : Om), g (T x) * g (T x) ∂gau3 -/ simp only [← e]

lemma shells {V W : Type} [NormedAddCommGroup V] [InnerProductSpace ℝ V] [NormedAddCommGroup W] [InnerProductSpace ℝ W] (J1 J2 R1 R2 : V →ₗᵢ[ℝ] W) (A : W) (B h H o : V)
    (jj : ∀ a b, ⟪J1 a, J2 b⟫ = ⟪o, a⟫ * ⟪o, b⟫) (rr : ∀ a b, ⟪R1 a, R2 b⟫ = ⟪o, a⟫ * ⟪o, b⟫) (a1 : ∀ a, ⟪A, J1 a⟫ = ⟪B, a⟫) (a2 : ∀ a, ⟪A, J2 a⟫ = ⟪B, a⟫)
    (a3 : ∀ a, ⟪A, R1 a⟫ = ⟪h, a⟫) (a4 : ∀ a, ⟪A, R2 a⟫ = ⟪h, a⟫) (oB : ⟪o, B⟫ = 0) (oh : ⟪o, h⟫ = 0) (oH : ⟪o, H⟫ = 0) (HH : ⟪H, H⟫ = 6) (e : J1 H + J2 H = R1 H + R2 H)
    (M : ∀ t : ℝ, ⟪H, h - t • H⟫ = 0 → ∀ J ∈ [J1, J2], ∀ R ∈ [R1, R2], 2 * ⟪R (h - t • H), J ((5 / 16 : ℝ) • (B - t • H))⟫ ≤ ⟪(5 / 16 : ℝ) • (B - t • H), (5 / 16 : ℝ) • (B - t • H)⟫ + 1 / 16 * ⟪h - t • H, h - t • H⟫) :
    2 * ⟪h, h⟫ ≤ 5 / 4 * (⟪A, A⟫ - ⟪B, B⟫) + ⟪h, H⟫ ^ 2 / 8 := by
  obtain ⟨t, hH⟩ : ∃ t, ⟪h, H⟫ = 6 * t := ⟨⟪h, H⟫ / 6, by ring⟩
  have BH : ⟪B, H⟫ = 6 * t := by have := congrArg (⟪A, ·⟫) e; simp only [inner_add_right, a1, a2, a3, a4] at this; /-> this : ⟪B, H⟫ + ⟪B, H⟫ = ⟪h, H⟫ + ⟪h, H⟫ -/ linarith
  have jj' := fun a b => (real_inner_comm _ _).trans (jj a b); have rr' := fun a b => (real_inner_comm _ _).trans (rr a b)
  --> jj' : ∀ (a b : V), ⟪J2 b, J1 a⟫ = ⟪o, a⟫ * ⟪o, b⟫;  rr' : ∀ (a b : V), ⟪R2 b, R1 a⟫ = ⟪o, a⟫ * ⟪o, b⟫
  replace M := M t (by rw [inner_sub_right, inner_smul_right, real_inner_comm, hH, HH]; /-> ⊢ 6 * t - t * 6 = 0 -/ ring)
  --> M : ∀ J ∈ [J1, J2], ∀ R ∈ [R1, R2], 2 * ⟪R (h - t • H), J ((5 / 16) • (B - t • H))⟫ ≤ ⟪(5 / 16) • (B - t • H), (5 / 16) • (B - t • H)⟫ + 1 / 16 * ⟪h - t • H, h - t • H⟫
  have nA : ⟪A - t • (J1 H + J2 H), A - t • (J1 H + J2 H)⟫ = ⟪A, A⟫ - 12 * t ^ 2 := by
    simp only [real_inner_sub_sub_self, inner_smul_right, real_inner_smul_left, inner_add_left, inner_add_right, a1, a2, jj, jj', LinearIsometry.inner_map_map, oH, HH, BH]; /-> ⊢ ⟪A, A⟫ - 2 * (t * (6 * t + 6 * t)) + t * (t * (6 + 0 * 0) + t * (0 * 0 + 6)) = ⟪A, A⟫ - 12 * t ^ 2 -/ ring
  have n : ∀ B, ⟪B, H⟫ = 6 * t → ⟪o, B⟫ = 0 → ⟪B - t • H, B - t • H⟫ = ⟪B, B⟫ - 6 * t ^ 2 ∧ ⟪o, B - t • H⟫ = 0 := fun B BH oB => by
    --> a1 : ∀ (a : V), ⟪A, J1 a⟫ = ⟪B✝, a⟫;  a2 : ∀ (a : V), ⟪A, J2 a⟫ = ⟪B✝, a⟫;  oB✝ : ⟪o, B✝⟫ = 0
    --> BH✝ : ⟪B✝, H⟫ = 6 * t
    --> M : ∀ J ∈ [J1, J2], ∀ R ∈ [R1, R2], 2 * ⟪R (h - t • H), J ((5 / 16) • (B✝ - t • H))⟫ ≤ ⟪(5 / 16) • (B✝ - t • H), (5 / 16) • (B✝ - t • H)⟫ + 1 / 16 * ⟪h - t • H, h - t • H⟫
    --> ⊢ ⟪B - t • H, B - t • H⟫ = ⟪B, B⟫ - 6 * t ^ 2 ∧ ⟪o, B - t • H⟫ = 0
    rw [real_inner_sub_sub_self]; simp only [inner_smul_right, real_inner_smul_left, inner_sub_right, oH, HH, BH, oB]; /-> ⊢ ⟪B, B⟫ - 2 * (t * (6 * t)) + t * (t * 6) = ⟪B, B⟫ - 6 * t ^ 2 ∧ 0 - t * 0 = 0 -/ constructor <;> ring
  have b : ∀ a, (⟪A - t • (J1 H + J2 H), J1 a⟫ = ⟪B - t • H, a⟫ ∧ ⟪A - t • (J1 H + J2 H), J2 a⟫ = ⟪B - t • H, a⟫) ∧ ⟪A - t • (J1 H + J2 H), R1 a⟫ = ⟪h - t • H, a⟫ ∧ ⟪A - t • (J1 H + J2 H), R2 a⟫ = ⟪h - t • H, a⟫ := fun a => by
    --> a : V
    --> ⊢ (⟪A - t • (J1 H + J2 H), J1 a⟫ = ⟪B - t • H, a⟫ ∧ ⟪A - t • (J1 H + J2 H), J2 a⟫ = ⟪B - t • H, a⟫) ∧ ⟪A - t • (J1 H + J2 H), R1 a⟫ = ⟪h - t • H, a⟫ ∧ ⟪A - t • (J1 H + J2 H), R2 a⟫ = ⟪h - t • H, a⟫
    constructor <;> [skip; rw [e]] <;> simp [inner_sub_left, inner_add_left, real_inner_smul_left, a1, a2, a3, a4, jj, jj', rr, rr', oH]
  obtain ⟨nB, zB⟩ := n B BH oB; obtain ⟨nh, zh⟩ := n h hH oh
  --> nB : ⟪B - t • H, B - t • H⟫ = ⟪B, B⟫ - 6 * t ^ 2;  zB : ⟪o, B - t • H⟫ = 0
  --> nh : ⟪h - t • H, h - t • H⟫ = ⟪h, h⟫ - 6 * t ^ 2;  zh : ⟪o, h - t • H⟫ = 0
  generalize A - t • (J1 H + J2 H) = A' at *; generalize B - t • H = B' at *; generalize h - t • H = h' at *
  --> A' : W;  nA : ⟪A', A'⟫ = ⟪A, A⟫ - 12 * t ^ 2;  B' : V;  nB : ⟪B', B'⟫ = ⟪B, B⟫ - 6 * t ^ 2
  --> zB : ⟪o, B'⟫ = 0;  h' : V;  nh : ⟪h', h'⟫ = ⟪h, h⟫ - 6 * t ^ 2;  zh : ⟪o, h'⟫ = 0
  --> M : ∀ J ∈ [J1, J2], ∀ R ∈ [R1, R2], 2 * ⟪R h', J ((5 / 16) • B')⟫ ≤ ⟪(5 / 16) • B', (5 / 16) • B'⟫ + 1 / 16 * ⟪h', h'⟫
  --> b : ∀ (a : V), (⟪A', J1 a⟫ = ⟪B', a⟫ ∧ ⟪A', J2 a⟫ = ⟪B', a⟫) ∧ ⟪A', R1 a⟫ = ⟪h', a⟫ ∧ ⟪A', R2 a⟫ = ⟪h', a⟫
  have S := real_inner_self_nonneg (x := (5 / 4 : ℝ) • A' - (R1 h' + R2 h' + (5 / 8 : ℝ) • (J1 B' + J2 B')))
  --> S : 0 ≤ ⟪(5 / 4) • A' - (R1 h' + R2 h' + (5 / 8) • (J1 B' + J2 B')), (5 / 4) • A' - (R1 h' + R2 h' + (5 / 8) • (J1 B' + J2 B'))⟫
  rw [real_inner_sub_sub_self, real_inner_add_add_self] at S
  --> S : 0 ≤ ⟪(5 / 4) • A', (5 / 4) • A'⟫ - 2 * ⟪(5 / 4) • A', R1 h' + R2 h' + (5 / 8) • (J1 B' + J2 B')⟫ + (⟪R1 h' + R2 h', R1 h' + R2 h'⟫ + 2 * ⟪R1 h' + R2 h', (5 / 8) • (J1 B' + J2 B')⟫ + ⟪(5 / 8) • (J1 B' + J2 B'), (5 / 8) • (J1 B' + J2 B')⟫)
  simp only [inner_smul_right, real_inner_smul_left, inner_add_left, inner_add_right, b, jj, jj', rr, rr', LinearIsometry.inner_map_map, zB, zh, map_smul, List.forall_mem_cons] at S M
  --> S : 0 ≤ 5 / 4 * (5 / 4 * ⟪A', A'⟫) - 2 * (5 / 4 * ⟪h', h'⟫ + 5 / 4 * ⟪h', h'⟫ + 5 / 8 * (5 / 4 * ⟪B', B'⟫ + 5 / 4 * ⟪B', B'⟫)) + (⟪h', h'⟫ + 0 * 0 + (0 * 0 + ⟪h', h'⟫) + 2 * (5 / 8 * (⟪R1 h', J1 B'⟫ + ⟪R2 h', J1 B'⟫ + (⟪R1 h', J2 B'⟫ + ⟪R2 h', J2 B'⟫))) + 5 / 8 * (5 / 8 * (⟪B', B'⟫ + 0 * 0) + 5 / 8 * (0 * 0 + ⟪B', B'⟫)))
  rw [hH]; /-> ⊢ 2 * ⟪h, h⟫ ≤ 5 / 4 * (⟪A, A⟫ - ⟪B, B⟫) + (6 * t) ^ 2 / 8 -/ linarith [M.1.1, M.1.2.1, M.2.1.1, M.2.1.2.1]

def Cubic (O : Space ≃ₗᵢ[ℝ] Space) : Prop := ∃ σ : Equiv.Perm (Fin 3), ∀ k, O (ek k) = ek (σ k) ∨ O (ek k) = -ek (σ k)
lemma cubic_neg : Cubic (.neg ℝ) := ⟨1, fun _ => .inr rfl⟩
lemma gau_iso (O : Space ≃ₗᵢ[ℝ] Space) : MeasurePreserving O gau gau := ⟨O.continuous.measurable, ProbabilityTheory.stdGaussian_map O⟩
lemma gau_iso_int (O : Space ≃ₗᵢ[ℝ] Space) (f : Space → ℝ) : ∫ x, f (O x) ∂gau = ∫ x, f x ∂gau := (gau_iso O).integral_comp O.toHomeomorph.measurableEmbedding f
def H2 (x : Space) : ℝ := ‖x‖ ^ 2 - 3
lemma H2_sl : Sl H2 := (Sl.norm.pow 2).sub (.const 3)
lemma H2_int : ∫ x, H2 x ∂gau = 0 ∧ ∫ x, H2 x * H2 x ∂gau = 6 := by
  have m : ∀ n : ℕ, ∫ x, ‖x‖ ^ n ∂gau = √(2 / π) * gmom n := fun n => by
    --> n : ℕ  ⊢ ∫ (x : Space), ‖x‖ ^ n ∂gau = √(2 / π) * gmom n
    have h := gau_polar n (g := fun _ => 1) (.const 1); simp only [integral_const, smul_eq_mul, mul_one] at h; /-> h : ∫ (x : Space), ‖x‖ ^ n ∂gau = √(2 / π) * gmom n / area * sph.real Set.univ -/ rwa [← area, div_mul_cancel₀ _ area_pos.ne'] at h
  have i := fun n => (Sl.norm.pow n).ible
  --> i : ∀ (n : ℕ), Integrable (fun x => ‖x‖ ^ n) gau
  have a : ∫ x, H2 x ∂gau = 0 := by unfold H2; rw [integral_sub (i 2) (integrable_const _), m, gmom_vals.2.1]; /-> ⊢ 3 - ∫ (a : Space), 3 ∂gau = 0 -/ simp
  refine ⟨a, ?_⟩
  --> ⊢ ∫ (x : Space), H2 x * H2 x ∂gau = 6
  rw [integral_congr_ae (g := fun x => ‖x‖ ^ 4 - 9 - 6 * H2 x) (ae_of_all _ fun x => by unfold H2; ring), integral_sub ((i 4).sub' (integrable_const _)) (H2_sl.ible.const_mul _),
    integral_sub (i 4) (integrable_const _), integral_const_mul, a, m, gmom_vals.2.2]; /-> ⊢ 15 - ∫ (a : Space), 9 ∂gau - 6 * 0 = 6 -/ norm_num
lemma herm_zero {h : Space → ℝ} (s : Sl h) (c : ∀ O, Cubic O → ∀ x, h (O x) = h x) (z : ∫ x, H2 x * h x ∂gau = 0) (k l) : ∫ x, herm k l x * h x ∂gau = 0 := by
  by_cases e : k = l
  --> e : k = l
  · subst e
    --> ⊢ ∫ (x : Space), herm k k x * h x ∂gau = 0
    have d : ∀ l, ∫ x, herm l l x * h x ∂gau = ∫ x, herm k k x * h x ∂gau := fun l => by
      --> ⊢ ∫ (x : Space), herm l l x * h x ∂gau = ∫ (x : Space), herm k k x * h x ∂gau
      have := c (.piLpCongrLeft 2 ℝ ℝ (.swap k l)) ⟨.swap k l, fun _ => .inl (by simp [ek])⟩
      --> this : ∀ (x : Space), h ((LinearIsometryEquiv.piLpCongrLeft 2 ℝ ℝ (Equiv.swap k l)) x) = h x
      rw [← gau_iso_int (.piLpCongrLeft 2 ℝ ℝ (.swap k l))]; simp only [this]; /-> ⊢ ∫ (x : Space), herm l l ((LinearIsometryEquiv.piLpCongrLeft 2 ℝ ℝ (Equiv.swap k l)) x) * h x ∂gau = … -/ simp [herm, ek, Equiv.piCongrLeft']
    rw [integral_congr_ae (g := fun x => ∑ l, herm l l x * h x) (ae_of_all _ fun x => by simp [H2, herm, ek, EuclideanSpace.norm_sq_eq, Fin.sum_univ_three]; /-> x : Space  ⊢ (x.ofLp 0 ^ 2 + x.ofLp 1 ^ 2 + x.ofLp 2 ^ 2 - 3) * h x = (x.ofLp 0 * x.ofLp 0 - 1) * h x + (x.ofLp 1 * x.ofLp 1 - 1) * h x + (x.ofLp 2 * x.ofLp 2 - 1) * h x -/ ring),
      integral_finsetSum _ fun l _ => ((herm_sl l l).mul s).ible] at z
    --> z : ∑ i, ∫ (a : Space), herm i i a * h a ∂gau = 0
    simpa [d] using z
  --> e : ¬k = l
  let O : Space ≃ₗᵢ[ℝ] Space := .piLpCongrRight 2 fun i => if i = k then .neg ℝ else .refl ℝ ℝ
  have o : ∀ x i, O x i = if i = k then -x i else x i := fun x i => by simp [O]; /-> x : Space;  i : Fin 3  ⊢ (if i = k then LinearIsometryEquiv.neg ℝ else LinearIsometryEquiv.refl ℝ ℝ) (x.ofLp i) = if i = k then -x.ofLp i else x.ofLp i -/ split_ifs <;> rfl
  have := c O ⟨1, fun i => by by_cases p : i = k <;> [right; left] <;> ext j <;> rw [o] <;> simp [ek] <;> grind⟩
  --> this : ∀ (x : Space), h (O x) = h x
  have g := gau_iso_int O fun x => herm k l x * h x
  --> g : ∫ (x : Space), herm k l (O x) * h (O x) ∂gau = ∫ (x : Space), herm k l x * h x ∂gau
  simp only [this, herm, o] at g ⊢; simp [ek, Ne.symm e, integral_neg] at g ⊢; /-> g : -∫ (a : Space), a.ofLp k * a.ofLp l * h a ∂gau = ∫ (x : Space), x.ofLp k * x.ofLp l * h x ∂gau  ⊢ ∫ (x : Space), x.ofLp k * x.ofLp l * h x ∂gau = 0 -/ linarith

theorem four_ineq (f g : Om →ᵇ ℝ) (s1 : ∀ x y z, f (y, x, z) = f (x, y, z)) (s2 : ∀ x y z, f (x, z, y) = f (x, y, z)) (s3 : ∀ x y z, f (x, y, -z) = f (x, y, z))
    (cu : ∀ O, Cubic O → ∀ x y z, f (O x, O y, O z) = f (x, y, z)) (f0 : ∫ y, f y ∂gau3 = 0) (hg : ∀ x y z, g (x, y, z) = f (x, rot (π / 4) (y, z))) :
    (∀ x y z, g (x, y, -z) = g (x, y, z)) ∧ ∃ η : ℝ, η = ∫ y, g y * H2 y.2.2 ∂gau3 ∧ 6 * nsq (av 2 g) ≤ 13 / 4 * nsq g + 3 / 8 * η ^ 2 := by
  have s4 : ∀ x y z, f (x, -y, z) = f (x, y, z) := fun x y z => by rw [s2, s3, s2]
  have g2 : ∀ x y z, g (x, z, y) = g (x, y, z) := fun x y z => by rw [hg, hg, rot, ← s3]; /-> x y z : Space  ⊢ f (x, cos (π / 4) • (z, y).1 + sin (π / 4) • (z, y).2, -(-sin (π / 4) • (z, y).1 + cos (π / 4) • (z, y).2)) = f (x, rot (π / 4) (y, z)) -/ simp [rot, add_comm]
  have g3 : ∀ x y z, g (x, y, -z) = g (x, y, z) := fun x y z => by rw [hg, hg, rot, s2, ← s3, ← s4]; /-> x y z : Space  ⊢ f (x, -(-sin (π / 4) • (y, -z).1 + cos (π / 4) • (y, -z).2), -(cos (π / 4) • (y, -z).1 + sin (π / 4) • (y, -z).2)) = f (x, rot (π / 4) (y, z)) -/ simp [rot, add_comm]
  have gc : ∀ O, Cubic O → ∀ x y z, g (O x, O y, O z) = g (x, y, z) := fun O c x y z => by rw [hg, hg, rot, rot, ← cu O c x]; /-> O : Space ≃ₗᵢ[ℝ] Space;  c : Cubic O;  x y z : Space  ⊢ f (O x, cos (π / 4) • (O y, O z).1 + sin (π / 4) • (O y, O z).2, -sin (π / 4) • (O y, O z).1 + cos (π / 4) • (O y, O z).2) = f (O x, O (cos (π / 4) • (y, z).1 + sin (π / 4) • (y, z).2), O (-sin (π / 4) • (y, z).1 + cos (π / 4) • (y, z).2)) -/ simp
  have mR := (MeasurePreserving.id gau).prod (rot_mp (π / 4))
  --> mR : MeasurePreserving (Prod.map id (rot (π / 4))) (gau.prod (gau.prod gau)) (gau.prod (gau.prod gau))
  have g0 : ∫ y, g y ∂gau3 = 0 := by rw [← f0, ← mp_int mR f.continuous.aestronglyMeasurable]; congr 1; funext y; /-> y : Om  ⊢ g y = f (Prod.map id (rot (π / 4)) y) -/ exact hg ..
  refine ⟨g3, _, rfl, ?_⟩
  --> ⊢ 6 * nsq (av 2 g) ≤ 13 / 4 * nsq g + 3 / 8 * (∫ (y : Om), g y * H2 y.2.2 ∂gau3) ^ 2
  have n1 : nsq g = nsq f := nsq_mp mR hg
  have n2 : nsq (av 0 g) = nsq (av 0 f) := nsq_mp mR fun x y z => by simp only [av0, hg]; /-> x y z : Space  ⊢ ∫ (w : Space), f (w, rot (π / 4) (y, z)) ∂gau = (av 0 f) (Prod.map id (rot (π / 4)) (x, y, z)) -/ rfl
  have n3 : nsq (av 1 (av 2 g)) = nsq (av 1 (av 2 f)) := nsq_mp (.id _) fun x y z => by
    --> x y z : Space  ⊢ (av 1 (av 2 g)) (x, y, z) = (av 1 (av 2 f)) (id (x, y, z))
    simp only [id, av1, av2]; rw [← integral_prod _ (bc_ible g fun p => (x, p)), ← integral_prod _ (bc_ible f fun p => (x, p)), ← mp_int (rot_mp (π / 4)) (bc_ible f fun p => (x, p)).1]; /-> ⊢ ∫ (z : Space × Space), g (x, z) ∂gau.prod gau = ∫ (x_1 : Space × Space), f (x, rot (π / 4) x_1) ∂gau.prod gau -/ simp only [← hg]
  have n4 : ∀ g : Om →ᵇ ℝ, (∀ x y z, g (x, z, y) = g (x, y, z)) → nsq (av 1 g) = nsq (av 2 g) ∧ nsq (av 0 (av 1 g)) = nsq (av 0 (av 2 g)) := fun g s => by
    --> hg : ∀ (x y z : Space), g✝ (x, y, z) = f (x, rot (π / 4) (y, z))
    --> g2 : ∀ (x y z : Space), g✝ (x, z, y) = g✝ (x, y, z)
    --> g3 : ∀ (x y z : Space), g✝ (x, y, -z) = g✝ (x, y, z)
    --> gc : ∀ (O : Space ≃ₗᵢ[ℝ] Space), Cubic O → ∀ (x y z : Space), g✝ (O x, O y, O z) = g✝ (x, y, z)
    --> g0 : ∫ (y : Om), g✝ y ∂gau3 = 0;  n1 : nsq g✝ = nsq f;  n2 : nsq (av 0 g✝) = nsq (av 0 f)
    --> n3 : nsq (av 1 (av 2 g✝)) = nsq (av 1 (av 2 f));  s : ∀ (x y z : Space), g (x, z, y) = g (x, y, z)
    --> ⊢ nsq (av 1 g) = nsq (av 2 g) ∧ nsq (av 0 (av 1 g)) = nsq (av 0 (av 2 g))
    constructor <;> refine nsq_mp mp23 fun x y z => ?_ <;> simp only [av0, av1, av2, s _ z]
  have n5 : nsq (av 0 f) = nsq (av 1 f) ∧ nsq (av 0 (av 2 f)) = nsq (av 1 (av 2 f)) := by
    constructor <;> refine nsq_mp mp12 fun x y z => ?_ <;> simp only [av0, av1, av2, s1 y]
  suffices 2 * nsq (av 0 (av 1 g)) ≤ 5 / 4 * (nsq (av 0 f) - nsq (av 0 (av 1 f))) + (∫ y, g y * H2 y.2.2 ∂gau3) ^ 2 / 8 by linarith [hoeffding f, hoeffding g, n4 f s2, n4 g g2]
  have p2 : MeasurePreserving (fun y : Om => y.2) gau3 (gau.prod gau) := measurePreserving_snd
  have mf : MeasurePreserving Prod.fst (gau.prod gau) gau := measurePreserving_fst
  have ms : MeasurePreserving Prod.snd (gau.prod gau) gau := measurePreserving_snd
  have r2 := (rot_mp (π / 4)).comp p2
  --> r2 : MeasurePreserving (rot (π / 4) ∘ fun y => y.2) gau3 (gau.prod gau)
  have K : ∀ g : Om →ᵇ ℝ, (∀ x y z, g (x, z, y) = g (x, y, z)) → (∀ O, Cubic O → ∀ x y z, g (O x, O y, O z) = g (x, y, z)) → ∃ h, Sl h ∧ (∀ O, Cubic O → ∀ x, h (O x) = h x) ∧
      nsq (av 0 (av 1 g)) = ∫ x, h x * h x ∂gau ∧ ∀ k, Integrable k gau → ∫ y, g y * k y.2.2 ∂gau3 = ∫ x, h x * k x ∂gau ∧ ∫ y, g y * k y.2.1 ∂gau3 = ∫ x, h x * k x ∂gau := fun g s c => by
    --> hg : ∀ (x y z : Space), g✝ (x, y, z) = f (x, rot (π / 4) (y, z))
    --> g2 : ∀ (x y z : Space), g✝ (x, z, y) = g✝ (x, y, z)
    --> g3 : ∀ (x y z : Space), g✝ (x, y, -z) = g✝ (x, y, z)
    --> gc : ∀ (O : Space ≃ₗᵢ[ℝ] Space), Cubic O → ∀ (x y z : Space), g✝ (O x, O y, O z) = g✝ (x, y, z)
    --> g0 : ∫ (y : Om), g✝ y ∂gau3 = 0;  n1 : nsq g✝ = nsq f;  n2 : nsq (av 0 g✝) = nsq (av 0 f)
    --> n3 : nsq (av 1 (av 2 g✝)) = nsq (av 1 (av 2 f));  s : ∀ (x y z : Space), g (x, z, y) = g (x, y, z)
    --> c : ∀ (O : Space ≃ₗᵢ[ℝ] Space), Cubic O → ∀ (x y z : Space), g (O x, O y, O z) = g (x, y, z)
    --> ⊢ ∃ h, Sl h ∧ (∀ (O : Space ≃ₗᵢ[ℝ] Space), Cubic O → ∀ (x : Space), h (O x) = h x) ∧ nsq (av 0 (av 1 g)) = ∫ (x : Space), h x * h x ∂gau ∧ ∀ (k : Space → ℝ), Integrable k gau → ∫ (y : Om), g y * k y.2.2 ∂gau3 = ∫ (x : Space), h x * k x ∂gau ∧ ∫ (y : Om), g y * k y.2.1 ∂gau3 = ∫ (x : Space), h x * k x ∂gau
    have sl : Sl fun z => av 0 (av 1 g) (0, 0, z) := .bdd _ fun _ => (av 0 (av 1 g)).norm_coe_le_norm _
    refine ⟨_, sl, fun O o z => ?_, mp_int (ms.comp p2) (sl.mul sl).ible.1, fun k i => ?_⟩
    --> O : Space ≃ₗᵢ[ℝ] Space;  o : Cubic O;  z : Space
    --> ⊢ (av 0 (av 1 g)) (0, 0, O z) = (av 0 (av 1 g)) (0, 0, z)
    · simp only [av0, av1]; rw [← gau_iso_int O]; congr 1; funext x; rw [← gau_iso_int O]; /-> x : Space  ⊢ ∫ (x_1 : Space), g (O x, O x_1, O z) ∂gau = ∫ (w : Space), g (x, w, z) ∂gau -/ simp only [c O o]
    --> k : Space → ℝ;  i : Integrable k gau
    --> ⊢ ∫ (y : Om), g y * k y.2.2 ∂gau3 = ∫ (x : Space), (av 0 (av 1 g)) (0, 0, x) * k x ∂gau ∧ ∫ (y : Om), g y * k y.2.1 ∂gau3 = ∫ (x : Space), (av 0 (av 1 g)) (0, 0, x) * k x ∂gau
    have j : Integrable (fun y : Om => k y.2.2) gau3 := (ms.comp p2).integrable_comp_of_integrable i
    have e : ∫ y, g y * k y.2.2 ∂gau3 = ∫ x, av 0 (av 1 g) (0, 0, x) * k x ∂gau := by
      rw [← av_mul 1 g j fun _ _ => rfl, ← av_mul 0 _ j fun _ _ => rfl]; /-> ⊢ ∫ (y : Om), (av 0 (av 1 g)) y * k y.2.2 ∂gau3 = ∫ (x : Space), (av 0 (av 1 g)) (0, 0, x) * k x ∂gau -/ exact mp_int (ms.comp p2) (sl.ible.1.mul i.1)
    refine ⟨e, Eq.trans ?_ ((mp_int mp23 (g.continuous.aestronglyMeasurable.mul j.1)).trans e)⟩
    --> ⊢ ∫ (y : Om), g y * k y.2.1 ∂gau3 = ∫ (x : Om), (⇑g * fun y => k y.2.2) (x.1, x.2.2, x.2.1) ∂gau3
    congr 1; funext y; /-> y : Om  ⊢ g y * k y.2.1 = (⇑g * fun y => k y.2.2) (y.1, y.2.2, y.2.1) -/ exact congrArg (· * _) (s ..)
  obtain ⟨B, sB, cB, nB, kB⟩ := K f s2 cu; obtain ⟨h, sh, ch, nh, kh⟩ := K g g2 gc
  --> B : Space → ℝ;  sB : Sl B;  cB : ∀ (O : Space ≃ₗᵢ[ℝ] Space), Cubic O → ∀ (x : Space), B (O x) = B x
  --> nB : nsq (av 0 (av 1 f)) = ∫ (x : Space), B x * B x ∂gau
  --> kB : ∀ (k : Space → ℝ), Integrable k gau → ∫ (y : Om), f y * k y.2.2 ∂gau3 = ∫ (x : Space), B x * k x ∂gau ∧ ∫ (y : Om), f y * k y.2.1 ∂gau3 = ∫ (x : Space), B x * k x ∂gau
  --> h : Space → ℝ;  sh : Sl h;  ch : ∀ (O : Space ≃ₗᵢ[ℝ] Space), Cubic O → ∀ (x : Space), h (O x) = h x
  --> nh : nsq (av 0 (av 1 g)) = ∫ (x : Space), h x * h x ∂gau
  --> kh : ∀ (k : Space → ℝ), Integrable k gau → ∫ (y : Om), g y * k y.2.2 ∂gau3 = ∫ (x : Space), h x * k x ∂gau ∧ ∫ (y : Om), g y * k y.2.1 ∂gau3 = ∫ (x : Space), h x * k x ∂gau
  have lA : MemLp (av 0 f) 2 gau3 := .of_bound (by fun_prop) _ (ae_of_all _ (av 0 f).norm_coe_le_norm)
  have ind : ∀ {T} (m : MeasurePreserving T gau3 (gau.prod gau)) a b, ⟪pull (mf.comp m) a, pull (ms.comp m) b⟫ = ⟪(Sl.const 1).lp.toLp, a⟫ * ⟪(Sl.const 1).lp.toLp, b⟫ := fun m a b => by
    --> T✝ : Om → Space × Space;  m : MeasurePreserving T✝ gau3 (gau.prod gau);  a b : ↥(Lp ℝ 2 gau)
    --> ⊢ ⟪(pull ⋯) a, (pull ⋯) b⟫ = ⟪MemLp.toLp (fun x => 1) ⋯, a⟫ * ⟪MemLp.toLp (fun x => 1) ⋯, b⟫
    rw [← Lp.toLp_coeFn a (Lp.memLp a), ← Lp.toLp_coeFn b (Lp.memLp b)]; simp only [pull_toLp, inner_toLp, one_mul]
    --> ⊢ ∫ (x : Om), (↑↑a ∘ Prod.fst ∘ T✝) x * (↑↑b ∘ Prod.snd ∘ T✝) x ∂gau3 = (∫ (x : Space), ↑↑a x ∂gau) * ∫ (x : Space), ↑↑b x ∂gau
    rw [← integral_prod_mul]; /-> ⊢ … = ∫ (z : Space × Space), ↑↑a z.1 * ↑↑b z.2 ∂gau.prod gau -/ exact mp_int m (f := fun p => a p.1 * b p.2) (by fun_prop)
  have aA : ∀ {T} (m : MeasurePreserving T gau3 gau) {h} (s : Sl h), (∀ y w, T (put 0 y w) = T y) → (∀ k, Integrable k gau → ∫ y, f y * k (T y) ∂gau3 = ∫ x, h x * k x ∂gau) → ∀ a, ⟪lA.toLp, pull m a⟫ = ⟪s.lp.toLp, a⟫ := fun m h s e k a => by
    --> sh : Sl h✝;  ch : ∀ (O : Space ≃ₗᵢ[ℝ] Space), Cubic O → ∀ (x : Space), h✝ (O x) = h✝ x
    --> nh : nsq (av 0 (av 1 g)) = ∫ (x : Space), h✝ x * h✝ x ∂gau
    --> kh : ∀ (k : Space → ℝ), Integrable k gau → ∫ (y : Om), g y * k y.2.2 ∂gau3 = ∫ (x : Space), h✝ x * k x ∂gau ∧ ∫ (y : Om), g y * k y.2.1 ∂gau3 = ∫ (x : Space), h✝ x * k x ∂gau
    --> T✝ : Om → Space;  m : MeasurePreserving T✝ gau3 gau;  s : Sl h
    --> e : ∀ (y : Om) (w : Space), T✝ (put 0 y w) = T✝ y
    --> k : ∀ (k : Space → ℝ), Integrable k gau → ∫ (y : Om), f y * k (T✝ y) ∂gau3 = ∫ (x : Space), h x * k x ∂gau
    --> a : ↥(Lp ℝ 2 gau)  ⊢ ⟪MemLp.toLp (⇑(av 0 f)) lA, (pull m) a⟫ = ⟪MemLp.toLp h ⋯, a⟫
    have i := (Lp.memLp a).integrable one_le_two
    --> i : Integrable (↑↑a) gau
    rw [← Lp.toLp_coeFn a (Lp.memLp a), pull_toLp, inner_toLp, inner_toLp, av_mul 0 f (m.integrable_comp_of_integrable i) fun y w => congrArg a (e y w)]; /-> ⊢ ∫ (y : Om), f y * (↑↑a ∘ T✝) y ∂gau3 = ∫ (x : Space), h x * ↑↑a x ∂gau -/ exact k a i
  have z0 : ∀ {h} (s : Sl h), ∫ x, h x ∂gau = 0 → ⟪(Sl.const 1).lp.toLp, s.lp.toLp⟫ = 0 := fun s z => by rw [inner_toLp]; /-> s : Sl h✝;  z : ∫ (x : Space), h✝ x ∂gau = 0  ⊢ ∫ (x : Space), 1 * h✝ x ∂gau = 0 -/ simpa
  have B0 : ∫ x, B x ∂gau = 0 := by simpa [f0] using (kB _ (integrable_const 1)).1.symm
  have h0 : ∫ x, h x ∂gau = 0 := by simpa [g0] using (kh _ (integrable_const 1)).1.symm
  have sw : ∀ {k : Space × Space → ℝ}, Integrable k (gau.prod gau) → ∫ y, f y * k (rot (π / 4) y.2) ∂gau3 = ∫ y, g y * k y.2 ∂gau3 := fun i => by
    --> k✝ : Space × Space → ℝ;  i : Integrable k✝ (gau.prod gau)
    --> ⊢ ∫ (y : Om), f y * k✝ (rot (π / 4) y.2) ∂gau3 = ∫ (y : Om), g y * k✝ y.2 ∂gau3
    refine Eq.trans ?_ (mp_int mR (g.continuous.aestronglyMeasurable.mul (p2.integrable_comp_of_integrable i).1))
    --> ⊢ … = ∫ (x : Space × Space × Space), g (Prod.map id (rot (π / 4)) x) * k✝ (Prod.map id (rot (π / 4)) x).2 ∂gau.prod (gau.prod gau)
    congr 1; funext ⟨x, y, z⟩; refine congrArg (· * _) (Eq.trans ?_ (hg _ _ _).symm)
    --> x y z : Space
    --> ⊢ f (x, y, z) = f (id x, rot (π / 4) (cos (π / 4) • (y, z).1 + sin (π / 4) • (y, z).2, -sin (π / 4) • (y, z).1 + cos (π / 4) • (y, z).2))
    rw [s2, ← s3]; /-> ⊢ f (x, z, -y) = … -/ refine congrArg f (Prod.ext rfl (Prod.ext ?_ ?_)) <;> simp only [rot, cos_pi_div_four, sin_pi_div_four] <;> match_scalars <;> ring_nf <;> norm_num
  have S := shells (pull (mf.comp p2)) (pull (ms.comp p2)) (pull (mf.comp r2)) (pull (ms.comp r2)) lA.toLp sB.lp.toLp sh.lp.toLp H2_sl.lp.toLp _ (ind p2) (ind r2)
    (aA _ sB (fun _ _ => rfl) fun k i => (kB k i).2) (aA _ sB (fun _ _ => rfl) fun k i => (kB k i).1)
    (aA _ sh (fun _ _ => rfl) fun k i => (sw (mf.integrable_comp_of_integrable i)).trans (kh k i).2) (aA _ sh (fun _ _ => rfl) fun k i => (sw (ms.integrable_comp_of_integrable i)).trans (kh k i).1)
    (z0 sB B0) (z0 sh h0) (z0 H2_sl H2_int.1) (by rw [inner_toLp, H2_int.2]) ?_ fun t z => ?_
  --> S : 2 * ⟪MemLp.toLp h ⋯, MemLp.toLp h ⋯⟫ ≤ 5 / 4 * (⟪MemLp.toLp (⇑(av 0 f)) lA, MemLp.toLp (⇑(av 0 f)) lA⟫ - ⟪MemLp.toLp B ⋯, MemLp.toLp B ⋯⟫) + ⟪MemLp.toLp h ⋯, MemLp.toLp H2 ⋯⟫ ^ 2 / 8
  · simp only [inner_toLp] at S; /-> S : 2 * ∫ (x : Space), h x * h x ∂gau ≤ 5 / 4 * (∫ (x : Om), (av 0 f) x * (av 0 f) x ∂gau3 - ∫ (x : Space), B x * B x ∂gau) + (∫ (x : Space), h x * H2 x ∂gau) ^ 2 / 8 -/ rwa [nB, nh, (kh _ H2_sl.ible).1]
  --> ⊢ (pull ⋯) (MemLp.toLp H2 ⋯) + (pull ⋯) (MemLp.toLp H2 ⋯) = (pull ⋯) (MemLp.toLp H2 ⋯) + (pull ⋯) (MemLp.toLp H2 ⋯)
  · simp only [pull_toLp, ← MemLp.toLp_add]; refine MemLp.toLp_congr _ _ (ae_of_all _ fun y => ?_)
    --> y : Om
    --> ⊢ ((H2 ∘ Prod.fst ∘ fun y => y.2) + H2 ∘ Prod.snd ∘ fun y => y.2) y = ((H2 ∘ Prod.fst ∘ rot (π / 4) ∘ fun y => y.2) + H2 ∘ Prod.snd ∘ rot (π / 4) ∘ fun y => y.2) y
    simp [H2, rot, EuclideanSpace.norm_sq_eq, Fin.sum_univ_three]; ring_nf; /-> ⊢ -6 + y.2.1.ofLp 0 ^ 2 + y.2.1.ofLp 1 ^ 2 + y.2.1.ofLp 2 ^ 2 + y.2.2.ofLp 0 ^ 2 + y.2.2.ofLp 1 ^ 2 + y.2.2.ofLp 2 ^ 2 = -6 + y.2.1.ofLp 0 ^ 2 * √2 ^ 2 * (1 / 2) + y.2.1.ofLp 1 ^ 2 * √2 ^ 2 * (1 / 2) + y.2.1.ofLp 2 ^ 2 * √2 ^ 2 * (1 / 2) + y.2.2.ofLp 0 ^ 2 * √2 ^ 2 * (1 / 2) + y.2.2.ofLp 1 ^ 2 * √2 ^ 2 * (1 / 2) + y.2.2.ofLp 2 ^ 2 * √2 ^ 2 * (1 / 2) -/ simp
  --> t : ℝ;  z : ⟪MemLp.toLp H2 ⋯, MemLp.toLp h ⋯ - t • MemLp.toLp H2 ⋯⟫ = 0
  --> ⊢ ∀ J ∈ [pull ⋯, pull ⋯], ∀ R ∈ [pull ⋯, pull ⋯], 2 * ⟪R (MemLp.toLp h ⋯ - t • MemLp.toLp H2 ⋯), J ((5 / 16) • (MemLp.toLp B ⋯ - t • MemLp.toLp H2 ⋯))⟫ ≤ ⟪(5 / 16) • (MemLp.toLp B ⋯ - t • MemLp.toLp H2 ⋯), (5 / 16) • (MemLp.toLp B ⋯ - t • MemLp.toLp H2 ⋯)⟫ + 1 / 16 * ⟪MemLp.toLp h ⋯ - t • MemLp.toLp H2 ⋯, MemLp.toLp h ⋯ - t • MemLp.toLp H2 ⋯⟫
  have sh' := sh.sub ((Sl.const t).mul H2_sl); have sB' := (Sl.const (5 / 16)).mul (sB.sub ((Sl.const t).mul H2_sl))
  --> sh' : Sl fun x => h x - t * H2 x;  sB' : Sl fun x => 5 / 16 * (B x - t * H2 x)
  simp only [← MemLp.toLp_const_smul, ← MemLp.toLp_sub, List.forall_mem_cons, pull_toLp, inner_toLp] at z ⊢
  --> z : ∫ (x : Space), H2 x * (h - t • H2) x ∂gau = 0  ⊢ (long)
  change Sl (h - t • H2) at sh'; change Sl ((5 / 16 : ℝ) • (B - t • H2)) at sB'
  have c1 : ∀ O, Cubic O → ∀ x, (h - t • H2) (O x) = (h - t • H2) x := fun O o x => by simp [ch O o, H2]
  have e2 : ∀ x, ((5 / 16 : ℝ) • (B - t • H2)) (-x) = ((5 / 16 : ℝ) • (B - t • H2)) x := fun x => by simpa [H2] using cB _ cubic_neg x
  have z1 : ∫ x, (h - t • H2) x ∂gau = 0 := by simp [integral_sub sh.ible (H2_sl.ible.const_mul t), integral_const_mul, h0, H2_int.1]
  simp only [List.not_mem_nil, false_imp_iff, implies_true]
  generalize h - t • H2 = u at *; generalize (5 / 16 : ℝ) • (B - t • H2) = v at *
  --> u : Space → ℝ;  z : ∫ (x : Space), H2 x * u x ∂gau = 0;  sh' : Sl u
  --> c1 : ∀ (O : Space ≃ₗᵢ[ℝ] Space), Cubic O → ∀ (x : Space), u (O x) = u x
  --> z1 : ∫ (x : Space), u x ∂gau = 0;  v : Space → ℝ;  sB' : Sl v;  e2 : ∀ (x : Space), v (-x) = v x
  --> ⊢ (long)
  have e1 : ∀ x, u (-x) = u x := c1 _ cubic_neg
  have M := mehler sh' sB' e1 z1 (b := 1) le_rfl (by norm_num)
  --> M : 2 * ∫ (p : Space × Space), u (rot (π / 4) p).1 * v p.1 ∂gau.prod gau ≤ ∫ (x : Space), v x * v x ∂gau + 1 / 16 * ∫ (x : Space), u x * u x ∂gau + 1 * ∑ k, ∑ l, (∫ (x : Space), herm k l x * u x ∂gau) ^ 2
  --> ⊢ (long)
  simp only [herm_zero sh' c1 z, zero_pow two_ne_zero, Finset.sum_const_zero, mul_zero, add_zero] at M
  --> M : 2 * ∫ (p : Space × Space), u (rot (π / 4) p).1 * v p.1 ∂gau.prod gau ≤ ∫ (x : Space), v x * v x ∂gau + 1 / 16 * ∫ (x : Space), u x * u x ∂gau
  --> ⊢ (long)
  have T : ∀ {T} (m : MeasurePreserving T gau3 (gau.prod gau)) {w : Om → ℝ}, (∀ y, w y = u (rot (π / 4) (T y)).1 * v (T y).1) → 2 * ∫ y, w y ∂gau3 ≤ ∫ x, v x * v x ∂gau + 1 / 16 * ∫ x, u x * u x ∂gau := fun m w e => by
    --> T✝ : Om → Space × Space;  m : MeasurePreserving T✝ gau3 (gau.prod gau);  w : Om → ℝ
    --> e : ∀ (y : Om), w y = u (rot (π / 4) (T✝ y)).1 * v (T✝ y).1
    --> ⊢ 2 * ∫ (y : Om), w y ∂gau3 ≤ ∫ (x : Space), v x * v x ∂gau + 1 / 16 * ∫ (x : Space), u x * u x ∂gau
    simp only [e]; /-> ⊢ 2 * ∫ (y : Om), u (rot (π / 4) (T✝ y)).1 * v (T✝ y).1 ∂gau3 ≤ … -/ rwa [mp_int m (f := fun p => u (rot (π / 4) p).1 * v p.1) ((sh'.1.comp (rot_mp _).1.fst).mul (sB'.1.comp measurable_fst)).aestronglyMeasurable]
  have sp := Measure.measurePreserving_swap (μ := gau) (ν := gau); have ng := ((gau_iso (.neg ℝ)).prod (.id gau)).comp p2
  --> sp : MeasurePreserving Prod.swap (gau.prod gau) (gau.prod gau)
  --> ng : MeasurePreserving (Prod.map (⇑(LinearIsometryEquiv.neg ℝ)) id ∘ fun y => y.2) gau3 (gau.prod gau)
  --> ⊢ (long)
  exact ⟨⟨T p2 fun _ => rfl, T ng fun y => by simp [rot, e2], by simp⟩, ⟨T (sp.comp p2) fun y => by simp [rot, add_comm], T (sp.comp ng) fun y => by simp [rot, add_comm], by simp⟩, by simp⟩
end Four
/-! Removal of the centre of mass, and reduction to symmetric states. -/
section Frame
open Real
lemma haar_lin {X Y : Type} [NormedAddCommGroup X] [NormedSpace ℝ X] [FiniteDimensional ℝ X] [MeasureSpace X] [BorelSpace X] [(volume : Measure X).IsAddHaarMeasure]
    [NormedAddCommGroup Y] [NormedSpace ℝ Y] [FiniteDimensional ℝ Y] [MeasureSpace Y] [BorelSpace Y] [(volume : Measure Y).IsAddHaarMeasure] (M : X ≃L[ℝ] Y) :
    ∃ c : ℝ, 0 < c ∧ ∀ f : Y → ℝ, (Integrable f → Integrable fun x => f (M x)) ∧ ∫ x, f (M x) = c * ∫ y, f y := by
  have e := Measure.isAddLeftInvariant_eq_smul (volume.map M) volume
  --> e : Measure.map (⇑M) volume = (Measure.map (⇑M) volume).addHaarScalarFactor volume • volume
  have m : MeasurableEmbedding M := M.toHomeomorph.measurableEmbedding
  refine ⟨_, NNReal.coe_pos.2 (Measure.addHaarScalarFactor_pos_of_isAddHaarMeasure (volume.map M) volume), fun f => ⟨fun i => m.integrable_map_iff.1 ?_, ?_⟩⟩
  --> f : Y → ℝ;  i : Integrable f volume  ⊢ Integrable f (Measure.map (⇑M) volume)
  · rw [e]; /-> ⊢ Integrable f ((Measure.map (⇑M) volume).addHaarScalarFactor volume • volume) -/ exact i.smul_measure_nnreal
  --> f : Y → ℝ
  --> ⊢ ∫ (x : X), f (M x) = ↑((Measure.map (⇑M) volume).addHaarScalarFactor volume) * ∫ (y : Y), f y
  · rw [← m.integral_map]; conv_lhs => rw [e]
    --> ⊢ ∫ (y : Y), f y ∂… volume • volume = ↑((Measure.map (⇑M) volume).addHaarScalarFactor volume) * ∫ (y : Y), f y
    exact integral_smul_nnreal_measure ..
def vv (i : Fin 4) (e : Space) : Om := ![(-e, -e, -e), (e, 0, 0), (0, e, 0), (0, 0, e)] i
lemma vv_neg (i e) : vv i (-e) = -vv i e := by fin_cases i <;> simp [vv]
lemma pos_vv (a b i e) : pos a (vv i e) - pos b (vv i e) = ((if a = i then 1 else 0) - (if b = i then 1 else 0) : ℝ) • e := by
  have : ∀ a, pos a (vv i e) = ((if a = i then 1 else 0) - (if 0 = i then 1 else 0) : ℝ) • e := fun a => by fin_cases a <;> fin_cases i <;> simp [vv]
  rw [this, this]; /-> ⊢ ((if a = i then 1 else 0) - if 0 = i then 1 else 0) • e - ((if b = i then 1 else 0) - if 0 = i then 1 else 0) • e = … -/ module
lemma Dis.rl_vv {i j k l} (h : Dis i j k l) (e) : rl i j k l (vv i e) = vv 0 e ∧ rl i j k l (vv j e) = vv 1 e ∧ rl i j k l (vv k e) = vv 2 e ∧ rl i j k l (vv l e) = vv 3 e := by
  obtain ⟨a, b, c, d, f, g⟩ := h.nodup
  --> a : i ≠ j;  b : i ≠ k;  c : i ≠ l;  d : j ≠ k;  f : j ≠ l;  g : k ≠ l
  simp only [rl_apply, pos_vv]; simp [vv, a, b, c, d, f, g, a.symm, b.symm, c.symm, d.symm, f.symm, g.symm]
def KE (L : Om →L[ℝ] ℝ) : ℝ := ∑ i, ∑ k, L (vv i (ek k)) ^ 2
def psum (v : ℝ → ℝ) (y : Om) : ℝ := v (dd 0 1 y) + v (dd 0 2 y) + v (dd 0 3 y) + v (dd 2 3 y) + v (dd 1 3 y) + v (dd 1 2 y)
def om3 (O : Space ≃ₗᵢ[ℝ] Space) : Om →L[ℝ] Om := .prodMap (O : Space →L[ℝ] Space) (.prodMap (O : Space →L[ℝ] Space) (O : Space →L[ℝ] Space))
lemma om3_apply (O y) : om3 O y = (O y.1, O y.2.1, O y.2.2) := rfl
@[simp] lemma dd_om3 (O i j y) : dd i j (om3 O y) = dd i j y := by
  have : ∀ i, pos i (om3 O y) = O (pos i y) := fun i => by fin_cases i <;> simp [om3_apply]
  simp only [dd, this, ← map_sub, O.norm_map]
structure Test (φ : Om → ℝ) : Prop where
  diff : ContDiff ℝ 1 φ
  supp : HasCompactSupport φ
def Sy (φ : Om → ℝ) : Prop := (∀ {i j k l}, Dis i j k l → ∀ y, φ (rl i j k l y) = φ y) ∧ ∀ O, Cubic O → ∀ y, φ (om3 O y) = φ y
lemma psum_sy (v) : Sy (psum v) := ⟨fun h y => by simpa [psum] using (h.sum (fun a b => v (dd a b y)) fun a b => by rw [dd_comm]).symm, by simp [psum]⟩
def QF (V φ : Om → ℝ) : ℝ := ∫ y, (20.735 * KE (fderiv ℝ φ y) + V y * φ y ^ 2)
lemma dom_const (c : ℝ) : Dom ss fun _ => c := by simpa using (Dis.id.star 0 0 0).smul c
lemma Dis.dom {i j k l} (h : Dis i j k l) {v : ℝ → ℝ} (m : Measurable v) {C : ℝ} (b : ∀ r, 0 ≤ r → |v r| ≤ C * (1 + r⁻¹ ^ 2)) : Dom Alpha.ss fun y => v (dd i j y) :=
  (((dom_const 1).add (h.s1.star (2 * 2) 0 0)).smul C).mono (ae_of_all _ fun y => by simpa only [pow_mul, root_sq, pow_zero, mul_one] using b _ (dd_nn i j y))
lemma psum_dom {v : ℝ → ℝ} (m : Measurable v) {C : ℝ} (b : ∀ r, 0 ≤ r → |v r| ≤ C * (1 + r⁻¹ ^ 2)) : Dom ss (psum v) :=
  ((((((dis 0 1 2 3).dom m b).add ((dis 0 2 1 3).dom m b)).add ((dis 0 3 1 2).dom m b)).add ((dis 2 3 0 1).dom m b)).add ((dis 1 3 0 2).dom m b)).add ((dis 1 2 0 3).dom m b)
variable {V φ : Om → ℝ}
lemma grad_ible {X : Type} [NormedAddCommGroup X] [NormedSpace ℝ X] [MeasureSpace X] [BorelSpace X] [IsFiniteMeasureOnCompacts (volume : Measure X)] {f : X → ℝ} (d : ContDiff ℝ 1 f) (k : HasCompactSupport f) (v : X) :
    Integrable fun x => fderiv ℝ f x v ^ 2 := (((d.continuous_fderiv one_ne_zero).clm_apply continuous_const).pow 2).integrable_of_hasCompactSupport (sq_compact (k.fderiv_apply ℝ v))
lemma Test.ke (t : Test φ) : Integrable fun y => KE (fderiv ℝ φ y) := integrable_finsetSum _ fun _ _ => integrable_finsetSum _ fun _ _ => grad_ible t.1 t.2 _
lemma Test.pot (t : Test φ) (h : Dom ss V) : Integrable fun y => V y * φ y ^ 2 := h.compact ss_cont (t.1.continuous.pow 2) (sq_compact t.2)
lemma Test.ible (t : Test φ) (h : Dom ss V) : Integrable fun y => 20.735 * KE (fderiv ℝ φ y) + V y * φ y ^ 2 := (t.ke.const_mul _).add (t.pot h)

lemma nonneg_at_zero {f : ℝ → ℝ} (h : ∀ t, t ≠ 0 → 0 ≤ f t) (c : Continuous f) : 0 ≤ f 0 :=
  (dense_compl_singleton (0:ℝ)).induction (P := fun t => 0 ≤ f t) h (isClosed_le continuous_const c) 0
theorem symmetrize (hV : Dom ss V) (sV : Sy V) (H : ∀ φ, Test φ → Sy φ → 0 ≤ QF V φ) (t : Test φ) : 0 ≤ QF V φ := by
  let E : Set Om := (Set.range fun p : Fin 4 × Fin 3 => vv p.1 (ek p.2)) ∪ Set.range fun p : Fin 4 × Fin 3 => -vv p.1 (ek p.2)
  let G : (Om →L[ℝ] Om) → Prop := fun T => MeasurePreserving T ∧ Set.MapsTo T E E ∧ (∀ y, V (T y) = V y) ∧ ∀ L, KE (L ∘L T) = KE L
  have fin : {T | G T}.Finite := by
    refine Set.finite_coe_iff.1 (Finite.of_injective (fun T : {T | G T} => T.2.2.1.restrict) fun S T e => Subtype.ext (ContinuousLinearMap.ext fun y => ?_))
    --> S T : ↑{T | G T}
    --> e : (fun T => Set.MapsTo.restrict (⇑↑T) E E ⋯) S = (fun T => Set.MapsTo.restrict (⇑↑T) E E ⋯) T
    --> y : Om  ⊢ ↑S y = ↑T y
    have b : ∀ i k, S.1 (vv i (ek k)) = T.1 (vv i (ek k)) := fun i k => congrArg Subtype.val (congrFun e ⟨_, .inl ⟨(i, k), rfl⟩⟩)
    rw [show y = ∑ i, ∑ k, pos i y k • vv i (ek k) by ext k <;> fin_cases k <;> simp [Fin.sum_univ_four, Fin.sum_univ_three, vv, ek]]
    --> ⊢ ↑S (∑ i, ∑ k, ((pos i) y).ofLp k • vv i (ek k)) = ↑T (∑ i, ∑ k, ((pos i) y).ofLp k • vv i (ek k))
    simp only [map_sum, map_smul, b]
  obtain ⟨S, mS⟩ := fin.exists_finset
  --> S : Finset (Om →L[ℝ] Om);  mS : ∀ (a : Om →L[ℝ] Om), a ∈ S ↔ a ∈ {T | G T}
  have gen : ∀ T : Om →L[ℝ] Om, MeasurePreserving T → (∀ y, V (T y) = V y) → ∀ (σ : Equiv.Perm (Fin 4)) (τ : Equiv.Perm (Fin 3)),
      (∀ i k, T (vv i (ek k)) = vv (σ i) (ek (τ k)) ∨ T (vv i (ek k)) = -vv (σ i) (ek (τ k))) → G T := fun T m v σ τ h => by
    --> T : Om →L[ℝ] Om;  m : MeasurePreserving (⇑T) volume volume;  v : ∀ (y : Om), V (T y) = V y
    --> σ : Equiv.Perm (Fin 4);  τ : Equiv.Perm (Fin 3)
    --> h : ∀ (i : Fin 4) (k : Fin 3), T (vv i (ek k)) = vv (σ i) (ek (τ k)) ∨ T (vv i (ek k)) = -vv (σ i) (ek (τ k))
    --> ⊢ G T
    refine ⟨m, ?_, v, fun L => Fintype.sum_equiv σ _ _ fun i => Fintype.sum_equiv τ _ _ fun k => by rcases h i k with e | e <;> simp [e]⟩
    --> ⊢ Set.MapsTo (⇑T) E E
    rintro _ (⟨⟨i, k⟩, rfl⟩ | ⟨⟨i, k⟩, rfl⟩) <;> rcases h i k with e | e <;> simp only [map_neg, e, neg_neg] <;> first | exact .inl ⟨(_, _), rfl⟩ | exact .inr ⟨(_, _), rfl⟩
  let ρ : Om → ℝ := fun y => ∑ T ∈ S, φ (T y) ^ 2
  have inv : ∀ U, G U → Function.Injective U → ∀ y, ρ (U y) = ρ y := fun U g i y => by
    --> U : Om →L[ℝ] Om;  g : G U;  i : Function.Injective ⇑U;  y : Om  ⊢ ρ (U y) = ρ y
    have m : Set.MapsTo (· ∘L U) (S : Set (Om →L[ℝ] Om)) S := fun T h => by
      --> T : Om →L[ℝ] Om;  h : T ∈ ↑S  ⊢ (fun x => x ∘SL U) T ∈ ↑S
      have h := (mS T).1 h; /-> h : T ∈ {T | G T} -/ exact (mS _).2 ⟨h.1.comp g.1, h.2.1.comp g.2.1, fun y => (h.2.2.1 _).trans (g.2.2.1 y), fun L => (g.2.2.2 (L ∘L T)).trans (h.2.2.2 L)⟩
    have j : Set.InjOn (· ∘L U) (S : Set (Om →L[ℝ] Om)) := fun A _ B _ e => ContinuousLinearMap.ext fun y => by
      --> A : Om →L[ℝ] Om;  x✝¹ : A ∈ ↑S;  B : Om →L[ℝ] Om;  x✝ : B ∈ ↑S
      --> e : (fun x => x ∘SL U) A = (fun x => x ∘SL U) B  ⊢ A y = B y
      obtain ⟨x, rfl⟩ := LinearMap.surjective_of_injective (f := U.toLinearMap) i y; /-> x : Om  ⊢ A (↑U x) = B (↑U x) -/ exact DFunLike.congr_fun e x
    exact Finset.sum_nbij (· ∘L U) m j (Finset.surjOn_of_injOn_of_card_le _ m j le_rfl) fun _ _ => rfl
  have sy : Sy ρ := by
    refine ⟨fun {i j k l} h => inv _ ?_ ((injective_iff_map_eq_zero _).2 fun y e => ?_), fun O c => inv _ ?_ (O.injective.prodMap (O.injective.prodMap O.injective))⟩
    --> i j k l : Fin 4;  h : Dis i j k l  ⊢ G (rl i j k l)
    · have b : Function.Bijective ![i, j, k, l] := by have := h.nodup; clear * - this; revert i j k l; /-> ⊢ ∀ {i j k l : Fin 4}, i ≠ j ∧ i ≠ k ∧ i ≠ l ∧ j ≠ k ∧ j ≠ l ∧ k ≠ l → Function.Bijective ![i, j, k, l] -/ decide
      refine gen _ h.mp (sV.1 h) (Equiv.ofBijective _ b).symm 1 fun a n => .inl ?_
      --> a : Fin 4;  n : Fin 3
      --> ⊢ (rl i j k l) (vv a (ek n)) = vv ((Equiv.ofBijective ![i, j, k, l] b).symm a) (ek (1 n))
      obtain ⟨a, rfl⟩ := b.2 a; rw [Equiv.ofBijective_symm_apply_apply]; /-> a : Fin (Nat.succ 0).succ.succ.succ  ⊢ (rl i j k l) (vv (![i, j, k, l] a) (ek n)) = vv a (ek (1 n)) -/ fin_cases a <;> simp [h.rl_vv]
    --> i j k l : Fin 4;  h : Dis i j k l;  y : Om;  e : (rl i j k l) y = 0  ⊢ y = 0
    · have := norm_le_ss y; rw [← h.ss_rl, e] at this; /-> this : ‖y‖ ≤ ss 0 -/ simpa [ss, dd] using this
    --> O : Space ≃ₗᵢ[ℝ] Space;  c : Cubic O  ⊢ G (om3 O)
    · have ⟨τ, e⟩ := c
      --> τ : Equiv.Perm (Fin 3);  e : ∀ (k : Fin 3), O (ek k) = ek (τ k) ∨ O (ek k) = -ek (τ k)
      refine gen _ (O.measurePreserving.prod (O.measurePreserving.prod O.measurePreserving)) (sV.2 O c) 1 τ fun i k => ?_
      --> i : Fin 4;  k : Fin 3
      --> ⊢ (om3 O) (vv i (ek k)) = vv (1 i) (ek (τ k)) ∨ (om3 O) (vv i (ek k)) = -vv (1 i) (ek (τ k))
      rw [show om3 O (vv i (ek k)) = vv i (O (ek k)) by fin_cases i <;> simp [vv, om3_apply]]; /-> ⊢ vv i (O (ek k)) = vv (1 i) (ek (τ k)) ∨ vv i (O (ek k)) = -vv (1 i) (ek (τ k)) -/ rcases e k with e | e <;> simp [e, vv_neg]
  have one : S.Nonempty := ⟨.id _ _, (mS _).2 ⟨.id _, fun _ h => h, fun _ => rfl, fun _ => rfl⟩⟩
  replace mS := fun T => (mS T).1
  --> mS : ∀ T ∈ S, T ∈ {T | G T}
  have ρ0 : ∀ y, 0 ≤ ρ y := fun y => by positivity
  have dρ : ContDiff ℝ 1 ρ := ContDiff.sum fun T _ => (t.1.comp T.contDiff).pow 2
  have kρ : HasCompactSupport ρ := by
    simp only [ρ, ← Finset.sum_fn]; refine HasCompactSupport.finset_sum fun T h => sq_compact (t.2.comp_isClosedEmbedding (LinearMap.isClosedEmbedding_of_injective (f := T.toLinearMap) ?_))
    --> T : Om →L[ℝ] Om;  h : T ∈ S  ⊢ (↑T).ker = ⊥
    rw [LinearMap.ker_eq_bot_iff_range_eq_top]; by_contra e
    --> e : ¬(↑T).range = ⊤  ⊢ False
    have := (mS T h).1.preimage_null (Measure.addHaar_submodule volume _ e)
    --> this : volume (⇑T ⁻¹' ↑(↑T).range) = 0
    exact NeZero.ne (volume : Measure Om) (Measure.measure_univ_eq_zero.1 (by refine measure_mono_null ?_ this; intro y _; /-> y : Om;  a✝ : y ∈ Set.univ  ⊢ y ∈ ⇑T ⁻¹' ↑(↑T).range -/ exact ⟨y, rfl⟩))
  have tr : ∀ {f : Om → ℝ}, Integrable f → Integrable (fun y => ∑ T ∈ S, f (T y)) ∧ ∫ y, ∑ T ∈ S, f (T y) = S.card * ∫ y, f y := fun {f} i => by
    --> f : Om → ℝ;  i : Integrable f volume
    --> ⊢ Integrable (fun y => ∑ T ∈ S, f (T y)) volume ∧ ∫ (y : Om), ∑ T ∈ S, f (T y) = ↑S.card * ∫ (y : Om), f y
    have j : ∀ T ∈ S, Integrable fun y => f (T y) := fun T h => (mS T h).1.integrable_comp_of_integrable i
    exact ⟨integrable_finsetSum _ j, by rw [integral_finsetSum _ j, Finset.sum_congr rfl fun T h => mp_int (mS T h).1 i.1]; /-> ⊢ ∑ T ∈ S, ∫ (y : Om), f y ∂volume = ↑S.card * ∫ (y : Om), f y -/ simp⟩
  have key : ∀ ε : ℝ, ε ≠ 0 → 0 ≤ 20.735 * (S.card * ∫ y, KE (fderiv ℝ φ y)) + ∫ y, V y * (√(ρ y + ε ^ 2) - |ε|) ^ 2 := fun ε e => by
    --> ε : ℝ;  e : ε ≠ 0
    --> ⊢ 0 ≤ 20.735 * (↑S.card * ∫ (y : Om), KE (fderiv ℝ φ y)) + ∫ (y : Om), V y * (√(ρ y + ε ^ 2) - |ε|) ^ 2
    have p : ∀ y, 0 < ρ y + ε ^ 2 := fun y => by positivity
    have u : Test fun y => √(ρ y + ε ^ 2) - |ε| := ⟨((dρ.add contDiff_const).sqrt fun y => (p y).ne').sub contDiff_const, kρ.comp_left (g := fun r => √(r + ε ^ 2) - |ε|) (by simp [sqrt_sq_eq_abs])⟩
    refine (H _ u ⟨fun h y => by simp only [sy.1 h], fun O c y => by simp only [sy.2 O c]⟩).trans ?_
    --> ⊢ (QF V fun y => √(ρ y + ε ^ 2) - |ε|) ≤ …
    rw [QF, integral_add (u.ke.const_mul _) (u.pot hV), integral_const_mul, ← (tr t.ke).2]
    --> ⊢ (20.735 * ∫ (a : Om), KE (fderiv ℝ (fun y => √(ρ y + ε ^ 2) - |ε|) a)) + ∫ (a : Om), V a * (√(ρ a + ε ^ 2) - |ε|) ^ 2 ≤ (20.735 * ∫ (y : Om), ∑ T ∈ S, KE (fderiv ℝ φ (T y))) + …
    refine add_le_add_left (mul_le_mul_of_nonneg_left (integral_mono u.ke (tr t.ke).1 fun y => ?_) (by norm_num)) _
    --> y : Om  ⊢ KE (fderiv ℝ (fun y => √(ρ y + ε ^ 2) - |ε|) y) ≤ ∑ T ∈ S, KE (fderiv ℝ φ (T y))
    have D := (((HasFDerivAt.fun_sum (u := S) fun T _ => (((t.1.differentiable one_ne_zero) (T y)).hasFDerivAt.comp y T.hasFDerivAt).pow 2).add_const (ε ^ 2)).sqrt (p y).ne').sub_const |ε|
    --> D : HasFDerivAt (fun x => √(∑ i ∈ S, (φ ∘ ⇑i) x ^ 2 + ε ^ 2) - |ε|) ((1 / (2 * √(∑ i ∈ S, (φ ∘ ⇑i) y ^ 2 + ε ^ 2))) • ∑ i ∈ S, (2 • (φ ∘ ⇑i) y ^ (2 - 1)) • fderiv ℝ φ (i y) ∘SL i) y
    simp only; erw [D.fderiv]; rw [Finset.sum_congr (f := fun T : Om →L[ℝ] Om => KE (fderiv ℝ φ (T y))) rfl fun T h => ((mS T h).2.2.2 _).symm]
    --> ⊢ KE ((1 / (2 * √(∑ i ∈ S, (φ ∘ ⇑i) y ^ 2 + ε ^ 2))) • ∑ i ∈ S, (2 • (φ ∘ ⇑i) y ^ (2 - 1)) • fderiv ℝ φ (i y) ∘SL i) ≤ ∑ T ∈ S, KE (fderiv ℝ φ (T y) ∘SL T)
    simp only [KE]; rw [Finset.sum_comm (s := S)]; refine Finset.sum_le_sum fun i _ => ?_; rw [Finset.sum_comm (s := S)]; refine Finset.sum_le_sum fun k _ => ?_
    --> i : Fin 4;  x✝¹ : i ∈ Finset.univ;  k : Fin 3;  x✝ : k ∈ Finset.univ
    --> ⊢ … (vv i (ek k)) ^ 2 ≤ ∑ x ∈ S, (fderiv ℝ φ (x y) ∘SL x) (vv i (ek k)) ^ 2
    have cs := Finset.sum_mul_sq_le_sq_mul_sq S (fun T => φ (T y)) fun T => fderiv ℝ φ (T y) (T (vv i (ek k)))
    --> cs : (∑ i_1 ∈ S, φ (i_1 y) * (fderiv ℝ φ (i_1 y)) (i_1 (vv i (ek k)))) ^ 2 ≤ (∑ i ∈ S, φ (i y) ^ 2) * ∑ i_1 ∈ S, (fderiv ℝ φ (i_1 y)) (i_1 (vv i (ek k))) ^ 2
    simp [mul_assoc, ← Finset.mul_sum, mul_pow]
    --> ⊢ (√(∑ x ∈ S, φ (x y) ^ 2 + ε ^ 2) ^ 2)⁻¹ * (∑ i_1 ∈ S, φ (i_1 y) * (fderiv ℝ φ (i_1 y)) (i_1 (vv i (ek k)))) ^ 2 ≤ ∑ x ∈ S, (fderiv ℝ φ (x y)) (x (vv i (ek k))) ^ 2
    rw [sq_sqrt (p y).le, inv_mul_le_iff₀ (p y)]; /-> ⊢ … ≤ (ρ y + ε ^ 2) * … -/ exact cs.trans (by gcongr; /-> ⊢ ∑ i ∈ S, φ (i y) ^ 2 ≤ ρ y + ε ^ 2 -/ exact le_add_of_nonneg_right (sq_nonneg _))
  have c : Continuous fun ε : ℝ => ∫ y, V y * (√(ρ y + ε ^ 2) - |ε|) ^ 2 := by
    have := dρ.continuous
    --> this : Continuous ρ
    refine continuous_of_dominated (fun ε => (hV.compact ss_cont (by fun_prop) (kρ.comp_left (g := fun r => (√(r + ε ^ 2) - |ε|) ^ 2) (by simp [sqrt_sq_eq_abs]))).1)
      (fun ε => ae_of_all _ fun y => ?_) (hV.compact ss_cont this kρ).norm (ae_of_all _ fun _ => by fun_prop)
    --> ε : ℝ;  y : Om  ⊢ ‖V y * (√(ρ y + ε ^ 2) - |ε|) ^ 2‖ ≤ ‖V y * ρ y‖
    rw [norm_mul, norm_mul, norm_of_nonneg (sq_nonneg _), norm_of_nonneg (ρ0 y)]; gcongr
    --> ⊢ (√(ρ y + ε ^ 2) - |ε|) ^ 2 ≤ ρ y
    have := abs_le_sqrt (le_add_of_nonneg_left (ρ0 y) : ε ^ 2 ≤ _)
    --> this : |ε| ≤ √(ρ y + ε ^ 2)
    nlinarith [sq_sqrt (add_nonneg (ρ0 y) (sq_nonneg ε)), sq_abs ε, abs_nonneg ε]
  have z := nonneg_at_zero key (continuous_const.add c)
  --> z : 0 ≤ 20.735 * (↑S.card * ∫ (y : Om), KE (fderiv ℝ φ y)) + ∫ (y : Om), V y * (√(ρ y + 0 ^ 2) - |0|) ^ 2
  rw [integral_congr_ae (f := fun y => V y * (√(ρ y + 0 ^ 2) - |0|) ^ 2) (g := fun y => ∑ T ∈ S, V (T y) * φ (T y) ^ 2) (ae_of_all _ fun y => by
    --> y : Om  ⊢ (fun y => V y * (√(ρ y + 0 ^ 2) - |0|) ^ 2) y = (fun y => ∑ T ∈ S, V (T y) * φ (T y) ^ 2) y
    simp [ρ0]; rw [Finset.mul_sum]; exact Finset.sum_congr rfl fun T h => by rw [(mS T h).2.2.1]), (tr (t.pot hV)).2] at z
  --> z : 0 ≤ 20.735 * (↑S.card * ∫ (y : Om), KE (fderiv ℝ φ y)) + ↑S.card * ∫ (y : Om), V y * φ y ^ 2
  rw [QF, integral_add (t.ke.const_mul _) (t.pot hV), integral_const_mul]
  --> ⊢ 0 ≤ (20.735 * ∫ (a : Om), KE (fderiv ℝ φ a)) + ∫ (a : Om), V a * φ a ^ 2
  exact le_of_mul_le_mul_left (a := (S.card : ℝ)) (by linarith) (by simpa)

instance : (volume : Measure (Space × Om)).IsAddHaarMeasure := Measure.prod.instIsAddHaarMeasure _ _
/-- The energy in terms of the relative positions and of the centre of mass, measured in units of `t`. -/
lemma frame {t : ℝ} (ht : t ≠ 0) (hV : Dom ss (psum force)) (E : ℝ) : ∃ J : (Space × Om) ≃L[ℝ] (Fin 4 → Space), ∀ Ψ : Space × Om → ℝ, ContDiff ℝ 1 Ψ → HasCompactSupport Ψ →
    Integrable (fun p => 20.735 * KE (fderiv ℝ Ψ p ∘L .inr _ _ _) + (psum force p.2 - E) * Ψ p ^ 2) ∧
    (E * ∫ x, (Ψ ∘ J.symm) x ^ 2 ≤ ∫ x, (kinetic (fun _ => 1 / 41.47) (Ψ ∘ J.symm) x + pairSum force x * (Ψ ∘ J.symm) x ^ 2) ↔
    0 ≤ (∫ p, (20.735 * KE (fderiv ℝ Ψ p ∘L .inr _ _ _) + (psum force p.2 - E) * Ψ p ^ 2)) + 20.735 / 4 * t⁻¹ ^ 2 * ∫ p, ∑ k, fderiv ℝ Ψ p (ek k, 0) ^ 2) := by
  let K : (Fin 4 → Space) ≃ₗ[ℝ] Space × Om := {
    toFun x := ((t⁻¹ / 4) • (x 0 + x 1 + x 2 + x 3), x 1 - x 0, x 2 - x 0, x 3 - x 0)
    invFun p i := t • p.1 + pos i p.2 - (1 / 4 : ℝ) • (p.2.1 + p.2.2.1 + p.2.2.2)
    map_add' x y := by simp; /-> x y : Fin 4 → Space  ⊢ (long) -/ and_intros <;> module
    map_smul' x y := by simp; /-> x : ℝ;  y : Fin 4 → Space  ⊢ (t⁻¹ / 4) • x • y 0 + (t⁻¹ / 4) • x • y 1 + (t⁻¹ / 4) • x • y 2 + (t⁻¹ / 4) • x • y 3 = x • (t⁻¹ / 4) • y 0 + x • (t⁻¹ / 4) • y 1 + x • (t⁻¹ / 4) • y 2 + x • (t⁻¹ / 4) • y 3 ∧ x • y 1 - x • y 0 = x • (y 1 - y 0) ∧ x • y 2 - x • y 0 = x • (y 2 - y 0) ∧ x • y 3 - x • y 0 = x • (y 3 - y 0) -/ and_intros <;> module
    left_inv x := by funext i; /-> x : Fin 4 → Space;  i : Fin 4  ⊢ (fun p i => t • p.1 + (pos i) p.2 - (1 / 4) • (p.2.1 + p.2.2.1 + p.2.2.2)) ((fun x => ((t⁻¹ / 4) • (x 0 + x 1 + x 2 + x 3), x 1 - x 0, x 2 - x 0, x 3 - x 0)) x) i = x i -/ fin_cases i <;> simp <;> match_scalars <;> field_simp <;> ring
    right_inv p := by refine Prod.ext ?_ (by simp); simp; match_scalars <;> field_simp <;> ring }
  obtain ⟨J, eK, eJ⟩ : ∃ J : (Space × Om) ≃L[ℝ] (Fin 4 → Space), (∀ x, J.symm x = K x) ∧ ∀ p i, J p i = t • p.1 + pos i p.2 - (1 / 4 : ℝ) • (p.2.1 + p.2.2.1 + p.2.2.2) :=
    ⟨K.toContinuousLinearEquiv.symm, fun _ => rfl, fun _ _ => rfl⟩
  refine ⟨J, fun Ψ d k => ?_⟩
  --> Ψ : Space × Om → ℝ;  d : ContDiff ℝ 1 Ψ;  k : HasCompactSupport Ψ
  obtain ⟨c, c0, hc⟩ := haar_lin J
  --> c : ℝ;  c0 : 0 < c
  --> hc : ∀ (f : (Fin 4 → Space) → ℝ), (Integrable f volume → Integrable (fun x => f (J x)) volume) ∧ ∫ (x : Space × Om), f (J x) = c * ∫ (y : Fin 4 → Space), f y
  have P : ∀ {V}, Dom ss V → Integrable fun p : Space × Om => V p.2 * Ψ p ^ 2 := fun {V} h => Dom.compact (s := fun p : Space × Om => ‖p.1‖ + ss p.2)
    (fun κ hk => ((dom_root (n := 0) (by simp) κ hk).mul_prod (h κ hk)).congr (ae_of_all _ fun p => by simp only [mul_add, neg_add, exp_add]; ring)) (by fun_prop) (d.continuous.pow 2) (sq_compact k)
  have i1 : Integrable (fun p => 20.735 * KE (fderiv ℝ Ψ p ∘L .inr _ _ _) + (psum force p.2 - E) * Ψ p ^ 2) :=
    (Integrable.const_mul (integrable_finsetSum _ fun _ _ => integrable_finsetSum _ fun _ _ => grad_ible d k _) _).add (P (hV.add (dom_const (-E))))
  --> i1 : Integrable (fun p => 20.735 * KE (fderiv ℝ Ψ p ∘SL ContinuousLinearMap.inr ℝ Space Om) + (psum force p.2 - E) * Ψ p ^ 2) volume
  have i2 := (integrable_finsetSum Finset.univ fun n _ => grad_ible d k (ek n, 0)).const_mul (20.735 / 4 * t⁻¹ ^ 2)
  --> i2 : Integrable (fun x => 20.735 / 4 * t⁻¹ ^ 2 * ∑ i, (fderiv ℝ Ψ x) (ek i, 0) ^ 2) volume
  refine ⟨i1, ?_⟩
  --> ⊢ E * ∫ (x : Fin 4 → Space), (Ψ ∘ ⇑J.symm) x ^ 2 ≤ ∫ (x : Fin 4 → Space), kinetic (fun x => 1 / 41.47) (Ψ ∘ ⇑J.symm) x + pairSum force x * (Ψ ∘ ⇑J.symm) x ^ 2 ↔ 0 ≤ (∫ (p : Space × Om), 20.735 * KE (fderiv ℝ Ψ p ∘SL ContinuousLinearMap.inr ℝ Space Om) + (psum force p.2 - E) * Ψ p ^ 2) + 20.735 / 4 * t⁻¹ ^ 2 * ∫ (p : Space × Om), ∑ k, (fderiv ℝ Ψ p) (ek k, 0) ^ 2
  rw [← mul_le_mul_iff_right₀ c0, mul_left_comm, ← (hc _).2, ← (hc _).2, ← integral_const_mul, ← integral_const_mul, ← integral_add i1 i2,
    ← le_add_iff_nonneg_left (∫ p, E * Ψ p ^ 2), ← integral_add (i1.fun_add i2) (P (dom_const E))]
  --> ⊢ ∫ (a : Space × Om), E * (Ψ ∘ ⇑J.symm) (J a) ^ 2 ≤ ∫ (x : Space × Om), kinetic (fun x => 1 / 41.47) (Ψ ∘ ⇑J.symm) (J x) + pairSum force (J x) * (Ψ ∘ ⇑J.symm) (J x) ^ 2 ↔ ∫ (p : Space × Om), E * Ψ p ^ 2 ≤ ∫ (a : Space × Om), 20.735 * KE (fderiv ℝ Ψ a ∘SL ContinuousLinearMap.inr ℝ Space Om) + (psum force a.2 - E) * Ψ a ^ 2 + 20.735 / 4 * t⁻¹ ^ 2 * ∑ i, (fderiv ℝ Ψ a) (ek i, 0) ^ 2 + E * Ψ a ^ 2
  simp only [Function.comp_apply, J.symm_apply_apply]; refine iff_of_eq (congrArg _ (congrArg _ (funext fun p => ?_)))
  --> p : Space × Om
  --> ⊢ kinetic (fun x => 1 / 41.47) (Ψ ∘ ⇑J.symm) (J p) + pairSum force (J p) * Ψ p ^ 2 = 20.735 * KE (fderiv ℝ Ψ p ∘SL ContinuousLinearMap.inr ℝ Space Om) + (psum force p.2 - E) * Ψ p ^ 2 + 20.735 / 4 * t⁻¹ ^ 2 * ∑ i, (fderiv ℝ Ψ p) (ek i, 0) ^ 2 + E * Ψ p ^ 2
  have a : pairSum force (J p) = psum force p.2 := by
    simp only [pairSum, eJ, sub_sub_sub_cancel_right, add_sub_add_left_eq_sub, Fin.sum_univ_four, show Finset.Iio (0 : Fin 4) = ∅ by decide, show Finset.Iio (1 : Fin 4) = {0} by decide,
      show Finset.Iio (2 : Fin 4) = {0, 1} by decide, show Finset.Iio (3 : Fin 4) = {0, 1, 2} by decide]
    --> ⊢ ∑ x ∈ ∅, force ‖(pos 0) p.2 - (pos x) p.2‖ + ∑ x ∈ {0}, force ‖(pos 1) p.2 - (pos x) p.2‖ + ∑ x ∈ {0, 1}, force ‖(pos 2) p.2 - (pos x) p.2‖ + ∑ x ∈ {0, 1, 2}, force ‖(pos 3) p.2 - (pos x) p.2‖ = psum force p.2
    simp [psum, dd, norm_sub_rev]; /-> ⊢ force ‖p.2.1‖ + (force ‖p.2.2.1‖ + force ‖p.2.1 - p.2.2.1‖) + (force ‖p.2.2.2‖ + (force ‖p.2.1 - p.2.2.2‖ + force ‖p.2.2.1 - p.2.2.2‖)) = force ‖p.2.1‖ + force ‖p.2.2.1‖ + force ‖p.2.2.2‖ + force ‖p.2.2.1 - p.2.2.2‖ + force ‖p.2.1 - p.2.2.2‖ + force ‖p.2.1 - p.2.2.1‖ -/ ring
  have b : ∀ i n, J.symm (Pi.single i (EuclideanSpace.single n 1)) = (t⁻¹ / 4) • (ek n, 0) + (0, vv i (ek n)) := fun i n => by rw [eK]; /-> i : Fin 4;  n : Fin 3  ⊢ K (Pi.single i (EuclideanSpace.single n 1)) = (t⁻¹ / 4) • (ek n, 0) + (0, vv i (ek n)) -/ fin_cases i <;> simp [K, vv, ek]
  have z : ∀ e, ((0, vv 0 e) : Space × Om) = -((0, vv 1 e) + (0, vv 2 e) + (0, vv 3 e)) := by simp [vv]
  simp only [a, _root_.kinetic, J.symm.comp_right_fderiv, J.symm_apply_apply, ContinuousLinearMap.comp_apply, ContinuousLinearEquiv.coe_coe, b, KE, ContinuousLinearMap.inr_apply, Fin.sum_univ_four, Fin.sum_univ_three, z, map_add, map_neg, map_smul, smul_eq_mul]
  ring
theorem claim_of (hV : Dom ss (psum force)) {E : ℝ} (H : ∀ φ, Test φ → 0 ≤ QF (fun y => psum force y - E) φ) : EnergyAtLeast 4 (fun _ => 1 / 41.47) (pairSum force) E := by
  intro ψ d k
  --> ψ : (Fin 4 → Space) → ℝ;  d : ContDiff ℝ (↑⊤) ψ;  k : HasCompactSupport ψ
  --> ⊢ E * ∫ (x : Fin 4 → Space), ψ x ^ 2 ≤ ∫ (x : Fin 4 → Space), kinetic (fun x => 1 / 41.47) ψ x + pairSum force x * ψ x ^ 2
  obtain ⟨J, h⟩ := frame one_ne_zero hV E
  --> J : (Space × Om) ≃L[ℝ] Fin 4 → Space
  have d1 : ContDiff ℝ 1 (ψ ∘ J) := (d.of_le (by simp)).comp J.contDiff
  have k1 : HasCompactSupport (ψ ∘ J) := k.comp_homeomorph J.toHomeomorph
  rw [show ψ = (ψ ∘ J) ∘ J.symm by funext; simp]; generalize ψ ∘ J = Ψ at *
  --> Ψ : Space × Om → ℝ;  d1 : ContDiff ℝ 1 Ψ;  k1 : HasCompactSupport Ψ
  --> ⊢ E * ∫ (x : Fin 4 → Space), (Ψ ∘ ⇑J.symm) x ^ 2 ≤ ∫ (x : Fin 4 → Space), kinetic (fun x => 1 / 41.47) (Ψ ∘ ⇑J.symm) x + pairSum force x * (Ψ ∘ ⇑J.symm) x ^ 2
  obtain ⟨i, e⟩ := h Ψ d1 k1
  --> i : Integrable (fun p => 20.735 * KE (fderiv ℝ Ψ p ∘SL ContinuousLinearMap.inr ℝ Space Om) + (psum force p.2 - E) * Ψ p ^ 2) volume
  --> e : E * ∫ (x : Fin 4 → Space), (Ψ ∘ ⇑J.symm) x ^ 2 ≤ ∫ (x : Fin 4 → Space), kinetic (fun x => 1 / 41.47) (Ψ ∘ ⇑J.symm) x + pairSum force x * (Ψ ∘ ⇑J.symm) x ^ 2 ↔ 0 ≤ (∫ (p : Space × Om), 20.735 * KE (fderiv ℝ Ψ p ∘SL ContinuousLinearMap.inr ℝ Space Om) + (psum force p.2 - E) * Ψ p ^ 2) + 20.735 / 4 * 1⁻¹ ^ 2 * ∫ (p : Space × Om), ∑ k, (fderiv ℝ Ψ p) (ek k, 0) ^ 2
  rw [e]; refine add_nonneg ?_ (by positivity)
  --> ⊢ 0 ≤ ∫ (p : Space × Om), 20.735 * KE (fderiv ℝ Ψ p ∘SL ContinuousLinearMap.inr ℝ Space Om) + (psum force p.2 - E) * Ψ p ^ 2
  rw [Measure.volume_eq_prod] at i ⊢; rw [integral_prod _ i]; refine integral_nonneg fun X => ?_
  --> i : Integrable … (volume.prod volume);  X : Space
  --> ⊢ 0 X ≤ ∫ (y : Om), 20.735 * KE (fderiv ℝ Ψ (X, y) ∘SL ContinuousLinearMap.inr ℝ Space Om) + (psum force (X, y).2 - E) * Ψ (X, y) ^ 2
  have q := H (Ψ ∘ Prod.mk X) ⟨d1.comp (contDiff_prodMk_right X), k1.comp_isClosedEmbedding (Isometry.of_dist_eq (f := (Prod.mk X : Om → _)) fun _ _ => dist_prod_same_left).isClosedEmbedding⟩
  --> q : 0 ≤ QF (fun y => psum force y - E) (Ψ ∘ Prod.mk X)
  have D : ∀ y, fderiv ℝ (Ψ ∘ Prod.mk X) y = fderiv ℝ Ψ (X, y) ∘L .inr _ _ _ := fun y => ((d1.differentiable one_ne_zero (X, y)).hasFDerivAt.comp y (hasFDerivAt_prodMk_right X y)).fderiv
  --> D : ∀ (y : Om), fderiv ℝ (Ψ ∘ Prod.mk X) y = fderiv ℝ Ψ (X, y) ∘SL ContinuousLinearMap.inr ℝ Space Om
  simpa only [QF, D, Function.comp_apply, Pi.zero_apply] using q
theorem not_claim_of (hV : Dom ss (psum force)) {E : ℝ} (d : ContDiff ℝ (⊤ : ℕ∞) φ) (k : HasCompactSupport φ) (H : EnergyAtLeast 4 (fun _ => 1 / 41.47) (pairSum force) E) : 0 ≤ QF (fun y => psum force y - E) φ := by
  obtain ⟨η, dη, kη, η0⟩ : ∃ η : Space → ℝ, ContDiff ℝ (⊤ : ℕ∞) η ∧ HasCompactSupport η ∧ η 0 ≠ 0 :=
    let b : ContDiffBump (0 : Space) := default; ⟨b, b.contDiff, b.hasCompactSupport, (b.pos_of_mem_ball (by simp [b.rOut_pos])).ne'⟩
  have p : 0 < ∫ x, η x ^ 2 := (dη.continuous.pow 2).integral_pos_of_hasCompactSupport_nonneg_nonzero (sq_compact kη) (fun _ => sq_nonneg _) (pow_ne_zero 2 η0)
  let Ψ : Space × Om → ℝ := fun p => η p.1 * φ p.2
  have dΨ : ContDiff ℝ (⊤ : ℕ∞) Ψ := dη.fst'.mul d.snd'
  have kΨ : HasCompactSupport Ψ := .intro (IsCompact.prod kη k) fun p h => by
    --> p : Space × Om;  h : p ∉ tsupport η ×ˢ tsupport φ  ⊢ Ψ p = 0
    by_contra e; /-> e : ¬Ψ p = 0  ⊢ False -/ exact h ⟨subset_tsupport _ (left_ne_zero_of_mul e), subset_tsupport _ (right_ne_zero_of_mul e)⟩
  have key : ∀ t : ℝ, t ≠ 0 → 0 ≤ (∫ x, η x ^ 2) * QF (fun y => psum force y - E) φ + 20.735 / 4 * t ^ 2 * ∫ p, ∑ k, fderiv ℝ Ψ p (ek k, 0) ^ 2 := fun t ht => by
    --> t : ℝ;  ht : t ≠ 0
    --> ⊢ 0 ≤ (∫ (x : Space), η x ^ 2) * QF (fun y => psum force y - E) φ + 20.735 / 4 * t ^ 2 * ∫ (p : Space × Om), ∑ k, (fderiv ℝ Ψ p) (ek k, 0) ^ 2
    obtain ⟨J, h⟩ := frame (inv_ne_zero ht) hV E
    --> J : (Space × Om) ≃L[ℝ] Fin 4 → Space
    refine ((h Ψ (dΨ.of_le (by simp)) kΨ).2.1 (H _ (dΨ.comp J.symm.contDiff) (kΨ.comp_homeomorph J.symm.toHomeomorph))).trans_eq ?_
    --> ⊢ (∫ (p : Space × Om), 20.735 * KE (fderiv ℝ Ψ p ∘SL ContinuousLinearMap.inr ℝ Space Om) + (psum force p.2 - E) * Ψ p ^ 2) + 20.735 / 4 * t⁻¹⁻¹ ^ 2 * … = (∫ (x : Space), η x ^ 2) * QF (fun y => psum force y - E) φ + 20.735 / 4 * t ^ 2 * ∫ (p : Space × Om), ∑ k, (fderiv ℝ Ψ p) (ek k, 0) ^ 2
    rw [inv_inv, QF, ← integral_prod_mul]; refine congrArg (· + _) (congrArg _ (funext fun p => ?_))
    --> p : Space × Om  ⊢ … = η p.1 ^ 2 * (20.735 * KE (fderiv ℝ φ p.2) + (psum force p.2 - E) * φ p.2 ^ 2)
    have e := ((dΨ.differentiable (by simp) _).hasFDerivAt.comp p.2 (hasFDerivAt_prodMk_right p.1 p.2)).unique ((d.differentiable (by simp) p.2).hasFDerivAt.const_mul (η p.1))
    --> e : fderiv ℝ Ψ (p.1, p.2) ∘SL ContinuousLinearMap.inr ℝ Space Om = η p.1 • fderiv ℝ φ p.2
    erw [e]; simp [KE, mul_pow, ← Finset.mul_sum, Ψ]; /-> ⊢ 20.735 * (η p.1 ^ 2 * ∑ i, ∑ i_1, (fderiv ℝ φ p.2) (vv i (ek i_1)) ^ 2) + (psum force p.2 - E) * (η p.1 ^ 2 * φ p.2 ^ 2) = η p.1 ^ 2 * (20.735 * ∑ i, ∑ k, (fderiv ℝ φ p.2) (vv i (ek k)) ^ 2 + (psum force p.2 - E) * φ p.2 ^ 2) -/ ring
  have z := nonneg_at_zero key (by fun_prop)
  --> z : 0 ≤ (∫ (x : Space), η x ^ 2) * QF (fun y => psum force y - E) φ + 20.735 / 4 * 0 ^ 2 * ∫ (p : Space × Om), ∑ k, (fderiv ℝ Ψ p) (ek k, 0) ^ 2
  simpa [p] using z
end Frame
/-! The spectral gap: one linear condition lifts a symmetric state above `-3.25 attract - 6 shift`. -/
section Gap
open Real Numerics
open scoped BoundedContinuousFunction
def bell3 (y : Om) : ℝ := exp (-‖y.1‖ ^ 2 / 4) * exp (-‖y.2.1‖ ^ 2 / 4) * exp (-‖y.2.2‖ ^ 2 / 4)
lemma bell3_pos (y) : 0 < bell3 y := by unfold bell3; /-> ⊢ 0 < rexp (-‖y.1‖ ^ 2 / 4) * rexp (-‖y.2.1‖ ^ 2 / 4) * rexp (-‖y.2.2‖ ^ 2 / 4) -/ positivity
@[fun_prop] lemma bell3_cont : Continuous bell3 := by unfold bell3; /-> ⊢ Continuous fun y => rexp (-‖y.1‖ ^ 2 / 4) * rexp (-‖y.2.1‖ ^ 2 / 4) * rexp (-‖y.2.2‖ ^ 2 / 4) -/ fun_prop
lemma gden_eq (x) : gden x = nu / area * exp (-‖x‖ ^ 2 / 4) ^ 2 := by rw [gden, nu, sq (exp _), ← exp_add]; congr 2; /-> ⊢ -‖x‖ ^ 2 / 2 = -‖x‖ ^ 2 / 4 + -‖x‖ ^ 2 / 4 -/ ring
lemma to_gauss (M : Om ≃L[ℝ] Om) : ∃ c : ℝ, 0 < c ∧ ∀ f : Om → ℝ, (Integrable f → Integrable (fun y => f (M y) / bell3 y ^ 2) gau3) ∧ ∫ y, f (M y) / bell3 y ^ 2 ∂gau3 = c * ∫ y, f y := by
  obtain ⟨c, c0, h⟩ := haar_lin M
  --> c : ℝ;  c0 : 0 < c
  --> h : ∀ (f : Om → ℝ), (Integrable f volume → Integrable (fun x => f (M x)) volume) ∧ ∫ (x : Om), f (M x) = c * ∫ (y : Om), f y
  have p : 0 < nu / area := div_pos (by unfold nu; positivity) area_pos
  have e : gau3 = volume.withDensity fun y => ENNReal.ofReal ((nu / area) ^ 3 * bell3 y ^ 2) := by
    rw [gau3, gau_eq, prod_withDensity (by fun_prop) (by fun_prop), prod_withDensity (by fun_prop) (by fun_prop)]; congr 1; funext y
    --> y : Space × Space × Space
    --> ⊢ ENNReal.ofReal (gden y.1) * (ENNReal.ofReal (gden y.2.1) * ENNReal.ofReal (gden y.2.2)) = …
    rw [← ENNReal.ofReal_mul (gden_pos _).le, ← ENNReal.ofReal_mul (gden_pos _).le]; simp only [gden_eq, bell3]; congr 1; /-> ⊢ nu / area * rexp (-‖y.1‖ ^ 2 / 4) ^ 2 * (nu / area * rexp (-‖y.2.1‖ ^ 2 / 4) ^ 2 * (nu / area * rexp (-‖y.2.2‖ ^ 2 / 4) ^ 2)) = (nu / area) ^ 3 * (rexp (-‖y.1‖ ^ 2 / 4) * rexp (-‖y.2.1‖ ^ 2 / 4) * rexp (-‖y.2.2‖ ^ 2 / 4)) ^ 2 -/ ring
  refine ⟨(nu / area) ^ 3 * c, by positivity, fun f => ?_⟩
  --> f : Om → ℝ  ⊢ … ∧ … = (nu / area) ^ 3 * c * ∫ (y : Om), f y
  rw [e, dens_iff _ (by fun_prop) fun _ => by positivity, dens_int _ (by fun_prop) fun _ => by positivity]
  --> ⊢ (Integrable f volume → Integrable (fun x => (nu / area) ^ 3 * bell3 x ^ 2 * (f (M x) / bell3 x ^ 2)) volume) ∧ ∫ (x : Om), (nu / area) ^ 3 * bell3 x ^ 2 * (f (M x) / bell3 x ^ 2) ∂volume = …
  simp only [mul_assoc, fun y a => mul_div_cancel₀ a (pow_ne_zero 2 (bell3_pos y).ne'), integral_const_mul, (h f).2]
  --> ⊢ (Integrable f volume → Integrable (fun x => (nu / area) ^ 3 * f (M x)) volume) ∧ True
  exact ⟨fun i => ((h f).1 i).const_mul _, trivial⟩
def pairE (i j : Fin 4) (φ : Om → ℝ) (y : Om) : ℝ := 20.735 / 4 * ∑ k, fderiv ℝ φ y (vv j (ek k) - vv i (ek k)) ^ 2 + UT (dd i j y) * φ y ^ 2
lemma exists_equiv (f : Om → Om) (a : ∀ x y, f (x + y) = f x + f y) (m : ∀ (c : ℝ) x, f (c • x) = c • f x) (i : Function.Injective f) : ∃ M : Om ≃L[ℝ] Om, ∀ y, M y = f y :=
  ⟨(LinearEquiv.ofInjectiveEndo (⟨⟨f, a⟩, m⟩ : Om →ₗ[ℝ] Om) i).toContinuousLinearEquiv, fun _ => rfl⟩

theorem gap (F : Facts) (hk : Numerics.kinetic = 20735) (hr : 3 * attract ≤ 8 * repel) :
    ∃ b, Dom ss b ∧ ∀ φ, Test φ → Sy φ → ∫ y, b y * φ y = 0 → 0 ≤ QF (fun y => psum UT y + 3.25 * attract) φ := by
  obtain ⟨l0, a0, b0, -⟩ := F.1
  --> l0 : 0 < ell;  a0 : 0 ≤ attract;  b0 : 0 ≤ repel
  obtain ⟨M, hM⟩ := exists_equiv (fun y => (ell * (√2 / 2)) • (y.2.1 + y.2.2, y.1 + y.2.2, y.1 + y.2.1)) (by intros; simp; and_intros <;> module) (by intros; simp; and_intros <;> module) fun x y e => by
    --> x y : Om
    --> e : (fun y => (ell * (√2 / 2)) • (y.2.1 + y.2.2, y.1 + y.2.2, y.1 + y.2.1)) x = (fun y => (ell * (√2 / 2)) • (y.2.1 + y.2.2, y.1 + y.2.2, y.1 + y.2.1)) y
    --> ⊢ x = y
    have e := smul_right_injective Om (by positivity) e; simp only [Prod.ext_iff] at e ⊢; obtain ⟨a, b, c⟩ := e
    --> a : x.2.1 + x.2.2 = y.2.1 + y.2.2;  b : x.1 + x.2.2 = y.1 + y.2.2;  c : x.1 + x.2.1 = y.1 + y.2.1
    --> ⊢ x.1 = y.1 ∧ x.2.1 = y.2.1 ∧ x.2.2 = y.2.2
    exact ⟨by linear_combination (norm := module) (2⁻¹ : ℝ) • (b + c - a), by linear_combination (norm := module) (2⁻¹ : ℝ) • (a + c - b), by linear_combination (norm := module) (2⁻¹ : ℝ) • (a + b - c)⟩
  --> M : Om ≃L[ℝ] Om;  hM : ∀ (y : Om), M y = (ell * (√2 / 2)) • (y.2.1 + y.2.2, y.1 + y.2.2, y.1 + y.2.1)
  have ri : ∀ p, rot (-(π / 4)) (rot (π / 4) p) = p := fun p => by
    --> p : Space × Space  ⊢ rot (-(π / 4)) (rot (π / 4) p) = p
    refine Prod.ext ?_ ?_ <;> simp only [rot, cos_neg, sin_neg, cos_pi_div_four, sin_pi_div_four] <;> match_scalars <;> ring_nf <;> norm_num
  obtain ⟨R, hR⟩ := exists_equiv (fun y => (y.1, rot (π / 4) y.2)) (by intros; simp [rot]; and_intros <;> module) (by intros; simp [rot]; /-> c✝ : ℝ;  x✝ : Om  ⊢ (√2 / 2) • c✝ • x✝.2.1 + (√2 / 2) • c✝ • x✝.2.2 = c✝ • (√2 / 2) • x✝.2.1 + c✝ • (√2 / 2) • x✝.2.2 ∧ -((√2 / 2) • c✝ • x✝.2.1) + (√2 / 2) • c✝ • x✝.2.2 = -(c✝ • (√2 / 2) • x✝.2.1) + c✝ • (√2 / 2) • x✝.2.2 -/ and_intros <;> module)
    (Function.injective_id.prodMap (Function.LeftInverse.injective ri))
  --> R : Om ≃L[ℝ] Om;  hR : ∀ (y : Om), R y = (y.1, rot (π / 4) y.2)
  refine ⟨fun y => bell3 (M.symm y), (dom_const 1).mono (ae_of_all _ fun y => ?_), fun φ t s z => ?_⟩
  --> y : Om  ⊢ |bell3 (M.symm y)| ≤ 1
  · rw [abs_of_pos (bell3_pos _)]; generalize M.symm y = x; simp only [bell3, ← exp_add, exp_le_one_iff]; /-> x : Om  ⊢ -‖x.1‖ ^ 2 / 4 + -‖x.2.1‖ ^ 2 / 4 + -‖x.2.2‖ ^ 2 / 4 ≤ 0 -/ linarith [sq_nonneg ‖x.1‖, sq_nonneg ‖x.2.1‖, sq_nonneg ‖x.2.2‖]
  --> φ : Om → ℝ;  t : Test φ;  s : Sy φ;  z : ∫ (y : Om), (fun y => bell3 (M.symm y)) y * φ y = 0
  have B : ∀ M : Om ≃L[ℝ] Om, ∃ f : Om →ᵇ ℝ, ∀ y, f y = φ (M y) * (bell3 y)⁻¹ := fun M =>
    ⟨ofCompactSupport _ ((t.1.continuous.comp M.continuous).mul (bell3_cont.inv₀ fun y => (bell3_pos y).ne')) (t.2.comp_homeomorph M.toHomeomorph).mul_right, fun _ => rfl⟩
  obtain ⟨f, hf⟩ := B M; obtain ⟨g, hg⟩ := B (R.trans M)
  --> f : Om →ᵇ ℝ;  hf : ∀ (y : Om), f y = φ (M y) * (bell3 y)⁻¹;  g : Om →ᵇ ℝ
  --> hg : ∀ (y : Om), g y = φ ((R.trans M) y) * (bell3 y)⁻¹
  have E : ∀ {x y}, bell3 x = bell3 y → ∀ {w}, φ w = φ (M y) → M x = w → f x = f y := fun a _ b c => by rw [hf, hf, a, c, b]
  obtain ⟨ev, η, hη, le⟩ := four_ineq f g (fun x y z => E (by simp only [bell3]; ring) (s.1 (dis 0 2 1 3) _) (by simp [hM, rl_apply, add_comm]))
    (fun x y z => E (by simp only [bell3]; ring) (s.1 (dis 0 1 3 2) _) (by simp [hM, rl_apply, add_comm]))
    (fun x y z => E (by simp [bell3]) ((s.2 _ cubic_neg _).trans (s.1 (dis 3 2 1 0) _)) (by simp [hM, rl_apply, om3_apply]; /-> x y z : Space  ⊢ (ell * (√2 / 2)) • y + -((ell * (√2 / 2)) • z) = (ell * (√2 / 2)) • y - (ell * (√2 / 2)) • z ∧ (ell * (√2 / 2)) • x + -((ell * (√2 / 2)) • z) = (ell * (√2 / 2)) • x + (ell * (√2 / 2)) • y - ((ell * (√2 / 2)) • y + (ell * (√2 / 2)) • z) -/ and_intros <;> module))
    (fun O c x y z => E (by simp [bell3]) (s.2 O c _) (by simp [hM, om3_apply]))
    (by obtain ⟨c, -, h⟩ := to_gauss M; rw [← mul_zero c, ← z, ← (h _).2]; congr 1; funext y; have := bell3_pos y; simp only [hf, M.symm_apply_apply]; /-> c : ℝ;  h : ∀ (f : Om → ℝ), (Integrable f volume → Integrable (fun y => f (M y) / bell3 y ^ 2) gau3) ∧ ∫ (y : Om), f (M y) / bell3 y ^ 2 ∂gau3 = c * ∫ (y : Om), f y;  y : Om;  this : 0 < bell3 y  ⊢ φ (M y) * (bell3 y)⁻¹ = bell3 y * φ (M y) / bell3 y ^ 2 -/ field_simp)
    fun x y z => by
      --> x y z : Space  ⊢ g (x, y, z) = f (x, rot (π / 4) (y, z))
      rw [hf, hg, ContinuousLinearEquiv.trans_apply, hR]; congr 2; simp only [bell3, ← exp_add]; congr 1
      --> ⊢ -‖x‖ ^ 2 / 4 + -‖y‖ ^ 2 / 4 + -‖z‖ ^ 2 / 4 = -‖x‖ ^ 2 / 4 + -‖(rot (π / 4) (y, z)).1‖ ^ 2 / 4 + -‖(rot (π / 4) (y, z)).2‖ ^ 2 / 4
      simp [rot, EuclideanSpace.norm_sq_eq, Fin.sum_univ_three]; ring_nf; simp; ring
  --> ev : ∀ (x y z : Space), g (x, y, -z) = g (x, y, z);  η : ℝ;  hη : η = ∫ (y : Om), g y * H2 y.2.2 ∂gau3
  --> le : 6 * nsq (av 2 g) ≤ 13 / 4 * nsq g + 3 / 8 * η ^ 2
  obtain ⟨A, hA⟩ : ∃ A : Space →L[ℝ] Om, ∀ z, A z = (ell / 2) • (vv 1 z - vv 0 z) :=
    ⟨(ell / 2) • .prod (.id _ _ + .id _ _) (.prod (.id _ _) (.id _ _)), fun z => by simp [vv]⟩
  have lin : ∀ x y z, (R.trans M) (x, y, z) = (R.trans M) (x, y, 0) + A z := fun x y z => by
    --> x y z : Space  ⊢ (R.trans M) (x, y, z) = (R.trans M) (x, y, 0) + A z
    simp [hM, hR, hA, rot, vv]; and_intros <;> match_scalars <;> ring_nf <;> norm_num <;> ring
  have d01 : ∀ x y z, dd 0 1 ((R.trans M) (x, y, 0) + A z) = ell * ‖z‖ := fun x y z => by
    --> x y z : Space  ⊢ dd 0 1 ((R.trans M) (x, y, 0) + A z) = ell * ‖z‖
    rw [dd, show pos 0 _ - pos 1 _ = (-ell) • z by simp [hM, hR, hA, rot, vv]; module, norm_smul]; /-> ⊢ ‖-ell‖ * ‖z‖ = ell * ‖z‖ -/ simp [l0.le]
  generalize R.trans M = S at *
  --> S : Om ≃L[ℝ] Om;  hg : ∀ (y : Om), g y = φ (S y) * (bell3 y)⁻¹
  --> lin : ∀ (x y z : Space), S (x, y, z) = S (x, y, 0) + A z
  --> d01 : ∀ (x y z : Space), dd 0 1 (S (x, y, 0) + A z) = ell * ‖z‖
  obtain ⟨c, c0, hc⟩ := to_gauss S
  --> c : ℝ;  c0 : 0 < c
  --> hc : ∀ (f : Om → ℝ), (Integrable f volume → Integrable (fun y => f (S y) / bell3 y ^ 2) gau3) ∧ ∫ (y : Om), f (S y) / bell3 y ^ 2 ∂gau3 = c * ∫ (y : Om), f y
  obtain ⟨C, hC⟩ := UT_le F
  --> C : ℝ;  hC : ∀ (r : ℝ), 0 ≤ r → |UT r| ≤ C * (1 + r⁻¹ ^ 2)
  have iP : ∀ {i j k l}, Dis i j k l → Integrable (pairE i j φ) := fun h => ((integrable_finsetSum _ fun _ _ => grad_ible t.1 t.2 _).const_mul _).add (t.pot (h.dom UT_meas hC))
  have eP : ∀ {i j k l}, Dis i j k l → ∫ y, pairE i j φ y = ∫ y, pairE 0 1 φ y := fun {i j k l} h => by
    --> i j k l : Fin 4;  h : Dis i j k l  ⊢ ∫ (y : Om), pairE i j φ y = ∫ (y : Om), pairE 0 1 φ y
    rw [← mp_int h.mp (iP .id).1]; congr 1; funext y
    --> y : Om  ⊢ pairE i j φ y = pairE 0 1 φ ((rl i j k l) y)
    have D := ((t.1.differentiable one_ne_zero _).hasFDerivAt.comp y (rl i j k l).hasFDerivAt).fderiv
    --> D : fderiv ℝ (φ ∘ ⇑(rl i j k l)) y = fderiv ℝ φ ((rl i j k l) y) ∘SL rl i j k l
    rw [show φ ∘ rl i j k l = φ from funext (s.1 h)] at D; /-> D : fderiv ℝ φ y = fderiv ℝ φ ((rl i j k l) y) ∘SL rl i j k l -/ simp [pairE, D, h.rl_vv, s.1 h]
  have fub : ∀ {k : Om → ℝ}, Integrable k gau3 → Integrable (fun y => ∫ w, k (y.1, y.2.1, w) ∂gau) gau3 ∧ ∫ y, (∫ w, k (y.1, y.2.1, w) ∂gau) ∂gau3 = ∫ y, k y ∂gau3 := fun i =>
    have j := (put_mp 2).integrable_comp_of_integrable i; ⟨j.integral_prod_left, (integral_prod _ j).symm.trans (mp_int (put_mp 2) i.1)⟩
  have f1 := fub ((hc _).1 (iP .id))
  --> f1 : Integrable (fun y => ∫ (w : Space), pairE 0 1 φ (S (y.1, y.2.1, w)) / bell3 (y.1, y.2.1, w) ^ 2 ∂gau) gau3 ∧ ∫ (y : Om), ∫ (w : Space), pairE 0 1 φ (S (y.1, y.2.1, w)) / bell3 (y.1, y.2.1, w) ^ 2 ∂gau ∂gau3 = ∫ (y : Om), pairE 0 1 φ (S y) / bell3 y ^ 2 ∂gau3
  have f2 := fub (k := fun y => g y * H2 y.2.2) (((measurePreserving_snd.comp measurePreserving_snd).integrable_comp_of_integrable H2_sl.ible).bdd_mul g.continuous.aestronglyMeasurable (ae_of_all _ g.norm_coe_le_norm))
  --> f2 : Integrable (fun y => ∫ (w : Space), g (y.1, y.2.1, w) * H2 (y.1, y.2.1, w).2.2 ∂gau) gau3 ∧ ∫ (y : Om), ∫ (w : Space), g (y.1, y.2.1, w) * H2 (y.1, y.2.1, w).2.2 ∂gau ∂gau3 = ∫ (y : Om), g y * H2 y.2.2 ∂gau3
  have f3 : Integrable (fun y => attract * (av 2 g y * av 2 g y)) gau3 := ((av 2 g * av 2 g).integrable _).const_mul _
  have H := integral_mono (f2.1.const_mul (repel / 3 * η)) ((f1.1.fun_add f3).fun_add (integrable_const (repel / 6 * η ^ 2))) fun ⟨x, y, _⟩ => ?_
  --> H : ∫ (x : Om), repel / 3 * η * ∫ (w : Space), g (x.1, x.2.1, w) * H2 (x.1, x.2.1, w).2.2 ∂gau ∂gau3 ≤ ∫ (x : Om), ∫ (w : Space), pairE 0 1 φ (S (x.1, x.2.1, w)) / bell3 (x.1, x.2.1, w) ^ 2 ∂gau + attract * ((av 2 g) x * (av 2 g) x) + repel / 6 * η ^ 2 ∂gau3
  · rw [integral_add (f1.1.fun_add f3) (integrable_const _), integral_add f1.1 f3, integral_const_mul, integral_const_mul, f1.2, f2.2, ← hη, (hc _).2, ← nsq] at H
    --> H : repel / 3 * η * η ≤ (c * ∫ (y : Om), pairE 0 1 φ y) + attract * nsq (av 2 g) + ∫ (a : Om), repel / 6 * η ^ 2 ∂gau3
    rw [show nsq g = c * ∫ y, φ y ^ 2 by rw [← (hc _).2, nsq]; congr 1; funext y; rw [hg]; ring] at le
    --> le : 6 * nsq (av 2 g) ≤ 13 / 4 * (c * ∫ (y : Om), φ y ^ 2) + 3 / 8 * η ^ 2
    have i1 := iP (dis 0 1 2 3); have i2 := i1.fun_add (iP (dis 0 2 1 3)); have i3 := i2.fun_add (iP (dis 0 3 1 2)); have i4 := i3.fun_add (iP (dis 2 3 0 1))
    --> i1 : Integrable (pairE 0 1 φ) volume;  i2 : Integrable (fun i => pairE 0 1 φ i + pairE 0 2 φ i) volume
    --> i3 : Integrable (fun i => pairE 0 1 φ i + pairE 0 2 φ i + pairE 0 3 φ i) volume
    --> i4 : Integrable (fun i => pairE 0 1 φ i + pairE 0 2 φ i + pairE 0 3 φ i + pairE 2 3 φ i) volume
    have i5 := i4.fun_add (iP (dis 1 3 0 2)); have i6 := i5.fun_add (iP (dis 1 2 0 3))
    --> i5 : Integrable (fun i => pairE 0 1 φ i + pairE 0 2 φ i + pairE 0 3 φ i + pairE 2 3 φ i + pairE 1 3 φ i) volume
    --> i6 : Integrable (fun i => pairE 0 1 φ i + pairE 0 2 φ i + pairE 0 3 φ i + pairE 2 3 φ i + pairE 1 3 φ i + pairE 1 2 φ i) volume
    refine le_trans ?_ ((integral_add i6 (t.pot (dom_const (3.25 * attract)))).symm.trans (congrArg _ (funext fun y => ?_))).le
    --> ⊢ 0 ≤ ∫ (a : Om), pairE 0 1 φ a + pairE 0 2 φ a + pairE 0 3 φ a + pairE 2 3 φ a + pairE 1 3 φ a + pairE 1 2 φ a ∂volume + ∫ (a : Om), 3.25 * attract * φ a ^ 2 ∂volume
    · rw [integral_add i5 (iP (dis 1 2 0 3)), integral_add i4 (iP (dis 1 3 0 2)), integral_add i3 (iP (dis 2 3 0 1)), integral_add i2 (iP (dis 0 3 1 2)), integral_add i1 (iP (dis 0 2 1 3)),
        eP (dis 1 2 0 3), eP (dis 1 3 0 2), eP (dis 2 3 0 1), eP (dis 0 3 1 2), eP (dis 0 2 1 3), integral_const_mul]
      --> ⊢ 0 ≤ (((((∫ (a : Om), pairE 0 1 φ a ∂volume + ∫ (y : Om), pairE 0 1 φ y) + ∫ (y : Om), pairE 0 1 φ y) + ∫ (y : Om), pairE 0 1 φ y) + ∫ (y : Om), pairE 0 1 φ y) + ∫ (y : Om), pairE 0 1 φ y) + 3.25 * attract * ∫ (a : Om), φ a ^ 2 ∂volume
      simp only [integral_const, probReal_univ, one_smul] at H
      --> H : repel / 3 * η * η ≤ (c * ∫ (y : Om), pairE 0 1 φ y) + attract * nsq (av 2 g) + repel / 6 * η ^ 2
      exact le_of_mul_le_mul_left (by linear_combination 6 * H + attract * le + η ^ 2 / 8 * hr) c0
    --> y : Om
    --> ⊢ pairE 0 1 φ y + pairE 0 2 φ y + pairE 0 3 φ y + pairE 2 3 φ y + pairE 1 3 φ y + pairE 1 2 φ y + 3.25 * attract * φ y ^ 2 = 20.735 * KE (fderiv ℝ φ y) + … y * φ y ^ 2
    · simp only [pairE, KE, psum, Fin.sum_univ_four, Fin.sum_univ_three, show ∀ e, vv 0 e = -(vv 1 e + vv 2 e + vv 3 e) by simp [vv], map_sub, map_add, map_neg]; ring
  --> x✝ : Om;  x y snd✝ : Space
  --> ⊢ repel / 3 * η * ∫ (w : Space), g ((x, y, snd✝).1, (x, y, snd✝).2.1, w) * H2 ((x, y, snd✝).1, (x, y, snd✝).2.1, w).2.2 ∂gau ≤ ∫ (w : Space), pairE 0 1 φ (S ((x, y, snd✝).1, (x, y, snd✝).2.1, w)) / bell3 ((x, y, snd✝).1, (x, y, snd✝).2.1, w) ^ 2 ∂gau + attract * ((av 2 g) (x, y, snd✝) * (av 2 g) (x, y, snd✝)) + repel / 6 * η ^ 2
  have emb : IsClosedEmbedding fun z => S (x, y, 0) + A z := (Homeomorph.addLeft _).isClosedEmbedding.comp (LinearMap.isClosedEmbedding_of_injective (f := A.toLinearMap)
    (LinearMap.ker_eq_bot'.2 fun z (e : A z = 0) => by have := d01 x y z; rw [e, ← A.map_zero, d01] at this; /-> z : Space;  e : A z = 0;  this : ell * ‖0‖ = ell * ‖z‖  ⊢ z = 0 -/ simpa [l0.ne'] using this))
  have P := pair_ineq F (f := fun z => φ (S (x, y, 0) + A z)) (G := fun z => (InnerProductSpace.toDual ℝ Space).symm (fderiv ℝ φ (S (x, y, 0) + A z) ∘L A))
    (by have := t.1.continuous_fderiv one_ne_zero; fun_prop) (fun z => ((t.1.differentiable one_ne_zero _).hasFDerivAt.comp z (A.hasFDerivAt.const_add _)).congr_fderiv (by ext; /-> z : Space  ⊢ (fderiv ℝ φ (S (x, y, 0) + A z) ∘SL A) x✝ = ((innerSL ℝ) ((InnerProductSpace.toDual ℝ Space).symm (fderiv ℝ φ (S (x, y, 0) + A z) ∘SL A))) x✝ -/ simp))
    (t.2.comp_isClosedEmbedding emb) (((t.2.fderiv ℝ).comp_isClosedEmbedding emb).comp_left (g := fun L => (InnerProductSpace.toDual ℝ Space).symm (L ∘L A)) (by simp))
    (.inr fun z => by simpa [hg, bell3, ← lin, -map_neg] using ev x y z)
  --> P : nu / area * (repel / 6 * (∫ (x_1 : Space), rexp (-‖x_1‖ ^ 2 / 4) * (‖x_1‖ ^ 2 - 3) * φ (S (x, y, 0) + A x_1)) ^ 2 - attract * (∫ (x_1 : Space), rexp (-‖x_1‖ ^ 2 / 4) * φ (S (x, y, 0) + A x_1)) ^ 2) ≤ ∫ (x_1 : Space), ckin * ‖(InnerProductSpace.toDual ℝ Space).symm (fderiv ℝ φ (S (x, y, 0) + A x_1) ∘SL A)‖ ^ 2 + UT (ell * ‖x_1‖) * φ (S (x, y, 0) + A x_1) ^ 2
  obtain ⟨β, β0, hβ⟩ : ∃ β, 0 < β ∧ ∀ z, bell3 (x, y, z) = β * exp (-‖z‖ ^ 2 / 4) := ⟨exp (-‖x‖ ^ 2 / 4) * exp (-‖y‖ ^ 2 / 4), by positivity, fun _ => rfl⟩
  have e1 : ∫ w, g (x, y, w) * H2 w ∂gau = nu / area / β * ∫ z, exp (-‖z‖ ^ 2 / 4) * (‖z‖ ^ 2 - 3) * φ (S (x, y, 0) + A z) := by
    rw [gau_int, ← integral_const_mul]; congr 1; funext z; rw [hg, gden_eq, hβ, lin, H2]; /-> z : Space  ⊢ nu / area * rexp (-‖z‖ ^ 2 / 4) ^ 2 * (φ (S (x, y, 0) + A z) * (β * rexp (-‖z‖ ^ 2 / 4))⁻¹ * (‖z‖ ^ 2 - 3)) = nu / area / β * (rexp (-‖z‖ ^ 2 / 4) * (‖z‖ ^ 2 - 3) * φ (S (x, y, 0) + A z)) -/ field_simp
  have e2 : ∫ w, g (x, y, w) ∂gau = nu / area / β * ∫ z, exp (-‖z‖ ^ 2 / 4) * φ (S (x, y, 0) + A z) := by
    rw [gau_int, ← integral_const_mul]; congr 1; funext z; rw [hg, gden_eq, hβ, lin]; /-> z : Space  ⊢ nu / area * rexp (-‖z‖ ^ 2 / 4) ^ 2 * (φ (S (x, y, 0) + A z) * (β * rexp (-‖z‖ ^ 2 / 4))⁻¹) = nu / area / β * (rexp (-‖z‖ ^ 2 / 4) * φ (S (x, y, 0) + A z)) -/ field_simp
  replace P := (mul_le_mul_of_nonneg_left P (by have := area_pos; unfold nu; positivity : 0 ≤ nu / area / β ^ 2)).trans_eq (c := ∫ w, pairE 0 1 φ (S (x, y, w)) / bell3 (x, y, w) ^ 2 ∂gau) (by
    --> ⊢ nu / area / β ^ 2 * ∫ (x_1 : Space), ckin * ‖(InnerProductSpace.toDual ℝ Space).symm (fderiv ℝ φ (S (x, y, 0) + A x_1) ∘SL A)‖ ^ 2 + UT (ell * ‖x_1‖) * φ (S (x, y, 0) + A x_1) ^ 2 = ∫ (w : Space), pairE 0 1 φ (S (x, y, w)) / bell3 (x, y, w) ^ 2 ∂gau
    rw [gau_int, ← integral_const_mul]; congr 1; funext z; rw [gden_eq, hβ, lin x y z, pairE, d01, EuclideanSpace.real_norm_sq_eq]
    --> z : Space
    --> ⊢ nu / area / β ^ 2 * (ckin * ∑ i, (… (fderiv ℝ φ (S (x, y, 0) + A z) ∘SL A)).ofLp i ^ 2 + UT (ell * ‖z‖) * φ (S (x, y, 0) + A z) ^ 2) = nu / area * rexp (-‖z‖ ^ 2 / 4) ^ 2 * ((20.735 / 4 * ∑ k, (fderiv ℝ φ (S (x, y, 0) + A z)) (vv 1 (ek k) - vv 0 (ek k)) ^ 2 + UT (ell * ‖z‖) * φ (S (x, y, 0) + A z) ^ 2) / (β * rexp (-‖z‖ ^ 2 / 4)) ^ 2)
    simp only [← inner_ek', InnerProductSpace.toDual_symm_apply, ContinuousLinearMap.comp_apply, hA (ek _), map_smul, smul_eq_mul, Fin.sum_univ_three, ckin, hk]; field_simp; ring)
  --> P : nu / area / β ^ 2 * (nu / area * …) ≤ ∫ (w : Space), pairE 0 1 φ (S (x, y, w)) / bell3 (x, y, w) ^ 2 ∂gau
  simp only [av2]; rw [e1, e2]
  --> ⊢ repel / 3 * η * (nu / area / β * ∫ (z : Space), rexp (-‖z‖ ^ 2 / 4) * (‖z‖ ^ 2 - 3) * φ (S (x, y, 0) + A z)) ≤ ∫ (w : Space), pairE 0 1 φ (S (x, y, w)) / bell3 (x, y, w) ^ 2 ∂gau + attract * ((nu / area / β * ∫ (z : Space), rexp (-‖z‖ ^ 2 / 4) * φ (S (x, y, 0) + A z)) * (nu / area / β * ∫ (z : Space), rexp (-‖z‖ ^ 2 / 4) * φ (S (x, y, 0) + A z))) + repel / 6 * η ^ 2
  linear_combination P + repel / 6 * sq_nonneg (nu / area / β * (∫ z, exp (-‖z‖ ^ 2 / 4) * (‖z‖ ^ 2 - 3) * φ (S (x, y, 0) + A z)) - η)
end Gap
/-! The trial function, its smooth approximations, and Temple's inequality. -/
section Trial
open Real Numerics MvPolynomial
open scoped RealInnerProductSpace
def ea : Fin 6 → Fin 4 := ![0, 0, 0, 2, 1, 1]
def eb : Fin 6 → Fin 4 := ![1, 2, 3, 3, 3, 2]
def xe (e : Fin 6) : Om →L[ℝ] Space := pos (ea e) - pos (eb e)
lemma xe_norm (e y) : ‖xe e y‖ = dd (ea e) (eb e) y := rfl
/-- The distances, rounded off unless the parameter is zero. -/
def rr (p : ℝ × Om) (e : Fin 6) : ℝ := √(‖xe e p.2‖ ^ 2 + sin p.1 ^ 2)
lemma rr0 (y e) : rr (0, y) e = dd (ea e) (eb e) y := by simp [rr, ← xe_norm]
lemma Apart.rr {y} (a : Apart y) (e) : rr (0, y) e ≠ 0 := rr0 y e ▸ (a _ _ (by revert e; decide)).ne'
def dr (v : Om) (p : ℝ × Om) (e : Fin 6) : ℝ := ⟪xe e p.2, xe e v⟫ / rr p e
def Bm : Fin 6 → Fin 6 → ℝ := ![![1, 0, 0, 1, 0, 0], ![0, 1, 0, 0, 1, 0], ![0, 0, 1, 0, 0, 1], ![1, 0, 0, -1, 0, 0], ![0, 1, 0, 0, -1, 0], ![0, 0, 1, 0, 0, -1]]
def De (e : Fin 6) (P : Pol) : Pol := ∑ v, Bm v e • pderiv v P - alpha • P
def Ph (P : Pol) (p : ℝ × Om) : ℝ := exp (-(alpha * ∑ e, rr p e)) * eval (fun v => ∑ e, Bm v e * rr p e) P
def Gh (P : Pol) (v : Om) (p : ℝ × Om) : ℝ := ∑ e, Ph (De e P) p * dr v p e
def Hh (v : Om) (p : ℝ × Om) : ℝ := ∑ e, (Gh (De e PT) v p * dr v p e + Ph (De e PT) p * ((‖xe e v‖ ^ 2 - dr v p e * dr v p e) / rr p e))
def trial (y : Om) : ℝ := Ph PT (0, y)
def Lap (y : Om) : ℝ := ∑ i, ∑ k, Hh (vv i (ek k)) (0, y)
def resid (E : ℝ) (y : Om) : ℝ := -20.735 * Lap y + (psum force y - E) * trial y
def AA (y : Om) : ℝ := psum WW y + delta0
lemma xe_line (e y v) : HasDerivAt (fun s : ℝ => xe e (y + s • v)) (xe e v) 0 := by simpa using (hasDerivAt_id' (0:ℝ)).smul_const (xe e v)
lemma rr_line {t y e} (h : rr (t, y) e ≠ 0) (v) : HasDerivAt (fun s : ℝ => rr (t, y + s • v) e) (dr v (t, y) e) 0 :=
  (((xe_line e y v).norm_sq.add_const (sin t ^ 2)).sqrt fun z => h (by simpa [rr] using congrArg sqrt z)).congr_deriv (by simp only [dr, rr, zero_smul, add_zero]; /-> ⊢ 2 * ⟪(xe e) y, (xe e) v⟫ / (2 * √(‖(xe e) y‖ ^ 2 + sin t ^ 2)) = ⟪(xe e) y, (xe e) v⟫ / √(‖(xe e) y‖ ^ 2 + sin t ^ 2) -/ ring)
lemma Ph_line {t y} (h : ∀ e, rr (t, y) e ≠ 0) (P v) : HasDerivAt (fun s : ℝ => Ph P (t, y + s • v)) (Gh P v (t, y)) 0 := by
  have E : ∀ {x : ℝ → Fin 6 → ℝ} {x' : Fin 6 → ℝ}, (∀ n, HasDerivAt (x · n) (x' n) 0) → HasDerivAt (fun s => eval (x s) P) (∑ n, eval (x 0) (pderiv n P) * x' n) 0 := fun d => by
    --> x✝ : ℝ → Fin 6 → ℝ;  x'✝ : Fin 6 → ℝ;  d : ∀ (n : Fin 6), HasDerivAt (fun x => x✝ x n) (x'✝ n) 0
    --> ⊢ HasDerivAt (fun s => (eval (x✝ s)) P) (∑ n, (eval (x✝ 0)) ((pderiv n) P) * x'✝ n) 0
    induction P using MvPolynomial.induction_on with
    --> a : ℝ  ⊢ HasDerivAt (fun s => (eval (x✝ s)) (C a)) (∑ n, (eval (x✝ 0)) ((pderiv n) (C a)) * x'✝ n) 0
    | C a => simpa using hasDerivAt_const (0:ℝ) a
    --> p q : MvPolynomial (Fin 6) ℝ
    --> a : HasDerivAt (fun s => (eval (x✝ s)) p) (∑ n, (eval (x✝ 0)) ((pderiv n) p) * x'✝ n) 0
    --> b : HasDerivAt (fun s => (eval (x✝ s)) q) (∑ n, (eval (x✝ 0)) ((pderiv n) q) * x'✝ n) 0
    --> ⊢ HasDerivAt (fun s => (eval (x✝ s)) (p + q)) (∑ n, (eval (x✝ 0)) ((pderiv n) (p + q)) * x'✝ n) 0
    | add p q a b => simpa [add_mul, Finset.sum_add_distrib] using a.fun_add b
    --> p : MvPolynomial (Fin 6) ℝ;  n : Fin 6
    --> a : HasDerivAt (fun s => (eval (x✝ s)) p) (∑ n, (eval (x✝ 0)) ((pderiv n) p) * x'✝ n) 0
    --> ⊢ HasDerivAt (fun s => (eval (x✝ s)) (p * X n)) (∑ n_1, (eval (x✝ 0)) ((pderiv n_1) (p * X n)) * x'✝ n_1) 0
    | mul_X p n a => simp only [map_mul, eval_X]; refine (a.fun_mul (d n)).congr_deriv ?_; /-> ⊢ (∑ n, (eval (x✝ 0)) ((pderiv n) p) * x'✝ n) * x✝ 0 n + (eval (x✝ 0)) p * x'✝ n = ∑ n_1, … -/ fin_cases n <;> simp [Fin.sum_univ_six] <;> ring
  refine (((HasDerivAt.fun_sum fun e _ => rr_line (h e) v).const_mul alpha).fun_neg.exp.fun_mul (E fun n => HasDerivAt.fun_sum fun e _ => (rr_line (h e) v).const_mul (Bm n e))).congr_deriv ?_
  --> ⊢ rexp (-(alpha * ∑ i, rr (t, y + 0 • v) i)) * -(alpha * ∑ i, dr v (t, y) i) * (eval fun n => ∑ i, Bm n i * rr (t, y + 0 • v) i) P + rexp (-(alpha * ∑ i, rr (t, y + 0 • v) i)) * ∑ n, (eval fun n => ∑ i, Bm n i * rr (t, y + 0 • v) i) ((pderiv n) P) * ∑ i, Bm n i * dr v (t, y) i = Gh P v (t, y)
  simp only [zero_smul, add_zero, Gh, Ph, De, map_sub, map_sum, smul_eval]; generalize exp _ = Z; generalize (fun v => ∑ e, Bm v e * rr (t, y) e) = w
  --> Z : ℝ;  w : Fin 6 → ℝ
  --> ⊢ Z * -(alpha * ∑ i, dr v (t, y) i) * (eval w) P + Z * ∑ x, (eval w) ((pderiv x) P) * ∑ i, Bm x i * dr v (t, y) i = ∑ x, Z * (∑ x_1, Bm x_1 x * (eval w) ((pderiv x_1) P) - alpha * (eval w) P) * dr v (t, y) x
  simp only [Fin.sum_univ_six]; ring
lemma Gh_line {y} (a : Apart y) (v) : HasDerivAt (fun s : ℝ => Gh PT v (0, y + s • v)) (Hh v (0, y)) 0 :=
  HasDerivAt.fun_sum fun e _ => ((Ph_line a.rr _ v).fun_mul (((xe_line e y v).inner ℝ (hasDerivAt_const _ (xe e v))).fun_div (rr_line (a.rr e) v) (by simpa using a.rr e))).congr_deriv (by
    --> ⊢ Gh (De e PT) v (0, y) * (⟪(xe e) (y + 0 • v), (xe e) v⟫ / rr (0, y + 0 • v) e) + Ph (De e PT) (0, y + 0 • v) * (((⟪(xe e) (y + 0 • v), 0⟫ + ⟪(xe e) v, (xe e) v⟫) * rr (0, y + 0 • v) e - ⟪(xe e) (y + 0 • v), (xe e) v⟫ * dr v (0, y) e) / rr (0, y + 0 • v) e ^ 2) = Gh (De e PT) v (0, y) * dr v (0, y) e + Ph (De e PT) (0, y) * ((‖(xe e) v‖ ^ 2 - dr v (0, y) e * dr v (0, y) e) / rr (0, y) e)
    have := a.rr e; simp [dr]; left; /-> this : rr (0, y) e ≠ 0  ⊢ (‖(xe e) v‖ ^ 2 * rr (0, y) e - ⟪(xe e) y, (xe e) v⟫ * (⟪(xe e) y, (xe e) v⟫ / rr (0, y) e)) / rr (0, y) e ^ 2 = (‖(xe e) v‖ ^ 2 - ⟪(xe e) y, (xe e) v⟫ / rr (0, y) e * (⟪(xe e) y, (xe e) v⟫ / rr (0, y) e)) / rr (0, y) e -/ field_simp)
def pqv (y : Om) : Fin 6 → ℝ := ![dd 0 1 y + dd 2 3 y, dd 0 2 y + dd 1 3 y, dd 0 3 y + dd 1 2 y, q1 y, q2 y, q3 y]
lemma Ph0 (P y) : Ph P (0, y) = exp (-(alpha * ss y)) * eval (pqv y) P := by
  simp only [Ph, rr0, Fin.sum_univ_six]; congr 3; funext n; /-> n : Fin 6  ⊢ Bm n 0 * dd (ea 0) (eb 0) y + Bm n 1 * dd (ea 1) (eb 1) y + Bm n 2 * dd (ea 2) (eb 2) y + Bm n 3 * dd (ea 3) (eb 3) y + Bm n 4 * dd (ea 4) (eb 4) y + Bm n 5 * dd (ea 5) (eb 5) y = pqv y n -/ fin_cases n <;> simp [Bm, pqv, ea, eb, q1, q2, q3, sub_eq_add_neg]
def inc (e : Fin 6) (i : Fin 4) : ℝ := (if ea e = i then 1 else 0) - if eb e = i then 1 else 0
lemma lap_algebra (r : Fin 4 → Fin 4 → ℝ) (d0 : ∀ i, r i i = 0) (ds : r 1 0 = r 0 1 ∧ r 2 0 = r 0 2 ∧ r 3 0 = r 0 3 ∧ r 2 1 = r 1 2 ∧ r 3 1 = r 1 3 ∧ r 3 2 = r 2 3)
    (p : 0 < r 0 1 ∧ 0 < r 0 2 ∧ 0 < r 0 3 ∧ 0 < r 1 2 ∧ 0 < r 1 3 ∧ 0 < r 2 3) (α Z f : ℝ) (g : Fin 6 → ℝ) (h : Fin 6 → Fin 6 → ℝ) (hs : ∀ i j, j < i → h i j = h j i)
    (v : Fin 6 → ℝ) (hv : v = ![r 0 1 + r 2 3, r 0 2 + r 1 3, r 0 3 + r 1 2, r 0 1 - r 2 3, r 0 2 - r 1 3, r 0 3 - r 1 2]) (L : (Fin 6 → Fin 6) → ℝ) (hL : ∀ σ, L σ = lap3 α (v ∘ σ) f (fun i => g (σ i)) fun i j => h (σ i) (σ j)) :
    16 * (r 0 1 * r 0 2 * r 0 3 * r 2 3 * r 1 3 * r 1 2) * ∑ e, (∑ k, Z * (∑ i, Bm i k * (∑ j, Bm j e * h i j - α * g i) - α * (∑ j, Bm j e * g j - α * f)) *
      ((inc k (ea e) - inc k (eb e)) * ((r (ea e) (eb k) ^ 2 + r (eb e) (ea k) ^ 2 - r (ea e) (ea k) ^ 2 - r (eb e) (eb k) ^ 2) / 2 / r (ea e) (eb e) / r (ea k) (eb k)))
      + Z * (∑ j, Bm j e * g j - α * f) * ((3 * (inc e (ea e) - inc e (eb e)) - (inc e (ea e) - inc e (eb e)) * ((r (ea e) (eb e) ^ 2 + r (eb e) (ea e) ^ 2 - r (ea e) (ea e) ^ 2 - r (eb e) (eb e) ^ 2) / 2 / r (ea e) (eb e) / r (ea e) (eb e))) / r (ea e) (eb e)))
      = Z * (L id + L ![1, 2, 0, 4, 5, 3] + L ![2, 0, 1, 5, 3, 4]) := by
  obtain ⟨_, _, _, _, _, _⟩ := p
  --> left✝⁴ : 0 < r 0 1;  left✝³ : 0 < r 0 2;  left✝² : 0 < r 0 3;  left✝¹ : 0 < r 1 2;  left✝ : 0 < r 1 3
  --> right✝ : 0 < r 2 3
  simp (disch := decide) only [hL, hv, lap3, Fin.sum_univ_six, Function.comp_apply, id, Matrix.cons_val, hs, Bm, ea, eb, inc, d0, ds, Fin.reduceEq, if_true, if_false, zero_mul, one_mul, add_zero, zero_add, sub_self, sub_zero, mul_zero]
  field_simp; ring
lemma Lap_eq {y} (a : Apart y) : 16 * pp y * Lap y = exp (-(alpha * ss y)) * (lapAt PT (pqv y) id + lapAt PT (pqv y) ![1, 2, 0, 4, 5, 3] + lapAt PT (pqv y) ![2, 0, 1, 5, 3, 4]) := by
  have x : ∀ e i v, xe e (vv i v) = inc e i • v := fun _ _ _ => pos_vv ..
  have g : ∀ e f, ∑ i, ∑ k, dr (vv i (ek k)) (0, y) f * dr (vv i (ek k)) (0, y) e = (∑ i, inc e i * inc f i) *
      ((dd (ea e) (eb f) y ^ 2 + dd (eb e) (ea f) y ^ 2 - dd (ea e) (ea f) y ^ 2 - dd (eb e) (eb f) y ^ 2) / 2 / rr (0, y) e / rr (0, y) f) := fun e f => by
    --> e f : Fin 6
    --> ⊢ ∑ i, ∑ k, dr (vv i (ek k)) (0, y) f * dr (vv i (ek k)) (0, y) e = (∑ i, inc e i * inc f i) * ((dd (ea e) (eb f) y ^ 2 + dd (eb e) (ea f) y ^ 2 - dd (ea e) (ea f) y ^ 2 - dd (eb e) (eb f) y ^ 2) / 2 / rr (0, y) e / rr (0, y) f)
    rw [Finset.sum_mul]; congr! 1; simp only [dr, x, inner_smul_right, inner_ek', dd, EuclideanSpace.real_norm_sq_eq, Fin.sum_univ_three]; simp [xe]; /-> x✝ : Fin 4;  a✝ : x✝ ∈ Finset.univ  ⊢ (long) -/ ring
  have n : ∀ e, ∑ i, ∑ k, ‖xe e (vv i (ek k))‖ ^ 2 = 3 * ∑ i, inc e i * inc e i := fun e => by simp [x, norm_smul, ek, Finset.mul_sum, sq]
  have c : ∀ e f, ∑ i, inc e i * inc f i = inc f (ea e) - inc f (eb e) := fun e f => by generalize inc f = w; /-> e f : Fin 6;  w : Fin 4 → ℝ  ⊢ ∑ i, inc e i * w i = w (ea e) - w (eb e) -/ simp [inc, sub_mul]
  rw [show Lap y = ∑ e, (∑ f, Ph (De f (De e PT)) (0, y) * ∑ i, ∑ k, dr (vv i (ek k)) (0, y) f * dr (vv i (ek k)) (0, y) e
      + Ph (De e PT) (0, y) * ((∑ i, ∑ k, ‖xe e (vv i (ek k))‖ ^ 2 - ∑ i, ∑ k, dr (vv i (ek k)) (0, y) e * dr (vv i (ek k)) (0, y) e) / rr (0, y) e)) by
    simp only [Lap, Hh, Gh, Fin.sum_univ_four, Fin.sum_univ_three, ← Finset.sum_add_distrib]; refine Finset.sum_congr rfl fun e _ => ?_; simp only [Fin.sum_univ_six]; /-> e : Fin 6;  x✝ : e ∈ Finset.univ  ⊢ (long) -/ ring]
  --> ⊢ 16 * pp y * ∑ e, (∑ f, Ph (De f (De e PT)) (0, y) * ∑ i, ∑ k, dr (vv i (ek k)) (0, y) f * dr (vv i (ek k)) (0, y) e + Ph (De e PT) (0, y) * ((∑ i, ∑ k, ‖(xe e) (vv i (ek k))‖ ^ 2 - ∑ i, ∑ k, dr (vv i (ek k)) (0, y) e * dr (vv i (ek k)) (0, y) e) / rr (0, y) e)) = …
  simp only [g, n, c, rr0, Ph0]
  simp only [De, map_sub, map_sum, Derivation.map_smul, smul_eval]
  exact lap_algebra (dd · · y) (by simp [dd]) (by simp only [dd_sort, and_self]) (a.six .id) alpha _ (eval (pqv y) PT) (fun i => eval (pqv y) (pderiv i PT)) (fun i j => eval (pqv y) (pderiv i (pderiv j PT)))
    (fun i j _ => by rw [pderiv_swap]) (pqv y) rfl (lapAt PT (pqv y)) fun _ => rfl

/-- Families that grow slowly, uniformly in the parameter, and are continuous where it is zero. -/
def SC (G : ℝ × Om → ℝ) : Prop := Slow (fun p => ss p.2) G ∧ ∀ y, Apart y → ContinuousAt (fun t => G (t, y)) 0
def Dec (G : ℝ × Om → ℝ) : Prop := SC fun p => G p * exp (alpha * ss p.2)
variable {G K : ℝ × Om → ℝ}
lemma SC.add (g : SC G) (k : SC K) : SC fun p => G p + K p := ⟨g.1.add k.1, fun y a => (g.2 y a).add (k.2 y a)⟩
lemma SC.mul (g : SC G) (k : SC K) : SC fun p => G p * K p := ⟨g.1.mul k.1, fun y a => (g.2 y a).mul (k.2 y a)⟩
lemma SC.lin (A : ℝ) (h : ∀ p, |G p| ≤ A + ss p.2) (c : Continuous G := by fun_prop) : SC G := ⟨.lin (fun _ => ss_nn _) A h c.measurable, fun y _ => by fun_prop⟩
lemma SC.bdd (A : ℝ) (h : ∀ p, |G p| ≤ A) (c : Continuous G := by fun_prop) : SC G := .lin A (fun p => by linarith [h p, ss_nn p.2]) c
lemma SC.const (c : ℝ) : SC fun _ => c := .bdd |c| fun _ => le_rfl
lemma SC.sum {G : Fin 6 → ℝ × Om → ℝ} (g : ∀ e, SC (G e)) : SC fun p => ∑ e, G e p := by
  simp only [Fin.sum_univ_six]; /-> ⊢ SC fun p => G 0 p + G 1 p + G 2 p + G 3 p + G 4 p + G 5 p -/ exact (((((g 0).add (g 1)).add (g 2)).add (g 3)).add (g 4)).add (g 5)
lemma SC.slow (g : SC G) (t) : Slow ss fun y => G (t, y) := ⟨g.1.1.comp (by fun_prop), fun κ h => (g.1.2 κ h).imp fun _ b _ => b _⟩
lemma SC.freeze (g : SC G) : SC fun p => G (0, p.2) := ⟨⟨g.1.1.comp (by fun_prop), fun κ h => (g.1.2 κ h).imp fun _ b p => b (0, p.2)⟩, fun _ _ => continuousAt_const⟩
lemma Dec.freeze (g : Dec G) : Dec fun p => G (0, p.2) := SC.freeze g
lemma Dec.add (g : Dec G) (k : Dec K) : Dec fun p => G p + K p := by simpa only [Dec, add_mul] using SC.add g k
lemma Dec.mul (g : Dec G) (k : SC K) : Dec fun p => G p * K p := by simpa only [Dec, mul_right_comm] using SC.mul g k
@[fun_prop] lemma rr_cont (e) : Continuous (rr · e) := by unfold rr; /-> ⊢ Continuous fun x => √(‖(xe e) x.2‖ ^ 2 + sin x.1 ^ 2) -/ fun_prop
lemma le_rr (p : ℝ × Om) (e) : ‖xe e p.2‖ ≤ rr p e := le_sqrt_of_sq_le (le_add_of_nonneg_right (sq_nonneg _))
lemma rr_sc (e) : SC (rr · e) := .lin 1 fun p => by
  --> ⊢ |rr p e| ≤ 1 + ss p.2
  rw [rr, abs_of_nonneg (sqrt_nonneg _), sqrt_le_iff, xe_norm]; have := dd_le (ea e) (eb e) p.2; have := dd_nn (ea e) (eb e) p.2
  --> this✝ : 3 * dd (ea e) (eb e) p.2 ≤ ss p.2;  this : 0 ≤ dd (ea e) (eb e) p.2
  --> ⊢ 0 ≤ 1 + ss p.2 ∧ dd (ea e) (eb e) p.2 ^ 2 + sin p.1 ^ 2 ≤ (1 + ss p.2) ^ 2
  exact ⟨by linarith, by nlinarith [sin_sq_le_one p.1]⟩
lemma dr_sc (v e) : SC (dr v · e) := ⟨.lin (fun _ => ss_nn _) ‖xe e v‖ (fun p => le_add_of_le_of_nonneg (by
    --> ⊢ |dr v p e| ≤ ‖(xe e) v‖
    rw [dr, abs_div]; refine div_le_of_le_mul₀ (abs_nonneg _) (norm_nonneg _) ((abs_real_inner_le_norm ..).trans ?_); rw [mul_comm]; gcongr; exact (le_rr p e).trans (le_abs_self _)) (ss_nn _))
  (Measurable.div (Continuous.measurable (by fun_prop)) (rr_cont e).measurable), fun y a => ContinuousAt.div (by fun_prop) (by fun_prop) (a.rr e)⟩
lemma Ph_dec (h : 0 < alpha) (P) : Dec (Ph P) := by
  refine Dec.mul (SC.bdd 1 fun p => ?_) ?_
  --> p : ℝ × Om  ⊢ |(fun p => rexp (-(alpha * ∑ e, rr p e))) p * rexp (alpha * ss p.2)| ≤ 1
  · rw [← exp_add, abs_exp, exp_le_one_iff, show ss p.2 = ∑ e, ‖xe e p.2‖ by rw [Fin.sum_univ_six]; rfl]; /-> ⊢ -(alpha * ∑ e, rr p e) + alpha * ∑ e, ‖(xe e) p.2‖ ≤ 0 -/ nlinarith [Finset.sum_le_sum (s := .univ) fun e _ => le_rr p e]
  --> ⊢ SC fun p => (eval fun v => ∑ e, Bm v e * rr p e) P
  induction P using MvPolynomial.induction_on with
  --> a : ℝ  ⊢ SC fun p => (eval fun v => ∑ e, Bm v e * rr p e) (C a)
  | C a => simpa using SC.const a
  --> p q : MvPolynomial (Fin 6) ℝ;  a : SC fun p_1 => (eval fun v => ∑ e, Bm v e * rr p_1 e) p
  --> b : SC fun p => (eval fun v => ∑ e, Bm v e * rr p e) q
  --> ⊢ SC fun p_1 => (eval fun v => ∑ e, Bm v e * rr p_1 e) (p + q)
  | add p q a b => simpa using a.add b
  --> p : MvPolynomial (Fin 6) ℝ;  n : Fin 6;  a : SC fun p_1 => (eval fun v => ∑ e, Bm v e * rr p_1 e) p
  --> ⊢ SC fun p_1 => (eval fun v => ∑ e, Bm v e * rr p_1 e) (p * X n)
  | mul_X p n a => simpa using a.mul (.sum fun e => (SC.const (Bm n e)).mul (rr_sc e))
lemma Gh_dec (h : 0 < alpha) (P v) : Dec (Gh P v) := by simp only [Dec, Gh, Finset.sum_mul]; /-> ⊢ SC fun p => ∑ i, Ph (De i P) p * dr v p i * rexp (alpha * ss p.2) -/ exact .sum fun e => (Ph_dec h _).mul (dr_sc v e)
lemma Dec.sc (g : Dec G) (h : 0 < alpha) : SC G := by
  simpa [mul_assoc, ← exp_add] using SC.mul g (.bdd (G := fun p => exp (-(alpha * ss p.2))) 1 fun p => by simpa using mul_nonneg h.le (ss_nn _))
lemma Dec.lim (g : Dec G) (h : 0 < alpha) {w} (d : Dom ss w) : (∀ t, Integrable fun y => w y * G (t, y)) ∧ ContinuousAt (fun t => ∫ y, w y * G (t, y)) 0 := by
  have i : ∀ t, Integrable fun y => w y * G (t, y) := fun t => by simpa [mul_assoc, ← exp_add] using d.mul (SC.slow g t) ss_meas _ h
  obtain ⟨C, b⟩ := g.1.2 _ (half_pos h)
  --> C : ℝ
  --> b : ∀ (y : ℝ × Om), |(fun p => G p * rexp (alpha * ss p.2)) y| ≤ C * rexp (alpha / 2 * (fun p => ss p.2) y)
  refine ⟨i, continuousAt_of_dominated (.of_forall fun t => (i t).1) (.of_forall fun t => ae_of_all _ fun y => ?_) ((d _ (half_pos h)).norm.mul_const C) (apart_ae.mono fun y a => ((g.sc h).2 y a).const_mul _)⟩
  --> t : ℝ;  y : Om  ⊢ ‖w y * G (t, y)‖ ≤ ‖w y * rexp (-(alpha / 2 * ss y))‖ * C
  simp only [norm_eq_abs, abs_mul, abs_exp, mul_assoc] at b ⊢; gcongr
  --> b : ∀ (y : ℝ × Om), |G y| * rexp (alpha * ss y.2) ≤ C * rexp (alpha / 2 * ss y.2)
  --> ⊢ |G (t, y)| ≤ rexp (-(alpha / 2 * ss y)) * C
  refine le_of_mul_le_mul_right ((b (t, y)).trans_eq ?_) (exp_pos _); rw [mul_comm _ C, mul_assoc, ← exp_add]; congr 2; /-> ⊢ alpha / 2 * ss (t, y).2 = -(alpha / 2 * ss y) + alpha * ss (t, y).2 -/ ring

structure Jet where
  f : ℝ × Om → ℝ
  g : Om → ℝ × Om → ℝ
  hf : Dec f
  hg : ∀ v, Dec (g v)
def Jet.Ok (a : Jet) (t : ℝ) : Prop := Test (fun y => a.f (t, y)) ∧ ∀ v y, HasDerivAt (fun s : ℝ => a.f (t, y + s • v)) (a.g v (t, y)) 0
def BF (V : Om → ℝ) (a b : Jet) (t : ℝ) : ℝ := 20.735 * ∑ i, ∑ k, (∫ y, 1 * (a.g (vv i (ek k)) (t, y) * b.g (vv i (ek k)) (t, y))) + ∫ y, V y * (a.f (t, y) * b.f (t, y))
lemma BF_has (h : 0 < alpha) {V} (d : Dom ss V) (a b : Jet) : ContinuousAt (BF V a b) 0 ∧
    ∀ t, Has volume (fun y => 20.735 * ∑ i, ∑ k, 1 * (a.g (vv i (ek k)) (t, y) * b.g (vv i (ek k)) (t, y)) + V y * (a.f (t, y) * b.f (t, y))) (BF V a b t) := by
  have p := (a.hf.mul (b.hf.sc h)).lim h d; have q := fun v => ((a.hg v).mul ((b.hg v).sc h)).lim h (dom_const 1)
  --> p : (∀ (t : ℝ), Integrable (fun y => V y * (a.f (t, y) * b.f (t, y))) volume) ∧ ContinuousAt (fun t => ∫ (y : Om), V y * (a.f (t, y) * b.f (t, y))) 0
  --> q : ∀ (v : Om), (∀ (t : ℝ), Integrable (fun y => 1 * (a.g v (t, y) * b.g v (t, y))) volume) ∧ ContinuousAt (fun t => ∫ (y : Om), 1 * (a.g v (t, y) * b.g v (t, y))) 0
  exact ⟨((tendsto_finsetSum _ fun _ _ => tendsto_finsetSum _ fun _ _ => (q _).2).const_mul _).add p.2, fun t => ((Has.sum fun _ _ => Has.sum fun _ _ => ⟨(q _).1 t, rfl⟩).mul _).add ⟨p.1 t, rfl⟩⟩
lemma Jet.Ok.qf {a b : Jet} {t} (A : a.Ok t) (B : b.Ok t) (h : 0 < alpha) {V} (d : Dom ss V) (τ : ℝ) : Test (fun y => a.f (t, y) + τ * b.f (t, y)) ∧
    QF V (fun y => a.f (t, y) + τ * b.f (t, y)) = BF V a a t + 2 * τ * BF V a b t + τ ^ 2 * BF V b b t := by
  have T : Test fun y => a.f (t, y) + τ * b.f (t, y) := ⟨A.1.1.add (contDiff_const.mul B.1.1), A.1.2.add B.1.2.mul_left⟩
  have e := fun v y => ((T.1.differentiable one_ne_zero y).hasFDerivAt.hasLineDerivAt v).unique ((A.2 v y).add ((B.2 v y).const_mul τ))
  --> e : ∀ (v y : Om), (fderiv ℝ (fun y => a.f (t, y) + τ * b.f (t, y)) y) v = a.g v (t, y) + τ * b.g v (t, y)
  refine ⟨T, (((((BF_has h d a a).2 t).add (((BF_has h d a b).2 t).mul _)).add (((BF_has h d b b).2 t).mul _)).congr (ae_of_all _ fun y => ?_)).2⟩
  --> y : Om  ⊢ (long)
  simp only [KE, e, Fin.sum_univ_four, Fin.sum_univ_three]; ring
lemma Test.jet {φ} (t : Test φ) : ∃ b : Jet, b.f = (fun p => φ p.2) ∧ ∀ s, b.Ok s := by
  have D : ∀ {f : Om → ℝ}, Continuous f → HasCompactSupport f → Dec fun p => f p.2 := fun {f} c k =>
    ((by fun_prop : Continuous fun y => f y * exp (alpha * ss y)).bounded_above_of_compact_support k.mul_right).elim fun C b => SC.bdd C fun p => b p.2
  exact ⟨⟨_, fun v p => fderiv ℝ φ p.2 v, D t.1.continuous t.2, fun v => D ((t.1.continuous_fderiv one_ne_zero).clm_apply continuous_const) (t.2.fderiv_apply ℝ v)⟩, rfl,
    fun _ => ⟨t, fun v y => (t.1.differentiable one_ne_zero y).hasFDerivAt.hasLineDerivAt v⟩⟩
lemma ev6_flip {lo hi f} (h : Supp6 lo hi 0 0 f) (u v w x y z) : ev6 f u v w x (-y) (-z) = ev6 f u v w x y z := by
  rw [ev6_flat, ev6_flat]; refine Finset.sum_congr rfl fun ⟨c, b, a, k, j, i⟩ _ => ?_
  --> x✝¹ : ℕ × ℕ × ℕ × ℕ × ℕ × ℕ;  c b a k j i : ℕ;  x✝ : (c, b, a, k, j, i) ∈ box6
  --> ⊢ (match (c, b, a, k, j, i) with | (c, b, a, k, j, i) => f i j k a b c * (u ^ i * v ^ j * w ^ k * x ^ a * (-y) ^ b * (-z) ^ c)) = match (c, b, a, k, j, i) with | (c, b, a, k, j, i) => f i j k a b c * (u ^ i * v ^ j * w ^ k * x ^ a * y ^ b * z ^ c)
  by_cases e : f i j k a b c = 0; /-> e : f i j k a b c = 0 -/ simp [e]
  --> e : ¬f i j k a b c = 0
  have : (-1 : ℝ) ^ (b + c) = 1 := Even.neg_one_pow (Nat.even_iff.2 (h e).2.2.2)
  simp only [neg_pow y, neg_pow z]; /-> ⊢ f i j k a b c * (u ^ i * v ^ j * w ^ k * x ^ a * ((-1) ^ b * y ^ b) * ((-1) ^ c * z ^ c)) = … -/ linear_combination f i j k a b c * (u ^ i * v ^ j * w ^ k * x ^ a * y ^ b * z ^ c) * this
lemma sym_edges {lo hi f} (h : Supp6 lo hi 0 0 f) (s : Sym6 (ev6 f)) (r : Fin 4 → Fin 4 → ℝ) (c : ∀ i j, r i j = r j i) {i j k l} (d : Dis i j k l) :
    ev6 f (r i j + r k l) (r i k + r j l) (r i l + r j k) (r i j - r k l) (r i k - r j l) (r i l - r j k) = ev6 f (r 0 1 + r 2 3) (r 0 2 + r 1 3) (r 0 3 + r 1 2) (r 0 1 - r 2 3) (r 0 2 - r 1 3) (r 0 3 - r 1 2) := by
  induction d with
  --> ⊢ … = ev6 f (r 0 1 + r 2 3) (r 0 2 + r 1 3) (r 0 3 + r 1 2) (r 0 1 - r 2 3) (r 0 2 - r 1 3) (r 0 3 - r 1 2)
  | id => rfl
  --> e : ev6 f (r i j + r k l) (r i k + r j l) (r i l + r j k) (r i j - r k l) (r i k - r j l) (r i l - r j k) = ev6 f (r 0 1 + r 2 3) (r 0 2 + r 1 3) (r 0 3 + r 1 2) (r 0 1 - r 2 3) (r 0 2 - r 1 3) (r 0 3 - r 1 2)
  --> ⊢ ev6 f (r j i + r k l) (r j k + r i l) (r j l + r i k) (r j i - r k l) (r j k - r i l) (r j l - r i k) = …
  | @s1 i j k l _ e => rw [← e, c j i, ← (s ..).2, ← ev6_flip h]; /-> ⊢ ev6 (fun {i j k a b c} => f i j k a b c) (r i j + r k l) (r j l + r i k) (r j k + r i l) (r i j - r k l) (-(r j l - r i k)) (-(r j k - r i l)) = ev6 f (r i j + r k l) (r i k + r j l) (r i l + r j k) (r i j - r k l) (r i k - r j l) (r i l - r j k) -/ congr 1 <;> ring
  --> e : ev6 f (r i j + r k l) (r i k + r j l) (r i l + r j k) (r i j - r k l) (r i k - r j l) (r i l - r j k) = ev6 f (r 0 1 + r 2 3) (r 0 2 + r 1 3) (r 0 3 + r 1 2) (r 0 1 - r 2 3) (r 0 2 - r 1 3) (r 0 3 - r 1 2)
  --> ⊢ ev6 f (r i k + r j l) (r i j + r k l) (r i l + r k j) (r i k - r j l) (r i j - r k l) (r i l - r k j) = …
  | @s2 i j k l _ e => rw [← e, c k j, (s ..).1]
  --> e : ev6 f (r i j + r k l) (r i k + r j l) (r i l + r j k) (r i j - r k l) (r i k - r j l) (r i l - r j k) = ev6 f (r 0 1 + r 2 3) (r 0 2 + r 1 3) (r 0 3 + r 1 2) (r 0 1 - r 2 3) (r 0 2 - r 1 3) (r 0 3 - r 1 2)
  --> ⊢ ev6 f (r i j + r l k) (r i l + r j k) (r i k + r j l) (r i j - r l k) (r i l - r j k) (r i k - r j l) = …
  | @s3 i j k l _ e => rw [← e, c l k, (s ..).2]

variable (F : Facts)
include F
lemma trial_jet : ∃ a : Jet, (∀ y, a.f (0, y) = trial y) ∧ (∀ v y, a.g v (0, y) = Gh PT v (0, y)) ∧ ∀ᶠ t in 𝓝[>] 0, a.Ok t ∧ Sy (fun y => a.f (t, y)) ∧ ContDiff ℝ (⊤ : ℕ∞) fun y => a.f (t, y) := by
  have h := alpha_pos F
  --> h : 0 < alpha
  obtain ⟨θ, dθ, kθ, θ0⟩ : ∃ θ : ℝ → ℝ, ContDiff ℝ (⊤ : ℕ∞) θ ∧ HasCompactSupport θ ∧ θ 0 = 1 :=
    let b : ContDiffBump (0 : ℝ) := default; ⟨b, b.contDiff, b.hasCompactSupport, b.one_of_mem_closedBall (by simp [b.rIn_pos.le])⟩
  have B : ∀ {θ : ℝ → ℝ}, Continuous θ → HasCompactSupport θ → SC fun p => θ (sin p.1 * ∑ e, rr p e) := fun c k => (c.bounded_above_of_compact_support k).elim fun C b => .bdd C fun p => b _
  refine ⟨⟨_, _, (Ph_dec h PT).mul (B dθ.continuous kθ), fun v => ((Gh_dec h PT v).mul (B dθ.continuous kθ)).add ((Ph_dec h PT).mul ((B (dθ.continuous_deriv (by simp)) kθ.deriv).mul
    ((SC.bdd (G := fun p => sin p.1) 1 fun _ => abs_sin_le_one _).mul (.sum (dr_sc v)))))⟩, by simp [θ0, trial], by simp [θ0], ?_⟩
  filter_upwards [Ioo_mem_nhdsGT pi_pos] with t m
  --> t : ℝ;  m : t ∈ Set.Ioo 0 π
  --> ⊢ { f := fun p => Ph PT p * θ (sin p.1 * ∑ e, rr p e), g := fun v p => Gh PT v p * θ (sin p.1 * ∑ e, rr p e) + Ph PT p * (deriv θ (sin p.1 * ∑ e, rr p e) * (sin p.1 * ∑ e, dr v p e)), hf := ⋯, hg := ⋯ }.Ok t ∧ (Sy fun y => Ph PT (t, y) * θ (sin t * ∑ e, rr (t, y) e)) ∧ ContDiff ℝ ↑⊤ fun y => Ph PT (t, y) * θ (sin t * ∑ e, rr (t, y) e)
  have s0 := sin_pos_of_mem_Ioo m
  --> s0 : 0 < sin t
  have r0 : ∀ y e, rr (t, y) e ≠ 0 := fun y e => by simp only [rr]; /-> y : Om;  e : Fin 6  ⊢ √(‖(xe e) y‖ ^ 2 + sin t ^ 2) ≠ 0 -/ positivity
  have cr : ∀ e, ContDiff ℝ (⊤ : ℕ∞) fun y => rr (t, y) e := fun e => (((xe e).contDiff.norm_sq ℝ).add (contDiff_const (c := sin t ^ 2))).sqrt fun y => by positivity
  have cd : ContDiff ℝ (⊤ : ℕ∞) fun y => Ph PT (t, y) * θ (sin t * ∑ e, rr (t, y) e) := by
    refine ((contDiff_const.mul (.sum fun e _ => cr e)).neg.exp.mul ?_).mul (dθ.comp (contDiff_const.mul (.sum fun e _ => cr e)))
    --> ⊢ ContDiff ℝ ↑⊤ fun y => (eval fun v => ∑ e, Bm v e * rr (t, y) e) PT
    induction PT using MvPolynomial.induction_on with
    --> a : ℝ  ⊢ ContDiff ℝ ↑⊤ fun y => (eval fun v => ∑ e, Bm v e * rr (t, y) e) (C a)
    | C a => simpa using contDiff_const
    --> p q : MvPolynomial (Fin 6) ℝ;  a : ContDiff ℝ ↑⊤ fun y => (eval fun v => ∑ e, Bm v e * rr (t, y) e) p
    --> b : ContDiff ℝ ↑⊤ fun y => (eval fun v => ∑ e, Bm v e * rr (t, y) e) q
    --> ⊢ ContDiff ℝ ↑⊤ fun y => (eval fun v => ∑ e, Bm v e * rr (t, y) e) (p + q)
    | add p q a b => simpa using a.add b
    --> p : MvPolynomial (Fin 6) ℝ;  n : Fin 6
    --> a : ContDiff ℝ ↑⊤ fun y => (eval fun v => ∑ e, Bm v e * rr (t, y) e) p
    --> ⊢ ContDiff ℝ ↑⊤ fun y => (eval fun v => ∑ e, Bm v e * rr (t, y) e) (p * X n)
    | mul_X p n a => simpa using a.mul (.sum fun e _ => contDiff_const.mul (cr e))
  have se : ∀ y, ∑ e, rr (t, y) e = psum (fun r => √(r ^ 2 + sin t ^ 2)) y := fun y => by rw [Fin.sum_univ_six]; /-> y : Om  ⊢ rr (t, y) 0 + rr (t, y) 1 + rr (t, y) 2 + rr (t, y) 3 + rr (t, y) 4 + rr (t, y) 5 = psum (fun r => √(r ^ 2 + sin t ^ 2)) y -/ rfl
  refine ⟨⟨⟨cd.of_le (by simp), HasCompactSupport.mul_left ?_⟩, fun v y => ((Ph_line (r0 y) PT v).fun_mul ((dθ.differentiable (by simp) _).hasDerivAt.comp 0
    ((HasDerivAt.fun_sum fun e _ => rr_line (r0 y e) v).const_mul (sin t)))).congr_deriv (by simp)⟩, ⟨fun {i j k l} d y => ?_, fun O _ y => by simp only [Ph, rr, xe_norm, dd_om3]⟩, cd⟩
  --> ⊢ HasCompactSupport fun y => θ (sin (t, y).1 * ∑ e, rr (t, y) e)
  · obtain ⟨R, -, z⟩ := kθ.exists_pos_le_norm
    --> R : ℝ;  z : ∀ (x : ℝ), R ≤ ‖x‖ → θ x = 0
    refine .intro (isCompact_closedBall 0 (R / sin t)) fun y m => z _ (le_trans ?_ (le_abs_self _))
    --> y : Om;  m : y ∉ Metric.closedBall 0 (R / sin t)  ⊢ R ≤ sin (t, y).1 * ∑ e, rr (t, y) e
    rw [mem_closedBall_zero_iff, not_le, div_lt_iff₀' s0] at m
    --> m : R < sin t * ‖y‖
    exact m.le.trans (mul_le_mul_of_nonneg_left ((norm_le_ss y).trans (le_of_eq_of_le (by rw [Fin.sum_univ_six]; rfl) (Finset.sum_le_sum fun e _ => le_rr (t, y) e))) s0.le)
  --> i j k l : Fin 4;  d : Dis i j k l;  y : Om  ⊢ (fun y => …) ((rl i j k l) y) = (fun y => …) y
  simp only [Ph, se, (psum_sy _).1 d]; congr 2
  --> ⊢ (eval fun v => ∑ e, Bm v e * rr (t, (rl i j k l) y) e) PT = (eval fun v => ∑ e, Bm v e * rr (t, y) e) PT
  have := sym_edges (PT_rep F).supp (psi_sym F) (fun i j => √(dd i j y ^ 2 + sin t ^ 2)) (fun i j => by rw [dd_comm]) d
  simp only [(PT_rep F).ev (by have := degs F; omega)] at this
  convert this using 3 <;> funext n <;> fin_cases n <;> simp [Fin.sum_univ_six, Bm, rr, xe_norm, ea, eb, sub_eq_add_neg]
lemma force_dom : Dom ss (psum force) := (pots_le F).elim fun _ h => psum_dom force_meas fun r p => (h r p).1
lemma Hh_dom (v) : Dom ss fun y => Hh v (0, y) := by
  have h := alpha_pos F
  --> h : 0 < alpha
  have d : ∀ e, Dom ss fun y => Gh (De e PT) v (0, y) * dr v (0, y) e + Ph (De e PT) (0, y) * ((‖xe e v‖ ^ 2 - dr v (0, y) e * dr v (0, y) e) / rr (0, y) e) := fun e => by
    --> e : Fin 6
    --> ⊢ Dom ss fun y => Gh (De e PT) v (0, y) * dr v (0, y) e + Ph (De e PT) (0, y) * ((‖(xe e) v‖ ^ 2 - dr v (0, y) e * dr v (0, y) e) / rr (0, y) e)
    obtain ⟨k, l, g⟩ := dis_ex (i := eb e) (j := ea e) (by revert e; /-> ⊢ ∀ (e : Fin 6), eb e ≠ ea e -/ decide)
    --> k l : Fin 4;  g : Dis (eb e) (ea e) k l
    exact (((dom_const 1).mul ((((Gh_dec h (De e PT) v).sc h).mul (dr_sc v e)).slow 0)).add ((g.star 2 0 0).mul ((((Ph_dec h (De e PT)).sc h).mul
      ((SC.const (‖xe e v‖ ^ 2)).add (((dr_sc v e).mul (dr_sc v e)).mul (.const (-1))))).slow 0))).congr (ae_of_all _ fun y => by simp only [root_sq, rr0]; /-> y : Om  ⊢ 1 * (Gh (De e PT) v (0, y) * dr v (0, y) e) + (dd (ea e) (eb e) y)⁻¹ * (√(dd k (eb e) y))⁻¹ ^ 0 * (√(dd l (eb e) y))⁻¹ ^ 0 * (Ph (De e PT) (0, y) * (‖(xe e) v‖ ^ 2 + dr v (0, y) e * dr v (0, y) e * -1)) = … + Ph (De e PT) (0, y) * (… / dd (ea e) (eb e) y) -/ ring)
  simp only [Hh, Fin.sum_univ_six]; exact (((((d 0).add (d 1)).add (d 2)).add (d 3)).add (d 4)).add (d 5)
lemma resid_dom (E) : Dom ss (resid E) := Dom.add (Dom.smul (fun κ h => by simp only [Lap, Finset.sum_mul]; exact integrable_finsetSum _ fun _ _ => integrable_finsetSum _ fun _ _ => Hh_dom F _ κ h) _)
  (((force_dom F).add (dom_const (-E))).mul (((Ph_dec (alpha_pos F) PT).sc (alpha_pos F)).slow 0))
lemma by_parts {a b : Jet} (af : ∀ y, a.f (0, y) = trial y) (ag : ∀ v y, a.g v (0, y) = Gh PT v (0, y)) (B : ∀ᶠ t in 𝓝[>] 0, b.Ok t) (E) :
    BF (fun y => psum force y - E) a b 0 = ∫ y, resid E y * b.f (0, y) := by
  have h := alpha_pos F
  --> h : 0 < alpha
  have d : Dom ss fun y => psum force y - E := (force_dom F).add (dom_const (-E))
  refine tendsto_nhds_unique_of_eventuallyEq ((BF_has h d ⟨_, _, a.hf.freeze, fun v => (a.hg v).freeze⟩ b).1.mono_left nhdsWithin_le_nhds)
    ((b.hf.lim h (resid_dom F E)).2.mono_left nhdsWithin_le_nhds) (B.mono fun t o => ?_)
  --> t : ℝ;  o : b.Ok t
  --> ⊢ BF (fun y => psum force y - E) { f := fun p => a.f (0, p.2), g := fun v p => a.g v (0, p.2), hf := ⋯, hg := ⋯ } b t = (fun t => ∫ (y : Om), resid E y * b.f (t, y)) t
  have k : ∀ v, Has volume (fun y => -1 * (Hh v (0, y) * b.f (t, y))) (∫ y, 1 * (Gh PT v (0, y) * b.g v (t, y))) := fun v => by
    --> v : Om
    --> ⊢ Has volume (fun y => -1 * (Hh v (0, y) * b.f (t, y))) (∫ (y : Om), 1 * (Gh PT v (0, y) * b.g v (t, y)))
    have i1 := (b.hf.lim h (Hh_dom F v)).1 t
    --> i1 : Integrable (fun y => Hh v (0, y) * b.f (t, y)) volume
    have i := fun {K} (k : Dec K) => (((Gh_dec h PT v).freeze.mul (k.sc h)).lim h (dom_const 1)).1 t
    --> i : ∀ {K : ℝ × Om → ℝ}, Dec K → Integrable (fun y => 1 * (Gh PT v (0, (t, y).2) * K (t, y))) volume
    have m := fun {K} (k : Dec K) t => ((k.sc h).slow t).1
    --> m : ∀ {K : ℝ × Om → ℝ}, Dec K → ∀ (t : ℝ), Measurable fun y => K (t, y)
    have z := ibp_line volume v (i b.hf) (i1.fun_add (i (b.hg v))) (.add (.mul (Finset.measurable_sum _ fun e _ => have r := ((dr_sc v e).slow 0).1
      ((m (Gh_dec h _ v) 0).mul r).add ((m (Ph_dec h _) 0).mul ((measurable_const.sub (r.mul r)).div ((rr_sc e).slow 0).1))) (m b.hf t)) (((m (Gh_dec h _ v) 0).mul (m (b.hg v) t)).const_mul _))
      ((apart_line v).mono fun y p s => (((Gh_line (p s) v).fun_mul (o.2 v _)).const_mul 1).congr_deriv (by simp))
    --> z : ∫ (x : Om), Hh v (0, x) * b.f (t, x) + 1 * (Gh PT v (0, (t, x).2) * b.g v (t, x)) = 0
    rw [integral_add i1 (i (b.hg v))] at z
    --> z : ∫ (a : Om), Hh v (0, a) * b.f (t, a) ∂volume + ∫ (a : Om), 1 * (Gh PT v (0, (t, a).2) * b.g v (t, a)) ∂volume = 0
    exact ⟨i1.const_mul _, by rw [integral_const_mul]; /-> ⊢ -1 * ∫ (a : Om), Hh v (0, a) * b.f (t, a) = ∫ (y : Om), 1 * (Gh PT v (0, y) * b.g v (t, y)) -/ linarith⟩
  simp only [BF, af, ag]
  --> ⊢ (20.735 * ∑ x, ∑ x_1, ∫ (y : Om), 1 * (Gh PT (vv x (ek x_1)) (0, y) * b.g (vv x (ek x_1)) (t, y))) + ∫ (y : Om), (psum force y - E) * (trial y * b.f (t, y)) = ∫ (y : Om), resid E y * b.f (t, y)
  refine ((((Has.sum fun _ _ => Has.sum fun _ _ => k _).mul _).add ⟨(((Ph_dec h PT).freeze.mul (b.hf.sc h)).lim h d).1 t, rfl⟩).congr (ae_of_all _ fun y => ?_)).2.symm
  --> y : Om
  --> ⊢ 20.735 * ∑ i, ∑ i_1, -1 * (Hh (vv i (ek i_1)) (0, y) * b.f (t, y)) + (psum force y - E) * (Ph PT (0, (t, y).2) * b.f (t, y)) = resid E y * b.f (t, y)
  simp only [← Finset.mul_sum, ← Finset.sum_mul, resid, Lap, trial]; /-> ⊢ 20.735 * (-1 * ((∑ i, ∑ i_1, Hh (vv i (ek i_1)) (0, y)) * b.f (t, y))) + (psum force y - E) * (Ph PT (0, y) * b.f (t, y)) = (-20.735 * ∑ i, ∑ k, Hh (vv i (ek k)) (0, y) + (psum force y - E) * Ph PT (0, y)) * b.f (t, y) -/ ring

theorem upper_bound {E} (neg : ∫ y, resid E y * trial y < 0) : ¬EnergyAtLeast 4 (fun _ => 1 / 41.47) (pairSum force) E := fun H => by
  --> ⊢ False
  obtain ⟨a, af, ag, A⟩ := trial_jet F
  --> a : Jet;  af : ∀ (y : Om), a.f (0, y) = trial y;  ag : ∀ (v y : Om), a.g v (0, y) = Gh PT v (0, y)
  --> A : ∀ᶠ (t : ℝ) in 𝓝[>] 0, a.Ok t ∧ (Sy fun y => a.f (t, y)) ∧ ContDiff ℝ ↑⊤ fun y => a.f (t, y)
  have d : Dom ss fun y => psum force y - E := (force_dom F).add (dom_const (-E))
  have p : 0 ≤ BF _ a a 0 := ge_of_tendsto ((BF_has (alpha_pos F) d a a).1.mono_left nhdsWithin_le_nhds) (A.mono fun t o =>
    (not_claim_of (force_dom F) o.2.2 o.1.1.2 H).trans_eq (by simpa using (o.1.qf o.1 (alpha_pos F) d 0).2))
  --> p : 0 ≤ BF (fun y => psum force y - E) a a 0
  simp only [by_parts F af ag (A.mono fun _ o => o.1), af] at p; /-> p : 0 ≤ ∫ (y : Om), resid E y * trial y -/ linarith
theorem temple (hk : Numerics.kinetic = 20735) (hr : 3 * attract ≤ 8 * repel) {E} (hE : E + delta0 + 6 * shift + 3.25 * attract ≤ 0) (A0 : ∀ y, 0 < AA y)
    (i : Integrable fun y => resid E y ^ 2 / AA y) (lt : ∫ y, resid E y ^ 2 / AA y < ∫ y, resid E y * trial y) : EnergyAtLeast 4 (fun _ => 1 / 41.47) (pairSum force) E := by
  have h := alpha_pos F
  --> h : 0 < alpha
  have d : Dom ss fun y => psum force y - E := (force_dom F).add (dom_const (-E))
  have d' : Dom ss fun y => psum UT y + 3.25 * attract := ((UT_le F).elim fun _ => psum_dom UT_meas).add (dom_const _)
  refine claim_of (force_dom F) fun _ => symmetrize d ⟨fun h y => by simp only [(psum_sy _).1 h], by simp [psum]⟩ fun φ t s => ?_
  --> x✝ φ : Om → ℝ;  t : Test φ;  s : Sy φ  ⊢ 0 ≤ QF (fun y => psum force y - E) φ
  obtain ⟨w, dw, gp⟩ := gap F hk hr
  --> w : Om → ℝ;  dw : Dom ss w
  --> gp : ∀ (φ : Om → ℝ), Test φ → Sy φ → ∫ (y : Om), w y * φ y = 0 → 0 ≤ QF (fun y => psum UT y + 3.25 * attract) φ
  have le : ∀ y, psum UT y + 3.25 * attract + AA y ≤ psum force y - E := fun y => by simp only [AA, psum, UT]; /-> y : Om  ⊢ (long) -/ linarith
  by_cases z : ∫ y, w y * φ y = 0
  --> z : ∫ (y : Om), w y * φ y = 0
  · exact (gp φ t s z).trans (integral_mono (t.ible d') (t.ible d) fun y => by simp only; gcongr; /-> y : Om  ⊢ psum UT y + 3.25 * attract ≤ psum force y - E -/ linarith [le y, A0 y])
  --> z : ¬∫ (y : Om), w y * φ y = 0
  obtain ⟨a, af, ag, A⟩ := trial_jet F; obtain ⟨b, bf, B⟩ := t.jet
  --> a : Jet;  af : ∀ (y : Om), a.f (0, y) = trial y;  ag : ∀ (v y : Om), a.g v (0, y) = Gh PT v (0, y)
  --> A : ∀ᶠ (t : ℝ) in 𝓝[>] 0, a.Ok t ∧ (Sy fun y => a.f (t, y)) ∧ ContDiff ℝ ↑⊤ fun y => a.f (t, y)
  --> b : Jet;  bf : b.f = fun p => φ p.2;  B : ∀ (s : ℝ), b.Ok s
  obtain ⟨τ, cτ, eτ⟩ : ∃ τ : ℝ → ℝ, ContinuousAt τ 0 ∧ ∀ u, ∫ y, w y * (a.f (u, y) + τ u * b.f (u, y)) = 0 := ⟨_, (a.hf.lim h dw).2.fun_neg.div_const (∫ y, w y * φ y), fun u => by
    --> u : ℝ
    --> ⊢ ∫ (y : Om), w y * (a.f (u, y) + ((-∫ (y : Om), w y * a.f (u, y)) / ∫ (y : Om), w y * φ y) * b.f (u, y)) = 0
    simp only [mul_add, mul_left_comm (w _)]; rw [integral_add ((a.hf.lim h dw).1 u) (((b.hf.lim h dw).1 u).const_mul _), integral_const_mul, bf, div_mul_cancel₀ _ z]; /-> ⊢ ∫ (a_1 : Om), w a_1 * a.f (u, a_1) ∂volume + -∫ (y : Om), w y * a.f (u, y) = 0 -/ simp⟩
  have H := fun a b => BF_has h d' a b
  --> H : ∀ (a b : Jet), ContinuousAt (BF (fun y => psum UT y + 3.25 * attract) a b) 0 ∧ ∀ (t : ℝ), Has volume (fun y => 20.735 * ∑ i, ∑ k, 1 * (a.g (vv i (ek k)) (t, y) * b.g (vv i (ek k)) (t, y)) + (psum UT y + 3.25 * attract) * (a.f (t, y) * b.f (t, y))) (BF (fun y => psum UT y + 3.25 * attract) a b t)
  have p := ge_of_tendsto ((((H a a).1.fun_add ((cτ.const_mul 2).fun_mul (H a b).1)).fun_add ((cτ.fun_pow 2).fun_mul (H b b).1)).mono_left nhdsWithin_le_nhds) (A.mono fun u o =>
    have q := o.1.qf (B u) h d' (τ u)
    (gp _ q.1 ⟨fun k y => congrArg₂ _ (o.2.1.1 k y) (by simp only [bf, s.1 k]), fun O c y => congrArg₂ _ (o.2.1.2 O c y) (by simp only [bf, s.2 O c])⟩ (eτ u)).trans_eq q.2)
  --> p : 0 ≤ (fun i => BF (fun y => psum UT y + 3.25 * attract) a a i + 2 * τ i * BF (fun y => psum UT y + 3.25 * attract) a b i + τ i ^ 2 * BF (fun y => psum UT y + 3.25 * attract) b b i) 0
  have Q := fun {V} (d : Dom ss V) => (((BF_has h d a a).2 0).add (((BF_has h d a b).2 0).mul (2 * τ 0))).add (((BF_has h d b b).2 0).mul (τ 0 ^ 2))
  have R : ∀ a : Jet, Has volume (fun y => resid E y * a.f (0, y)) _ := fun a => ⟨(a.hf.lim h (resid_dom F E)).1 0, rfl⟩
  --> R : ∀ (a : Jet), Has volume (fun y => resid E y * a.f (0, y)) (∫ (y : Om), (fun y => resid E y * a.f (0, y)) y)
  have L := (Q d').add (((R a).add ((R b).mul (τ 0))).mul 2); have U := (Q d).add ⟨i, rfl⟩
  have m := integral_mono L.1 U.1 fun y => by
    --> y : Om  ⊢ (long)
    have k : 2 * resid E y * (a.f (0, y) + τ 0 * b.f (0, y)) - AA y * (a.f (0, y) + τ 0 * b.f (0, y)) ^ 2 ≤ resid E y ^ 2 / AA y := by
      rw [le_div_iff₀ (A0 y)]; /-> ⊢ (… - …) * AA y ≤ resid E y ^ 2 -/ linarith [sq_nonneg (resid E y - AA y * (a.f (0, y) + τ 0 * b.f (0, y)))]
    simp only; linear_combination k + (a.f (0, y) + τ 0 * b.f (0, y)) ^ 2 * le y
  rw [L.2, U.2, by_parts F af ag (A.mono fun _ o => o.1), by_parts F af ag (.of_forall B)] at m
  rw [show QF _ φ = BF (fun y => psum force y - E) b b 0 by simpa [bf] using ((B 0).qf (B 0) h d 0).2]
  --> ⊢ 0 ≤ BF (fun y => psum force y - E) b b 0
  simp only [af] at m p; by_contra! n; linarith [mul_nonpos_of_nonneg_of_nonpos (sq_nonneg (τ 0)) n.le]
end Trial
/-! Elementary inequalities: the weight of the residual, and the errors of the polynomials that replace the force. -/
section Weight
open Real Numerics Finset
variable (F : Facts)
include F
lemma w_ge {s : ℝ} (h : 0 < s) : kap1 * s ≤ w0 + w3 * s ^ 3 ∧ kap2 * s ^ 2 ≤ w0 + w3 * s ^ 3 := by
  obtain ⟨_, _, -⟩ := fact% F 8; obtain ⟨a, b, -⟩ := fact% F 9
  --> left✝¹ : 0 < w0;  left✝ : 0 < w3;  a : 4 * kap1 ^ 3 ≤ 27 * w0 ^ 2 * w3
  --> b : 4 * kap2 ^ 3 ≤ 27 * w0 * w3 ^ 2
  constructor <;> refine le_of_pow_le_pow_left₀ three_ne_zero (by positivity) ?_
  --> ⊢ (kap1 * s) ^ 3 ≤ (w0 + w3 * s ^ 3) ^ 3
  · linear_combination s ^ 3 / 4 * a + (by positivity : 0 ≤ (w0 - 2 * w3 * s ^ 3) ^ 2 * (4 * w0 + w3 * s ^ 3)) / 4
  --> ⊢ (kap2 * s ^ 2) ^ 3 ≤ (w0 + w3 * s ^ 3) ^ 3
  · linear_combination s ^ 6 / 4 * b + (by positivity : 0 ≤ (2 * w0 - w3 * s ^ 3) ^ 2 * (w0 + 4 * w3 * s ^ 3)) / 4
lemma six_cells {a b c d e f : ℝ} (h0 : 0 < a) (h1 : a ≤ b) (h2 : b ≤ c) (h3 : c ≤ d) (h4 : d ≤ e) (h5 : e ≤ f) (h6 : f ≤ 80) (hs : a + b + c + d + e + f = 240) :
    64000 ≤ (al0 * (a * b * c / 64000) + al1 * ((b * c / a ^ 2 + a * c / b ^ 2 + a * b / c ^ 2) / 3)) * (d * e * f) := by
  obtain ⟨-, -, -, -, -, -, _, _, -⟩ := fact% F 8
  --> left✝¹ : 0 ≤ al0;  left✝ : 0 ≤ al1
  have pb := h0.trans_le h1; have pc := pb.trans_le h2; have pd := pc.trans_le h3; have pe := pd.trans_le h4; have pf := pe.trans_le h5
  --> pb : 0 < b;  pc : 0 < c;  pd : 0 < d;  pe : 0 < e;  pf : 0 < f
  have H := (fact% F 11) ⌊f⌋₊ (Nat.lt_succ_of_le (Nat.floor_le_of_le h6)) _ (Nat.lt_succ_of_le (Nat.floor_le_floor h5)) _ (Nat.lt_succ_of_le (Nat.floor_le_floor (h3.trans h4)))
    _ (Nat.lt_succ_of_le (Nat.floor_le_floor h2)) _ (Nat.lt_succ_of_le (Nat.floor_le_floor h1))
  --> H : ⌊e⌋₊ < 235 - (⌊a⌋₊ + ⌊b⌋₊ + ⌊c⌋₊ + ⌊e⌋₊ + ⌊f⌋₊) ∨ 240 < ⌊a⌋₊ + ⌊b⌋₊ + 2 * ⌊c⌋₊ + ⌊e⌋₊ + ⌊f⌋₊ ∨ 64000 ≤ cellT ⌊a⌋₊ ⌊b⌋₊ ⌊c⌋₊ * ↑(max ⌊c⌋₊ (235 - (⌊a⌋₊ + ⌊b⌋₊ + ⌊c⌋₊ + ⌊e⌋₊ + ⌊f⌋₊)) * ⌊e⌋₊ * ⌊f⌋₊)
  have K := fun {x : ℝ} (p : 0 < x) => And.intro (Nat.floor_le p.le) (And.intro (Nat.lt_floor_add_one x) (Nat.lt_floor_add_one x).le)
  --> K : ∀ {x : ℝ}, 0 < x → ↑⌊x⌋₊ ≤ x ∧ x < ↑⌊x⌋₊ + 1 ∧ x ≤ ↑⌊x⌋₊ + 1
  obtain ⟨_, _, _⟩ := K h0; obtain ⟨_, _, _⟩ := K pb; obtain ⟨_, _, _⟩ := K pc; obtain ⟨_, _, _⟩ := K pe; obtain ⟨_, _, _⟩ := K pf
  --> left✝⁹ : ↑⌊a⌋₊ ≤ a;  left✝⁸ : a < ↑⌊a⌋₊ + 1;  right✝⁴ : a ≤ ↑⌊a⌋₊ + 1;  left✝⁷ : ↑⌊b⌋₊ ≤ b
  --> left✝⁶ : b < ↑⌊b⌋₊ + 1;  right✝³ : b ≤ ↑⌊b⌋₊ + 1;  left✝⁵ : ↑⌊c⌋₊ ≤ c;  left✝⁴ : c < ↑⌊c⌋₊ + 1
  --> right✝² : c ≤ ↑⌊c⌋₊ + 1;  left✝³ : ↑⌊e⌋₊ ≤ e;  left✝² : e < ↑⌊e⌋₊ + 1;  right✝¹ : e ≤ ↑⌊e⌋₊ + 1
  --> left✝¹ : ↑⌊f⌋₊ ≤ f;  left✝ : f < ↑⌊f⌋₊ + 1;  right✝ : f ≤ ↑⌊f⌋₊ + 1
  clear K; generalize ⌊a⌋₊ = A at *; generalize ⌊b⌋₊ = B at *; generalize ⌊c⌋₊ = C at *; generalize ⌊e⌋₊ = E at *; generalize ⌊f⌋₊ = G at *
  --> A : ℕ;  left✝⁹ : ↑A ≤ a;  left✝⁸ : a < ↑A + 1;  right✝⁴ : a ≤ ↑A + 1;  B : ℕ;  left✝⁷ : ↑B ≤ b
  --> left✝⁶ : b < ↑B + 1;  right✝³ : b ≤ ↑B + 1;  C : ℕ;  left✝⁵ : ↑C ≤ c;  left✝⁴ : c < ↑C + 1
  --> right✝² : c ≤ ↑C + 1;  E : ℕ;  left✝³ : ↑E ≤ e;  left✝² : e < ↑E + 1;  right✝¹ : e ≤ ↑E + 1;  G : ℕ
  --> left✝¹ : ↑G ≤ f;  left✝ : f < ↑G + 1;  right✝ : f ≤ ↑G + 1
  --> H : E < 235 - (A + B + C + E + G) ∨ 240 < A + B + 2 * C + E + G ∨ 64000 ≤ cellT A B C * ↑(max C (235 - (A + B + C + E + G)) * E * G)
  have n1 : 235 < A + B + C + E + G + E + 1 := by rify; /-> ⊢ 235 < ↑A + ↑B + ↑C + ↑E + ↑G + ↑E + 1 -/ linarith
  have n2 : A + B + 2 * C + E + G ≤ 240 := by rify; /-> ⊢ ↑A + ↑B + 2 * ↑C + ↑E + ↑G ≤ 240 -/ linarith
  refine ((H.resolve_left (by omega)).resolve_left (by omega)).trans ?_
  --> ⊢ cellT A B C * ↑(max C (235 - (A + B + C + E + G)) * E * G) ≤ …
  rw [cellT, cell]; push_cast
  --> ⊢ (al0 * (↑A * ↑B * ↑C / 64000) + al1 * max 1 ((max (↑B * ↑C / (↑A + 1) ^ 2) (↑C / (↑A + 1)) + ↑A * ↑C / (↑B + 1) ^ 2 + ↑A * ↑B / (↑C + 1) ^ 2) / 3)) * (max ↑C ↑(235 - (A + B + C + E + G)) * ↑E * ↑G) ≤ …
  gcongr (_ * (?_ * ?_ * ?_ / _) + _ * ?_) * (?_ * ?_ * ?_)
  --> ⊢ max 1 ((max (↑B * ↑C / (↑A + 1) ^ 2) (↑C / (↑A + 1)) + ↑A * ↑C / (↑B + 1) ^ 2 + ↑A * ↑B / (↑C + 1) ^ 2) / 3) ≤ (b * c / a ^ 2 + a * c / b ^ 2 + a * b / c ^ 2) / 3
  · refine max_le ?_ ?_
    --> ⊢ 1 ≤ (b * c / a ^ 2 + a * c / b ^ 2 + a * b / c ^ 2) / 3
    · field_simp; /-> ⊢ b ^ 2 * c ^ 2 * a ^ 2 * 3 ≤ c ^ 3 * (b ^ 3 + a ^ 3) + b ^ 3 * a ^ 3 -/ linarith [(by positivity : 0 ≤ (a * b + b * c + a * c) * ((a * b - b * c) ^ 2 + (b * c - a * c) ^ 2 + (a * b - a * c) ^ 2))]
    --> ⊢ (max (↑B * ↑C / (↑A + 1) ^ 2) (↑C / (↑A + 1)) + ↑A * ↑C / (↑B + 1) ^ 2 + ↑A * ↑B / (↑C + 1) ^ 2) / 3 ≤ (b * c / a ^ 2 + a * c / b ^ 2 + a * b / c ^ 2) / 3
    · gcongr; /-> ⊢ max (↑B * ↑C / (↑A + 1) ^ 2) (↑C / (↑A + 1)) ≤ b * c / a ^ 2 -/ exact max_le (by gcongr) (le_trans (b := c / a) (by gcongr) (by field_simp; /-> ⊢ a ≤ b -/ exact h1))
  --> ⊢ max ↑C ↑(235 - (A + B + C + E + G)) ≤ d
  · refine max_le (by linarith) ?_
    --> ⊢ ↑(235 - (A + B + C + E + G)) ≤ d
    rcases le_total 235 (A + B + C + E + G) with p | p; /-> p : 235 ≤ A + B + C + E + G -/ simp [p, pd.le]
    --> p : A + B + C + E + G ≤ 235
    push_cast [p]; /-> ⊢ 235 - (↑A + ↑B + ↑C + ↑E + ↑G) ≤ d -/ linarith
lemma weight_far (r : Fin 6 → ℝ) {s : ℝ} (hs : ∑ e, r e = s) (h : ∀ e, capr < r e ∧ 3 * r e ≤ s) : s ^ 6 ≤ (w0 + w3 * s ^ 3) * (∑ e, WW (r e) + delta0) * ∏ e, r e := by
  wlog m : Monotone r generalizing r
  --> this : ∀ (r : Fin 6 → ℝ), ∑ e, r e = s → (∀ (e : Fin 6), capr < r e ∧ 3 * r e ≤ s) → Monotone r → s ^ 6 ≤ (w0 + w3 * s ^ 3) * (∑ e, WW (r e) + delta0) * ∏ e, r e
  --> m : ¬Monotone r
  · simpa only [Function.comp, Equiv.prod_comp, Equiv.sum_comp _ fun e => WW (r e)] using this (r ∘ Tuple.sort r) ((Equiv.sum_comp _ r).trans hs) (fun _ => h _) (Tuple.monotone_sort r)
  --> m : Monotone r
  obtain ⟨_, _, -⟩ := fact% F 8; obtain ⟨-, -, k0, k1⟩ := fact% F 9; obtain ⟨-, -, -, -, _, -, -, _, c0, -⟩ := F.1
  --> left✝³ : 0 < w0;  left✝² : 0 < w3;  k0 : 46656 * al0 ≤ delta0 * w0;  k1 : 72 * al1 ≤ cap3 * w3
  --> left✝¹ : 0 ≤ delta0;  left✝ : 0 ≤ cap3;  c0 : 0 < capr
  have p := fun e => c0.trans (h e).1
  --> p : ∀ (e : Fin 6), 0 < r e
  have := p 0; have := p 1; have := p 2; have := p 3; have := p 4; have := p 5; have s0 : 0 < s := by linarith [(h 0).2]
  --> this✝⁴ : 0 < r 0;  this✝³ : 0 < r 1;  this✝² : 0 < r 2;  this✝¹ : 0 < r 3;  this✝ : 0 < r 4
  --> this : 0 < r 5
  have H := six_cells F (a := 240 * r 0 / s) (b := 240 * r 1 / s) (c := 240 * r 2 / s) (d := 240 * r 3 / s) (e := 240 * r 4 / s) (f := 240 * r 5 / s) (by positivity) ?_ ?_ ?_ ?_ ?_
    (by rw [div_le_iff₀ s0]; linarith [(h 5).2]) (by rw [Fin.sum_univ_six] at hs; field_simp; /-> hs : r 0 + r 1 + r 2 + r 3 + r 4 + r 5 = s  ⊢ r 0 + r 1 + r 2 + r 3 + r 4 + r 5 = s -/ linarith)
  rotate_left; /-> ⊢ 240 * r 0 / s ≤ 240 * r 1 / s -/ iterate 5 (gcongr; exact m (by decide))
  --> H : 64000 ≤ (al0 * (240 * r 0 / s * (240 * r 1 / s) * (240 * r 2 / s) / 64000) + al1 * ((240 * r 1 / s * (240 * r 2 / s) / (240 * r 0 / s) ^ 2 + 240 * r 0 / s * (240 * r 2 / s) / (240 * r 1 / s) ^ 2 + 240 * r 0 / s * (240 * r 1 / s) / (240 * r 2 / s) ^ 2) / 3)) * (240 * r 3 / s * (240 * r 4 / s) * (240 * r 5 / s))
  have w := fun e => WW_nn F (p e).le
  --> w : ∀ (e : Fin 6), 0 ≤ WW (r e)
  have v : ∀ e, cap3 / r e ^ 3 - delta0 / 3 ≤ WW (r e) := fun e => by rw [WW, if_neg (h e).1.not_ge]; /-> e : Fin 6  ⊢ cap3 / r e ^ 3 - delta0 / 3 ≤ max 0 (cap3 / r e ^ 3 - delta0 / 3) -/ exact le_max_right ..
  calc s ^ 6 = s ^ 6 / 64000 * 64000 := by ring
    _ ≤ _ := mul_le_mul_of_nonneg_left H (by positivity)
    _ = (46656 * al0 + 72 * al1 * (s ^ 3 * (1 / r 0 ^ 3 + 1 / r 1 ^ 3 + 1 / r 2 ^ 3))) * (r 0 * r 1 * r 2 * r 3 * r 4 * r 5) := by field_simp; /-> ⊢ 240 ^ 3 * (al0 * 240 ^ 3 * r 0 ^ 3 * r 1 ^ 3 * r 2 ^ 3 * 3 + s ^ 3 * 64000 * al1 * (r 2 ^ 3 * (r 1 ^ 3 + r 0 ^ 3) + r 0 ^ 3 * r 1 ^ 3)) = 64000 ^ 2 * 3 * (al0 * r 0 ^ 3 * r 1 ^ 3 * r 2 ^ 3 * 46656 + s ^ 3 * al1 * (r 2 ^ 3 * (r 1 ^ 3 + r 0 ^ 3) + r 0 ^ 3 * r 1 ^ 3) * 72) -/ ring
    _ ≤ (delta0 * w0 + cap3 * w3 * (s ^ 3 * (1 / r 0 ^ 3 + 1 / r 1 ^ 3 + 1 / r 2 ^ 3))) * (r 0 * r 1 * r 2 * r 3 * r 4 * r 5) := by gcongr
    _ ≤ _ := by
      rw [Fin.prod_univ_six, Fin.sum_univ_six]; refine mul_le_mul_of_nonneg_right ?_ (by positivity)
      --> ⊢ delta0 * w0 + … ≤ (w0 + w3 * s ^ 3) * (WW (r 0) + WW (r 1) + WW (r 2) + WW (r 3) + WW (r 4) + WW (r 5) + delta0)
      linear_combination w0 * (w 0 + w 1 + w 2 + w 3 + w 4 + w 5) + w3 * s ^ 3 * (v 0 + v 1 + v 2 + w 3 + w 4 + w 5)
lemma weight_close {a b b' c c' t s A : ℝ} (h0 : 0 < a) (h : a ≤ b ∧ b ≤ b' ∧ b' ≤ c' ∧ a ≤ c ∧ c ≤ c' ∧ a ≤ t ∧ b' ≤ a + b ∧ c' ≤ a + c ∧ c' ≤ t + b' ∧ t ≤ b' + c) (hs : s = a + b + b' + c + c' + t) (n : eta * s ≤ b')
    (A1 : cap1 / a + cap2 / a ^ 2 ≤ A) (A2 : b ≤ capr → cap1 / a + cap1 / b ≤ A) : s ^ 6 ≤ (w0 + w3 * s ^ 3) * A * (a * b * b' * c * c' * t) := by
  obtain ⟨_, _, _, _, _, _, _, _, _, _⟩ := h; obtain ⟨_, _, _, _, _, -, -, -, _, _, -⟩ := fact% F 8; obtain ⟨k1, k2, k3, k4⟩ := fact% F 10
  --> left✝¹⁵ : a ≤ b;  left✝¹⁴ : b ≤ b';  left✝¹³ : b' ≤ c';  left✝¹² : a ≤ c;  left✝¹¹ : c ≤ c'
  --> left✝¹⁰ : a ≤ t;  left✝⁹ : b' ≤ a + b;  left✝⁸ : c' ≤ a + c;  left✝⁷ : c' ≤ t + b'
  --> right✝ : t ≤ b' + c;  left✝⁶ : 0 < w0;  left✝⁵ : 0 < w3;  left✝⁴ : 0 < kap1;  left✝³ : 0 < kap2
  --> left✝² : 0 < eta;  left✝¹ : 0 < cap1;  left✝ : 0 < cap2;  k1 : 3000000 ≤ kap1 * cap1
  --> k2 : 29.2 ≤ kap1 * cap1 * eta ^ 2;  k3 : 391 ≤ kap2 * cap2;  k4 : 29.2 ≤ kap2 * cap1 * capr * eta
  have s0 : 0 < s := by linarith
  obtain ⟨_, _⟩ := w_ge F s0
  --> left✝ : kap1 * s ≤ w0 + w3 * s ^ 3;  right✝ : kap2 * s ^ 2 ≤ w0 + w3 * s ^ 3
  have : 0 < b := by linarith
  have : 0 < b' := by linarith
  have : 0 < c := by linarith
  have : 0 < c' := by linarith
  have : 0 < t := by linarith
  rcases le_total b' (s / 200) with _ | _
  --> h✝ : b' ≤ s / 200
  · rcases le_total b capr with p | p
    --> p : b ≤ capr
    · replace A2 : cap1 * (eta * s) / (a * b) ≤ A := le_trans (by field_simp; linarith) (A2 p)
      have : 0 < A := lt_of_lt_of_le (by positivity) A1
      calc s ^ 6 ≤ kap1 * s * (cap1 * (eta * s) / (a * b)) * (a * b * (eta * s) * (13 / 40 * s) * (13 / 40 * s) * (13 / 40 * s)) := by field_simp; /-> ⊢ 40 ^ 3 ≤ kap1 * cap1 * eta ^ 2 * 13 ^ 3 -/ linarith
        _ ≤ _ := by gcongr ?_ * ?_ * (_ * ?_ * ?_ * ?_ * ?_) <;> linarith
    --> p : capr ≤ b
    replace A2 : cap1 / a ≤ A := le_trans (le_add_of_nonneg_right (by positivity)) A1
    have : 0 < A := lt_of_lt_of_le (by positivity) A1
    calc s ^ 6 ≤ kap2 * s ^ 2 * (cap1 / a) * (a * capr * (eta * s) * (13 / 40 * s) * (13 / 40 * s) * (13 / 40 * s)) := by field_simp; /-> ⊢ 40 ^ 3 ≤ kap2 * cap1 * capr * eta * 13 ^ 3 -/ linarith
      _ ≤ _ := by obtain ⟨-, -, -, -, -, -, -, -, _, -⟩ := F.1; /-> left✝ : 0 < capr -/ gcongr ?_ * ?_ * (_ * ?_ * ?_ * ?_ * ?_ * ?_) <;> linarith
  --> h✝ : s / 200 ≤ b'
  refine le_trans (b := (w0 + w3 * s ^ 3) * (cap1 / a + cap2 / a ^ 2) * (a * b * b' * c * c' * t)) ?_ (by gcongr)
  --> ⊢ s ^ 6 ≤ (w0 + w3 * s ^ 3) * (cap1 / a + cap2 / a ^ 2) * (a * b * b' * c * c' * t)
  have K : ∀ x y z w : ℝ, 0 < x ∧ 0 < y ∧ 0 < z ∧ 0 < w ∧ x * s / 2 ≤ b ∧ x * s ≤ b' ∧ y * s ≤ c ∧ z * s ≤ c' ∧ w * s ≤ t ∧ 2 ≤ kap1 * cap1 * x ^ 2 * y * z * w →
      s ^ 6 ≤ (w0 + w3 * s ^ 3) * (cap1 / a + cap2 / a ^ 2) * (a * b * b' * c * c' * t) := fun x y z w ⟨_, _, _, _, _, _, _, _, _, k⟩ =>
    calc s ^ 6 ≤ kap1 * s * (cap1 / a + 0) * (a * (x * s / 2) * (x * s) * (y * s) * (z * s) * (w * s)) := by rw [add_zero]; field_simp; /-> ⊢ 2 ≤ kap1 * cap1 * x ^ 2 * y * z * w -/ linarith
      _ ≤ _ := by gcongr ?_ * (_ + ?_) * (_ * ?_ * ?_ * ?_ * ?_ * ?_); /-> ⊢ 0 ≤ cap2 / a ^ 2 -/ positivity
  rcases le_total b' (s / 50) with _ | _; /-> h✝ : b' ≤ s / 50 -/ exact K (1 / 200) (3 / 10) (3 / 10) (3 / 10) (by and_intros <;> linarith)
  --> h✝ : s / 50 ≤ b'
  rcases le_total b' (s / 12) with _ | _; /-> h✝ : b' ≤ s / 12 -/ exact K (1 / 50) (7 / 36) (7 / 36) (7 / 36) (by and_intros <;> linarith)
  --> h✝ : s / 12 ≤ b'
  rcases le_total (s / 60) t with _ | _; /-> h✝ : s / 60 ≤ t -/ exact K (1 / 12) (1 / 14) (1 / 7) (1 / 60) (by and_intros <;> linarith)
  --> h✝ : t ≤ s / 60
  calc s ^ 6 ≤ kap2 * s ^ 2 * (0 + cap2 / a ^ 2) * (a * (22 / 100 * s) * (23 / 100 * s) * (22 / 100 * s) * (24 / 100 * s) * a) := by rw [zero_add]; field_simp; /-> ⊢ 100 ^ 4 ≤ kap2 * cap2 * 22 ^ 2 * 23 * 24 -/ linarith
    _ ≤ _ := by gcongr ?_ * (?_ + _) * (_ * ?_ * ?_ * ?_ * ?_ * ?_) <;> first | positivity | linarith

def uErr (job l : ℕ) (r : ℝ) : ℝ := rep * exp (-3.11 * r) - att * exp (-1.55 * r) - Eref / 6 * r - ∑ n ∈ range (N + 1), r ^ n * uc job l n
lemma uErr_le {job l} (hj : job < 2) (hl : l < NL) {r : ℝ} (h : 0 ≤ r) : (∃ x < NK, knot x ≤ r ∧ |uErr job l r| ≤ uerr job l x) ∨ ∃ t, 1 ≤ t ∧ r = t * knot NK ∧ |uErr job l r| ≤ utail job l * t ^ udeg job l := by
  obtain ⟨-, -, -, -, -, -, -, -, -, -, _, _⟩ := F.1; obtain ⟨k0, k1, k2, -⟩ := fact% F 19
  --> left✝ : 0 ≤ rep;  right✝ : 0 ≤ att;  k0 : knot 0 = 0;  k1 : 0 < knot NK
  --> k2 : ∀ x < NK, 0 ≤ knot x ∧ knot (x + 1) - knot x ≤ 0.3
  have dg : 1 ≤ udeg job l ∧ udeg job l + 1 ≤ NX ∧ NX ≤ N := by
    have := (fact% F 7) job (by omega); obtain ⟨-, _, -, b, -⟩ := fact% F 6; have := b l hl; unfold udeg; /-> this✝ : deg job ≤ NX ∧ (3 ≤ job ∨ D + 6 ≤ deg job) ∧ deg job + deg2 job ≤ N;  left✝ : NX ≤ N;  b : ∀ l < NL, ldeg l ≤ D ∧ deg (4 + l) = ldeg l;  this : ldeg l ≤ D ∧ deg (4 + l) = ldeg l  ⊢ 1 ≤ deg job - 5 - ldeg l ∧ deg job - 5 - ldeg l + 1 ≤ NX ∧ NX ≤ N -/ omega
  have e : uErr job l r = rep * exp (-3.11 * r) - att * exp (-1.55 * r) - ∑ m ∈ range (udeg job l + 1), ufull job l m * r ^ m := by
    rw [uErr, ← sum_subset (range_subset_range.2 (by omega : udeg job l + 1 ≤ N + 1)) fun n _ p => by rw [uc, if_neg hj.ne, if_neg (by simpa using p), mul_zero]]
    --> ⊢ … - Eref / 6 * r - ∑ x ∈ range (udeg job l + 1), r ^ x * uc job l x = rep * rexp (-3.11 * r) - att * rexp (-1.55 * r) - …
    simp [ufull, add_mul, sum_add_distrib, show 0 < udeg job l from dg.1, mul_comm (r ^ _)]; /-> ⊢ rep * rexp (-(3.11 * r)) - att * rexp (-(1.55 * r)) - Eref / 6 * r - ∑ x ∈ range (udeg job l + 1), uc job l x * r ^ x = rep * rexp (-(3.11 * r)) - att * rexp (-(1.55 * r)) - (∑ x ∈ range (udeg job l + 1), uc job l x * r ^ x + Eref / 6 * r) -/ ring
  rw [e]; rcases le_or_gt (knot NK) r with p | p
  --> p : knot NK ≤ r
  --> ⊢ (∃ x < NK, knot x ≤ r ∧ |rep * rexp (-3.11 * r) - att * rexp (-1.55 * r) - ∑ m ∈ range (udeg job l + 1), ufull job l m * r ^ m| ≤ uerr job l x) ∨ ∃ t, 1 ≤ t ∧ r = t * knot NK ∧ |rep * rexp (-3.11 * r) - att * rexp (-1.55 * r) - ∑ m ∈ range (udeg job l + 1), ufull job l m * r ^ m| ≤ utail job l * t ^ udeg job l
  · obtain ⟨t, t1, et⟩ : ∃ t, 1 ≤ t ∧ r = t * knot NK := ⟨r / knot NK, (one_le_div k1).2 p, by field_simp⟩
    refine .inr ⟨t, t1, et, (abs_sub _ _).trans ?_⟩; rw [utail, add_mul, sum_mul]
    --> ⊢ |…| + |…| ≤ (rep * rexp (-3.11 * knot NK) + att * rexp (-1.55 * knot NK)) * t ^ udeg job l + ∑ i ∈ range (udeg job l + 1), |ufull job l i| * knot NK ^ i * t ^ udeg job l
    refine add_le_add ((abs_sub _ _).trans (le_trans ?_ (le_mul_of_one_le_right (by positivity) (one_le_pow₀ t1)))) ((abs_sum_le_sum_abs _ _).trans (sum_le_sum fun m hm => ?_))
    --> ⊢ |rep * rexp (-3.11 * r)| + |att * rexp (-1.55 * r)| ≤ rep * rexp (-3.11 * knot NK) + att * rexp (-1.55 * knot NK)
    · rw [abs_of_nonneg (by positivity), abs_of_nonneg (by positivity)]; /-> ⊢ rep * rexp (-3.11 * r) + att * rexp (-1.55 * r) ≤ rep * rexp (-3.11 * knot NK) + att * rexp (-1.55 * knot NK) -/ gcongr _ * exp ?_ + _ * exp ?_ <;> linarith
    --> m : ℕ;  hm : m ∈ range (udeg job l + 1)
    --> ⊢ |ufull job l m * r ^ m| ≤ |ufull job l m| * knot NK ^ m * t ^ udeg job l
    · rw [abs_mul, abs_pow, abs_of_nonneg h, et, mul_pow, mul_comm (t ^ m), mul_assoc]; gcongr; /-> ⊢ m ≤ udeg job l -/ exact mem_range_succ_iff.1 hm
  --> p : r < knot NK
  --> ⊢ (∃ x < NK, knot x ≤ r ∧ |rep * rexp (-3.11 * r) - att * rexp (-1.55 * r) - ∑ m ∈ range (udeg job l + 1), ufull job l m * r ^ m| ≤ uerr job l x) ∨ ∃ t, 1 ≤ t ∧ r = t * knot NK ∧ |rep * rexp (-3.11 * r) - att * rexp (-1.55 * r) - ∑ m ∈ range (udeg job l + 1), ufull job l m * r ^ m| ≤ utail job l * t ^ udeg job l
  obtain ⟨x, hx, a, b⟩ : ∃ x < NK, knot x ≤ r ∧ r < knot (x + 1) := by
    by_contra! c; /-> c : ∀ x < NK, knot x ≤ r → knot (x + 1) ≤ r  ⊢ False -/ exact p.not_ge ((Nat.rec (motive := fun n => n ≤ NK → knot n ≤ r) (fun _ => k0 ▸ h) (fun n ih m => c n m (ih (by omega))) NK) le_rfl)
  refine .inl ⟨x, hx, a, ?_⟩
  --> ⊢ |rep * rexp (-3.11 * r) - att * rexp (-1.55 * r) - ∑ m ∈ range (udeg job l + 1), ufull job l m * r ^ m| ≤ uerr job l x
  obtain ⟨t, t0, rfl⟩ : ∃ t, 0 ≤ t ∧ r = t + knot x := ⟨r - knot x, by linarith, by ring⟩
  --> ⊢ |rep * rexp (-3.11 * (t + knot x)) - att * rexp (-1.55 * (t + knot x)) - ∑ m ∈ range (udeg job l + 1), ufull job l m * (t + knot x) ^ m| ≤ uerr job l x
  obtain ⟨x0, x1⟩ := k2 x hx
  --> x0 : 0 ≤ knot x;  x1 : knot (x + 1) - knot x ≤ 0.3
  have T : ∀ m : ℝ, 0 ≤ m → m ≤ 3.11 → |exp (-m * (t + knot x)) - exp (-m * knot x) * ∑ n ∈ range NX, (-m * t) ^ n / n.factorial| ≤ 2 / fac NX := fun m m0 m1 => by
    --> m : ℝ;  m0 : 0 ≤ m;  m1 : m ≤ 3.11
    --> ⊢ |rexp (-m * (t + knot x)) - rexp (-m * knot x) * ∑ n ∈ range NX, (-m * t) ^ n / ↑n.factorial| ≤ 2 / fac NX
    have s : |-m * t| ≤ 1 := abs_le.2 ⟨by nlinarith, by nlinarith⟩
    have n1 : (1 : ℝ) ≤ NX := by exact_mod_cast (by omega : 1 ≤ NX)
    rw [mul_add, exp_add, mul_comm, ← mul_sub, abs_mul, abs_exp]
    --> ⊢ rexp (-m * knot x) * |rexp (-m * t) - ∑ n ∈ range NX, (-m * t) ^ n / ↑n.factorial| ≤ 2 / fac NX
    refine (mul_le_of_le_one_left (abs_nonneg _) (exp_le_one_iff.2 (by nlinarith))).trans ((Real.exp_bound s (by omega)).trans ((mul_le_of_le_one_left (by positivity) (pow_le_one₀ (abs_nonneg _) s)).trans ?_))
    --> ⊢ ↑NX.succ / (↑NX.factorial * ↑NX) ≤ 2 / fac NX
    rw [fac]; push_cast; field_simp; /-> ⊢ ↑NX + 1 ≤ ↑NX * 2 -/ linarith
  have P : ∑ n ∈ range NX, (taylor x n - ∑ m ∈ range (udeg job l + 1), ufull job l m * binom m n * knotp x (m - n)) * t ^ n = rep * (exp (-3.11 * knot x) * ∑ n ∈ range NX, (-3.11 * t) ^ n / n.factorial)
      - att * (exp (-1.55 * knot x) * ∑ n ∈ range NX, (-1.55 * t) ^ n / n.factorial) - ∑ m ∈ range (udeg job l + 1), ufull job l m * (t + knot x) ^ m := by
    simp only [sub_mul, sum_sub_distrib]; congr 1
    --> ⊢ ∑ x_1 ∈ range NX, taylor x x_1 * t ^ x_1 = …
    · simp only [mul_sum, ← sum_sub_distrib, taylor, fac, mul_pow]; congr! 1; /-> a✝ : x✝ ∈ range NX  ⊢ (rep * rexp (-3.11 * knot x) * (-3.11) ^ x✝ - att * rexp (-1.55 * knot x) * (-1.55) ^ x✝) / ↑x✝.factorial * t ^ x✝ = rep * (rexp (-3.11 * knot x) * ((-3.11) ^ x✝ * t ^ x✝ / ↑x✝.factorial)) - att * (rexp (-1.55 * knot x) * ((-1.55) ^ x✝ * t ^ x✝ / ↑x✝.factorial)) -/ ring
    --> ⊢ ∑ x_1 ∈ range NX, (∑ m ∈ range (udeg job l + 1), ufull job l m * binom m x_1 * knotp x (m - x_1)) * t ^ x_1 = …
    simp only [sum_mul, add_pow, mul_sum]; rw [sum_comm]; refine sum_congr rfl fun m hm => ?_
    --> m : ℕ;  hm : m ∈ range (udeg job l + 1)
    --> ⊢ ∑ x_1 ∈ range NX, … * t ^ x_1 = ∑ i ∈ range (m + 1), ufull job l m * (t ^ i * knot x ^ (m - i) * ↑(m.choose i))
    exact (sum_subset_zero_on_sdiff (range_subset_range.2 (by simp at hm; omega)) (fun n p => by simp at p; simp [binom, Nat.choose_eq_zero_of_lt p.2]) fun n _ => by rw [binom, knotp]; ring).symm
  refine le_trans (b := |∑ n ∈ range NX, (taylor x n - ∑ m ∈ range (udeg job l + 1), ufull job l m * binom m n * knotp x (m - n)) * t ^ n| + (rep + att) * 2 / fac NX) ?_
    (add_le_add_left ((abs_sum_le_sum_abs _ _).trans (sum_le_sum fun n _ => by rw [abs_mul, abs_pow, abs_of_nonneg t0, stepp]; gcongr; linarith)) _)
  --> ⊢ … ≤ |∑ n ∈ range NX, (taylor x n - ∑ m ∈ range (udeg job l + 1), ufull job l m * binom m n * knotp x (m - n)) * t ^ n| + (rep + att) * 2 / fac NX
  obtain ⟨a1, a2⟩ := abs_le.1 (T 3.11 (by norm_num) le_rfl); obtain ⟨b1, b2⟩ := abs_le.1 (T 1.55 (by norm_num) (by norm_num))
  --> a1 : -(2 / fac NX) ≤ rexp (-3.11 * (t + knot x)) - rexp (-3.11 * knot x) * ∑ n ∈ range NX, (-3.11 * t) ^ n / ↑n.factorial
  --> a2 : rexp (-3.11 * (t + knot x)) - rexp (-3.11 * knot x) * ∑ n ∈ range NX, (-3.11 * t) ^ n / ↑n.factorial ≤ 2 / fac NX
  --> b1 : -(2 / fac NX) ≤ rexp (-1.55 * (t + knot x)) - rexp (-1.55 * knot x) * ∑ n ∈ range NX, (-1.55 * t) ^ n / ↑n.factorial
  --> b2 : rexp (-1.55 * (t + knot x)) - rexp (-1.55 * knot x) * ∑ n ∈ range NX, (-1.55 * t) ^ n / ↑n.factorial ≤ 2 / fac NX
  generalize (∑ n ∈ range NX, (taylor x n - _) * t ^ n : ℝ) = z at P ⊢
  --> z : ℝ
  --> P : z = rep * (rexp (-3.11 * knot x) * ∑ n ∈ range NX, (-3.11 * t) ^ n / ↑n.factorial) - att * (rexp (-1.55 * knot x) * ∑ n ∈ range NX, (-1.55 * t) ^ n / ↑n.factorial) - ∑ m ∈ range (udeg job l + 1), ufull job l m * (t + knot x) ^ m
  --> ⊢ … ≤ |z| + (rep + att) * 2 / fac NX
  exact abs_le.2 ⟨by linear_combination neg_abs_le z + P + rep * a1 + att * b2, by linear_combination le_abs_self z - P + rep * a2 + att * b1⟩
lemma gpoly_ge {job} (hj : job < 4 + NL) {a s : ℝ} (h0 : 0 ≤ a) (h : a ≤ s) : 0 ≤ glead job a ∧ glead job a ≤ gpoly job a ∧ gpoly job a ≤ gpoly job s := by
  have g := fun n (m : n ∈ range _) => (fact% F 19).2.2.2 job hj n (mem_range.1 m)
  --> g : ∀ n ∈ range (gtop job + 1), 0 ≤ gc job n
  have k := fun n m => mul_nonneg (g n m) (pow_nonneg h0 n)
  --> k : ∀ n ∈ range (gtop job + 1), 0 ≤ gc job n * a ^ n
  exact ⟨k _ (by simp), single_le_sum k (by simp), sum_le_sum fun n m => by have := g n m; /-> n : ℕ;  m : n ∈ range (gtop job + 1);  this : 0 ≤ gc job n  ⊢ gc job n * a ^ n ≤ gc job n * s ^ n -/ gcongr⟩
lemma gpoly_nn {job} (hj : job < 4 + NL) {s : ℝ} (h : 0 ≤ s) : 0 ≤ gpoly job s := (gpoly_ge F hj h le_rfl).1.trans (gpoly_ge F hj h le_rfl).2.1
lemma uErr_sq {l} (hl : l < NL) {r s : ℝ} (h : 0 ≤ r) (hs : 3 * r ≤ s) : uErr 0 l r ^ 2 ≤ gpoly (4 + l) s ∧ uErr 1 l r ^ 2 ≤ geps l ^ 2 * gpoly 3 s * gpoly (4 + l) s := by
  obtain ⟨-, k1, k2, -⟩ := fact% F 19; obtain ⟨-, d0, d1, t0, t1⟩ := (fact% F 21) l hl
  --> k1 : 0 < knot NK;  k2 : ∀ x < NK, 0 ≤ knot x ∧ knot (x + 1) - knot x ≤ 0.3
  --> d0 : 2 * udeg 0 l ≤ gtop (4 + l);  d1 : 2 * udeg 1 l ≤ gtop 3 + gtop (4 + l)
  --> t0 : utail 0 l ^ 2 ≤ glead (4 + l) (3 * knot NK)
  --> t1 : utail 1 l ^ 2 ≤ geps l ^ 2 * glead 3 (3 * knot NK) * glead (4 + l) (3 * knot NK)
  have j3 : 3 < 4 + NL := by omega
  have j4 : 4 + l < 4 + NL := by omega
  have := gpoly_nn F j3 (s := s) (by linarith)
  --> this : 0 ≤ gpoly 3 s
  have Q : ∀ {a b : ℝ}, |a| ≤ b → a ^ 2 ≤ b ^ 2 := fun h => sq_le_sq' (abs_le.1 h).1 (abs_le.1 h).2
  have A : ∀ {job x}, job < 4 + NL → x < NK → knot x ≤ r → 0 ≤ gpoly job (3 * knot x) ∧ gpoly job (3 * knot x) ≤ gpoly job s := fun j x k =>
    ⟨gpoly_nn F j (by linarith [(k2 _ x).1]), (gpoly_ge F j (by linarith [(k2 _ x).1]) (by linarith)).2.2⟩
  have B : ∀ {job t}, job < 4 + NL → r = t * knot NK → 0 ≤ glead job (3 * knot NK) ∧ glead job (3 * knot NK) * t ^ gtop job ≤ gpoly job s := fun j e =>
    have g := gpoly_ge F j (by linarith) hs; ⟨(gpoly_ge F j (by linarith) le_rfl).1, le_of_eq_of_le (by simp only [glead, e]; ring) (g.2.1.trans g.2.2)⟩
  constructor
  --> ⊢ uErr 0 l r ^ 2 ≤ gpoly (4 + l) s
  · obtain ⟨x, hx, a, b⟩ | ⟨t, p, e, b⟩ := uErr_le F two_pos hl h <;> refine (Q b).trans ?_
    --> x : ℕ;  hx : x < NK;  a : knot x ≤ r;  b : |uErr 0 l r| ≤ uerr 0 l x
    --> ⊢ uerr 0 l x ^ 2 ≤ gpoly (4 + l) s
    · exact ((fact% F 20) x hx l hl).1.trans (A j4 hx a).2
    --> t : ℝ;  p : 1 ≤ t;  e : r = t * knot NK;  b : |uErr 0 l r| ≤ utail 0 l * t ^ udeg 0 l
    --> ⊢ (utail 0 l * t ^ udeg 0 l) ^ 2 ≤ gpoly (4 + l) s
    · have := (B j4 e).1; refine le_trans ?_ (B j4 e).2; rw [mul_pow, ← pow_mul']; /-> this : 0 ≤ glead (4 + l) (3 * knot NK)  ⊢ utail 0 l ^ 2 * t ^ (2 * udeg 0 l) ≤ glead (4 + l) (3 * knot NK) * t ^ gtop (4 + l) -/ gcongr
  --> ⊢ uErr 1 l r ^ 2 ≤ geps l ^ 2 * gpoly 3 s * gpoly (4 + l) s
  · obtain ⟨x, hx, a, b⟩ | ⟨t, p, e, b⟩ := uErr_le F one_lt_two hl h <;> refine (Q b).trans ?_
    --> x : ℕ;  hx : x < NK;  a : knot x ≤ r;  b : |uErr 1 l r| ≤ uerr 1 l x
    --> ⊢ uerr 1 l x ^ 2 ≤ geps l ^ 2 * gpoly 3 s * gpoly (4 + l) s
    · exact ((fact% F 20) x hx l hl).2.trans (mul_le_mul (mul_le_mul_of_nonneg_left (A j3 hx a).2 (sq_nonneg _)) (A j4 hx a).2 (A j4 hx a).1 (by positivity))
    --> t : ℝ;  p : 1 ≤ t;  e : r = t * knot NK;  b : |uErr 1 l r| ≤ utail 1 l * t ^ udeg 1 l
    --> ⊢ (utail 1 l * t ^ udeg 1 l) ^ 2 ≤ geps l ^ 2 * gpoly 3 s * gpoly (4 + l) s
    · have := (B j4 e).1; have := (B j3 e).1
      --> this✝ : 0 ≤ glead (4 + l) (3 * knot NK);  this : 0 ≤ glead 3 (3 * knot NK)
      refine le_trans ?_ (mul_le_mul (mul_le_mul_of_nonneg_left (B j3 e).2 (sq_nonneg _)) (B j4 e).2 (by positivity) (by positivity))
      --> ⊢ (utail 1 l * t ^ udeg 1 l) ^ 2 ≤ geps l ^ 2 * (glead 3 (3 * knot NK) * t ^ gtop 3) * (glead (4 + l) (3 * knot NK) * t ^ gtop (4 + l))
      rw [mul_pow, ← pow_mul']; /-> ⊢ utail 1 l ^ 2 * t ^ (2 * udeg 1 l) ≤ … -/ exact (mul_le_mul t1 (pow_le_pow_right₀ p d1) (by positivity) (by positivity)).trans_eq (by ring)
end Weight
/-! The residual and the energy of the trial function, in terms of the computed integrals. -/
section Bound
open Real Numerics Finset MvPolynomial
/-- The points 1, 2 and 3 nearly collide. -/
def Near (y : Om) : Prop := dd 1 2 y ≤ eta * ss y ∧ dd 1 3 y ≤ eta * ss y ∧ dd 2 3 y ≤ eta * ss y
open Classical in def spike (y : Om) : ℝ := if Near y then ss y ^ 4 * dd 1 2 y ^ 2 / pp y else 0
lemma spike_nn (y) : 0 ≤ spike y := by have := pp_nn y; unfold spike; /-> this : 0 ≤ pp y  ⊢ 0 ≤ if Near y then ss y ^ 4 * dd 1 2 y ^ 2 / pp y else 0 -/ positivity
@[fun_prop] lemma spike_meas : Measurable spike := Measurable.ite (((measurableSet_le (by fun_prop) (by fun_prop)).inter ((measurableSet_le (by fun_prop) (by fun_prop)).inter (measurableSet_le (by fun_prop) (by fun_prop))) :
  MeasurableSet ({y | dd 1 2 y ≤ eta * ss y} ∩ ({y | dd 1 3 y ≤ eta * ss y} ∩ {y | dd 2 3 y ≤ eta * ss y})))) (by fun_prop) (by fun_prop)
lemma tri12 (y) : (dd 0 1 y ≤ dd 0 2 y + dd 1 2 y ∧ dd 0 2 y ≤ dd 0 1 y + dd 1 2 y ∧ dd 0 1 y ≤ dd 0 3 y + dd 1 3 y ∧ dd 0 3 y ≤ dd 0 1 y + dd 1 3 y ∧ dd 0 2 y ≤ dd 0 3 y + dd 2 3 y ∧ dd 0 3 y ≤ dd 0 2 y + dd 2 3 y) ∧
    dd 1 3 y ≤ dd 1 2 y + dd 2 3 y ∧ dd 2 3 y ≤ dd 1 2 y + dd 1 3 y ∧ ss y = dd 0 1 y + dd 0 2 y + dd 0 3 y + dd 2 3 y + dd 1 3 y + dd 1 2 y :=
  ⟨⟨dd_comm 2 1 ▸ dd_tri 0 2 1 y, dd_tri .., dd_comm 3 1 ▸ dd_tri 0 3 1 y, dd_tri .., dd_comm 3 2 ▸ dd_tri 0 3 2 y, dd_tri ..⟩, dd_tri .., dd_comm 2 1 ▸ dd_tri 2 1 3 y, rfl⟩
def labels : Finset (Fin 4 × Fin 4 × Fin 4 × Fin 4) := univ.filter fun p => [p.1, p.2.1, p.2.2.1, p.2.2.2].Nodup
def spikes (y : Om) : ℝ := ∑ p ∈ labels, spike (rl p.1 p.2.1 p.2.2.1 p.2.2.2 y)
@[fun_prop] lemma psum_meas {v} (h : Measurable v) : Measurable (psum v) := by unfold psum; /-> ⊢ Measurable fun y => v (dd 0 1 y) + v (dd 0 2 y) + v (dd 0 3 y) + v (dd 2 3 y) + v (dd 1 3 y) + v (dd 1 2 y) -/ fun_prop
@[fun_prop] lemma AA_meas : Measurable AA := by unfold AA; /-> ⊢ Measurable fun y => psum WW y + delta0 -/ fun_prop
@[fun_prop] lemma jobF_meas (job) : Measurable (jobF job) := by unfold jobF; /-> ⊢ Measurable fun y => rexp (-(2 * alpha * ss y)) * wgt job (ss y) * (at6' (jX job) y * at6' (side job (sides job - 1)) y) -/ fun_prop
lemma mu_apart : ∀ᵐ y ∂mu, Apart y := (withDensity_absolutelyContinuous _ _).ae_le apart_ae
def Nm (f : Om → ℝ) (c : ℝ) : Prop := ∃ h : MemLp f 2 mu, ‖h.toLp‖ ≤ c
section
variable {f g : Om → ℝ} {a b : ℝ}
lemma Nm.of (h : Has mu g a) (le : a ≤ b) (m : Measurable f) (p : ∀ y, Apart y → f y ^ 2 ≤ g y) : Nm f √b := by
  have i : Integrable (fun y => f y ^ 2) mu := h.1.mono' (by fun_prop) (mu_apart.mono fun y a => (abs_sq _).trans_le (p y a))
  refine ⟨(memLp_two_iff_integrable_sq m.aestronglyMeasurable).2 i, le_sqrt_of_sq_le ?_⟩
  --> ⊢ ‖MemLp.toLp f ⋯‖ ^ 2 ≤ b
  rw [← real_inner_self_eq_norm_sq, inner_toLp]; simp only [← sq]; /-> ⊢ ∫ (x : Om), f x ^ 2 ∂mu ≤ b -/ exact (integral_mono_ae i h.1 (mu_apart.mono p)).trans (h.2.trans_le le)
lemma Nm.add (h : Nm f a) (k : Nm g b) : Nm (fun y => f y + g y) (a + b) := by
  obtain ⟨p, h⟩ := h; obtain ⟨q, k⟩ := k; /-> p : MemLp f 2 mu;  h : ‖MemLp.toLp f p‖ ≤ a;  q : MemLp g 2 mu;  k : ‖MemLp.toLp g q‖ ≤ b -/ exact (⟨p.add q, by rw [MemLp.toLp_add p q]; exact norm_add_le_of_le h k⟩ : Nm (f + g) (a + b))
lemma Nm.sum {f : ℕ → Om → ℝ} {a : ℕ → ℝ} {n} (h : ∀ l < n, Nm (f l) (a l)) : Nm (fun y => ∑ l ∈ range n, f l y) (∑ l ∈ range n, a l) := by
  induction n with
  --> h : ∀ l < 0, Nm (f l) (a l)  ⊢ Nm (fun y => ∑ l ∈ range 0, f l y) (∑ l ∈ range 0, a l)
  | zero => exact ⟨MemLp.zero, by simp⟩
  --> ih : (∀ l < n, Nm (f l) (a l)) → Nm (fun y => ∑ l ∈ range n, f l y) (∑ l ∈ range n, a l)
  --> h : ∀ l < n + 1, Nm (f l) (a l)
  --> ⊢ Nm (fun y => ∑ l ∈ range (n + 1), f l y) (∑ l ∈ range (n + 1), a l)
  | succ n ih => simp only [sum_range_succ]; /-> ⊢ Nm (fun y => ∑ l ∈ range n, f l y + f n y) (∑ l ∈ range n, a l + a n) -/ exact (ih fun l p => h l (by omega)).add (h n (by omega))
lemma Nm.mul (h : Nm f a) (k : Nm g b) : ∃ v, Has mu (fun y => f y * g y) v ∧ |v| ≤ a * b := by
  obtain ⟨p, h⟩ := h; obtain ⟨q, k⟩ := k
  --> p : MemLp f 2 mu;  h : ‖MemLp.toLp f p‖ ≤ a;  q : MemLp g 2 mu;  k : ‖MemLp.toLp g q‖ ≤ b
  exact ⟨_, ⟨p.integrable_mul q, (inner_toLp p q).symm⟩, (abs_real_inner_le_norm ..).trans (mul_le_mul h k (norm_nonneg _) ((norm_nonneg _).trans h))⟩
lemma Has.vol (h : Has mu f a) (e : ∀ y, Apart y → f y = pp y * g y) : Has volume g (area ^ 3 * a) :=
  Has.congr ⟨(mu_iff f).1 h.1, by have := area_pos; rw [← h.2, mu_int, mul_inv_cancel_left₀ (by positivity)]⟩ (apart_ae.mono fun y p => by rw [e y p, inv_mul_cancel_left₀ p.pp.ne'])
end
def damp (y : Om) : ℝ := exp (-(alpha * ss y))
def vErr (job l : ℕ) (y : Om) : ℝ := damp y * at6' (lev l) y * (pp y * psum (fun r => uErr job l r / r) y)
@[fun_prop] lemma damp_meas : Measurable damp := by unfold damp; /-> ⊢ Measurable fun y => rexp (-(alpha * ss y)) -/ fun_prop
@[fun_prop] lemma vErr_meas (job l) : Measurable (vErr job l) := by unfold vErr psum uErr; fun_prop
lemma jobF_eq (job y) : jobF job y = damp y ^ 2 * wgt job (ss y) * (at6' (jX job) y * at6' (side job (sides job - 1)) y) := by rw [jobF, damp, sq, ← exp_add]; congr 3; /-> ⊢ -(2 * alpha * ss y) = -(alpha * ss y) + -(alpha * ss y) -/ ring
lemma psum_sq {u : ℝ → ℝ} {y} {B : ℝ} (h : ∀ r, 0 ≤ r → 3 * r ≤ ss y → u r ^ 2 ≤ B) : psum (fun r => u r / r) y ^ 2 ≤ B * psum (·⁻¹) y ^ 2 := by
  have k : ∀ i j, -(√B * (dd i j y)⁻¹) ≤ u (dd i j y) / dd i j y ∧ u (dd i j y) / dd i j y ≤ √B * (dd i j y)⁻¹ := fun i j => abs_le.1 (by
    --> i j : Fin 4  ⊢ |u (dd i j y) / dd i j y| ≤ √B * (dd i j y)⁻¹
    have := dd_nn i j y; rw [abs_div, abs_of_nonneg this, div_eq_mul_inv]; gcongr; /-> this : 0 ≤ dd i j y  ⊢ |u (dd i j y)| ≤ √B -/ exact abs_le_sqrt (h _ this (dd_le ..)))
  rw [← sq_sqrt ((sq_nonneg _).trans (h 0 le_rfl (by simp [ss_nn]))), ← mul_pow]
  --> ⊢ psum (fun r => u r / r) y ^ 2 ≤ (√B * psum (fun x => x⁻¹) y) ^ 2
  apply sq_le_sq' <;> simp only [psum] <;> linarith [k 0 1, k 0 2, k 0 3, k 2 3, k 1 3, k 1 2]
lemma maclaurin {y} (a : Apart y) : (pp y * psum (·⁻¹) y) ^ 2 ≤ (ss y ^ 5 / 1296) ^ 2 := by
  obtain ⟨_, _, _, _, _, _⟩ := a.six .id
  --> left✝⁴ : 0 < dd 0 1 y;  left✝³ : 0 < dd 0 2 y;  left✝² : 0 < dd 0 3 y;  left✝¹ : 0 < dd 1 2 y
  --> left✝ : 0 < dd 1 3 y;  right✝ : 0 < dd 2 3 y
  refine pow_le_pow_left₀ (by simp only [pp, psum]; positivity) ?_ 2
  --> ⊢ pp y * psum (fun x => x⁻¹) y ≤ ss y ^ 5 / 1296
  have m : ∀ a b : ℝ, a * b ≤ (a + b) ^ 2 / 4 := fun a b => by linarith [sq_nonneg (a - b)]
  have k : ∀ {u v w x y z : ℝ}, x ≤ u ^ 2 / 4 → y ≤ v ^ 2 / 4 → z ≤ w ^ 2 / 4 → 0 < u ∧ 0 < v ∧ 0 < w ∧ 0 < x ∧ 0 < y ∧ 0 < z → u * y * z + v * x * z + w * x * y ≤ (u + v + w) ^ 5 / 1296 := fun {u v w x y z} _ _ _ ⟨_, _, _, _, _, _⟩ =>
    calc _ ≤ u * (v ^ 2 / 4) * (w ^ 2 / 4) + v * (u ^ 2 / 4) * (w ^ 2 / 4) + w * (u ^ 2 / 4) * (v ^ 2 / 4) := by gcongr
      _ = u * v * w * (u * v + u * w + v * w) / 16 := by ring
      _ ≤ (u + v + w) ^ 3 / 27 * ((u + v + w) ^ 2 / 3) / 16 := by
        gcongr ?_ * ?_ / _
        --> ⊢ u * v * w ≤ (u + v + w) ^ 3 / 27
        · linarith [(by positivity : 0 ≤ (u + v + 7 * w) * (u - v) ^ 2 + (u + w + 7 * v) * (u - w) ^ 2 + (v + w + 7 * u) * (v - w) ^ 2)]
        --> ⊢ u * v + u * w + v * w ≤ (u + v + w) ^ 2 / 3
        · linarith [sq_nonneg (u - v), sq_nonneg (u - w), sq_nonneg (v - w)]
      _ = _ := by ring
  refine le_of_eq_of_le ?_ ((k (m (dd 0 1 y) (dd 2 3 y)) (m (dd 0 2 y) (dd 1 3 y)) (m (dd 0 3 y) (dd 1 2 y)) (by and_intros <;> positivity)).trans_eq (by unfold ss; congr 2; /-> ⊢ dd 0 1 y + dd 2 3 y + (dd 0 2 y + dd 1 3 y) + (dd 0 3 y + dd 1 2 y) = dd 0 1 y + dd 0 2 y + dd 0 3 y + dd 2 3 y + dd 1 3 y + dd 1 2 y -/ ring))
  --> ⊢ pp y * psum (fun x => x⁻¹) y = (dd 0 1 y + dd 2 3 y) * (dd 0 2 y * dd 1 3 y) * (dd 0 3 y * dd 1 2 y) + (dd 0 2 y + dd 1 3 y) * (dd 0 1 y * dd 2 3 y) * (dd 0 3 y * dd 1 2 y) + (dd 0 3 y + dd 1 2 y) * (dd 0 1 y * dd 2 3 y) * (dd 0 2 y * dd 1 3 y)
  simp only [pp, psum]; field_simp; /-> ⊢ dd 1 2 y * (dd 1 3 y * (dd 2 3 y * (dd 0 3 y * (dd 0 2 y + dd 0 1 y) + dd 0 1 y * dd 0 2 y) + dd 0 1 y * dd 0 2 y * dd 0 3 y) + dd 0 1 y * dd 0 2 y * dd 0 3 y * dd 2 3 y) + dd 0 1 y * dd 0 2 y * dd 0 3 y * dd 2 3 y * dd 1 3 y = dd 0 3 y * dd 1 2 y * (dd 0 2 y * dd 1 3 y * (dd 0 1 y + dd 2 3 y) + dd 0 1 y * dd 2 3 y * (dd 0 2 y + dd 1 3 y)) + dd 0 1 y * dd 0 2 y * dd 2 3 y * dd 1 3 y * (dd 0 3 y + dd 1 2 y) -/ ring

variable (F : Facts)
include F
lemma AA_ge {i j k l} (h : Dis i j k l) (y) : WW (dd j k y) + WW (min (dd j l y) (dd k l y)) + delta0 ≤ AA y := by
  have w := fun a b => WW_nn F (dd_nn a b y)
  --> w : ∀ (a b : Fin 4), 0 ≤ WW (dd a b y)
  rw [AA, psum, h.sum (fun a b => WW (dd a b y)) fun a b => by rw [dd_comm], min_def]; /-> ⊢ WW (dd j k y) + WW (if dd j l y ≤ dd k l y then dd j l y else dd k l y) + delta0 ≤ WW (dd i j y) + WW (dd i k y) + WW (dd i l y) + WW (dd k l y) + WW (dd j l y) + WW (dd j k y) + delta0 -/ split_ifs <;> linarith [w i j, w i k, w i l, w k l, w j l]
lemma AA_delta (y) : delta0 ≤ AA y := by linarith [AA_ge F .id y, WW_nn F (dd_nn 1 2 y), WW_nn F (le_min (dd_nn 1 3 y) (dd_nn 2 3 y))]
lemma delta_pos : 0 < delta0 := by obtain ⟨_, _, _, _, _, _, _, _, _, _, h⟩ := fact% F 8; /-> left✝⁹ : 0 < w0;  left✝⁸ : 0 < w3;  left✝⁷ : 0 < kap1;  left✝⁶ : 0 < kap2;  left✝⁵ : 0 < eta;  left✝⁴ : eta ≤ 2e-2;  left✝³ : 0 ≤ al0;  left✝² : 0 ≤ al1;  left✝¹ : 0 < cap1;  left✝ : 0 < cap2;  h : 0 < delta0 -/ exact h
lemma AA_pos (y) : 0 < AA y := (delta_pos F).trans_le (AA_delta F y)
lemma weight_cases {y} (a : Apart y) : ss y ^ 6 ≤ (w0 + w3 * ss y ^ 3) * AA y * pp y ∨
    ∃ i j k l, Dis i j k l ∧ Near (rl i j k l y) ∧ cap2 / dd j k y ^ 2 ≤ AA y ∧ ∀ p q, p ≠ q → dd j k y ≤ dd p q y := by
  obtain ⟨_, _, -, -, -, -, -, -, _, _, _⟩ := fact% F 8
  --> left✝³ : 0 < w0;  left✝² : 0 < w3;  left✝¹ : 0 < cap1;  left✝ : 0 < cap2;  right✝ : 0 < delta0
  obtain ⟨i, j, k, l, h, mn⟩ : ∃ i j k l, Dis i j k l ∧ ∀ p q, p ≠ q → dd j k y ≤ dd p q y := by
    obtain ⟨⟨j, k⟩, m, h⟩ := exists_min_image (univ.filter fun p : Fin 4 × Fin 4 => p.1 ≠ p.2) (fun p => dd p.1 p.2 y) (by decide)
    --> j k : Fin 4;  m : (j, k) ∈ {p | p.1 ≠ p.2}
    --> h : ∀ x' ∈ {p | p.1 ≠ p.2}, dd (j, k).1 (j, k).2 y ≤ dd x'.1 x'.2 y
    obtain ⟨i, l, d⟩ := dis_ex (mem_filter.1 m).2; /-> i l : Fin 4;  d : Dis (j, k).1 (j, k).2 i l -/ exact ⟨_, _, _, _, d.s2.s1, fun p q n => h (p, q) (by simpa)⟩
  rcases lt_or_ge capr (dd j k y) with c | c
  --> c : capr < dd j k y
  · have := weight_far F (fun e => dd (ea e) (eb e) y) (s := ss y) (by rw [Fin.sum_univ_six]; rfl) fun e => ⟨c.trans_le (mn _ _ (by revert e; decide)), dd_le ..⟩
    --> this : ss y ^ 6 ≤ (w0 + w3 * ss y ^ 3) * (∑ e, WW (dd (ea e) (eb e) y) + delta0) * ∏ e, dd (ea e) (eb e) y
    rw [Fin.sum_univ_six, Fin.prod_univ_six] at this; /-> this : ss y ^ 6 ≤ (w0 + w3 * ss y ^ 3) * (WW (dd (ea 0) (eb 0) y) + WW (dd (ea 1) (eb 1) y) + WW (dd (ea 2) (eb 2) y) + WW (dd (ea 3) (eb 3) y) + WW (dd (ea 4) (eb 4) y) + WW (dd (ea 5) (eb 5) y) + delta0) * (dd (ea 0) (eb 0) y * dd (ea 1) (eb 1) y * dd (ea 2) (eb 2) y * dd (ea 3) (eb 3) y * dd (ea 4) (eb 4) y * dd (ea 5) (eb 5) y) -/ exact .inl this
  --> c : dd j k y ≤ capr
  wlog o : max (dd j l y) (dd k l y) ≤ max (dd i j y) (dd i k y) generalizing i l
  --> this : ∀ (i l : Fin 4), Dis i j k l → max (dd j l y) (dd k l y) ≤ max (dd i j y) (dd i k y) → ss y ^ 6 ≤ (w0 + w3 * ss y ^ 3) * AA y * pp y ∨ ∃ i j k l, Dis i j k l ∧ Near ((rl i j k l) y) ∧ cap2 / dd j k y ^ 2 ≤ AA y ∧ ∀ (p q : Fin 4), p ≠ q → dd j k y ≤ dd p q y
  --> o : ¬max (dd j l y) (dd k l y) ≤ max (dd i j y) (dd i k y)
  · exact this l i h.s1.s2.s3.s2.s1 (by simpa only [dd_comm l, dd_comm _ i] using (not_le.1 o).le)
  --> o : max (dd j l y) (dd k l y) ≤ max (dd i j y) (dd i k y)
  have A := AA_ge F h y; rw [WW, if_pos c] at A; have := WW_nn F (le_min (dd_nn j l y) (dd_nn k l y))
  --> A : cap1 / dd j k y + cap2 / dd j k y ^ 2 + WW (min (dd j l y) (dd k l y)) + delta0 ≤ AA y
  --> this : 0 ≤ WW (min (dd j l y) (dd k l y))
  have p := (a.six h).2.2.2.1; have := a.ss; have := a.pp
  --> p : 0 < dd j k y;  this✝ : 0 < ss y;  this : 0 < pp y
  obtain ⟨n1, n2, n3, n4, n5, n6⟩ := h.nodup
  --> n1 : i ≠ j;  n2 : i ≠ k;  n3 : i ≠ l;  n4 : j ≠ k;  n5 : j ≠ l;  n6 : k ≠ l
  have := mn _ _ n1; have := mn _ _ n2; have := mn _ _ n3; have := mn _ _ n5; have := mn _ _ n6
  --> this✝³ : dd j k y ≤ dd i j y;  this✝² : dd j k y ≤ dd i k y;  this✝¹ : dd j k y ≤ dd i l y
  --> this✝ : dd j k y ≤ dd j l y;  this : dd j k y ≤ dd k l y
  rcases le_total (max (dd j l y) (dd k l y)) (eta * ss y) with n | n
  --> n : max (dd j l y) (dd k l y) ≤ eta * ss y
  · refine .inr ⟨i, j, k, l, h, ?_, by linarith [div_pos ‹0 < cap1› p], mn⟩
    --> ⊢ Near ((rl i j k l) y)
    simp [Near, h.ss_rl] at n ⊢; /-> n : dd j l y ≤ eta * ss y ∧ dd k l y ≤ eta * ss y  ⊢ dd j k y ≤ eta * ss y ∧ dd j l y ≤ eta * ss y ∧ dd k l y ≤ eta * ss y -/ exact ⟨by linarith, n⟩
  --> n : eta * ss y ≤ max (dd j l y) (dd k l y)
  have t := tri12 (rl i j k l y); simp [h.ss_rl] at t; obtain ⟨⟨_, _, _, _, _, _⟩, _, _, e⟩ := t
  --> left✝⁶ : dd i j y ≤ dd i k y + dd j k y;  left✝⁵ : dd i k y ≤ dd i j y + dd j k y
  --> left✝⁴ : dd i j y ≤ dd i l y + dd j l y;  left✝³ : dd i l y ≤ dd i j y + dd j l y
  --> left✝² : dd i k y ≤ dd i l y + dd k l y;  right✝ : dd i l y ≤ dd i k y + dd k l y
  --> left✝¹ : dd j l y ≤ dd j k y + dd k l y;  left✝ : dd k l y ≤ dd j k y + dd j l y
  --> e : ss y = dd i j y + dd i k y + dd i l y + dd k l y + dd j l y + dd j k y
  refine .inl ((weight_close F p (b := min (dd j l y) (dd k l y)) (c := min (dd i j y) (dd i k y)) (c' := max (dd i j y) (dd i k y)) (t := dd i l y) (A := AA y) ?_ ?_ n (by linarith) fun q => ?_).trans ?_)
  · simp only [max_def, min_def] at o ⊢; /-> o : (if dd j l y ≤ dd k l y then dd k l y else dd j l y) ≤ if dd i j y ≤ dd i k y then dd i k y else dd i j y  ⊢ (long) -/ split_ifs at o ⊢ <;> and_intros <;> linarith
  --> ⊢ ss y = dd j k y + min (dd j l y) (dd k l y) + max (dd j l y) (dd k l y) + min (dd i j y) (dd i k y) + max (dd i j y) (dd i k y) + dd i l y
  · linarith [min_add_max (dd j l y) (dd k l y), min_add_max (dd i j y) (dd i k y)]
  --> q : min (dd j l y) (dd k l y) ≤ capr  ⊢ cap1 / dd j k y + cap1 / min (dd j l y) (dd k l y) ≤ AA y
  · rw [WW, if_pos q] at A; /-> A : … + (cap1 / min (dd j l y) (dd k l y) + cap2 / min (dd j l y) (dd k l y) ^ 2) + delta0 ≤ AA y -/ linarith [div_nonneg ‹0 < cap2›.le (sq_nonneg (min (dd j l y) (dd k l y))), div_nonneg ‹0 < cap2›.le (sq_nonneg (dd j k y))]
  --> ⊢ (w0 + w3 * ss y ^ 3) * AA y * (dd j k y * min (dd j l y) (dd k l y) * max (dd j l y) (dd k l y) * min (dd i j y) (dd i k y) * max (dd i j y) (dd i k y) * dd i l y) ≤ (w0 + w3 * ss y ^ 3) * AA y * pp y
  rw [show dd j k y * _ * _ * _ * _ * dd i l y = pp y by simp only [max_def, min_def, h.pp]; /-> ⊢ ((((dd j k y * if dd j l y ≤ dd k l y then dd j l y else dd k l y) * if dd j l y ≤ dd k l y then dd k l y else dd j l y) * if dd i j y ≤ dd i k y then dd i j y else dd i k y) * if dd i j y ≤ dd i k y then dd i k y else dd i j y) * dd i l y = dd i j y * dd i k y * dd i l y * dd k l y * dd j l y * dd j k y -/ split_ifs <;> ring]
lemma spike_int : ∫⁻ n, ENNReal.ofReal (spike n) ∂shape ≤ ENNReal.ofReal (125 * eta ^ 2) := by
  obtain ⟨-, -, -, -, e0, e1, -⟩ := fact% F 8; have := area_pos
  --> e0 : 0 < eta;  e1 : eta ≤ 2e-2;  this : 0 < area
  let h : ℝ → ℝ → ℝ := fun R r => if r ≤ R then (r ^ 2)⁻¹ else 0
  have H : ∀ {R}, 0 < R → Has volume (fun x : Space => h R ‖x‖) (area * R) := fun {R} p => by
    --> R : ℝ;  p : 0 < R  ⊢ Has volume (fun x => h R ‖x‖) (area * R)
    have e : ∫ x : Space, h R ‖x‖ = area * R := by
      rw [radial3, setIntegral_congr_fun measurableSet_Ioi (g := (Set.Iic R).indicator 1) fun t (ht : 0 < t) => by simp [h, Set.indicator, ht.ne'], setIntegral_indicator measurableSet_Iic]; /-> ⊢ area * ∫ (x : ℝ) in Set.Ioi 0 ∩ Set.Iic R, 1 x ∂volume = area * R -/ simp [Set.Ioi_inter_Iic, p.le]
    exact ⟨.of_integral_ne_zero (by rw [e]; positivity), e⟩
  have I := ((H (R := 1 / 3) (by norm_num)).1.mul_prod ((H e0).1.mul_prod (H e0).1)).const_mul (375 / area ^ 3)
  --> I : Integrable (fun x => 375 / area ^ 3 * (h (1 / 3) ‖x.1‖ * (h eta ‖x.2.1‖ * h eta ‖x.2.2‖))) (volume.prod (volume.prod volume))
  have E := ofReal_integral_eq_lintegral_ofReal I (ae_of_all _ fun _ => by simp only [h, Pi.zero_apply]; /-> x✝ : Space × Space × Space  ⊢ 0 ≤ 375 / area ^ 3 * ((if ‖x✝.1‖ ≤ 1 / 3 then (‖x✝.1‖ ^ 2)⁻¹ else 0) * ((if ‖x✝.2.1‖ ≤ eta then (‖x✝.2.1‖ ^ 2)⁻¹ else 0) * if ‖x✝.2.2‖ ≤ eta then (‖x✝.2.2‖ ^ 2)⁻¹ else 0)) -/ positivity)
  --> E : ENNReal.ofReal (∫ (x : Space × Space × Space), 375 / area ^ 3 * (h (1 / 3) ‖x.1‖ * (h eta ‖x.2.1‖ * h eta ‖x.2.2‖)) ∂volume.prod (volume.prod volume)) = ∫⁻ (x : Space × Space × Space), ENNReal.ofReal (375 / area ^ 3 * (h (1 / 3) ‖x.1‖ * (h eta ‖x.2.1‖ * h eta ‖x.2.2‖))) ∂volume.prod (volume.prod volume)
  rw [integral_const_mul, integral_prod_mul (fun x : Space => h (1 / 3) ‖x‖) fun z : Space × Space => h eta ‖z.1‖ * h eta ‖z.2‖, integral_prod_mul (fun x : Space => h eta ‖x‖) fun x : Space => h eta ‖x‖, (H e0).2, (H (by norm_num)).2,
    show 375 / area ^ 3 * (area * (1 / 3) * (area * eta * (area * eta))) = 125 * eta ^ 2 by field_simp; norm_num] at E
  --> E : ENNReal.ofReal (125 * eta ^ 2) = …
  rw [E, shape_l (by fun_prop)]; refine le_of_le_of_eq ?_ ((dis 3 0 1 2).mp.lintegral_comp_emb (dis 3 0 1 2).emb _)
  --> ⊢ ∫⁻ (y : Om), ENNReal.ofReal ((area ^ 3)⁻¹ * (pp y)⁻¹) * (ENNReal.ofReal ((Set.Iic 1).indicator (fun x => 3) (ss y)) * ENNReal.ofReal (spike ((ss y)⁻¹ • y))) ≤ ∫⁻ (a : Om), ENNReal.ofReal (375 / area ^ 3 * (h (1 / 3) ‖((rl 3 0 1 2) a).1‖ * (h eta ‖((rl 3 0 1 2) a).2.1‖ * h eta ‖((rl 3 0 1 2) a).2.2‖))) ∂volume
  refine lintegral_mono_ae (apart_ae.mono fun y a => ?_)
  --> y : Om;  a : Apart y
  --> ⊢ … ≤ ENNReal.ofReal (375 / area ^ 3 * (h (1 / 3) ‖((rl 3 0 1 2) y).1‖ * (h eta ‖((rl 3 0 1 2) y).2.1‖ * h eta ‖((rl 3 0 1 2) y).2.2‖)))
  have s0 := a.ss; obtain ⟨_, _, _, _, _, _⟩ := a.six .id
  --> s0 : 0 < ss y;  left✝⁴ : 0 < dd 0 1 y;  left✝³ : 0 < dd 0 2 y;  left✝² : 0 < dd 0 3 y
  --> left✝¹ : 0 < dd 1 2 y;  left✝ : 0 < dd 1 3 y;  right✝ : 0 < dd 2 3 y
  by_cases s1 : ss y ≤ 1; swap; /-> s1 : ¬ss y ≤ 1 -/ simp [s1]
  --> s1 : ss y ≤ 1
  unfold spike; split_ifs with n; swap; /-> n : ¬Near ((ss y)⁻¹ • y)  ⊢ … * (… * ENNReal.ofReal 0) ≤ … -/ simp
  --> n : Near ((ss y)⁻¹ • y)
  --> ⊢ … * (… * ENNReal.ofReal (ss ((ss y)⁻¹ • y) ^ 4 * dd 1 2 ((ss y)⁻¹ • y) ^ 2 / pp ((ss y)⁻¹ • y))) ≤ …
  simp only [Near, dd_smul, ss_smul, pp_smul, abs_inv, abs_of_pos s0, mul_left_comm eta, mul_le_mul_iff_right₀ (inv_pos.2 s0)] at n ⊢
  --> n : dd 1 2 y ≤ eta * ss y ∧ dd 1 3 y ≤ eta * ss y ∧ dd 2 3 y ≤ eta * ss y
  --> ⊢ … * (… * ENNReal.ofReal (((ss y)⁻¹ * ss y) ^ 4 * ((ss y)⁻¹ * dd 1 2 y) ^ 2 / ((ss y)⁻¹ ^ 6 * pp y))) ≤ …
  rw [Set.indicator_of_mem (by exact s1), ← ENNReal.ofReal_mul (by norm_num), ← ENNReal.ofReal_mul (mu_dens y)]; refine ENNReal.ofReal_le_ofReal ?_
  --> ⊢ (area ^ 3)⁻¹ * (pp y)⁻¹ * (3 * …) ≤ 375 / area ^ 3 * …
  change _ ≤ _ * (h _ (dd 0 3 y) * (h _ (dd 1 3 y) * h _ (dd 2 3 y)))
  --> ⊢ … ≤ 375 / area ^ 3 * (h (1 / 3) (dd 0 3 y) * (h eta (dd 1 3 y) * h eta (dd 2 3 y)))
  obtain ⟨⟨_, _, _, _, _, _⟩, _, _, e⟩ := tri12 y; obtain ⟨_, _, _⟩ := n; have := mul_le_mul_of_nonneg_right e1 s0.le; have := mul_le_mul_of_nonneg_left s1 e0.le
  --> left✝⁸ : dd 0 1 y ≤ dd 0 2 y + dd 1 2 y;  left✝⁷ : dd 0 2 y ≤ dd 0 1 y + dd 1 2 y
  --> left✝⁶ : dd 0 1 y ≤ dd 0 3 y + dd 1 3 y;  left✝⁵ : dd 0 3 y ≤ dd 0 1 y + dd 1 3 y
  --> left✝⁴ : dd 0 2 y ≤ dd 0 3 y + dd 2 3 y;  right✝¹ : dd 0 3 y ≤ dd 0 2 y + dd 2 3 y
  --> left✝³ : dd 1 3 y ≤ dd 1 2 y + dd 2 3 y;  left✝² : dd 2 3 y ≤ dd 1 2 y + dd 1 3 y
  --> e : ss y = dd 0 1 y + dd 0 2 y + dd 0 3 y + dd 2 3 y + dd 1 3 y + dd 1 2 y
  --> left✝¹ : dd 1 2 y ≤ eta * ss y;  left✝ : dd 1 3 y ≤ eta * ss y;  right✝ : dd 2 3 y ≤ eta * ss y
  --> this✝ : eta * ss y ≤ 2e-2 * ss y;  this : eta * ss y ≤ eta * 1
  simp only [h]; rw [if_pos (by linarith [dd_le 0 3 y]), if_pos (by linarith), if_pos (by linarith), pp]; field_simp
  --> ⊢ 3 * ss y ^ 4 ≤ dd 0 1 y ^ 2 * dd 0 2 y ^ 2 * 375
  have : (3 / 10 * ss y) ^ 2 * (3 / 10 * ss y) ^ 2 ≤ dd 0 1 y ^ 2 * dd 0 2 y ^ 2 := by gcongr <;> linarith
  linarith [pow_pos s0 4]
lemma job0_has : ∃ v ≤ most 0, Has mu (fun y => jobF 0 y * (1 + spikes y / (kap2 * cap2))) v := by
  obtain ⟨_, _, _, _, _, _, _, _, _, _, _⟩ := fact% F 8
  --> left✝⁹ : 0 < w0;  left✝⁸ : 0 < w3;  left✝⁷ : 0 < kap1;  left✝⁶ : 0 < kap2;  left✝⁵ : 0 < eta
  --> left✝⁴ : eta ≤ 2e-2;  left✝³ : 0 ≤ al0;  left✝² : 0 ≤ al1;  left✝¹ : 0 < cap1;  left✝ : 0 < cap2
  --> right✝ : 0 < delta0
  obtain ⟨V, C, H, C0, le, bx⟩ := job_bound F (job := 0) (by omega)
  --> V C : ℝ;  H : Has mu (jobF 0) V;  C0 : 0 ≤ C
  --> le : |(V + if 0 = 0 then 3000 * eta ^ 2 / (kap2 * cap2) * C else 0) - centre 0| ≤ radius 0
  --> bx : 0 = 0 → ∀ (n : Om), ss n = 1 → InBox n → ∃ v ≤ C, Has rho2 (fun t => jobF 0 (t • n)) v
  have nn : ∀ y, 0 ≤ jobF 0 y := fun y => by have := ss_nn y; simp [jobF, wgt, sides, side, ← sq]; /-> y : Om;  this : 0 ≤ ss y  ⊢ 0 ≤ rexp (-(2 * alpha * ss y)) * ((w0 + w3 * ss y ^ 3) / ss y ^ 6) * at6' (jX 0) y ^ 2 -/ positivity
  have nn' := fun y => mul_nonneg (nn y) (spike_nn y)
  --> nn' : ∀ (y : Om), 0 ≤ jobF 0 y * spike y
  have L : ∫⁻ y, ENNReal.ofReal (jobF 0 y * spike y) ∂mu ≤ ENNReal.ofReal (C * (125 * eta ^ 2)) := by
    rw [← polar9.mp.lintegral_comp (by fun_prop), lintegral_prod _ (by fun_prop), ENNReal.ofReal_mul C0]
    --> ⊢ ∫⁻ (x : Om), ∫⁻ (y : ℝ), ENNReal.ofReal (jobF 0 ((x, y).2 • (x, y).1) * spike ((x, y).2 • (x, y).1)) ∂rho2 ∂shape ≤ ENNReal.ofReal C * ENNReal.ofReal (125 * eta ^ 2)
    refine le_trans ?_ (mul_le_mul_right (spike_int F) _); rw [← lintegral_const_mul _ (by fun_prop)]
    --> ⊢ … ≤ ∫⁻ (a : Om), ENNReal.ofReal C * ENNReal.ofReal (spike a) ∂shape
    refine lintegral_mono_ae (shape_ss.mono fun n hn => ?_)
    --> n : Om;  hn : ss n = 1
    --> ⊢ ∫⁻ (y : ℝ), ENNReal.ofReal (jobF 0 ((n, y).2 • (n, y).1) * spike ((n, y).2 • (n, y).1)) ∂rho2 ≤ ENNReal.ofReal C * ENNReal.ofReal (spike n)
    rw [lintegral_congr_ae (g := fun t => ENNReal.ofReal (jobF 0 (t • n)) * ENNReal.ofReal (spike n)) (rho2_pos.mono fun t p => by
      --> t : ℝ;  p : 0 < t
      --> ⊢ ENNReal.ofReal (jobF 0 ((n, t).2 • (n, t).1) * spike ((n, t).2 • (n, t).1)) = (fun t => ENNReal.ofReal (jobF 0 (t • n)) * ENNReal.ofReal (spike n)) t
      simp only; rw [← ENNReal.ofReal_mul (nn _)]; congr 2; simp only [spike, Near, dd_smul, ss_smul, pp_smul, abs_of_pos p, mul_left_comm eta, mul_le_mul_iff_right₀ p]; congr 1; field_simp), lintegral_mul_const _ (by fun_prop)]
    --> ⊢ (∫⁻ (a : ℝ), ENNReal.ofReal (jobF 0 (a • n)) ∂rho2) * ENNReal.ofReal (spike n) ≤ …
    by_cases p : Near n; swap; /-> p : ¬Near n -/ simp [spike, p]
    --> p : Near n
    obtain ⟨v, b, h⟩ := bx rfl n hn (by
      --> ⊢ InBox n
      obtain ⟨⟨_, _, _, _, _, _⟩, _, _, e⟩ := tri12 n; rw [Near, hn] at p; obtain ⟨_, _, _⟩ := p
      --> left✝⁸ : dd 0 1 n ≤ dd 0 2 n + dd 1 2 n;  left✝⁷ : dd 0 2 n ≤ dd 0 1 n + dd 1 2 n
      --> left✝⁶ : dd 0 1 n ≤ dd 0 3 n + dd 1 3 n;  left✝⁵ : dd 0 3 n ≤ dd 0 1 n + dd 1 3 n
      --> left✝⁴ : dd 0 2 n ≤ dd 0 3 n + dd 2 3 n;  right✝¹ : dd 0 3 n ≤ dd 0 2 n + dd 2 3 n
      --> left✝³ : dd 1 3 n ≤ dd 1 2 n + dd 2 3 n;  left✝² : dd 2 3 n ≤ dd 1 2 n + dd 1 3 n
      --> e : ss n = dd 0 1 n + dd 0 2 n + dd 0 3 n + dd 2 3 n + dd 1 3 n + dd 1 2 n
      --> left✝¹ : dd 1 2 n ≤ eta * 1;  left✝ : dd 1 3 n ≤ eta * 1;  right✝ : dd 2 3 n ≤ eta * 1
      simp only [InBox, boxc, boxh, if_true, one_ne_zero, if_false, abs_le, u1, u2, q1, q2, q3]; and_intros <;> linarith)
    --> v : ℝ;  b : v ≤ C;  h : Has rho2 (fun t => jobF 0 (t • n)) v
    rw [← ofReal_integral_eq_lintegral_ofReal h.1 (ae_of_all _ fun _ => nn _), h.2]; /-> ⊢ ENNReal.ofReal v * ENNReal.ofReal (spike n) ≤ ENNReal.ofReal C * ENNReal.ofReal (spike n) -/ gcongr
  have I : Integrable (fun y => jobF 0 y * spike y) mu := ⟨by fun_prop, (hasFiniteIntegral_iff_ofReal (ae_of_all _ nn')).2 (L.trans_lt ENNReal.ofReal_lt_top)⟩
  rw [← ofReal_integral_eq_lintegral_ofReal I (ae_of_all _ nn'), ENNReal.ofReal_le_ofReal_iff (by positivity)] at L
  --> L : ∫ (x : Om), jobF 0 x * spike x ∂mu ≤ C * (125 * eta ^ 2)
  have S : ∀ p ∈ labels, Has mu (fun y => jobF 0 y * spike (rl p.1 p.2.1 p.2.2.1 p.2.2.2 y)) (∫ y, jobF 0 y * spike y ∂mu) := fun ⟨i, j, k, l⟩ m => by
    --> x✝ : Fin 4 × Fin 4 × Fin 4 × Fin 4;  i j k l : Fin 4;  m : (i, j, k, l) ∈ labels
    --> ⊢ Has mu (fun y => jobF 0 y * spike ((rl (i, j, k, l).1 (i, j, k, l).2.1 (i, j, k, l).2.2.1 (i, j, k, l).2.2.2) y)) (∫ (y : Om), jobF 0 y * spike y ∂mu)
    have d := dis i j k l (mem_filter.1 m).2; have g := jX_good F (job := 0) (by omega)
    --> d : Dis i j k l;  g : Supp6 (if 0 = 0 then 4 else 0) (deg 0) 0 0 (jX 0) ∧ Sym6 (ev6 (jX 0))
    have e : ∀ y, (pp y)⁻¹ * (jobF 0 y * spike (rl i j k l y)) = (pp (rl i j k l y))⁻¹ * (jobF 0 (rl i j k l y) * spike (rl i j k l y)) := fun y => by
      --> y : Om
      --> ⊢ (pp y)⁻¹ * (jobF 0 y * spike ((rl i j k l) y)) = (pp ((rl i j k l) y))⁻¹ * (jobF 0 ((rl i j k l) y) * spike ((rl i j k l) y))
      have := sym_edges g.1 g.2 (fun i j => dd i j y) (fun i j => by rw [dd_comm]) d
      --> this : ev6 (fun {i j k a b c} => jX 0 i j k a b c) (dd i j y + dd k l y) (dd i k y + dd j l y) (dd i l y + dd j k y) (dd i j y - dd k l y) (dd i k y - dd j l y) (dd i l y - dd j k y) = ev6 (fun {i j k a b c} => jX 0 i j k a b c) (dd 0 1 y + dd 2 3 y) (dd 0 2 y + dd 1 3 y) (dd 0 3 y + dd 1 2 y) (dd 0 1 y - dd 2 3 y) (dd 0 2 y - dd 1 3 y) (dd 0 3 y - dd 1 2 y)
      simp [jobF, d.pp_rl, d.ss_rl, sides, side, at6', q1, q2, q3, this]
    rw [Has, mu_iff, mu_int, mu_int]; simp only [e]; rw [mu_iff] at I; /-> I : Integrable (fun y => (pp y)⁻¹ * (jobF 0 y * spike y)) volume  ⊢ Integrable (fun y => (pp ((rl i j k l) y))⁻¹ * (jobF 0 ((rl i j k l) y) * spike ((rl i j k l) y))) volume ∧ (area ^ 3)⁻¹ * ∫ (y : Om), (pp ((rl i j k l) y))⁻¹ * (jobF 0 ((rl i j k l) y) * spike ((rl i j k l) y)) = (area ^ 3)⁻¹ * ∫ (y : Om), (pp y)⁻¹ * (jobF 0 y * spike y) -/ exact ⟨d.mp.integrable_comp_of_integrable I, congrArg _ (mp_int d.mp I.1)⟩
  refine ⟨_, ?_, (H.add ((Has.sum S).mul (kap2 * cap2)⁻¹)).congr (ae_of_all _ fun y => by rw [← mul_sum, spikes]; /-> y : Om  ⊢ jobF 0 y + (kap2 * cap2)⁻¹ * (jobF 0 y * ∑ i ∈ labels, spike ((rl i.1 i.2.1 i.2.2.1 i.2.2.2) y)) = jobF 0 y * (1 + (∑ p ∈ labels, spike ((rl p.1 p.2.1 p.2.2.1 p.2.2.2) y)) / (kap2 * cap2)) -/ ring)⟩
  --> ⊢ V + (kap2 * cap2)⁻¹ * ∑ i ∈ labels, ∫ (y : Om), jobF 0 y * spike y ∂mu ≤ most 0
  rw [sum_const, show labels.card = 24 by decide, most, nsmul_eq_mul]; rw [if_pos rfl] at le; push_cast
  --> le : |V + 3000 * eta ^ 2 / (kap2 * cap2) * C - centre 0| ≤ radius 0
  --> ⊢ V + (kap2 * cap2)⁻¹ * (24 * ∫ (y : Om), jobF 0 y * spike y ∂mu) ≤ centre 0 + radius 0
  linear_combination (abs_le.1 le).2 + 24 * (kap2 * cap2)⁻¹ * L
lemma job_has {job} (h : 0 < job ∧ job < 4 + NL) : ∃ v, Has mu (jobF job) v ∧ |v - centre job| ≤ radius job ∧ v ≤ most job := by
  obtain ⟨V, C, H, -, le, -⟩ := job_bound F h.2; rw [if_neg h.1.ne', add_zero] at le; /-> V C : ℝ;  H : Has mu (jobF job) V;  le : |V - centre job| ≤ radius job -/ exact ⟨V, H, le, by rw [most]; /-> ⊢ V ≤ centre job + radius job -/ linarith [(abs_le.1 le).2]⟩
lemma lev_at {l} (h : l < NL) (y) : eval (pqv y) (PL l) = at6' (lev l) y := ((PL_rep l).ev (by have := degs F; have := ldeg_le F h; omega) ..).symm
lemma psi_at (y) : at6' psiF y = ∑ l ∈ range NL, at6' (lev l) y ∧ at6' (jX 3) y = at6' psiF y ∧ trial y = damp y * at6' psiF y := by
  have a : at6' psiF y = ∑ l ∈ range NL, at6' (lev l) y := by simp only [at6', ev6, ev3, T3, psiF, dot_sum]
  have b : eval (pqv y) PT = at6' psiF y := by rw [a, PT, map_sum]; /-> ⊢ ∑ x ∈ range NL, (eval (pqv y)) (PL x) = ∑ l ∈ range NL, at6' (lev l) y -/ exact sum_congr rfl fun l m => lev_at F (mem_range.1 m) y
  exact ⟨a, ((PT_rep F).ev (by have := degs F; omega) ..).trans b, by rw [trial, Ph0, b, damp]⟩
lemma jX_at {job} (h : job < 3) {y} (a : Apart y) : damp y * at6' (jX job) y = 16 * pp y * (-kf job * Lap y + ∑ l ∈ range NL, damp y * at6' (lev l) y * psum (fun r => upoly job l r / r) y) := by
  have e : damp y * (at6' (jX job) y + kf job * (lapAt PT (pqv y) id + lapAt PT (pqv y) ![1, 2, 0, 4, 5, 3] + lapAt PT (pqv y) ![2, 0, 1, 5, 3, 4]))
      = 16 * pp y * ∑ l ∈ range NL, damp y * at6' (lev l) y * psum (fun r => upoly job l r / r) y := by
    rw [at6', jX_ev F h, ← pqv, third6, third6, third6, show ∀ a b c k x y z : ℝ, a - k * x + (b - k * y) + (c - k * z) + k * (x + y + z) = a + b + c by intros; /-> a✝ b✝ c✝ k✝ x✝ y✝ z✝ : ℝ  ⊢ a✝ - k✝ * x✝ + (b✝ - k✝ * y✝) + (c✝ - k✝ * z✝) + k✝ * (x✝ + y✝ + z✝) = a✝ + b✝ + c✝ -/ ring]
    simp only [mul_sum, ← sum_add_distrib]; refine sum_congr rfl fun l m => ?_
    --> l : ℕ;  m : l ∈ range NL  ⊢ (long)
    obtain ⟨_, _, _, _, _, _⟩ := a.six .id
    --> left✝⁴ : 0 < dd 0 1 y;  left✝³ : 0 < dd 0 2 y;  left✝² : 0 < dd 0 3 y;  left✝¹ : 0 < dd 1 2 y
    --> left✝ : 0 < dd 1 3 y;  right✝ : 0 < dd 2 3 y  ⊢ (long)
    rw [lev_at F (mem_range.1 m)]; simp only [pqv, id, Matrix.cons_val, Upair, q1, q2, q3, add_add_sub_cancel, add_sub_sub_cancel, add_self_div_two, psum, pp]; field_simp; ring
  have l := Lap_eq a; rw [← damp] at l; /-> l : 16 * pp y * Lap y = damp y * (lapAt PT (pqv y) id + lapAt PT (pqv y) ![1, 2, 0, 4, 5, 3] + lapAt PT (pqv y) ![2, 0, 1, 5, 3, 4]) -/ linear_combination e + kf job * l
lemma resid_eq {job} (h : job < 2) {y} (a : Apart y) (E) : pp y * resid E y = damp y * at6' (jX job) y / 16 + ∑ l ∈ range NL, vErr job l y + (Eref - E) * pp y * trial y := by
  have e : ∀ l, vErr job l y = pp y * (psum force y - Eref) * damp y * at6' (lev l) y - pp y * (damp y * at6' (lev l) y * psum (fun r => upoly job l r / r) y) := fun l => by
    --> l : ℕ
    --> ⊢ vErr job l y = pp y * (psum force y - Eref) * damp y * at6' (lev l) y - pp y * (damp y * at6' (lev l) y * psum (fun r => upoly job l r / r) y)
    obtain ⟨_, _, _, _, _, _⟩ := a.six .id
    --> left✝⁴ : 0 < dd 0 1 y;  left✝³ : 0 < dd 0 2 y;  left✝² : 0 < dd 0 3 y;  left✝¹ : 0 < dd 1 2 y
    --> left✝ : 0 < dd 1 3 y;  right✝ : 0 < dd 2 3 y
    have k : ∀ r : ℝ, 0 < r → uErr job l r / r = force r - Eref / 6 - upoly job l r / r := fun r p => by rw [uErr, force_eq, upoly, dot]; /-> r : ℝ;  p : 0 < r  ⊢ (rep * rexp (-3.11 * r) - att * rexp (-1.55 * r) - Eref / 6 * r - ∑ n ∈ range (N + 1), r ^ n * uc job l n) / r = (rep * rexp (-3.11 * r) - att * rexp (-1.55 * r)) / r - Eref / 6 - (∑ a ∈ range (N + 1), r ^ a * uc job l a) / r -/ field_simp
    simp (disch := assumption) only [vErr, psum, k]; ring
  rw [jX_at F (by omega) a, resid, kf, if_neg h.ne, (psi_at F y).2.2, (psi_at F y).1]; simp only [e, sum_sub_distrib, ← mul_sum]; ring
lemma job2_eq {y} (a : Apart y) : jobF 2 y = 16 * pp y * trial y ^ 2 := by
  obtain ⟨_, _, _, _, _, _⟩ := a.six .id
  --> left✝⁴ : 0 < dd 0 1 y;  left✝³ : 0 < dd 0 2 y;  left✝² : 0 < dd 0 3 y;  left✝¹ : 0 < dd 1 2 y
  --> left✝ : 0 < dd 1 3 y;  right✝ : 0 < dd 2 3 y
  have k : ∀ l (r : ℝ), 0 < r → upoly 2 l r / r = 1 / 6 := fun l r p => by simp [upoly, dot, uc, show 0 < N by have := degs F; omega, p.ne']
  have e := jX_at F (job := 2) (by omega) a; simp (disch := assumption) only [psum, k, ← sum_mul, ← mul_sum, ← (psi_at F y).1, kf, if_true] at e
  --> e : damp y * at6' (jX 2) y = 16 * pp y * (-0 * Lap y + damp y * at6' psiF y * (1 / 6 + 1 / 6 + 1 / 6 + 1 / 6 + 1 / 6 + 1 / 6))
  rw [jobF_eq, (psi_at F y).2.2]; change _ * 1 * (_ * at6' psiF y) = _; /-> ⊢ damp y ^ 2 * 1 * (at6' (jX 2) y * at6' psiF y) = 16 * pp y * (damp y * at6' psiF y) ^ 2 -/ linear_combination damp y * at6' psiF y * e
omit F in
lemma job4_eq (l y) : jobF (4 + l) y = (damp y * at6' (lev l) y) ^ 2 * gpoly (4 + l) (ss y) * ss y ^ 5 := by
  rw [jobF_eq, wgt, sides, if_neg (by omega), if_neg (by omega), if_neg (by omega), side, if_pos rfl,
    show jX (4 + l) = lev l by ext; rw [jX, if_neg (by omega), if_neg (by omega), Nat.add_sub_cancel_left]]; /-> ⊢ damp y ^ 2 * (gpoly (4 + l) (ss y) * ss y ^ 5) * (at6' (lev l) y * at6' (lev l) y) = … -/ ring

theorem energy_has (E) : ∃ v, Has volume (fun y => resid E y * trial y) (area ^ 3 * v) ∧ |v - (centre 1 / 16 + (Eref - E) * centre 2 / 16)| ≤ slack + |Eref - E| * radius 2 / 16 := by
  obtain ⟨_, _, -⟩ := fact% F 8
  --> left✝¹ : 0 < w0;  left✝ : 0 < w3
  obtain ⟨v1, h1, b1, -⟩ := job_has F (job := 1) (by omega); obtain ⟨v2, h2, b2, -⟩ := job_has F (job := 2) (by omega); obtain ⟨v3, h3, -, b3⟩ := job_has F (job := 3) (by omega)
  --> v1 : ℝ;  h1 : Has mu (jobF 1) v1;  b1 : |v1 - centre 1| ≤ radius 1;  v2 : ℝ;  h2 : Has mu (jobF 2) v2
  --> b2 : |v2 - centre 2| ≤ radius 2;  v3 : ℝ;  h3 : Has mu (jobF 3) v3;  b3 : v3 ≤ most 3
  have K : ∀ l < NL, Integrable (fun y => vErr 1 l y * (damp y * at6' psiF y)) mu ∧ |∫ y, vErr 1 l y * (damp y * at6' psiF y) ∂mu| ≤ geps l * √(most 3) * √(most (4 + l)) / 1296 := fun l hl => by
    --> l : ℕ;  hl : l < NL
    --> ⊢ Integrable (fun y => vErr 1 l y * (damp y * at6' psiF y)) mu ∧ |∫ (y : Om), vErr 1 l y * (damp y * at6' psiF y) ∂mu| ≤ geps l * √(most 3) * √(most (4 + l)) / 1296
    obtain ⟨v4, h4, -, b4⟩ := job_has F (job := 4 + l) (by omega); have g0 := ((fact% F 21) l hl).1
    --> v4 : ℝ;  h4 : Has mu (jobF (4 + l)) v4;  b4 : v4 ≤ most (4 + l);  g0 : 0 < geps l
    have e3 : ∀ y, jobF 3 y = (damp y * at6' psiF y) ^ 2 * gpoly 3 (ss y) * ss y ^ 5 := fun y => by simp [jobF_eq, wgt, sides, side, (psi_at F y).2.1]; /-> y : Om  ⊢ damp y ^ 2 * (gpoly 3 (ss y) * ss y ^ 5) * (at6' psiF y * at6' psiF y) = (damp y * at6' psiF y) ^ 2 * gpoly 3 (ss y) * ss y ^ 5 -/ ring
    have g3 := fun y => gpoly_nn F (job := 3) (by omega) (ss_nn y); have g4 := fun y => gpoly_nn F (job := 4 + l) (by omega) (ss_nn y)
    --> g3 : ∀ (y : Om), 0 ≤ gpoly 3 (ss y);  g4 : ∀ (y : Om), 0 ≤ gpoly (4 + l) (ss y)
    have n3 : ∀ y, √(jobF 3 y) ^ 2 = jobF 3 y := fun y => sq_sqrt (by have := g3 y; have := ss_nn y; rw [e3]; /-> y : Om;  this✝ : 0 ≤ gpoly 3 (ss y);  this : 0 ≤ ss y  ⊢ 0 ≤ (damp y * at6' psiF y) ^ 2 * gpoly 3 (ss y) * ss y ^ 5 -/ positivity)
    have n4 : ∀ y, √(jobF (4 + l) y) ^ 2 = jobF (4 + l) y := fun y => sq_sqrt (by have := g4 y; have := ss_nn y; rw [job4_eq]; /-> y : Om;  this✝ : 0 ≤ gpoly (4 + l) (ss y);  this : 0 ≤ ss y  ⊢ 0 ≤ (damp y * at6' (lev l) y) ^ 2 * gpoly (4 + l) (ss y) * ss y ^ 5 -/ positivity)
    obtain ⟨v, h, b⟩ := (Nm.of h3 b3 (by fun_prop) fun y _ => (n3 y).le).mul (.of h4 b4 (by fun_prop) fun y _ => (n4 y).le)
    --> v : ℝ;  h : Has mu (fun y => √(jobF 3 y) * √(jobF (4 + l) y)) v
    --> b : |v| ≤ √(most 3) * √(most (4 + l))
    have le : ∀ᵐ y ∂mu, ‖vErr 1 l y * (damp y * at6' psiF y)‖ ≤ geps l / 1296 * (√(jobF 3 y) * √(jobF (4 + l) y)) := mu_apart.mono fun y a => by
      --> y : Om;  a : Apart y
      --> ⊢ ‖vErr 1 l y * (damp y * at6' psiF y)‖ ≤ geps l / 1296 * (√(jobF 3 y) * √(jobF (4 + l) y))
      refine abs_le_of_sq_le_sq ?_ (by positivity)
      --> ⊢ (vErr 1 l y * (damp y * at6' psiF y)) ^ 2 ≤ (geps l / 1296 * (√(jobF 3 y) * √(jobF (4 + l) y))) ^ 2
      have := g3 y; have := g4 y; have := a.ss
      --> this✝¹ : 0 ≤ gpoly 3 (ss y);  this✝ : 0 ≤ gpoly (4 + l) (ss y);  this : 0 < ss y
      have p := psum_sq (y := y) fun r p q => (uErr_sq F hl p q).2
      --> p : psum (fun r => uErr 1 l r / r) y ^ 2 ≤ geps l ^ 2 * gpoly 3 (ss y) * gpoly (4 + l) (ss y) * psum (fun x => x⁻¹) y ^ 2
      simp only [mul_pow, div_pow, n3, n4]; rw [e3, job4_eq, vErr]
      --> ⊢ (damp y * at6' (lev l) y * (pp y * psum (fun r => uErr 1 l r / r) y)) ^ 2 * (damp y ^ 2 * at6' psiF y ^ 2) ≤ geps l ^ 2 / 1296 ^ 2 * ((damp y * at6' psiF y) ^ 2 * gpoly 3 (ss y) * ss y ^ 5 * ((damp y * at6' (lev l) y) ^ 2 * gpoly (4 + l) (ss y) * ss y ^ 5))
      linear_combination (damp y * at6' psiF y) ^ 2 * (damp y * at6' (lev l) y) ^ 2 * (pp y ^ 2 * p + geps l ^ 2 * gpoly 3 (ss y) * gpoly (4 + l) (ss y) * maclaurin a)
    refine ⟨(h.mul _).1.mono' (by fun_prop) le, (norm_integral_le_of_norm_le (h.mul _).1 le).trans ?_⟩
    --> ⊢ ∫ (x : Om), geps l / 1296 * (√(jobF 3 x) * √(jobF (4 + l) x)) ∂mu ≤ …
    rw [(h.mul _).2]; /-> ⊢ geps l / 1296 * v ≤ geps l * √(most 3) * √(most (4 + l)) / 1296 -/ linear_combination geps l / 1296 * (abs_le.1 b).2
  refine ⟨_, (((h1.mul (1 / 16)).add (.sum fun l m => ⟨(K l (mem_range.1 m)).1, rfl⟩)).add (h2.mul ((Eref - E) / 16))).vol fun y a => ?_, ?_⟩
  --> y : Om;  a : Apart y
  --> ⊢ 1 / 16 * jobF 1 y + ∑ i ∈ range NL, vErr 1 i y * (damp y * at6' psiF y) + (Eref - E) / 16 * jobF 2 y = pp y * (resid E y * trial y)
  · rw [← mul_assoc (pp y), resid_eq F one_lt_two a, job2_eq F a, ← sum_mul, jobF_eq, (psi_at F y).2.2]; simp [wgt, sides, side]; /-> ⊢ 16⁻¹ * (damp y ^ 2 * (at6' (jX 1) y * at6' psiF y)) + (∑ i ∈ range NL, vErr 1 i y) * (damp y * at6' psiF y) + (Eref - E) / 16 * (16 * pp y * (damp y * at6' psiF y) ^ 2) = (damp y * at6' (jX 1) y / 16 + ∑ l ∈ range NL, vErr 1 l y + (Eref - E) * pp y * (damp y * at6' psiF y)) * (damp y * at6' psiF y) -/ ring
  --> ⊢ |1 / 16 * v1 + ∑ i ∈ range NL, ∫ (y : Om), vErr 1 i y * (damp y * at6' psiF y) ∂mu + (Eref - E) / 16 * v2 - …| ≤ slack + |Eref - E| * radius 2 / 16
  have a := abs_le.1 (abs_sum_le_of fun l hl => (K l hl).2); have b := abs_le.1 (crude_mul (le_refl |Eref - E|) b2); have c := abs_le.1 b1
  --> a : -∑ x ∈ range NL, geps x * √(most 3) * √(most (4 + x)) / 1296 ≤ ∑ x ∈ range NL, ∫ (y : Om), vErr 1 x y * (damp y * at6' psiF y) ∂mu ∧ ∑ x ∈ range NL, ∫ (y : Om), vErr 1 x y * (damp y * at6' psiF y) ∂mu ≤ ∑ x ∈ range NL, geps x * √(most 3) * √(most (4 + x)) / 1296
  --> b : -(|Eref - E| * radius 2) ≤ (Eref - E) * (v2 - centre 2) ∧ (Eref - E) * (v2 - centre 2) ≤ |Eref - E| * radius 2
  --> c : -radius 1 ≤ v1 - centre 1 ∧ v1 - centre 1 ≤ radius 1
  rw [← sum_div] at a; rw [slack, abs_le]; constructor <;> linarith
theorem variance_has : ∃ v ≤ sigma ^ 2, Has volume (fun y => resid lowerBound y ^ 2 / AA y) (area ^ 3 * v) := by
  obtain ⟨_, _, _, _, _, _, _, _, _, _, _⟩ := fact% F 8
  --> left✝⁹ : 0 < w0;  left✝⁸ : 0 < w3;  left✝⁷ : 0 < kap1;  left✝⁶ : 0 < kap2;  left✝⁵ : 0 < eta
  --> left✝⁴ : eta ≤ 2e-2;  left✝³ : 0 ≤ al0;  left✝² : 0 ≤ al1;  left✝¹ : 0 < cap1;  left✝ : 0 < cap2
  --> right✝ : 0 < delta0
  obtain ⟨v0, b0, h0⟩ := job0_has F; obtain ⟨v2, h2, -, b2⟩ := job_has F (job := 2) (by omega)
  --> v0 : ℝ;  b0 : v0 ≤ most 0;  h0 : Has mu (fun y => jobF 0 y * (1 + spikes y / (kap2 * cap2))) v0
  --> v2 : ℝ;  h2 : Has mu (jobF 2) v2;  b2 : v2 ≤ most 2
  have O : ∀ (f : Om → ℝ) {g a b}, Has mu g a → a ≤ b → Measurable f → (∀ y, Apart y → 0 < ss y → 0 < pp y → 0 < AA y → f y ^ 2 / (pp y * AA y) ≤ g y) → Nm (fun y => f y / √(pp y * AA y)) √b :=
    fun f g a b h le m p => .of h le (by fun_prop) fun y a => by rw [div_pow, sq_sqrt (mul_pos a.pp (AA_pos F y)).le]; /-> f g : Om → ℝ;  b : ℝ;  h : Has mu g a✝;  le : a✝ ≤ b;  m : Measurable f;  p : ∀ (y : Om), Apart y → 0 < ss y → 0 < pp y → 0 < AA y → f y ^ 2 / (pp y * AA y) ≤ g y;  y : Om;  a : Apart y  ⊢ f y ^ 2 / (pp y * AA y) ≤ g y -/ exact p y a a.ss a.pp (AA_pos F y)
  have A := O (fun y => damp y * at6' (jX 0) y / 16) (h0.mul (1 / 256)) (b := most 0 / 256) (by linarith) (by fun_prop) fun y a s0 p0 a0 => by
    --> y : Om;  a : Apart y;  s0 : 0 < ss y;  p0 : 0 < pp y;  a0 : 0 < AA y
    --> ⊢ (damp y * at6' (jX 0) y / 16) ^ 2 / (pp y * AA y) ≤ 1 / 256 * (jobF 0 y * (1 + spikes y / (kap2 * cap2)))
    have sp : 0 ≤ spikes y := sum_nonneg fun _ _ => spike_nn _
    have k : 1 / (pp y * AA y) ≤ (w0 + w3 * ss y ^ 3) / ss y ^ 6 * (1 + spikes y / (kap2 * cap2)) := by
      obtain w | ⟨i, j, k, l, d, n, c, -⟩ := weight_cases F a
      --> w : ss y ^ 6 ≤ (w0 + w3 * ss y ^ 3) * AA y * pp y
      · exact le_trans (by rw [div_le_div_iff₀ (by positivity) (by positivity)]; linarith) (le_mul_of_one_le_right (by positivity) (le_add_of_nonneg_right (by positivity)))
      --> i j k l : Fin 4;  d : Dis i j k l;  n : Near ((rl i j k l) y);  c : cap2 / dd j k y ^ 2 ≤ AA y
      have m : spike (rl i j k l y) ≤ spikes y := by
        have := single_le_sum (s := labels) (f := fun p => spike (rl p.1 p.2.1 p.2.2.1 p.2.2.2 y)) (a := (i, j, k, l)) (fun _ _ => spike_nn _) (by simp [labels, d.nodup])
        --> this : spike ((rl (i, j, k, l).1 (i, j, k, l).2.1 (i, j, k, l).2.2.1 (i, j, k, l).2.2.2) y) ≤ ∑ x ∈ labels, spike ((rl x.1 x.2.1 x.2.2.1 x.2.2.2) y)
        rw [spikes]; generalize labels = S at this ⊢; /-> S : Finset (Fin 4 × Fin 4 × Fin 4 × Fin 4);  this : … ≤ ∑ x ∈ S, …  ⊢ spike ((rl i j k l) y) ≤ ∑ p ∈ S, spike ((rl p.1 p.2.1 p.2.2.1 p.2.2.2) y) -/ simpa only using this
      have := (w_ge F s0).2; have := (a.six d).2.2.2.1; simp [spike, n, d.ss_rl, d.pp_rl] at m
      --> this✝ : kap2 * ss y ^ 2 ≤ w0 + w3 * ss y ^ 3;  this : 0 < dd j k y
      --> m : ss y ^ 4 * dd j k y ^ 2 / pp y ≤ spikes y
      calc _ ≤ 1 / (pp y * (cap2 / dd j k y ^ 2)) := by gcongr
        _ = kap2 * ss y ^ 2 / ss y ^ 6 * (0 + ss y ^ 4 * dd j k y ^ 2 / pp y / (kap2 * cap2)) := by rw [zero_add]; /-> ⊢ 1 / (pp y * (cap2 / dd j k y ^ 2)) = kap2 * ss y ^ 2 / ss y ^ 6 * (ss y ^ 4 * dd j k y ^ 2 / pp y / (kap2 * cap2)) -/ field_simp
        _ ≤ _ := by gcongr ?_ / _ * (?_ + ?_ / _); /-> ⊢ 0 ≤ 1 -/ norm_num
    rw [jobF_eq, wgt, if_pos rfl, show side 0 (sides 0 - 1) = jX 0 from rfl]; /-> ⊢ … ≤ 1 / 256 * (damp y ^ 2 * ((w0 + w3 * ss y ^ 3) / ss y ^ 6) * (at6' (jX 0) y * at6' (jX 0) y) * (1 + spikes y / (kap2 * cap2))) -/ linear_combination (damp y * at6' (jX 0) y / 16) ^ 2 * k
  --> A : Nm (fun y => damp y * at6' (jX 0) y / 16 / √(pp y * AA y)) √(most 0 / 256)
  obtain ⟨k0, k1, k3⟩ := fact% F 30
  --> k0 : 0 < kap3;  k1 : kap3 ≤ cap1;  k3 : 72 * kap3 ^ 3 ≤ cap3 * delta0 ^ 2
  have w : ∀ {r}, 0 < r → kap3 * r⁻¹ ≤ WW r + delta0 / 6 := fun {r} p => by
    --> r : ℝ;  p : 0 < r  ⊢ kap3 * r⁻¹ ≤ WW r + delta0 / 6
    rw [WW, ← div_eq_mul_inv]; split_ifs
    --> h✝ : r ≤ capr  ⊢ kap3 / r ≤ cap1 / r + cap2 / r ^ 2 + delta0 / 6
    · exact le_add_of_le_of_nonneg (le_add_of_le_of_nonneg (by gcongr) (by positivity)) (by positivity)
    --> h✝ : ¬r ≤ capr  ⊢ kap3 / r ≤ max 0 (cap3 / r ^ 3 - delta0 / 3) + delta0 / 6
    rcases le_total (6 * kap3) (delta0 * r) with q | q
    --> q : 6 * kap3 ≤ delta0 * r
    · exact le_add_of_nonneg_of_le (by simp) (by rw [div_le_iff₀ p]; /-> ⊢ kap3 ≤ delta0 / 6 * r -/ linarith)
    --> q : delta0 * r ≤ 6 * kap3
    have : 2 * kap3 * r ^ 2 ≤ cap3 := le_of_mul_le_mul_right (a := delta0 ^ 2) (by linear_combination k3 + 2 * kap3 * pow_le_pow_left₀ (by positivity) q 2) (by positivity)
    exact le_trans (by field_simp; nlinarith [mul_le_mul_of_nonneg_left q (sq_nonneg r)]) (add_le_add_left (le_max_right 0 (cap3 / r ^ 3 - delta0 / 3)) _)
  have B := Nm.sum (n := NL) fun l hl => (job_has F (job := 4 + l) (by omega)).elim fun v h => O (vErr 0 l) (h.1.mul (1296 * kap3)⁻¹)
    (b := most (4 + l) / (1296 * kap3)) (by rw [inv_mul_eq_div]; gcongr; exact h.2.2) (by fun_prop) fun y a s0 p0 a0 => by
    --> l : ℕ;  hl : l < NL;  v : ℝ
    --> h : Has mu (jobF (4 + l)) v ∧ |v - centre (4 + l)| ≤ radius (4 + l) ∧ v ≤ most (4 + l);  y : Om
    --> a : Apart y;  s0 : 0 < ss y;  p0 : 0 < pp y;  a0 : 0 < AA y
    --> ⊢ vErr 0 l y ^ 2 / (pp y * AA y) ≤ (1296 * kap3)⁻¹ * jobF (4 + l) y
    have k : (pp y * psum (·⁻¹) y) ^ 2 / (pp y * AA y) ≤ (1296 * kap3)⁻¹ * ss y ^ 5 := by
      obtain ⟨d1, d2, d3, d4, d5, d6⟩ := a.six .id
      --> d1 : 0 < dd 0 1 y;  d2 : 0 < dd 0 2 y;  d3 : 0 < dd 0 3 y;  d4 : 0 < dd 1 2 y;  d5 : 0 < dd 1 3 y
      --> d6 : 0 < dd 2 3 y
      have : 0 < psum (·⁻¹) y := by simp only [psum]; /-> ⊢ 0 < (dd 0 1 y)⁻¹ + (dd 0 2 y)⁻¹ + (dd 0 3 y)⁻¹ + (dd 2 3 y)⁻¹ + (dd 1 3 y)⁻¹ + (dd 1 2 y)⁻¹ -/ positivity
      have : kap3 * psum (·⁻¹) y ≤ AA y := by simp only [AA, psum]; /-> ⊢ kap3 * ((dd 0 1 y)⁻¹ + (dd 0 2 y)⁻¹ + (dd 0 3 y)⁻¹ + (dd 2 3 y)⁻¹ + (dd 1 3 y)⁻¹ + (dd 1 2 y)⁻¹) ≤ WW (dd 0 1 y) + WW (dd 0 2 y) + WW (dd 0 3 y) + WW (dd 2 3 y) + WW (dd 1 3 y) + WW (dd 1 2 y) + delta0 -/ linarith [w d1, w d2, w d3, w d4, w d5, w d6]
      have m := le_of_sq_le_sq (maclaurin a) (by positivity)
      --> m : pp y * psum (fun x => x⁻¹) y ≤ ss y ^ 5 / 1296
      calc _ ≤ (pp y * psum (·⁻¹) y) ^ 2 / (pp y * (kap3 * psum (·⁻¹) y)) := by gcongr
        _ ≤ _ := by generalize psum (·⁻¹) y = z at *; field_simp; /-> z : ℝ;  this✝ : 0 < z;  this : kap3 * z ≤ AA y;  m : pp y * z ≤ ss y ^ 5 / 1296  ⊢ pp y * z * 1296 ≤ ss y ^ 5 -/ linarith
    have := gpoly_nn F (job := 4 + l) (by omega) s0.le
    --> this : 0 ≤ gpoly (4 + l) (ss y)
    have p := psum_sq (y := y) fun r p q => (uErr_sq F hl p q).1
    --> p : psum (fun r => uErr 0 l r / r) y ^ 2 ≤ gpoly (4 + l) (ss y) * psum (fun x => x⁻¹) y ^ 2
    rw [job4_eq, vErr]; /-> ⊢ (damp y * at6' (lev l) y * (pp y * psum (fun r => uErr 0 l r / r) y)) ^ 2 / (pp y * AA y) ≤ (1296 * kap3)⁻¹ * ((damp y * at6' (lev l) y) ^ 2 * gpoly (4 + l) (ss y) * ss y ^ 5) -/ linear_combination (damp y * at6' (lev l) y) ^ 2 * (pp y ^ 2 / (pp y * AA y) * p + gpoly (4 + l) (ss y) * k)
  --> B : Nm (fun y => ∑ l ∈ range NL, vErr 0 l y / √(pp y * AA y)) (∑ l ∈ range NL, √(most (4 + l) / (1296 * kap3)))
  have C := O (fun y => (Eref - lowerBound) * pp y * (damp y * at6' psiF y)) (h2.mul ((Eref - lowerBound) ^ 2 / 16 / delta0)) (b := (Eref - lowerBound) ^ 2 * (most 2 / 16) / delta0)
    (by linear_combination (Eref - lowerBound) ^ 2 / 16 / delta0 * b2) (by fun_prop) fun y a s0 p0 a0 => by
    --> y : Om;  a : Apart y;  s0 : 0 < ss y;  p0 : 0 < pp y;  a0 : 0 < AA y
    --> ⊢ ((Eref - lowerBound) * pp y * (damp y * at6' psiF y)) ^ 2 / (pp y * AA y) ≤ (Eref - lowerBound) ^ 2 / 16 / delta0 * jobF 2 y
    refine le_trans (b := ((Eref - lowerBound) * pp y * (damp y * at6' psiF y)) ^ 2 / (pp y * delta0)) (by gcongr; exact AA_delta F y) (le_of_eq ?_)
    --> ⊢ … / (pp y * delta0) = …
    rw [job2_eq F a, (psi_at F y).2.2]; /-> ⊢ … = … * (16 * pp y * (damp y * at6' psiF y) ^ 2) -/ field_simp
  --> C : Nm (fun y => (Eref - lowerBound) * pp y * (damp y * at6' psiF y) / √(pp y * AA y)) √((Eref - lowerBound) ^ 2 * (most 2 / 16) / delta0)
  obtain ⟨v, h, b⟩ := ((A.add B).add C).mul ((A.add B).add C)
  --> v : ℝ
  --> h : Has mu (fun y => (damp y * at6' (jX 0) y / 16 / √(pp y * AA y) + ∑ l ∈ range NL, vErr 0 l y / √(pp y * AA y) + (Eref - lowerBound) * pp y * (damp y * at6' psiF y) / √(pp y * AA y)) * (damp y * at6' (jX 0) y / 16 / √(pp y * AA y) + ∑ l ∈ range NL, vErr 0 l y / √(pp y * AA y) + (Eref - lowerBound) * pp y * (damp y * at6' psiF y) / √(pp y * AA y))) v
  --> b : |v| ≤ (√(most 0 / 256) + ∑ l ∈ range NL, √(most (4 + l) / (1296 * kap3)) + √((Eref - lowerBound) ^ 2 * (most 2 / 16) / delta0)) * (√(most 0 / 256) + ∑ l ∈ range NL, √(most (4 + l) / (1296 * kap3)) + √((Eref - lowerBound) ^ 2 * (most 2 / 16) / delta0))
  refine ⟨v, (abs_le.1 b).2.trans_eq (by rw [sq sigma, Numerics.sigma]), h.vol fun y a => ?_⟩
  --> y : Om;  a : Apart y
  --> ⊢ (damp y * at6' (jX 0) y / 16 / √(pp y * AA y) + ∑ l ∈ range NL, vErr 0 l y / √(pp y * AA y) + (Eref - lowerBound) * pp y * (damp y * at6' psiF y) / √(pp y * AA y)) * (damp y * at6' (jX 0) y / 16 / √(pp y * AA y) + ∑ l ∈ range NL, vErr 0 l y / √(pp y * AA y) + (Eref - lowerBound) * pp y * (damp y * at6' psiF y) / √(pp y * AA y)) = pp y * (resid lowerBound y ^ 2 / AA y)
  have := a.pp; have := AA_pos F y
  --> this✝ : 0 < pp y;  this : 0 < AA y
  rw [← sum_div, ← add_div, ← add_div, ← (psi_at F y).2.2, ← resid_eq F two_pos a, ← sq, div_pow, sq_sqrt (by positivity)]; /-> ⊢ (pp y * resid lowerBound y) ^ 2 / (pp y * AA y) = pp y * (resid lowerBound y ^ 2 / AA y) -/ field_simp

theorem bounds : Claim lowerBound ∧ ¬Claim upperBound := by
  have p := pow_pos area_pos 3
  --> p : 0 < area ^ 3
  obtain ⟨a, ha, la⟩ := energy_has F lowerBound; obtain ⟨b, hb, lb⟩ := energy_has F upperBound; obtain ⟨v, lv, hv⟩ := variance_has F
  --> a : ℝ;  ha : Has volume (fun y => resid lowerBound y * trial y) (area ^ 3 * a)
  --> la : |a - (centre 1 / 16 + (Eref - lowerBound) * centre 2 / 16)| ≤ slack + |Eref - lowerBound| * radius 2 / 16
  --> b : ℝ;  hb : Has volume (fun y => resid upperBound y * trial y) (area ^ 3 * b)
  --> lb : |b - (centre 1 / 16 + (Eref - upperBound) * centre 2 / 16)| ≤ slack + |Eref - upperBound| * radius 2 / 16
  --> v : ℝ;  lv : v ≤ sigma ^ 2;  hv : Has volume (fun y => resid lowerBound y ^ 2 / AA y) (area ^ 3 * v)
  refine ⟨temple F (fact% F 26).1 (fact% F 26).2.1 (fact% F 26).2.2 (AA_pos F) hv.1 ?_, upper_bound F ?_⟩
  --> ⊢ ∫ (y : Om), resid lowerBound y ^ 2 / AA y < ∫ (y : Om), resid lowerBound y * trial y
  · rw [hv.2, ha.2]; /-> ⊢ area ^ 3 * v < area ^ 3 * a -/ exact mul_lt_mul_of_pos_left (by linarith [(abs_le.1 la).1, fact% F 27]) p
  --> ⊢ ∫ (y : Om), resid upperBound y * trial y < 0
  · rw [hb.2]; /-> ⊢ area ^ 3 * b < 0 -/ exact mul_neg_of_pos_of_neg p (by linarith [(abs_le.1 lb).2, fact% F 28])
end Bound
end Alpha
end

theorem main : Facts → Claim (-31.36050488298) ∧ ¬Claim (-31.36050371632) := by
  rw [show (-31.36050488298 : ℝ) = Numerics.lowerBound by norm_num [Numerics.lowerBound], show (-31.36050371632 : ℝ) = Numerics.upperBound by norm_num [Numerics.upperBound]]
  --> ⊢ Facts → Claim Numerics.lowerBound ∧ ¬Claim Numerics.upperBound
  exact Alpha.bounds
```
